# Pressure of repelling electrons on the cubic lattice at positive temperature: bounds proved in Lean

## Problem

Fermions with spin s = ↑ or ↓ on an L by L by L torus have the Hamiltonian

H = −Σ over neighbouring pairs {x, y} and s of [ c†(x,s) c(y,s) + c†(y,s) c(x,s) ] + (9/5) Σ over x of n(x,↑) n(x,↓),

where n = c† c. At temperature 1 and chemical potential 0, the partition function is Z(L) = trace of exp(−H), over all particle numbers. The number is the pressure: the limit of log Z(L) / L³, with the natural logarithm.

## Result

The exact value is between 2.1128345 and 2.11415934. The gap is 0.063% of its size. This result is probabilistic: some of the numerical facts use random numbers, and the proof shows that the chance of a false bound passing is at most 10⁻⁹.

## The claim in Lean 4

```lean
import Mathlib

namespace Problem

noncomputable section

open Matrix

abbrev Site (L : ℕ) := Fin 3 → ZMod L

/-- A site and a spin. -/
abbrev Mode (L : ℕ) := Site L × Fin 2

/-- The basis states are the sets of occupied modes. -/
abbrev Operator (L : ℕ) := Matrix (Finset (Mode L)) (Finset (Mode L)) ℝ

variable (L : ℕ) [NeZero L]

/-- A numbering of the modes, which fixes the fermionic signs. -/
def rank (a : Mode L) : ℕ := a.2.val + 2 * ((a.1 0).val + L * ((a.1 1).val + L * (a.1 2).val))

/-- The annihilation operator of mode `a`. Its transpose is the creation operator. -/
def c (a : Mode L) : Operator L := Matrix.of fun S T =>
  if a ∉ S ∧ T = insert a S then (-1) ^ (S.filter fun b => rank L b < rank L a).card else 0

def occupation (a : Mode L) : Operator L := (c L a)ᵀ * c L a

def hop (a b : Mode L) : Operator L := (c L a)ᵀ * c L b + (c L b)ᵀ * c L a

def hamiltonian : Operator L :=
  ∑ x : Site L, ((9 / 5 : ℝ) • (occupation L (x, 0) * occupation L (x, 1))
    - ∑ i : Fin 3, ∑ s : Fin 2, hop L (x, s) (x + Pi.single i 1, s))

def partition : ℝ := (NormedSpace.exp (-hamiltonian L)).trace

end

end Problem

noncomputable def value : ℝ :=
  Filter.limsup (fun n : ℕ => Real.log (Problem.partition (n + 1)) / ((n : ℝ) + 1) ^ 3) Filter.atTop

def Lower (b : ℝ) : Prop := b ≤ value

def Upper (b : ℝ) : Prop := value ≤ b
```

## Numerical facts for the lower bound

These assertions were checked in ball arithmetic. The proof assumes them, as the proposition `Facts` about exact real numbers, with their definitions in the namespace `Numerics`. A body of `...` stands for an array in the certificate.

```python
from chance import *
def par(i: Nat) -> Real: ...
def npar(i: Nat) -> Nat: ...
def kk(i: Nat, j: Nat) -> Real: ...
def lam(m: Nat, w: Nat) -> Real: ...
def nod(k: Nat) -> Real: ...
def cof(k: Nat) -> Real: ...
def Wd(j: Nat, a: Nat, b: Nat, c: Nat) -> Real: ...
def Ad(r: Nat, i: Nat, j: Nat) -> Real: ...
def rep(m: Nat, s: Nat) -> Nat: ...
def nd(m: Nat, r: Nat) -> Real: ...
tau = 0.9994726/16
rho = par(0)
te = par(1)
NG = npar(0)
KD = npar(3)
assert KD<=90
hh = 6/NG
assert 0<=rho and rho<=6 and 200000<=NG
def ds(i: Nat, j: Nat) -> Nat:
    return (i-j)+(j-i)
def dl(i: Nat, j: Nat) -> Real:
    return real(1) if i==j else 0
def mu(i: Nat) -> Real:
    return real(1) if i==0 else 2
def d0(a: Nat, b: Nat, c: Nat) -> Real:
    return real(0) if 1<=a+b+c else 1
@table(npar(1),16,16)
def nc(m: Nat, i: Nat, j: Nat) -> Real:
    return kk(m,j-i) if i<=j else -kk(m,16+j-i)
@table(16,16)
def co(w: Nat, j: Nat) -> Real:
    return cos(j*(pi*(2*real(w)+1)/16))
@table(16,16)
def si(w: Nat, j: Nat) -> Real:
    return sin(j*(pi*(2*real(w)+1)/16))
@table(npar(1),16)
def sr(m: Nat, w: Nat) -> Real:
    return sum(kk(m,j)*co(w,j) for j in range(16))
@table(npar(1),16)
def sm(m: Nat, w: Nat) -> Real:
    return sum(kk(m,j)*si(w,j) for j in range(16))
@table(npar(1),16)
def sa(m: Nat, w: Nat) -> Real:
    return sqrt(sr(m,w)**2+sm(m,w)**2)
assert all(all(sa(i+4,w)<=1000 for i in range(3)) and 0<=sr(4,w) and sr(6,w)<=-1e-6 for w in range(16))
def fm(m: Nat, w: Nat, b: Real) -> Real:
    ur = sr(0,w)+b*sr(1,w)
    ui = sm(0,w)+b*sm(1,w)
    vr = sr(2,w)+b*sr(3,w)
    vi = sm(2,w)+b*sm(3,w)
    u = ur*ur+ui*ui
    v = vr*vr+vi*vi
    return (v-1 if m==0 else rho**2*v-u if m==1 else -(sr(4,w)*u+sr(5,w)*(ur*vr+ui*vi)+sm(5,w)*(ui*vr-ur*vi)+(sr(6,w)+1e-6)*v))-abs(lam(m,w))*((b-exp(-0.375))*(exp(0.375)-b))
def qa(m: Nat, w: Nat) -> Real:
    return (fm(m,w,1)+fm(m,w,-1))/2-fm(m,w,0)
def r2(b: Real, w: Nat) -> Real:
    return (sr(2,w)+b*sr(3,w))**2+(sm(2,w)+b*sm(3,w))**2
assert all(0<qa(m,w) and (fm(m,w,1)-fm(m,w,-1))**2<=16*qa(m,w)*fm(m,w,0) for m in range(3) for w in range(16))
assert all(0<sr(3,w)**2+sm(3,w)**2 and sr(3,w)**2+sm(3,w)**2<=(sr(2,w)*sm(3,w)-sm(2,w)*sr(3,w))**2 for w in range(16))
def cell(x: Real) -> Real:
    @table(41)
    def ho(k: Nat) -> Real:
        return 0 if k==0 else ho(k-1)*(x-nod(k-1))+cof(k-1)
    @table(41)
    def hd(k: Nat) -> Real:
        return 0 if k==0 else hd(k-1)*(x-nod(k-1))+ho(k-1)
    @table(41)
    def er(k: Nat) -> Real:
        return 0 if k==0 else er(k-1)*(abs(x-nod(k-1))+hh)+abs(hd(k-1))*(hh*hh)
    b = exp(tau*x)
    @table(16)
    def r(w: Nat) -> Real:
        return r2(b,w)
    @table(16)
    def ua(w: Nat) -> Real:
        return 2*b*(sr(2,w)*sr(3,w)+sm(2,w)*sm(3,w)+b*(sr(3,w)**2+sm(3,w)**2))/r(w)
    return te+1 if sum(0 if abs(ua(w))<=20 and abs(b**2*(sr(3,w)**2+sm(3,w)**2)/r(w))<=100 else 1 for w in range(16))!=0 else abs(sum(log(r(w)) for w in range(16))/2-ho(KD))+abs(sum(ua(w) for w in range(16))*tau/2-hd(KD))*hh+er(KD)+4e-8
assert all(cell((2*real(i)+1)*hh-6)<=te for i in range(NG+1))
@table(16,70,70,70)
def W(j: Nat, a: Nat, b: Nat, c: Nat) -> Real:
    return 0 if 70<=a+b+c or a+b+c==0 else Wd(j,1,0,0) if a+b+c==1 else Wd(j,a,b,c)
@table(2,16,84,84,84)
def G(i: Nat, j: Nat, a: Nat, b: Nat, c: Nat) -> Real:
    return 0 if 70<=a+b+c else sum(nc(i+2,l,j)*W(l,a,b,c) for l in range(16))-kk(i,j)*d0(a,b,c)
@table(14)
def tay(k: Nat) -> Real:
    return tau**(13-k)/factorial(13-k)
@table(16,15,85,85,85)
def H1(j: Nat, k: Nat, a: Nat, b: Nat, c: Nat) -> Real:
    return 0 if k==0 or 70+k<=a+b+c else H1(j,k-1,a+1,b,c)+H1(j,k-1,ds(a,1),b,c)+(H1(j,k-1,a,b+1,c)+H1(j,k-1,a,ds(b,1),c))+(H1(j,k-1,a,b,c+1)+H1(j,k-1,a,b,ds(c,1)))-0*H1(j,k-1,a,b,c)+tay(k-1)*G(1,j,a,b,c)
@table(1,41,42,42,42)
def H2(j: Nat, k: Nat, a: Nat, b: Nat, c: Nat) -> Real:
    return 0 if k==0 or 1+k<=a+b+c else H2(j,k-1,a+1,b,c)+H2(j,k-1,ds(a,1),b,c)+(H2(j,k-1,a,b+1,c)+H2(j,k-1,a,ds(b,1),c))+(H2(j,k-1,a,b,c+1)+H2(j,k-1,a,b,ds(c,1)))-nod(k-1)*H2(j,k-1,a,b,c)+cof(k-1)*d0(a,b,c)
assert show(sum(sum(mu(a)*sum(mu(b)*sum(mu(c)*abs(G(0,j,a,b,c)+H1(j,14,a,b,c)) for c in range(84)) for b in range(84)) for a in range(84))+sum(mu(a)*sum(mu(b)*sum(mu(c)*abs(G(1,j,a,b,c)) for c in range(70)) for b in range(70)) for a in range(70))*2e-17 for j in range(16)))<=1e-12
@table(16,70,70,70)
def Wa(w: Nat, a: Nat, b: Nat, c: Nat) -> Real:
    return sqrt(sum(W(j,a,b,c)*co(w,j) for j in range(16))**2+sum(W(j,a,b,c)*si(w,j) for j in range(16))**2)
NS = 2**16
@table(2)
def hs(k: Nat) -> Real:
    return 1+(1 if k==0 else -1)*sqrt(1-exp(-0.1125))
@table(3,2,16,16)
def Pb(m: Nat, k: Nat, i: Nat, j: Nat) -> Real:
    return nc(m+1,i,j)+hs(k)*sum((dl(l-i,1) if i<=l else -dl(16+l-i,1))*nc(m,l,j) for l in range(16))
def P(m: Nat, s: Nat, i: Nat, j: Nat) -> Real:
    return Pb(m,s//2**i%2,i,j)
def det0(s: Nat) -> Real:
    def M(i: Nat, j: Nat) -> Real: return P(0,s,i,j)
    @table(32,16)
    def g(m: Nat, j: Nat) -> Real: return 0 if j<m//2 else M(m//2,j)-sum(g(2*l+1,m//2)*g(2*l,j) for l in range(m//2)) if m%2==0 else (M(j,m//2)-sum(g(2*l+1,j)*g(2*l,m//2) for l in range(m//2)))/g(m-1,m//2)
    return prod(g(2*k,k) for k in range(16))
@table(NS)
def dP(s: Nat) -> Real:
    return det0(s)
def fl(o: Nat, s: Nat) -> Nat:
    return s if o==0 else NS-(s+1)
zz = sum(dP(s)*dP(fl(1,s)) for s in range(NS))
@table(NS)
def wt(s: Nat) -> Real:
    return dP(s)*dP(fl(1,s))/zz
def rp(r: Nat) -> Nat: ...
def s0(s: Nat) -> Nat:
    return rp(rep(0,s))
def ri(s: Nat, i: Nat) -> Nat:
    return (i+rep(1,s))%16
def sz(s: Nat, i: Nat, j: Nat) -> Real:
    return real(1) if (i+rep(1,s))//16==(j+rep(1,s))//16 else -1
def A0(s: Nat, i: Nat, j: Nat) -> Real:
    return Ad(rep(0,s),ri(s,i),ri(s,j))*sz(s,i,j)
wz = sum(wt(s)*dl(s%257,0) for s in range(NS))
@table(16,16)
def Am(i: Nat, j: Nat) -> Real:
    return sum(wt(s)*A0(s,i,j) for s in range(NS))
@table(NS,16,16)
def A(s: Nat, i: Nat, j: Nat) -> Real:
    return A0(s,i,j)-(Am(i,j)/wz if s%257==0 else 0)
assert 0<wz and all(rep(0,s)<4372 and rep(1,s)<16 and s0(s)<NS and rep(0,s0(s))==rep(0,s) and all(s//2**i%2==s0(s)//2**ri(s,i)%2 for i in range(16)) and (s0(s)==s and rep(1,s)==0 or all(A(fl(o,s),i,j)==A(fl(o,s0(s)),ri(s,i),ri(s,j))*sz(s,i,j) for o in range(2) for i in range(16) for j in range(16))) for s in range(NS))
@table(NS,16,16)
def AA(s: Nat, i: Nat, j: Nat) -> Real:
    return sum(A(s,l,i)*A(s,l,j) for l in range(16))
def nn(s: Nat) -> Real:
    return nd(0,rep(0,s))
def na(s: Nat) -> Real:
    return nd(1,rep(0,s))
@table(NS,16,16)
def Rs(s: Nat, i: Nat, j: Nat) -> Real:
    return 0 if s0(s)!=s else P(2,s,i,j)-sum(P(0,s,i,l)*A(s,l,j) for l in range(16))
@table(2,2,16,16)
def PP(a: Nat, b: Nat, i: Nat, j: Nat) -> Real:
    return 1e-24*sum(Pb(0,a,i,l)*Pb(0,b,j,l) for l in range(16))
def lmi(s: Nat, i: Nat, j: Nat) -> Real:
    return (nc(4,i,j)+nn(s)*AA(s,i,j)-dl(i,j)/nn(s) if j<16 else nc(5,i,j-16)-2*nn(s)*A(s,j-16,i)) if i<16 else 0 if j<16 else nc(6,i-16,j-16)+nn(s)*dl(i,j)
assert all(0<dP(s) and 0<nn(s) and nn(s)<=1300 and nn(fl(1,s))==nn(s) and na(fl(1,s))==na(s) and 0<=na(s) and na(s)<=3 and (s0(s)!=s or psd(16,lambda i,j:na(s)**2*dl(i,j)-AA(s,i,j)) and psd(16,lambda i,j:PP(s//2**i%2,s//2**j%2,i,j)-sum(Rs(s,i,l)*Rs(s,j,l) for l in range(16))) and psd(16+16,lambda i,j:lmi(s,i,j))) for s in range(NS))
def det1(s: Nat) -> Real:
    def M(i: Nat, j: Nat) -> Real: return sum(nc(1,i,l)*nc(2,l,j)-nc(0,i,l)*nc(3,l,j) for l in range(16))
    @table(32,16)
    def g(m: Nat, j: Nat) -> Real: return 0 if j<m//2 else M(m//2,j)-sum(g(2*l+1,m//2)*g(2*l,j) for l in range(m//2)) if m%2==0 else (M(j,m//2)-sum(g(2*l+1,j)*g(2*l,m//2) for l in range(m//2)))/g(m-1,m//2)
    return prod(g(2*k,k) for k in range(16))
assert 0<det1(0)**2
p0 = show(log(zz/65536/det1(0)**2)+2*H2(0,KD,0,0,0))
def wd(a: Nat, b: Nat, c: Nat) -> Real: ...
def ww(a: Nat, b: Nat, c: Nat) -> Real:
    return 0 if 70<=a+b+c else abs(wd(a,b,c))
assert rho<=5.999 and all(ww(a,b,c)<=1 and all(Wa(w,a,b,c)<=ww(a,b,c) for w in range(16)) for a in range(70) for b in range(70) for c in range(70))
@table(NS,16,16)
def AT(s: Nat, i: Nat, j: Nat) -> Real:
    return sum(A(s,i,l)*A(s,j,l) for l in range(16))
def VV(v: Nat, s: Nat, i: Nat, j: Nat) -> Real:
    return A(s,i,j) if v==0 else A(s,j,i) if v==1 else AA(s,i,j) if v%2==0 else AT(s,i,j)
def crd(i: Nat, a: Nat) -> Nat:
    return i//139**a%139
@table(19,2,2**16)
def spinw(p: Nat, q: Nat, i: Nat) -> Real:
    return abs(wt(i)*(na(i)**p*nn(i)**q))
@table(19,2,2**16+1)
def spinc(p: Nat, q: Nat, i: Nat) -> Real:
    return 0 if i==0 else spinc(p,q,i-1)+spinw(p,q,i-1)
def spinb(p: Nat, q: Nat, u: Real, k: Nat, i: Nat) -> Nat:
    return i if k==0 else spinb(p,q,u,k-1,i+2**(k-1) if spinc(p,q,i+2**(k-1))<=u else i)
def spinz(p: Nat, q: Nat) -> Real:
    return spinc(p,q,2**16)
def spin(p: Nat, q: Nat, d: Draw) -> Nat:
    return spinb(p,q,uniform(d,0)*spinc(p,q,2**16),16,0)
@table(10,1,2**22)
def stepw(p: Nat, q: Nat, i: Nat) -> Real:
    return abs(ww(ds(crd(i,0),69),ds(crd(i,1),69),ds(crd(i,2),69))**p if i<2685619 else 0)
@table(10,1,2**22+1)
def stepc(p: Nat, q: Nat, i: Nat) -> Real:
    return 0 if i==0 else stepc(p,q,i-1)+stepw(p,q,i-1)
def stepb(p: Nat, q: Nat, u: Real, k: Nat, i: Nat) -> Nat:
    return i if k==0 else stepb(p,q,u,k-1,i+2**(k-1) if stepc(p,q,i+2**(k-1))<=u else i)
def stepz(p: Nat, q: Nat) -> Real:
    return stepc(p,q,2**22)
def step(p: Nat, q: Nat, d: Draw) -> Nat:
    return stepb(p,q,uniform(d,0)*stepc(p,q,2**22),22,0)
assert all(0<spinz(p,q) for p in range(19) for q in range(2)) and all(0<stepz(p,0) for p in range(10))
@table(10)
def fac(i: Nat) -> Nat:
    return prod(j+1 for j in range(i))
def ln(t: Nat) -> Nat:
    return t if t<9 else 7
def kd(t: Nat, i: Nat) -> Nat:
    return 0 if t<9 else (4 if t==9 else 2) if i==0 else 0 if i<4 else (3 if t==9 else 5) if i==4 else 1
def cf(t: Nat) -> Real:
    return 1/(real(t)+1) if t<9 else 3/9 if t<11 else 0
def dg(c: Nat, i: Nat) -> Nat:
    return c//fac(i)%(i+1)
def nx(t: Nat, c: Nat, i: Nat) -> Nat:
    return dg(c,(i+1)%(ln(t)+1))
def pw(t: Nat, c: Nat, v: Nat) -> Nat:
    return sum((1 if kd(t,i)<2 else 2) if dg(c,i)==v else 0 for i in range(ln(t)+1))
def qw(t: Nat, c: Nat, v: Nat) -> Nat:
    return sum(kd(t,i)//4 if dg(c,i)==v else 0 for i in range(ln(t)+1))
def dw(t: Nat, c: Nat, v: Nat) -> Nat:
    return sum((1 if min(dg(c,i),nx(t,c,i))==dg(c,v-1) else 0) if max(dg(c,i),nx(t,c,i))==v else 0 for i in range(ln(t)+1))
def ok(t: Nat, c: Nat) -> Nat:
    return prod(0 if dg(c,i)==nx(t,c,i) or dg(c,dg(c,i))!=dg(c,i) or pw(t,c,i)==1 else 1 for i in range(ln(t)+1))
def z1(t: Nat, c: Nat) -> Real:
    return prod(spinz(pw(t,c,v),qw(t,c,v)) if dg(c,v)==v else 1 for v in range(ln(t)+1))
def z2(t: Nat, c: Nat) -> Real:
    return prod(stepz(dw(t,c,v),0) if dg(c,v)==v and v!=0 else 1 for v in range(ln(t)+1))
def pwt(t: Nat, c: Nat) -> Real:
    return cf(t)*(z1(t,c)*z2(t,c)) if c<fac(ln(t)+1) and ok(t,c)!=0 else 0
def bo(t: Nat) -> Real:
    return real(8) if t==3 else 1
@table(1,1,2**22)
def patw(p: Nat, q: Nat, i: Nat) -> Real:
    return abs(bo(i%11)*pwt(i%11,i//11))
@table(1,1,2**22+1)
def patc(p: Nat, q: Nat, i: Nat) -> Real:
    return 0 if i==0 else patc(p,q,i-1)+patw(p,q,i-1)
def patb(p: Nat, q: Nat, u: Real, k: Nat, i: Nat) -> Nat:
    return i if k==0 else patb(p,q,u,k-1,i+2**(k-1) if patc(p,q,i+2**(k-1))<=u else i)
def patz(p: Nat, q: Nat) -> Real:
    return patc(p,q,2**22)
def pat(p: Nat, q: Nat, d: Draw) -> Nat:
    return patb(p,q,uniform(d,0)*patc(p,q,2**22),22,0)
assert 0<show(patz(0,0))
def sg(t: Nat, c: Nat, d: Draw, i: Nat) -> Nat:
    return sg(t,c,d,dg(c,i)) if dg(c,i)<i else spin(pw(t,c,i),qw(t,c,i),part(d,i))
def ps(t: Nat, c: Nat, d: Draw, a: Nat, i: Nat) -> Nat:
    return 1000 if i==0 else ps(t,c,d,a,dg(c,i)) if dg(c,i)<i else ps(t,c,d,a,i-1)+crd(step(dw(t,c,i),0,part(d,i)),a)-69
def dec(k: Nat) -> Real:
    return (real(min(k,1260000000))-630000000)/600000000
def hf(x: Nat, i: Nat) -> Nat:
    return x%4294967296 if i%2==0 else x//4294967296
def pk(a: Nat, b: Nat) -> Nat:
    return min(a,1260000000)+4294967296*b
def pm(a: Nat, b: Nat) -> Nat:
    return 793800000000000000+a*b-630000000*(a+b)
def pn(a: Nat, b: Nat) -> Nat:
    return pm(min(hf(a,0),1260000000),min(hf(b,0),1260000000))+pm(min(hf(a,1),1260000000),min(hf(b,1),1260000000))
def rnd(n: Nat, p: Nat) -> Nat:
    return (378000000300000000+p-793800000000000000*n)//600000000
def eb(x: Real, k: Nat, i: Nat) -> Nat:
    return i if k==0 else eb(x,k-1,i+2**(k-1) if i+2**(k-1)<=x else i)
def enc(x: Real, b: Real) -> Nat:
    return 630000000 if b==0 else eb(x/b*600000000+630000000.5000001,31,0)
@table(6,NS)
def nv(v: Nat, s: Nat) -> Real:
    return na(s)**(1 if v<2 else 2)
@table(4,4372,16,16)
def Q0(v: Nat, s: Nat, j: Nat, i: Nat) -> Nat:
    return enc(VV(v,rp(s),i,j),nv(v,rp(s)))
def sn(a: Nat, b: Nat, k: Nat) -> Nat:
    return k if a==b else 1260000000-k
def Q1(v: Nat, s: Nat, j: Nat, i: Nat) -> Nat:
    return sn((i+rep(1,s))//16,(j+rep(1,s))//16,Q0(v,rep(0,s),(j+rep(1,s))%16,(i+rep(1,s))%16))
@table(4*NS,16,8)
def QV(g: Nat, j: Nat, i: Nat) -> Nat:
    return pk(Q1(g%4,g//4,j,2*i),Q1(g%4,g//4,j,2*i+1))
assert all(abs(nv(v,s)*dec(hf(QV(4*s+v,j,i//2),i))-VV(v,s,i,j))<=nv(v,s)*8.4e-10 for s in range(NS) for v in range(4) for i in range(16) for j in range(16))
def un(a: Nat, b: Nat, c: Nat, i: Nat, j: Nat) -> Real:
    return W(j-i,a,b,c) if i<=j else -W(16+j-i,a,b,c)
def uv(a: Nat, b: Nat, c: Nat, v: Nat, i: Nat, j: Nat) -> Real:
    return un(a,b,c,i,j) if v==0 else un(a,b,c,j,i)
@table(70,70,70,2,32)
def QW(a: Nat, b: Nat, c: Nat, v: Nat, l: Nat) -> Nat:
    return 0 if l<2 else pk(enc(uv(a,b,c,v,16,l),ww(a,b,c)),enc(uv(a,b,c,v,17,l),ww(a,b,c)))
assert all(70<=a+b+c or all(abs(ww(a,b,c)*dec(hf(QW(a,b,c,v,16+j-2*(i//2)),i))-uv(a,b,c,v,i,j))<=ww(a,b,c)*8.4e-10 for v in range(2) for i in range(16) for j in range(16)) for a in range(70) for b in range(70) for c in range(70))
def ro(x: Real, p: Nat, o: Nat) -> Real:
    return cos(x) if p==o else -sin(x) if p==0 else sin(x)
@table(12000,2)
def QR(k: Nat, o: Nat) -> Nat:
    return pk(enc(ro(pi/4*(real(k)-6000),0,o),1),enc(ro(pi/4*(real(k)-6000),1,o),1))
assert all(abs(1*dec(hf(QR(k,o),p))-ro(pi/4*(real(k)-6000),p,o))<=1*8.4e-10 for k in range(12000) for p in range(2) for o in range(2))
def tr(t: Nat, c: Nat, d: Draw, e: Draw, r: Nat) -> Real:
    @table(ln(t)+1)
    def s(i: Nat) -> Nat:
        return sg(t,c,d,i)
    @table(ln(t)+1)
    def st(i: Nat) -> Nat:
        return 0 if i==0 or dg(c,i)<i else step(dw(t,c,i),0,part(e,i))
    @table(3,ln(t)+1)
    def x(a: Nat, i: Nat) -> Nat:
        return 1000 if i==0 else x(a,dg(c,i)) if dg(c,i)<i else x(a,i-1)+crd(st(i),a)-69
    def y(i: Nat, j: Nat, a: Nat) -> Nat:
        return ds(x(a,j),x(a,i))
    def nt(i: Nat) -> Nat:
        return (i+1)%(ln(t)+1)
    @table(ln(t)+1,3)
    def z(i: Nat, a: Nat) -> Nat:
        return y(i,nt(i),a)
    @table(ln(t)+1,32)
    def u(m: Nat, l: Nat) -> Nat:
        return QW(min(z(m,0),69),min(z(m,1),69),min(z(m,2),69),kd(t,m)%2,l)
    @table(ln(t)+1)
    def an(i: Nat) -> Nat:
        return sum(2000+x(a,i)-x(a,nt(i)) for a in range(3))
    @table(ln(t)+1)
    def k(m: Nat) -> Nat:
        return kd(t,m) if kd(t,m)<4 else kd(t,m)-2
    @table(ln(t)+1,2)
    def g(m: Nat, o: Nat) -> Nat:
        return 4*fl(o,s(m))+k(m)
    @table(ln(t)+2,3,2,8)
    def v(m: Nat, f: Nat, o: Nat, j: Nat) -> Nat:
        return (pk(1230000000 if (2*j)==r//2 and o==r%2 else 630000000,1230000000 if (2*j+1)==r//2 and o==r%2 else 630000000) if m==0 else pk(rnd(1,pn(pk(hf(v(m-1,2,0,j),(2*j)),hf(v(m-1,2,1,j),(2*j))),QR(an(m-1),o))),rnd(1,pn(pk(hf(v(m-1,2,0,j),(2*j+1)),hf(v(m-1,2,1,j),(2*j+1))),QR(an(m-1),o))))) if f==0 else 0 if ln(t)<m else pk(rnd(8,sum(pn(v(m,0,o,i),QV(g(m,o),(2*j),i)) for i in range(8))),rnd(8,sum(pn(v(m,0,o,i),QV(g(m,o),(2*j+1),i)) for i in range(8)))) if f==1 else pk(rnd(8,sum(pn(v(m,1,o,i),u(m,16+(2*j)-2*i)) for i in range(8))),rnd(8,sum(pn(v(m,1,o,i),u(m,16+(2*j+1)-2*i)) for i in range(8))))
    return 0 if prod(0 if dg(c,i)>j and sum(y(i,j,a) for a in range(3))==0 or j==dg(c,i) and sum(y(i,j,a) for a in range(3))!=0 else 1 for i in range(ln(t)+1) for j in range(ln(t)+1))==0 else prod(nv(kd(t,i),s(i))*nn(s(i))**(kd(t,i)//4)*ww(z(i,0),z(i,1),z(i,2)) for i in range(ln(t)+1))*(dec(hf(v(ln(t)+1,0,r%2,r//2//2),r//2))+1e-6)/prod(na(s(i))**pw(t,c,i)*nn(s(i))**qw(t,c,i) if dg(c,i)==i else 1 for i in range(ln(t)+1))/prod(ww(y(i-1,i,0),y(i-1,i,1),y(i-1,i,2))**dw(t,c,i) if dg(c,i)==i and i!=0 else 1 for i in range(ln(t)+1))
def rq(a: Real, b: Real) -> Nat:
    return 1 if 64*a<=b else 4 if 16*a<=b else 16 if 4*a<=b else 64
def rou(k: Nat, j: Nat) -> Real:
    return 64/k if j<k else 0
def kp(t: Nat, c: Nat, e: Draw) -> Nat:
    @table(ln(t)+1)
    def st(i: Nat) -> Nat:
        return 0 if i==0 or dg(c,i)<i else step(dw(t,c,i),0,part(e,i))
    @table(3,ln(t)+1)
    def x(a: Nat, i: Nat) -> Nat:
        return 1000 if i==0 else x(a,dg(c,i)) if dg(c,i)<i else x(a,i-1)+crd(st(i),a)-69
    def y(i: Nat, j: Nat, a: Nat) -> Nat:
        return ds(x(a,j),x(a,i))
    def nt(i: Nat) -> Nat:
        return (i+1)%(ln(t)+1)
    return rq(prod(ww(y(i,nt(i),0),y(i,nt(i),1),y(i,nt(i),2)) for i in range(ln(t)+1)),prod(ww(y(i-1,i,0),y(i-1,i,1),y(i-1,i,2))**dw(t,c,i) if dg(c,i)==i and i!=0 else 1 for i in range(ln(t)+1)))
def tr1(i: Nat, d: Draw) -> Real:
    return 0 if ok(i%11,i//11)==0 else tr(i%11,i//11,part(d,0),part(part(d,1),0),randint(part(part(part(d,1),1),0),0,32))
def tr2(i: Nat, d: Draw) -> Real:
    r = rou(kp(i%11,i//11,part(part(d,1),0)),randint(part(part(part(part(d,1),1),1),0),0,64))
    return 0 if r==0 else r*tr1(i,d)/bo(i%11)
def trial(d: Draw) -> Real:
    return max(0,1-0.999*(tr2(pat(0,0,part(d,0)),part(d,1))-par(2)))
assert -0.001<=par(2) and 2.1128345<=show(p0-2*te-1.28e-6-32*patz(0,0)*par(2))
assert 1000000000<=show(prod(trial(part(draw,i)) for i in range(npar(2))))
```

The certificate's arrays, by value or by size: par = [5.99, 5e-08, -3.774e-05]; npar = [200000, 7, 28000000, 40]; kk: 7 × 16; lam: 3 × 16; nod: 40; cof: 40; Wd: 16 × 70 × 70 × 70; Ad: 4372 × 16 × 16; rp: 4372; rep: 2 × 65536; nd: 2 × 4372; wd: 70 × 70 × 70.

The calls to `show` printed:

```text
[2.601613191927043764288926e-13 +/- 1.57e-35]
[2.112535266450395103331878 +/- 4.31e-25]
[0.2489273031591283820060747 +/- 2.13e-26]
[2.112834510975874319505769 +/- 3.45e-25]
[423581209863514.7060726392 +/- 3.44e-11]
```

Some assertions are random. `Passes d` says that those hold for a draw `d` of independent uniform numbers, whose law is `Chance.law`. Of them, `Facts` says only that they hold with probability above 10⁻⁹.

## Proof for the lower bound

Comments that start with `-->` or `/->` are Lean's own output: what is new in the first goal and its hypotheses before the next tactic, apart from very long entries. In them, … is a subterm that hasn't changed since that goal or hypothesis was last shown.

```lean
section -- L.Fx

def Facts.kd (h : Facts) := h.1
def Facts.c0 (h : Facts) := h.2.1
def Facts.q (h : Facts) := h.2.2.1
def Facts.disc (h : Facts) := h.2.2.2.1
def Facts.low (h : Facts) := h.2.2.2.2.1
def Facts.grid (h : Facts) := h.2.2.2.2.2.1
def Facts.res (h : Facts) := h.2.2.2.2.2.2.1
def Facts.cov (h : Facts) := h.2.2.2.2.2.2.2.1
def Facts.loc (h : Facts) := h.2.2.2.2.2.2.2.2.1
def Facts.del0 (h : Facts) := h.2.2.2.2.2.2.2.2.2.1
def Facts.ww (h : Facts) := h.2.2.2.2.2.2.2.2.2.2.1
def Facts.zs (h : Facts) := h.2.2.2.2.2.2.2.2.2.2.2.1
def Facts.zp (h : Facts) := h.2.2.2.2.2.2.2.2.2.2.2.2.1
def Facts.qv (h : Facts) := h.2.2.2.2.2.2.2.2.2.2.2.2.2.1
def Facts.qu (h : Facts) := h.2.2.2.2.2.2.2.2.2.2.2.2.2.2.1
def Facts.qr (h : Facts) := h.2.2.2.2.2.2.2.2.2.2.2.2.2.2.2.1
def Facts.fin (h : Facts) := h.2.2.2.2.2.2.2.2.2.2.2.2.2.2.2.2.1
def Facts.mc (h : Facts) := h.2.2.2.2.2.2.2.2.2.2.2.2.2.2.2.2.2.1

end

section -- A.Util
noncomputable section
namespace Hub
open Matrix Finset NormedSpace
open scoped Matrix.Norms.L2Operator
variable {n : Type} [Fintype n] [DecidableEq n]
abbrev Mat (n : Type) := Matrix n n ℝ

macro "sumc" : tactic => `(tactic| refine Finset.sum_congr rfl fun _ _ => ?_)
macro "sumc" colGt i:ident : tactic => `(tactic| refine Finset.sum_congr rfl fun $i _ => ?_)
macro "sumle" i:ident : tactic => `(tactic| refine Finset.sum_le_sum fun $i _ => ?_)

lemma norm1 {𝕜 : Type} [RCLike 𝕜] : ‖(1 : Matrix n n 𝕜)‖ ≤ 1 := by
  rw [← diagonal_one, l2_opNorm_diagonal]; /-> ⊢ ‖fun x => 1‖ ≤ 1 -/ exact (pi_norm_const_le _).trans (by simp)
lemma sq_mulVec_le {𝕜 : Type} [RCLike 𝕜] (A : Matrix n n 𝕜) (v : n → 𝕜) :
    ∑ i, ‖(A *ᵥ v) i‖ ^ 2 ≤ ‖A‖ ^ 2 * ∑ i, ‖v i‖ ^ 2 := by
  have := pow_le_pow_left₀ (norm_nonneg _) (l2_opNorm_mulVec A (WithLp.toLp 2 v)) 2
  --> this : ‖(EuclideanSpace.equiv n 𝕜).symm (A *ᵥ (WithLp.toLp 2 v).ofLp)‖ ^ 2 ≤ (‖A‖ * ‖WithLp.toLp 2 v‖) ^ 2
  rwa [mul_pow, EuclideanSpace.norm_sq_eq, EuclideanSpace.norm_sq_eq] at this
lemma norm_le_of_sq {𝕜 : Type} [RCLike 𝕜] {A : Matrix n n 𝕜} {c : ℝ} (hc : 0 ≤ c)
    (h : ∀ v : n → 𝕜, ∑ i, ‖(A *ᵥ v) i‖ ^ 2 ≤ c ^ 2 * ∑ i, ‖v i‖ ^ 2) : ‖A‖ ≤ c := by
  rw [cstar_norm_def]
  --> ⊢ ‖toEuclideanCLM A‖ ≤ c
  refine ContinuousLinearMap.opNorm_le_bound _ hc fun v => le_of_sq_le_sq ?_ (by positivity)
  --> v : EuclideanSpace 𝕜 n  ⊢ ‖(toEuclideanCLM A) v‖ ^ 2 ≤ (c * ‖v‖) ^ 2
  rw [mul_pow, EuclideanSpace.norm_sq_eq, EuclideanSpace.norm_sq_eq]; /-> ⊢ ∑ i, ‖((toEuclideanCLM A) v).ofLp i‖ ^ 2 ≤ c ^ 2 * ∑ i, ‖v.ofLp i‖ ^ 2 -/ exact h _
lemma dot_self (v : n → ℝ) : ∑ i, ‖v i‖ ^ 2 = v ⬝ᵥ v := by simp [dotProduct, sq]
lemma dot_nn (v : n → ℝ) : 0 ≤ v ⬝ᵥ v := by rw [← dot_self]; positivity
lemma dot_le {A : Mat n} {c : ℝ} (h : ‖A‖ ≤ c) (v : n → ℝ) : (A *ᵥ v) ⬝ᵥ (A *ᵥ v) ≤ c ^ 2 * (v ⬝ᵥ v) := by
  rw [← dot_self, ← dot_self]; /-> ⊢ ∑ i, ‖(A *ᵥ v) i‖ ^ 2 ≤ c ^ 2 * ∑ i, ‖v i‖ ^ 2 -/ exact (sq_mulVec_le A v).trans (by gcongr)
lemma norm_tr (A : Mat n) : ‖Aᵀ‖ = ‖A‖ := l2_opNorm_conjTranspose A
lemma quad_le (A : Mat n) (v : n → ℝ) : |v ⬝ᵥ A *ᵥ v| ≤ ‖A‖ * (v ⬝ᵥ v) := by
  refine abs_le_of_sq_le_sq ?_ (mul_nonneg (norm_nonneg _) (dot_nn _))
  --> ⊢ (v ⬝ᵥ A *ᵥ v) ^ 2 ≤ (‖A‖ * v ⬝ᵥ v) ^ 2
  have : (v ⬝ᵥ A *ᵥ v) ^ 2 ≤ (v ⬝ᵥ v) * ((A *ᵥ v) ⬝ᵥ (A *ᵥ v)) := by
    simpa [dotProduct, sq] using sum_mul_sq_le_sq_mul_sq univ v (A *ᵥ v)
  nlinarith [dot_le (A := A) le_rfl v, dot_nn v]
lemma diag_le (A : Mat n) (i : n) : |A i i| ≤ ‖A‖ := by simpa using quad_le A (Pi.single i 1)
lemma trace_le (A : Mat n) : |A.trace| ≤ Fintype.card n * ‖A‖ :=
  (abs_sum_le_sum_abs _ _).trans ((sum_le_sum fun i _ => diag_le A i).trans (by simp))
lemma schur_test {𝕜 : Type} [RCLike 𝕜] {A : Matrix n n 𝕜} {c : ℝ} (hc : 0 ≤ c) (h : ∀ i, ∑ j, ‖A i j‖ ≤ c)
    (k : ∀ j, ∑ i, ‖A i j‖ ≤ c) : ‖A‖ ≤ c := by
  refine norm_le_of_sq hc fun v => ?_
  --> v : n → 𝕜  ⊢ ∑ i, ‖(A *ᵥ v) i‖ ^ 2 ≤ c ^ 2 * ∑ i, ‖v i‖ ^ 2
  calc _ ≤ ∑ i, c * ∑ j, ‖A i j‖ * ‖v j‖ ^ 2 := by
        sumle i
        --> i : n;  x✝ : i ∈ univ  ⊢ ‖(A *ᵥ v) i‖ ^ 2 ≤ c * ∑ j, ‖A i j‖ * ‖v j‖ ^ 2
        grw [mulVec, dotProduct, norm_sum_le, ← h i]
        --> ⊢ (∑ i_1, ‖A i i_1 * v i_1‖) ^ 2 ≤ (∑ j, ‖A i j‖) * ∑ j, ‖A i j‖ * ‖v j‖ ^ 2
        exact sum_sq_le_sum_mul_sum_of_sq_le_mul _ (by simp) (fun _ _ => by positivity) fun _ _ => by rw [norm_mul]; /-> x✝ : x✝¹ ∈ univ  ⊢ (‖A i x✝¹‖ * ‖v x✝¹‖) ^ 2 ≤ ‖A i x✝¹‖ * (‖A i x✝¹‖ * ‖v x✝¹‖ ^ 2) -/ linarith
    _ ≤ _ := by
      rw [← mul_sum, sum_comm, sq, mul_assoc]; gcongr; rw [mul_sum]; sumle j; /-> j : n;  x✝ : j ∈ univ  ⊢ ∑ x, ‖A x j‖ * ‖v j‖ ^ 2 ≤ c * ‖v j‖ ^ 2 -/ grw [← sum_mul, k j]
lemma spec {A : Mat n} (h : Aᵀ = A) : ∃ (U : Mat n) (d : n → ℝ), Uᵀ * U = 1 ∧ U * Uᵀ = 1 ∧ ‖U‖ ≤ 1 ∧
    A = U * diagonal d * Uᵀ ∧ Uᵀ * A * U = diagonal d := by
  have H : A.IsHermitian := h
  refine ⟨H.eigenvectorUnitary, H.eigenvalues, H.eigenvectorUnitary.2.1, H.eigenvectorUnitary.2.2, ?_, H.spectral_theorem, H.conjStarAlgAut_star_eigenvectorUnitary⟩
  --> ⊢ ‖↑H.eigenvectorUnitary‖ ≤ 1
  rw [← mul_one H.eigenvectorUnitary.1, CStarRing.norm_coe_unitary_mul]; /-> ⊢ ‖1‖ ≤ 1 -/ exact norm1
lemma norm3 {E : Type} [NormedRing E] {A B C : E} {a b c : ℝ} (h : ‖A‖ ≤ a) (k : ‖B‖ ≤ b) (l : ‖C‖ ≤ c) :
    ‖A * B * C‖ ≤ a * b * c := norm_mul_le_of_le (norm_mul_le_of_le h k) l
lemma cj_pow {U V : Mat n} (h : V * U = 1) (A : Mat n) (m : ℕ) : (U * A * V) ^ m = U * A ^ m * V :=
  Units.conj_pow ⟨U, V, mul_eq_one_comm.1 h, h⟩ A m
lemma cj_exp {U V : Mat n} (h : V * U = 1) (A : Mat n) : exp (U * A * V) = U * exp A * V :=
  Matrix.exp_units_conj ⟨U, V, mul_eq_one_comm.1 h, h⟩ A
lemma cj_trace {R : Type} [CommRing R] {U V : Matrix n n R} (h : V * U = 1) (A : Matrix n n R) : (U * A * V).trace = A.trace := by
  rw [trace_mul_cycle, h, one_mul]
lemma cj_det {R : Type} [CommRing R] {U V : Matrix n n R} (h : V * U = 1) (A : Matrix n n R) : (U * A * V).det = A.det := by
  rw [det_mul_comm, ← mul_assoc, h, one_mul]
lemma exp_taylor {a : Mat n} {c : ℝ} (h : ‖a‖ ≤ c) (m : ℕ) :
    ‖exp a - ∑ k ∈ range (m + 1), (k.factorial : ℝ)⁻¹ • a ^ k‖ ≤ Real.exp c - ∑ k ∈ range (m + 1), c ^ k / k.factorial := by
  rw [Real.exp_eq_exp_ℝ]
  --> ⊢ ‖exp a - ∑ k ∈ range (m + 1), (↑k.factorial)⁻¹ • a ^ k‖ ≤ exp c - ∑ k ∈ range (m + 1), c ^ k / ↑k.factorial
  refine ((hasSum_nat_add_iff' (m + 1)).2 (exp_series_hasSum_exp' (𝕂 := ℝ) a)).norm_le_of_bounded
    ((hasSum_nat_add_iff' (m + 1)).2 (expSeries_div_hasSum_exp c)) fun k => ?_
  --> k : ℕ
  --> ⊢ ‖(↑(k + (m + 1)).factorial)⁻¹ • a ^ (k + (m + 1))‖ ≤ c ^ (k + (m + 1)) / ↑(k + (m + 1)).factorial
  grw [norm_smul, norm_pow_le' _ (by omega), h]; /-> ⊢ ‖(↑(k + (m + 1)).factorial)⁻¹‖ * c ^ (k + (m + 1)) ≤ c ^ (k + (m + 1)) / ↑(k + (m + 1)).factorial -/ simp [inv_mul_eq_div]
lemma le_of_deriv {f g : ℝ → ℝ} (h : ∀ t ∈ Set.Icc (0 : ℝ) 1, HasDerivAt f (g t) t) (k : ∀ t ∈ Set.Icc (0 : ℝ) 1, 0 ≤ g t) : f 0 ≤ f 1 := by
  obtain ⟨t, a, b⟩ := exists_hasDerivAt_eq_slope f g one_pos (fun t a => (h t a).continuousAt.continuousWithinAt) fun t a => h t ⟨a.1.le, a.2.le⟩
  --> t : ℝ;  a : t ∈ Set.Ioo 0 1;  b : g t = (f 1 - f 0) / (1 - 0)
  simpa [b] using k t ⟨a.1.le, a.2.le⟩
end Hub

end
end

section -- A.Det
set_option maxHeartbeats 400000
set_option autoImplicit false
noncomputable section
namespace Hub
open Matrix Finset
open scoped Matrix.Norms.L2Operator Kronecker ComplexConjugate
variable {n m : Type} [Fintype n] [DecidableEq n] [Fintype m] [DecidableEq m]
lemma det_deriv (M : Mat n) {t : ℝ} (h : (1 - t • M).det ≠ 0) :
    HasDerivAt (fun t : ℝ => (1 - t • M).det) ((1 - t • M).det * -(M * (1 - t • M)⁻¹).trace) t := by
  have := ((Polynomial.hasDerivAt (1 + (Polynomial.X : Polynomial ℝ) • (M * (1 - t • M)⁻¹).map Polynomial.C).det _).comp_const_sub t t).const_mul (1 - t • M).det
  --> this : HasDerivAt (fun y => det (1 - t • M) * Polynomial.eval (t - y) (1 + Polynomial.X • (M * (1 - t • M)⁻¹).map ⇑Polynomial.C).det) (det (1 - t • M) * -Polynomial.eval (t - t) (Polynomial.derivative (1 + Polynomial.X • (M * (1 - t • M)⁻¹).map ⇑Polynomial.C).det)) t
  rw [sub_self, derivative_det_one_add_X_smul] at this
  --> this : HasDerivAt … (det (1 - t • M) * -(M * (1 - t • M)⁻¹).trace) t
  refine this.congr_of_eventuallyEq (.of_forall fun s => ?_)
  --> s : ℝ
  --> ⊢ (fun t => det (1 - t • M)) s = (fun y => det (1 - t • M) * Polynomial.eval (t - y) (1 + Polynomial.X • (M * (1 - t • M)⁻¹).map ⇑Polynomial.C).det) s
  have e (B : Mat n) (r : ℝ) : (1 + (Polynomial.X : Polynomial ℝ) • B.map Polynomial.C).det.eval r = (1 + r • B).det := by
    rw [← Polynomial.coe_evalRingHom, RingHom.map_det, map_add, map_one]; congr 2; ext; /-> i✝ j✝ : n  ⊢ (Polynomial.evalRingHom r).mapMatrix (Polynomial.X • Matrix.map B ⇑Polynomial.C) i✝ j✝ = (r • B) i✝ j✝ -/ simp [mul_comm r]
  simp only [e]
  --> ⊢ det (1 - s • M) = det (1 - t • M) * det (1 + (t - s) • (M * (1 - t • M)⁻¹))
  rw [mul_comm, ← det_mul, add_mul, smul_mul_assoc, nonsing_inv_mul_cancel_right _ _ h.isUnit, one_mul]
  --> ⊢ det (1 - s • M) = (1 - t • M + (t - s) • M).det
  congr 1; /-> ⊢ 1 - s • M = 1 - t • M + (t - s) • M -/ module
lemma det_pos {M : Mat n} (h : ∀ t ∈ Set.Icc (0 : ℝ) 1, (1 - t • M).det ≠ 0) : 0 < (1 - M).det := by
  by_contra! l
  --> l : det (1 - M) ≤ 0  ⊢ False
  obtain ⟨t, a, b⟩ := intermediate_value_Icc' zero_le_one (f := fun t : ℝ => (1 - t • M).det) (Continuous.continuousOn (by fun_prop)) (show 0 ∈ _ by simpa)
  --> t : ℝ;  a : t ∈ Set.Icc 0 1;  b : (fun t => det (1 - t • M)) t = 0
  exact h t a b
lemma logdet {M : Mat n} (k : ℕ) {c : ℝ} (h : ∀ t ∈ Set.Icc (0 : ℝ) 1, (1 - t • M).det ≠ 0 ∧ |t * (M ^ (k + 2) * (1 - t • M)⁻¹).trace| ≤ c) :
    ∃ r, |r| ≤ c / (k + 1) ∧ (1 - M).det = Real.exp (r - ∑ j ∈ range (k + 1), (M ^ (j + 1)).trace / (j + 1)) := by
  have p := det_pos fun t a => (h t a).1
  --> p : 0 < det (1 - M)
  refine ⟨Real.log (1 - M).det + ∑ j ∈ range (k + 1), (M ^ (j + 1)).trace / (j + 1), ?_, by simp [Real.exp_log p]⟩
  --> ⊢ |Real.log (det (1 - M)) + ∑ j ∈ range (k + 1), trace (M ^ (j + 1)) / (↑j + 1)| ≤ c / (↑k + 1)
  have d (a t : ℝ) (j : ℕ) : HasDerivAt (fun t => a / (j + 1) * t ^ (j + 1)) (a * t ^ j) t :=
    ((hasDerivAt_pow _ t).const_mul _).congr_deriv (by simp; /-> a t : ℝ;  j : ℕ  ⊢ a / (↑j + 1) * ((↑j + 1) * t ^ j) = a * t ^ j -/ field_simp)
  have (s : ℝ) (hs : |s| = 1) := le_of_deriv (fun t a => ((((det_deriv M (h t a).1).log (h t a).1).add
    (HasDerivAt.fun_sum (u := range (k + 1)) fun j _ => d (M ^ (j + 1)).trace t j)).const_mul s).add (d c t k)) fun t a => by
      --> s : ℝ;  hs : |s| = 1;  t : ℝ;  a : t ∈ Set.Icc 0 1
      --> ⊢ 0 ≤ s * (det (1 - t • M) * -(M * (1 - t • M)⁻¹).trace / det (1 - t • M) + ∑ i ∈ range (k + 1), trace (M ^ (i + 1)) * t ^ i) + c * t ^ k
      have e (k : ℕ) : -(M * (1 - t • M)⁻¹).trace + ∑ j ∈ range k, (M ^ (j + 1)).trace * t ^ j = -(t ^ k * (M ^ (k + 1) * (1 - t • M)⁻¹).trace) := by
        induction k with
        --> h : ∀ t ∈ Set.Icc 0 1, det (1 - t • M) ≠ 0 ∧ |t * (M ^ (k + 2) * (1 - t • M)⁻¹).trace| ≤ c
        --> ⊢ -(M * (1 - t • M)⁻¹).trace + ∑ j ∈ range 0, trace (M ^ (j + 1)) * t ^ j = -(t ^ 0 * (M ^ (0 + 1) * (1 - t • M)⁻¹).trace)
        | zero => simp
        | succ k ih =>
          --> ih : -(M * (1 - t • M)⁻¹).trace + ∑ j ∈ range k, trace (M ^ (j + 1)) * t ^ j = -(t ^ k * (M ^ (k + 1) * (1 - t • M)⁻¹).trace)
          --> ⊢ -(M * (1 - t • M)⁻¹).trace + ∑ j ∈ range (k + 1), trace (M ^ (j + 1)) * t ^ j = -(t ^ (k + 1) * (M ^ (k + 1 + 1) * (1 - t • M)⁻¹).trace)
          rw [sum_range_succ, ← add_assoc, ih, ← congr_arg trace (mul_nonsing_inv_cancel_right _ (M ^ (k + 1)) (h t a).1.isUnit)]
          --> ⊢ -(t ^ k * (M ^ (k + 1) * (1 - t • M)⁻¹).trace) + (M ^ (k + 1) * (1 - t • M) * (1 - t • M)⁻¹).trace * t ^ k = …
          simp [mul_sub, sub_mul, pow_succ]; /-> ⊢ -(t ^ k * (M ^ k * M * (1 - t • M)⁻¹).trace) + ((M ^ k * M * (1 - t • M)⁻¹).trace * t ^ k - t * (M ^ k * M * M * (1 - t • M)⁻¹).trace * t ^ k) = -(t ^ k * t * (M ^ k * M * M * (1 - t • M)⁻¹).trace) -/ ring
      rw [mul_div_cancel_left₀ _ (h t a).1, e, pow_succ t]
      --> ⊢ 0 ≤ s * -(t ^ k * t * (M ^ (k + 1 + 1) * (1 - t • M)⁻¹).trace) + c * t ^ k
      have := (h t a).2
      --> this : |t * (M ^ (k + 2) * (1 - t • M)⁻¹).trace| ≤ c
      rw [← one_mul |_|, ← hs, ← abs_mul] at this
      --> this : |s * (t * (M ^ (k + 2) * (1 - t • M)⁻¹).trace)| ≤ c
      nlinarith [le_of_abs_le this, pow_nonneg a.1 k]
  --> this : ∀ (s : ℝ), |s| = 1 → ((fun y => s * ((fun y => Real.log (det (1 - y • M))) + fun y => ∑ i ∈ range (k + 1), trace (M ^ (i + 1)) / (↑i + 1) * y ^ (i + 1)) y) + fun t => c / (↑k + 1) * t ^ (k + 1)) 0 ≤ ((fun y => s * ((fun y => Real.log (det (1 - y • M))) + fun y => ∑ i ∈ range (k + 1), trace (M ^ (i + 1)) / (↑i + 1) * y ^ (i + 1)) y) + fun t => c / (↑k + 1) * t ^ (k + 1)) 1
  have a := this 1 (by simp); have b := this (-1) (by simp)
  --> a : ((fun y => 1 * ((fun y => Real.log (det (1 - y • M))) + fun y => ∑ i ∈ range (k + 1), trace (M ^ (i + 1)) / (↑i + 1) * y ^ (i + 1)) y) + fun t => c / (↑k + 1) * t ^ (k + 1)) 0 ≤ ((fun y => 1 * ((fun y => Real.log (det (1 - y • M))) + fun y => ∑ i ∈ range (k + 1), trace (M ^ (i + 1)) / (↑i + 1) * y ^ (i + 1)) y) + fun t => c / (↑k + 1) * t ^ (k + 1)) 1
  --> b : ((fun y => -1 * ((fun y => Real.log (det (1 - y • M))) + fun y => ∑ i ∈ range (k + 1), trace (M ^ (i + 1)) / (↑i + 1) * y ^ (i + 1)) y) + fun t => c / (↑k + 1) * t ^ (k + 1)) 0 ≤ ((fun y => -1 * ((fun y => Real.log (det (1 - y • M))) + fun y => ∑ i ∈ range (k + 1), trace (M ^ (i + 1)) / (↑i + 1) * y ^ (i + 1)) y) + fun t => c / (↑k + 1) * t ^ (k + 1)) 1
  simp at a b; rw [abs_le]; /-> a : 0 ≤ Real.log (det (1 - M)) + ∑ x ∈ range (k + 1), trace (M ^ (x + 1)) / (↑x + 1) + c / (↑k + 1);  b : 0 ≤ -∑ x ∈ range (k + 1), trace (M ^ (x + 1)) / (↑x + 1) + -Real.log (det (1 - M)) + c / (↑k + 1)  ⊢ -(c / (↑k + 1)) ≤ … ∧ Real.log (det (1 - M)) + ∑ j ∈ range (k + 1), trace (M ^ (j + 1)) / (↑j + 1) ≤ c / (↑k + 1) -/ constructor <;> linarith
lemma det_pert {E : Mat n} (h : ‖E‖ ≤ 3.9e-8) : ∃ r : ℝ, |r| ≤ Fintype.card n * 4e-8 ∧ (1 - E).det = Real.exp r := by
  obtain ⟨r, a, b⟩ := logdet (M := E) 0 (c := Fintype.card n * 1e-9) fun t a => by
    --> t : ℝ;  a : t ∈ Set.Icc 0 1
    --> ⊢ det (1 - t • E) ≠ 0 ∧ |t * (E ^ (0 + 2) * (1 - t • E)⁻¹).trace| ≤ ↑(Fintype.card n) * 1e-9
    have t1 : |t| ≤ 1 := (abs_of_nonneg a.1).trans_le a.2
    have l : ‖t • E‖ ≤ 1 / 2 := by grw [norm_smul, Real.norm_eq_abs, t1, h]; /-> ⊢ 1 * 39e-9 ≤ 1 / 2 -/ norm_num
    have u := (isUnit_iff_isUnit_det _).1 (isUnit_one_sub_of_norm_lt_one (l.trans_lt (by norm_num)))
    --> u : IsUnit (det (1 - t • E))
    have e := mul_nonsing_inv _ u
    --> e : (1 - t • E) * (1 - t • E)⁻¹ = 1
    rw [sub_mul, one_mul, sub_eq_iff_eq_add] at e
    --> e : (1 - t • E)⁻¹ = 1 + t • E * (1 - t • E)⁻¹
    have : ‖(1 - t • E)⁻¹‖ ≤ 2 := by linarith [(congr_arg norm e).trans_le (norm_add_le_of_le norm1 (norm_mul_le_of_le l le_rfl))]
    refine ⟨u.ne_zero, ?_⟩
    --> ⊢ |t * (E ^ (0 + 2) * (1 - t • E)⁻¹).trace| ≤ ↑(Fintype.card n) * 1e-9
    grw [abs_mul, t1, one_mul, trace_le, sq, norm3 h h this]; gcongr; /-> ⊢ 39e-9 * 39e-9 * 2 ≤ 1e-9 -/ norm_num
  --> r : ℝ;  a : |r| ≤ ↑(Fintype.card n) * 1e-9 / (↑0 + 1)
  --> b : det (1 - E) = Real.exp (r - ∑ j ∈ range (0 + 1), trace (E ^ (j + 1)) / (↑j + 1))
  refine ⟨_, ?_, b⟩
  --> ⊢ |r - ∑ j ∈ range (0 + 1), trace (E ^ (j + 1)) / (↑j + 1)| ≤ ↑(Fintype.card n) * 4e-8
  simp at a ⊢; grw [abs_sub, a, trace_le, h]; /-> a : |r| ≤ ↑(Fintype.card n) * 1e-9  ⊢ ↑(Fintype.card n) * 1e-9 + ↑(Fintype.card n) * 39e-9 ≤ ↑(Fintype.card n) * 4e-8 -/ linarith

def Ps (M : Mat n) : Prop := ∀ v, 0 ≤ v ⬝ᵥ M *ᵥ v
lemma dot_tr (A : Mat n) (u v : n → ℝ) : u ⬝ᵥ Aᵀ *ᵥ v = (A *ᵥ u) ⬝ᵥ v := by rw [dotProduct_mulVec, vecMul_transpose]
lemma Ps.norm {A : Mat n} {c : ℝ} (hc : 0 ≤ c) (h : Ps (c ^ 2 • 1 - Aᵀ * A)) : ‖A‖ ≤ c :=
  norm_le_of_sq hc fun v => by rw [dot_self, dot_self]; /-> ⊢ A *ᵥ v ⬝ᵥ A *ᵥ v ≤ c ^ 2 * v ⬝ᵥ v -/ simpa [sub_mulVec, smul_mulVec, ← mulVec_mulVec, dot_tr] using h v
lemma Ps.cj {A : Mat n} (h : Ps A) (B : Mat n) : Ps (B * A * Bᵀ) := fun v => by
  --> ⊢ 0 ≤ v ⬝ᵥ (B * A * Bᵀ) *ᵥ v
  simpa only [← mulVec_mulVec, ← dot_tr, transpose_transpose] using h (Bᵀ *ᵥ v)
lemma Ps.trace {A : Mat n} (h : Ps A) : 0 ≤ A.trace := sum_nonneg fun i _ => by simpa using h (Pi.single i 1)
lemma bd_mulVec (A : m → Mat n) (v : n × m → ℝ) (i y) : (blockDiagonal A *ᵥ v) (i, y) = (A y *ᵥ fun j => v (j, y)) i := by
  simp [mulVec, dotProduct, blockDiagonal_apply, Fintype.sum_prod_type]
lemma norm_bd {A : m → Mat n} {c : ℝ} (hc : 0 ≤ c) (h : ∀ y, ‖A y‖ ≤ c) : ‖blockDiagonal A‖ ≤ c :=
  norm_le_of_sq hc fun v => by
    --> ⊢ ∑ i, ‖(blockDiagonal A *ᵥ v) i‖ ^ 2 ≤ c ^ 2 * ∑ i, ‖v i‖ ^ 2
    simp only [Fintype.sum_prod_type_right, bd_mulVec]; rw [mul_sum]; sumle y; /-> y : m;  x✝ : y ∈ univ  ⊢ ∑ x, ‖(A y *ᵥ fun j => v (j, y)) x‖ ^ 2 ≤ c ^ 2 * ∑ x, ‖v (x, y)‖ ^ 2 -/ grw [sq_mulVec_le, h]
lemma norm_sub_equiv (A : Mat n) (e : m ≃ n) : ‖A.submatrix e e‖ ≤ ‖A‖ :=
  norm_le_of_sq (by simp) fun v => by
    --> ⊢ ∑ i, ‖(submatrix A ⇑e ⇑e *ᵥ v) i‖ ^ 2 ≤ ‖A‖ ^ 2 * ∑ i, ‖v i‖ ^ 2
    simpa only [submatrix_mulVec_equiv, ← e.sum_comp, Function.comp_apply, e.symm_apply_apply] using sq_mulVec_le A (v ∘ e.symm)
lemma norm_kron (A : Mat n) (B : Mat m) : ‖A ⊗ₖ B‖ ≤ ‖A‖ * ‖B‖ := by
  conv_lhs => rw [← mul_one A, ← one_mul B, mul_kronecker_mul, kronecker_one, one_kronecker]
  --> ⊢ ‖(blockDiagonal fun x => A) * (reindex (Equiv.prodComm m n) (Equiv.prodComm m n)) (blockDiagonal fun x => B)‖ ≤ ‖A‖ * ‖B‖
  grw [norm_mul_le, reindex_apply, norm_sub_equiv, norm_bd (norm_nonneg A) fun _ => le_rfl, norm_bd (norm_nonneg B) fun _ => le_rfl]
lemma norm_orth {U : Mat n} (h : Uᵀ * U = 1) : ‖U‖ ≤ 1 := Ps.norm zero_le_one (by simp [h, Ps])

def cx : Mat n →ₐ[ℝ] Matrix n n ℂ := (Algebra.ofId ℝ ℂ).mapMatrix
@[simp] lemma cx_app (A : Mat n) (i j) : cx A i j = A i j := rfl
lemma cx_tr (A : Mat n) : cx Aᵀ = (cx A)ᴴ := by ext; /-> i✝ j✝ : n  ⊢ cx Aᵀ i✝ j✝ = (cx A)ᴴ i✝ j✝ -/ simp
def fr {V : Matrix n n ℂ} (h : Vᴴ * V = 1) : Mat n →ₐ[ℝ] Matrix n n ℂ :=
  .ofLinearMap ⟨⟨fun A => Vᴴ * cx A * V, by simp [mul_add, add_mul]⟩, by simp⟩ (by simpa) fun a b => by
    --> ⊢ { toFun := fun A => Vᴴ * cx A * V, map_add' := ⋯, map_smul' := ⋯ } (a * b) = { toFun := fun A => Vᴴ * cx A * V, map_add' := ⋯, map_smul' := ⋯ } a * { toFun := fun A => Vᴴ * cx A * V, map_add' := ⋯, map_smul' := ⋯ } b
    dsimp; simp only [map_mul, mul_assoc]; /-> ⊢ Vᴴ * (cx a * (cx b * V)) = Vᴴ * (cx a * (V * (Vᴴ * (cx b * V)))) -/ rw [← mul_assoc V, mul_eq_one_comm.1 h, one_mul]
variable {V : Matrix n n ℂ} (h : Vᴴ * V = 1)
lemma fr_eq (A) : fr h A = Vᴴ * cx A * V := rfl
lemma fr_tr (A) : fr h Aᵀ = (fr h A)ᴴ := by simp [fr_eq, cx_tr, mul_assoc]
lemma fr_det (A) : (fr h A).det = A.det := by rw [fr_eq, cj_det (mul_eq_one_comm.1 h)]; /-> ⊢ (cx A).det = ↑(det A) -/ exact (AlgHom.map_det _ _).symm
open ComplexOrder in
lemma fr_ps {A d} (e : fr h A = diagonal d) (p : ∀ i, 0 ≤ (d i).re) : Ps A := fun v => by
  --> ⊢ 0 ≤ v ⬝ᵥ A *ᵥ v
  have : star (Vᴴ *ᵥ fun i => v i) ⬝ᵥ fr h A *ᵥ (Vᴴ *ᵥ fun i => v i) = (v ⬝ᵥ A *ᵥ v : ℝ) := by
    simp only [fr_eq, star_mulVec, ← dotProduct_mulVec, mulVec_mulVec, mul_assoc, mul_eq_one_comm.1 h]
    --> ⊢ ((star fun i => ↑(v i)) ⬝ᵥ (Vᴴᴴ * (Vᴴ * (cx A * 1))) *ᵥ fun i => ↑(v i)) = ↑(v ⬝ᵥ A *ᵥ v)
    simp [← mul_assoc V, mul_eq_one_comm.1 h, mulVec, dotProduct]
  rw [← Complex.ofReal_re (v ⬝ᵥ _), ← this, e, dotProduct, Complex.re_sum]
  --> ⊢ 0 ≤ ∑ i, (star (Vᴴ *ᵥ fun i => ↑(v i)) i * (diagonal d *ᵥ Vᴴ *ᵥ fun i => ↑(v i)) i).re
  generalize Vᴴ *ᵥ _ = w
  --> w : n → ℂ  ⊢ 0 ≤ ∑ i, (star w i * (diagonal d *ᵥ w) i).re
  refine sum_nonneg fun i _ => (mul_nonneg (p i) (Complex.normSq_nonneg (w i))).trans_eq ?_
  --> i : n;  x✝ : i ∈ univ  ⊢ (d i).re * Complex.normSq (w i) = (star w i * (diagonal d *ᵥ w) i).re
  simp [mulVec_diagonal, Complex.normSq]; /-> ⊢ (d i).re * ((w i).re * (w i).re + (w i).im * (w i).im) = (w i).re * ((d i).re * (w i).re - (d i).im * (w i).im) + (w i).im * ((d i).re * (w i).im + (d i).im * (w i).re) -/ ring
end Hub

end
end

section -- A.Car
noncomputable section
namespace Hub
open Matrix Finset

class Ranked (ι : Type) where
  rk : ι → ℕ
  inj : Function.Injective rk
export Ranked (rk)

abbrev Op (ι R : Type) := Matrix (Finset ι) (Finset ι) R
variable {ι κ R : Type} [Fintype ι] [DecidableEq ι] [Ranked ι] [CommRing R] [Fintype κ] [DecidableEq κ]

def sg (a : ι) (S : Finset ι) : R := ∏ b ∈ S, if rk b < rk a then -1 else 1
def an (a : ι) : Op ι R := of fun S T => if a ∉ S ∧ T = insert a S then sg a S else 0
def cr (a : ι) : Op ι R := (an a)ᵀ
def vac : Finset ι → R := Pi.single ∅ 1

lemma sg_sq (a : ι) (S : Finset ι) : (sg a S : R) * sg a S = 1 := by
  rw [sg, ← prod_mul_distrib]; /-> ⊢ (∏ x ∈ S, (if rk x < rk a then -1 else 1) * if rk x < rk a then -1 else 1) = 1 -/ exact prod_eq_one fun b _ => by split_ifs <;> simp
lemma sg_insert (a : ι) {b : ι} {S : Finset ι} (h : b ∉ S) :
    (sg a (insert b S) : R) = (if rk b < rk a then -1 else 1) * sg a S := prod_insert h
lemma sg_erase (a : ι) {b : ι} {S : Finset ι} (h : b ∈ S) :
    (sg a (S.erase b) : R) = (if rk b < rk a then -1 else 1) * sg a S := by
  rw [sg, sg, ← mul_prod_erase _ _ h]; /-> ⊢ (∏ b ∈ S.erase b, if rk b < rk a then -1 else 1) = (if rk b < rk a then -1 else 1) * ((if rk b < rk a then -1 else 1) * ∏ x ∈ S.erase b, if rk x < rk a then -1 else 1) -/ split_ifs <;> simp
lemma an_app (a : ι) (v : Finset ι → R) (S : Finset ι) :
    (an a *ᵥ v) S = if a ∈ S then 0 else sg a S * v (insert a S) := by
  by_cases h : a ∈ S <;> simp [an, mulVec, dotProduct, h]
lemma cr_app (a : ι) (v : Finset ι → R) (S : Finset ι) :
    (cr a *ᵥ v) S = if a ∈ S then sg a S * v (S.erase a) else 0 := by
  have e (T : Finset ι) : (a ∉ T ∧ S = insert a T) ↔ a ∈ S ∧ T = S.erase a := by grind
  by_cases h : a ∈ S <;> simp [cr, an, mulVec, dotProduct, h, e, sg_erase]
lemma op_ext {X Y : Matrix κ κ R} (h : ∀ v S, (X *ᵥ v) S = (Y *ᵥ v) S) : X = Y :=
  ext_of_mulVec_single fun i => funext (h _)
lemma rk_tri (a b : ι) : a = b ∨ (a ≠ b ∧ b ≠ a ∧ (rk a < rk b ↔ ¬ rk b < rk a)) := by
  have := @Ranked.inj ι _ a b; /-> this : rk a = rk b → a = b -/ grind
lemma cr_cr (a b : ι) : (cr a * cr b : Op ι R) = -(cr b * cr a) := by
  refine op_ext fun v S => ?_
  --> v : Finset ι → R;  S : Finset ι  ⊢ ((cr a * cr b) *ᵥ v) S = (-(cr b * cr a) *ᵥ v) S
  simp only [neg_mulVec, ← mulVec_mulVec, Pi.neg_apply, cr_app]
  --> ⊢ (if a ∈ S then sg a S * if b ∈ S.erase a then sg b (S.erase a) * v ((S.erase a).erase b) else 0 else 0) = -if b ∈ S then sg b S * if a ∈ S.erase b then sg a (S.erase b) * v ((S.erase b).erase a) else 0 else 0
  rcases rk_tri a b with rfl | ⟨h, h', k⟩
  --> ⊢ (if a ∈ S then sg a S * if a ∈ S.erase a then sg a (S.erase a) * v ((S.erase a).erase a) else 0 else 0) = -if a ∈ S then sg a S * if a ∈ S.erase a then sg a (S.erase a) * v ((S.erase a).erase a) else 0 else 0
  · simp
  --> h : a ≠ b;  h' : b ≠ a;  k : rk a < rk b ↔ ¬rk b < rk a
  by_cases ha : a ∈ S <;> by_cases hb : b ∈ S <;> simp only [ha, hb, mem_erase, ne_eq, h, h', not_false_eq_true, true_and, if_true, if_false, mul_zero, neg_zero]
  --> ha : a ∈ S;  hb : b ∈ S
  --> ⊢ sg a S * (sg b (S.erase a) * v ((S.erase a).erase b)) = -(sg b S * (sg a (S.erase b) * v ((S.erase b).erase a)))
  rw [sg_erase _ ha, sg_erase _ hb, erase_right_comm]; simp only [k]; /-> ⊢ sg a S * ((if ¬rk b < rk a then -1 else 1) * sg b S * v ((S.erase b).erase a)) = -(sg b S * ((if rk b < rk a then -1 else 1) * sg a S * v ((S.erase b).erase a))) -/ split_ifs <;> ring
lemma an_cr (a b : ι) : (an a * cr b : Op ι R) = (if a = b then 1 else 0) - cr b * an a := by
  refine op_ext fun v S => ?_
  --> v : Finset ι → R;  S : Finset ι
  --> ⊢ ((an a * cr b) *ᵥ v) S = (((if a = b then 1 else 0) - cr b * an a) *ᵥ v) S
  simp only [sub_mulVec, ← mulVec_mulVec, Pi.sub_apply, cr_app, an_app]
  --> ⊢ (if a ∈ S then 0 else sg a S * if b ∈ insert a S then sg b (insert a S) * v ((insert a S).erase b) else 0) = ((if a = b then 1 else 0) *ᵥ v) S - if b ∈ S then sg b S * if a ∈ S.erase b then 0 else sg a (S.erase b) * v (insert a (S.erase b)) else 0
  rcases rk_tri a b with rfl | ⟨h, h', k⟩
  --> ⊢ (if a ∈ S then 0 else sg a S * if a ∈ insert a S then sg a (insert a S) * v ((insert a S).erase a) else 0) = ((if a = a then 1 else 0) *ᵥ v) S - if a ∈ S then sg a S * if a ∈ S.erase a then 0 else sg a (S.erase a) * v (insert a (S.erase a)) else 0
  · by_cases ha : a ∈ S <;> simp [ha, sg_erase, sg_insert, ← mul_assoc, sg_sq]
  --> h : a ≠ b;  h' : b ≠ a;  k : rk a < rk b ↔ ¬rk b < rk a
  by_cases ha : a ∈ S <;> by_cases hb : b ∈ S <;> simp [ha, hb, h, h']
  --> ha : a ∉ S;  hb : b ∈ S
  --> ⊢ sg a S * (sg b (insert a S) * v ((insert a S).erase b)) = -(sg b S * (sg a (S.erase b) * v (insert a (S.erase b))))
  rw [sg_insert _ ha, sg_erase _ hb, erase_insert_of_ne h]; simp only [k]; /-> ⊢ sg a S * ((if ¬rk b < rk a then -1 else 1) * sg b S * v (insert a (S.erase b))) = -(sg b S * ((if rk b < rk a then -1 else 1) * sg a S * v (insert a (S.erase b)))) -/ split_ifs <;> ring
lemma cr_an (a : ι) : (cr a * an a : Op ι R) = diagonal fun S => if a ∈ S then 1 else 0 := by
  refine op_ext fun v S => ?_
  --> v : Finset ι → R;  S : Finset ι
  --> ⊢ ((cr a * an a) *ᵥ v) S = ((diagonal fun S => if a ∈ S then 1 else 0) *ᵥ v) S
  simp only [← mulVec_mulVec, cr_app, an_app, mulVec_diagonal]
  --> ⊢ (if a ∈ S then sg a S * if a ∈ S.erase a then 0 else sg a (S.erase a) * v (insert a (S.erase a)) else 0) = (if a ∈ S then 1 else 0) * v S
  by_cases ha : a ∈ S <;> simp [ha, sg_erase, ← mul_assoc, sg_sq]
lemma an_vac (a : ι) : an a *ᵥ (vac : _ → R) = 0 := by ext S; rw [an_app]; /-> S : Finset ι  ⊢ (if a ∈ S then 0 else sg a S * vac (insert a S)) = 0 S -/ simp [vac]
lemma cr_single (a : ι) (T : Finset ι) :
    cr a *ᵥ Pi.single T (1 : R) = if a ∈ T then 0 else (sg a T : R) • Pi.single (insert a T) 1 := by
  ext S; /-> S : Finset ι  ⊢ (cr a *ᵥ Pi.single T 1) S = (if a ∈ T then 0 else sg a T • Pi.single (insert a T) 1) S -/ by_cases h : a ∈ T <;> simp [cr, an, h, Pi.single_apply]

def Cr (v : ι → R) : Op ι R := ∑ a, v a • cr a
def An (v : ι → R) : Op ι R := ∑ a, v a • an a
lemma Cr_tr (v : ι → R) : (Cr v)ᵀ = An v := by simp [Cr, An, transpose_sum, cr]
lemma An_tr (v : ι → R) : (An v)ᵀ = Cr v := by rw [← Cr_tr, transpose_transpose]
@[simp] lemma Cr_single (a : ι) : Cr (Pi.single a (1 : R)) = cr a := by simp [Cr, Pi.single_apply]
@[simp] lemma An_single (a : ι) : An (Pi.single a (1 : R)) = an a := by simp [An, Pi.single_apply]
lemma Cr_add (u v : ι → R) : Cr (u + v) = Cr u + Cr v := by simp [Cr, add_smul, sum_add_distrib]
lemma Cr_smul (c : R) (v : ι → R) : Cr (c • v) = c • Cr v := by simp [Cr, smul_sum, smul_smul]
lemma Cr_Cr (u v : ι → R) : Cr u * Cr v = -(Cr v * Cr u) := by
  simp only [Cr, sum_mul_sum, smul_mul_smul, ← sum_neg_distrib]
  --> ⊢ ∑ x, ∑ x_1, (u x * v x_1) • (cr x * cr x_1) = ∑ x, ∑ x_1, -((v x * u x_1) • (cr x * cr x_1))
  rw [sum_comm]; refine sum_congr rfl fun a _ => sum_congr rfl fun b _ => ?_
  --> a : ι;  x✝¹ : a ∈ univ;  b : ι;  x✝ : b ∈ univ
  --> ⊢ (u b * v a) • (cr b * cr a) = -((v a * u b) • (cr a * cr b))
  rw [cr_cr, mul_comm, smul_neg]
lemma An_Cr (u v : ι → R) : An u * Cr v = (u ⬝ᵥ v) • 1 - Cr v * An u := by
  simp only [Cr, An, sum_mul_sum, smul_mul_smul, an_cr, smul_sub, sum_sub_distrib]
  --> ⊢ (∑ x, ∑ x_1, (u x * v x_1) • if x = x_1 then 1 else 0) - ∑ x, ∑ x_1, (u x * v x_1) • (cr x_1 * an x) = (u ⬝ᵥ v) • 1 - ∑ x, ∑ x_1, (v x * u x_1) • (cr x * an x_1)
  congr 1
  --> ⊢ (∑ x, ∑ x_1, (u x * v x_1) • if x = x_1 then 1 else 0) = (u ⬝ᵥ v) • 1
  · simp [dotProduct, sum_smul]
  --> ⊢ ∑ x, ∑ x_1, (u x * v x_1) • (cr x_1 * an x) = ∑ x, ∑ x_1, (v x * u x_1) • (cr x * an x_1)
  · rw [sum_comm]; /-> ⊢ ∑ y, ∑ x, (u x * v y) • (cr y * an x) = ∑ x, ∑ x_1, (v x * u x_1) • (cr x * an x_1) -/ simp [mul_comm]
lemma An_vac (u : ι → R) : An u *ᵥ vac = 0 := by simp [An, sum_mulVec, smul_mulVec, an_vac]

def slater {k : ℕ} (v : Fin k → ι → R) : Finset ι → R := (List.ofFn fun i => Cr (v i)).prod *ᵥ vac
lemma slater_succ {k : ℕ} (v : Fin (k + 1) → ι → R) : slater v = Cr (v 0) *ᵥ slater fun i => v i.succ := by
  simp [slater]
lemma An_slater (u : ι → R) {k : ℕ} (v : Fin (k + 1) → ι → R) :
    An u *ᵥ slater v = ∑ j : Fin (k + 1), ((-1) ^ (j : ℕ) * (u ⬝ᵥ v j)) • slater fun i => v (j.succAbove i) := by
  induction k with
  --> v : Fin (0 + 1) → ι → R
  | zero => rw [slater_succ, mulVec_mulVec, An_Cr, sub_mulVec, ← mulVec_mulVec]; /-> ⊢ ((((u ⬝ᵥ v 0) • 1) *ᵥ slater fun i => v i.succ) - Cr (v 0) *ᵥ An u *ᵥ slater fun i => v i.succ) = … -/ simp [slater, An_vac, smul_mulVec]
  | succ k ih =>
    --> ih : ∀ (v : Fin (k + 1) → ι → R), An u *ᵥ slater v = ∑ j, ((-1) ^ ↑j * u ⬝ᵥ v j) • slater fun i => v (j.succAbove i)
    --> v : Fin (k + 1 + 1) → ι → R
    rw [slater_succ, mulVec_mulVec, An_Cr, sub_mulVec, ← mulVec_mulVec, ih, Fin.sum_univ_succ (n := k + 1), sub_eq_add_neg]
    --> ⊢ (((u ⬝ᵥ v 0) • 1) *ᵥ slater fun i => v i.succ) + -(Cr (v 0) *ᵥ ∑ j, ((-1) ^ ↑j * u ⬝ᵥ v j.succ) • slater fun i => v (j.succAbove i).succ) = (((-1) ^ ↑0 * u ⬝ᵥ v 0) • slater fun i => v (Fin.succAbove 0 i)) + ∑ i, ((-1) ^ ↑i.succ * u ⬝ᵥ v i.succ) • slater fun i_1 => v (i.succ.succAbove i_1)
    congr 1
    --> ⊢ … = ((-1) ^ ↑0 * u ⬝ᵥ v 0) • …
    · simp [smul_mulVec]
    --> ⊢ -(Cr (v 0) *ᵥ ∑ j, ((-1) ^ ↑j * u ⬝ᵥ v j.succ) • slater fun i => v (j.succAbove i).succ) = ∑ i, ((-1) ^ ↑i.succ * u ⬝ᵥ v i.succ) • slater fun i_1 => v (i.succ.succAbove i_1)
    · simp [mulVec_sum, slater_succ, mulVec_smul, pow_succ]
lemma mulVec_dot (X : Matrix κ κ R) (u v : κ → R) : (X *ᵥ u) ⬝ᵥ v = u ⬝ᵥ (Xᵀ *ᵥ v) := by
  rw [dotProduct_mulVec, vecMul_transpose]
lemma gram {k : ℕ} (u v : Fin k → ι → R) : slater u ⬝ᵥ slater v = det (of fun i j => u i ⬝ᵥ v j) := by
  induction k with
  --> u v : Fin 0 → ι → R
  | zero => simp only [slater, List.ofFn_zero, List.prod_nil, one_mulVec]; /-> ⊢ vac ⬝ᵥ vac = (of fun i j => u i ⬝ᵥ v j).det -/ simp [vac]
  | succ k ih =>
    --> ih : ∀ (u v : Fin k → ι → R), slater u ⬝ᵥ slater v = (of fun i j => u i ⬝ᵥ v j).det
    --> u v : Fin (k + 1) → ι → R
    rw [slater_succ, mulVec_dot, Cr_tr, An_slater, det_succ_row_zero, dotProduct_sum]
    --> ⊢ (∑ i, (slater fun i => u i.succ) ⬝ᵥ ((-1) ^ ↑i * u 0 ⬝ᵥ v i) • slater fun i_1 => v (i.succAbove i_1)) = ∑ j, (-1) ^ ↑j * of (fun i j => u i ⬝ᵥ v j) 0 j * ((of fun i j => u i ⬝ᵥ v j).submatrix Fin.succ j.succAbove).det
    simp only [dotProduct_smul, ih]; /-> ⊢ ∑ x, ((-1) ^ ↑x * u 0 ⬝ᵥ v x) • (of fun i j => u i.succ ⬝ᵥ v (x.succAbove j)).det = … -/ rfl

def pm (B : Matrix κ κ R) (T : Finset κ) : R := (B.submatrix ((↑) : T → κ) (↑)).det
lemma det_one_add (B : Matrix κ κ R) : det (1 + B) = ∑ T, pm B T := by
  rw [add_comm]
  --> ⊢ (B + 1).det = ∑ T, pm B T
  refine ((detRowAlternating (R := R) (n := κ)).toMultilinearMap.map_add_univ B (1 : Matrix κ κ R)).trans (sum_congr rfl fun T _ => ?_)
  --> T : Finset κ;  x✝ : T ∈ univ  ⊢ ↑detRowAlternating (T.piecewise B 1) = pm B T
  exact det_piecewise_one_eq_submatrix_det B T

def wd (l : List (ι → R)) : Op ι R := (l.map Cr).prod
@[simp] lemma wd_nil : wd ([] : List (ι → R)) = 1 := rfl
@[simp] lemma wd_cons (u : ι → R) (l : List (ι → R)) : wd (u :: l) = Cr u * wd l := by simp [wd]
lemma wd_append (k l : List (ι → R)) : wd (k ++ l) = wd k * wd l := by simp [wd]
lemma gram_list (u v : κ → ι → R) {l : List κ} (h : l.Nodup) :
    (wd (l.map u) *ᵥ vac) ⬝ᵥ (wd (l.map v) *ᵥ vac) = pm (of fun i j => u i ⬝ᵥ v j) l.toFinset := by
  have e (u : κ → ι → R) : wd (l.map u) *ᵥ vac = slater fun i => u (l.get i) := by
    conv_lhs => rw [← List.ofFn_get l]
    --> ⊢ wd (List.map u (List.ofFn l.get)) *ᵥ vac = slater fun i => u (l.get i)
    simp only [wd, List.map_ofFn]; /-> ⊢ (List.ofFn (Cr ∘ u ∘ l.get)).prod *ᵥ vac = slater fun i => u (l.get i) -/ rfl
  let f : Fin l.length ≃ l.toFinset := (h.getEquiv l).trans (Equiv.subtypeEquivRight fun _ => List.mem_toFinset.symm)
  rw [e, e, gram, pm, ← det_submatrix_equiv_self f]; /-> ⊢ (of fun i j => u (l.get i) ⬝ᵥ v (l.get j)).det = (((of fun i j => u i ⬝ᵥ v j).submatrix Subtype.val Subtype.val).submatrix ⇑f ⇑f).det -/ rfl

lemma ex_list (T : Finset ι) : ∃ (l : List ι) (s : R), l.Nodup ∧ l.toFinset = T ∧ s * s = 1 ∧
    Pi.single T 1 = s • (wd (l.map fun a => Pi.single a (1 : R)) *ᵥ vac) := by
  induction T using Finset.induction_on with
  --> ⊢ ∃ l s, l.Nodup ∧ l.toFinset = ∅ ∧ s * s = 1 ∧ Pi.single ∅ 1 = …
  | empty => exact ⟨[], 1, by simp, by simp, by simp, by rw [List.map_nil, wd_nil, one_mulVec, one_smul, vac]⟩
  | insert a T h ih =>
    --> a : ι;  h : a ∉ T
    --> ih : ∃ l s, l.Nodup ∧ l.toFinset = T ∧ s * s = 1 ∧ Pi.single T 1 = s • wd (List.map (fun a => Pi.single a 1) l) *ᵥ vac
    --> ⊢ ∃ l s, l.Nodup ∧ l.toFinset = insert a T ∧ s * s = 1 ∧ Pi.single (insert a T) 1 = …
    obtain ⟨l, s, h1, rfl, h3, h4⟩ := ih
    --> l : List ι;  s : R;  h1 : l.Nodup;  h : a ∉ l.toFinset;  h3 : s * s = 1
    --> h4 : Pi.single l.toFinset 1 = s • wd (List.map (fun a => Pi.single a 1) l) *ᵥ vac
    --> ⊢ ∃ l_1 s, l_1.Nodup ∧ l_1.toFinset = insert a l.toFinset ∧ s * s = 1 ∧ Pi.single (insert a l.toFinset) 1 = s • wd (List.map (fun a => Pi.single a 1) l_1) *ᵥ vac
    refine ⟨a :: l, sg a l.toFinset * s, by simpa [h1] using h, by simp, by rw [mul_mul_mul_comm, sg_sq, h3, one_mul], ?_⟩
    --> ⊢ Pi.single (insert a l.toFinset) 1 = (sg a l.toFinset * s) • wd (List.map (fun a => Pi.single a 1) (a :: l)) *ᵥ vac
    rw [List.map_cons, wd_cons, ← mulVec_mulVec, mul_smul, ← mulVec_smul, ← h4, Cr_single, cr_single, if_neg h, smul_smul, sg_sq, one_smul]

/-- `X` is the second quantisation of `B`. -/
def IsG (X : Op ι R) (B : Matrix ι ι R) : Prop := X *ᵥ vac = vac ∧ ∀ v, X * Cr v = Cr (B *ᵥ v) * X
lemma IsG.one : IsG (1 : Op ι R) 1 := by simp [IsG]
lemma IsG.mul {X Y : Op ι R} {B D : Matrix ι ι R} (h : IsG X B) (k : IsG Y D) : IsG (X * Y) (B * D) :=
  ⟨by rw [← mulVec_mulVec, k.1, h.1], fun v => by rw [mul_assoc, k.2, ← mul_assoc, h.2, mulVec_mulVec, mul_assoc]⟩
lemma IsG.trace {X : Op ι R} {B : Matrix ι ι R} (h : IsG X B) : X.trace = det (1 + B) := by
  rw [det_one_add]
  --> ⊢ Matrix.trace X = ∑ T, pm B T
  refine sum_congr rfl fun T _ => ?_
  --> T : Finset ι;  x✝ : T ∈ univ  ⊢ Matrix.diag X T = pm B T
  obtain ⟨l, s, h1, rfl, h3, h4⟩ := ex_list (R := R) T
  --> l : List ι;  s : R;  h1 : l.Nodup;  x✝ : l.toFinset ∈ univ;  h3 : s * s = 1
  --> h4 : Pi.single l.toFinset 1 = s • wd (List.map (fun a => Pi.single a 1) l) *ᵥ vac
  --> ⊢ Matrix.diag X l.toFinset = pm B l.toFinset
  have e (l : List ι) (u : ι → ι → R) : X *ᵥ wd (l.map u) *ᵥ vac = wd (l.map fun a => B *ᵥ u a) *ᵥ vac := by
    induction l with
    --> h1 : l.Nodup;  x✝ : l.toFinset ∈ univ
    --> h4 : Pi.single l.toFinset 1 = s • wd (List.map (fun a => Pi.single a 1) l) *ᵥ vac
    --> ⊢ X *ᵥ wd (List.map u []) *ᵥ vac = wd (List.map (fun a => B *ᵥ u a) []) *ᵥ vac
    | nil => simp [h.1]
    --> a : ι;  ih : X *ᵥ wd (List.map u l) *ᵥ vac = wd (List.map (fun a => B *ᵥ u a) l) *ᵥ vac
    --> ⊢ X *ᵥ wd (List.map u (a :: l)) *ᵥ vac = wd (List.map (fun a => B *ᵥ u a) (a :: l)) *ᵥ vac
    | cons a l ih => rw [List.map_cons, wd_cons, mulVec_mulVec, ← mul_assoc, h.2]; /-> ⊢ (Cr (B *ᵥ u a) * X * wd (List.map u l)) *ᵥ vac = wd (List.map (fun a => B *ᵥ u a) (a :: l)) *ᵥ vac -/ simp only [List.map_cons, wd_cons, ← mulVec_mulVec, ih]
  have : X.diag l.toFinset = Pi.single l.toFinset 1 ⬝ᵥ X *ᵥ Pi.single l.toFinset 1 := by simp
  rw [this, h4, mulVec_smul, e, smul_dotProduct, dotProduct_smul, smul_smul, h3, one_smul, gram_list _ _ h1]
  --> ⊢ pm (of fun i j => Pi.single i 1 ⬝ᵥ B *ᵥ Pi.single j 1) l.toFinset = pm B l.toFinset
  congr 1; ext i j; /-> i j : ι  ⊢ of (fun i j => Pi.single i 1 ⬝ᵥ B *ᵥ Pi.single j 1) i j = B i j -/ simp
lemma IsG.diag (d : ι → R) : IsG (diagonal fun S => ∏ a ∈ S, d a) (diagonal d) := by
  refine ⟨by rw [vac, diagonal_mulVec_single]; simp, fun v => ?_⟩
  --> v : ι → R
  --> ⊢ (diagonal fun S => ∏ a ∈ S, d a) * Cr v = Cr (diagonal d *ᵥ v) * diagonal fun S => ∏ a ∈ S, d a
  simp only [Cr, mul_sum, sum_mul]
  --> ⊢ ∑ i, (diagonal fun S => ∏ a ∈ S, d a) * v i • cr i = ∑ i, (diagonal d *ᵥ v) i • cr i * diagonal fun S => ∏ a ∈ S, d a
  refine sum_congr rfl fun a _ => op_ext fun w S => ?_
  --> a : ι;  x✝ : a ∈ univ;  w : Finset ι → R;  S : Finset ι
  --> ⊢ (((diagonal fun S => ∏ a ∈ S, d a) * v a • cr a) *ᵥ w) S = (((diagonal d *ᵥ v) a • cr a * diagonal fun S => ∏ a ∈ S, d a) *ᵥ w) S
  simp only [← mulVec_mulVec, mulVec_diagonal, smul_mulVec, Pi.smul_apply, cr_app, smul_eq_mul]
  --> ⊢ (∏ a ∈ S, d a) * (v a * if a ∈ S then sg a S * w (S.erase a) else 0) = d a * v a * if a ∈ S then sg a S * ((∏ a ∈ S.erase a, d a) * w (S.erase a)) else 0
  split_ifs with h
  --> h : a ∈ S  ⊢ (∏ a ∈ S, d a) * (v a * (sg a S * w (S.erase a))) = d a * v a * (sg a S * …)
  · rw [← mul_prod_erase _ _ h]; /-> ⊢ (d a * ∏ x ∈ S.erase a, d x) * (v a * (sg a S * w (S.erase a))) = … -/ ring
  --> h : a ∉ S  ⊢ (∏ a ∈ S, d a) * (v a * 0) = d a * v a * 0
  · simp

def dG (B : Matrix ι ι R) : Op ι R := ∑ a, ∑ b, B a b • (cr a * an b)
lemma dG_eq (B : Matrix ι ι R) : dG B = ∑ a, cr a * An (B a) := by simp [dG, An, mul_sum]
lemma dG_smul (c : R) (B : Matrix ι ι R) : dG (c • B) = c • dG B := by simp [dG, smul_sum, smul_smul]
lemma dG_Cr (B : Matrix ι ι R) (v : ι → R) : dG B * Cr v = Cr (B *ᵥ v) + Cr v * dG B := by
  rw [dG_eq, sum_mul, mul_sum, Cr.eq_1 (B *ᵥ v), ← sum_add_distrib]
  --> ⊢ ∑ i, cr i * An (B i) * Cr v = ∑ x, ((B *ᵥ v) x • cr x + Cr v * (cr x * An (B x)))
  refine sum_congr rfl fun a _ => ?_
  --> a : ι;  x✝ : a ∈ univ  ⊢ cr a * An (B a) * Cr v = (B *ᵥ v) a • cr a + Cr v * (cr a * An (B a))
  rw [mul_assoc, An_Cr, mul_sub, ← mul_assoc, ← Cr_single, Cr_Cr]
  --> ⊢ Cr (Pi.single a 1) * (B a ⬝ᵥ v) • 1 - -(Cr v * Cr (Pi.single a 1)) * An (B a) = (B *ᵥ v) a • Cr (Pi.single a 1) + Cr v * (Cr (Pi.single a 1) * An (B a))
  simp [mul_assoc, mulVec]

open scoped Matrix.Norms.L2Operator in
lemma IsG.exp (B : Matrix ι ι ℝ) : IsG (NormedSpace.exp (dG B)) (NormedSpace.exp B) := by
  have k {E : Type} [NormedAddCommGroup E] [NormedSpace ℝ E] {f : ℝ → E} (h : ∀ t, HasDerivAt f 0 t) : f 1 = f 0 :=
    is_const_of_deriv_eq_zero (fun t => (h t).differentiableAt) (fun t => (h t).deriv) 1 0
  constructor
  --> ⊢ NormedSpace.exp (dG B) *ᵥ vac = vac
  · let F : Op ι ℝ →L[ℝ] (Finset ι → ℝ) := LinearMap.toContinuousLinearMap ⟨⟨(· *ᵥ vac), fun _ _ => add_mulVec ..⟩, fun _ _ => smul_mulVec ..⟩
    have z : dG B *ᵥ vac = 0 := by simp [dG_eq, sum_mulVec, ← mulVec_mulVec, An_vac]
    have := k fun t => (F.hasFDerivAt.comp_hasDerivAt t (hasDerivAt_exp_smul_const (dG B) t)).congr_deriv (by simp [F, ← mulVec_mulVec, z])
    --> this : (⇑F ∘ fun u => NormedSpace.exp (u • dG B)) 1 = (⇑F ∘ fun u => NormedSpace.exp (u • dG B)) 0
    simpa [F] using this
  --> ⊢ ∀ (v : ι → ℝ), NormedSpace.exp (dG B) * Cr v = Cr (NormedSpace.exp B *ᵥ v) * NormedSpace.exp (dG B)
  · intro v
    --> v : ι → ℝ
    let F : Matrix ι ι ℝ →L[ℝ] Op ι ℝ := LinearMap.toContinuousLinearMap ⟨⟨fun X => Cr (X *ᵥ v), by simp [add_mulVec, Cr_add]⟩, by simp [smul_mulVec, Cr_smul]⟩
    have hF (X) : F X = Cr (X *ᵥ v) := rfl
    have := k fun t => (((hasDerivAt_exp_smul_const (-dG B) t).mul (F.hasFDerivAt.comp_hasDerivAt t (hasDerivAt_exp_smul_const' B t))).mul (hasDerivAt_exp_smul_const' (dG B) t)).congr_deriv (by
      --> t : ℝ
      --> ⊢ (NormedSpace.exp (t • -dG B) * -dG B * (⇑F ∘ fun u => NormedSpace.exp (u • B)) t + NormedSpace.exp (t • -dG B) * F (B * NormedSpace.exp (t • B))) * NormedSpace.exp (t • dG B) + ((fun u => NormedSpace.exp (u • -dG B)) * ⇑F ∘ fun u => NormedSpace.exp (u • B)) t * (dG B * NormedSpace.exp (t • dG B)) = 0
      simp only [Function.comp, Pi.mul_apply, hF, ← mulVec_mulVec]
      --> ⊢ (NormedSpace.exp (t • -dG B) * -dG B * Cr (NormedSpace.exp (t • B) *ᵥ v) + NormedSpace.exp (t • -dG B) * Cr (B *ᵥ NormedSpace.exp (t • B) *ᵥ v)) * NormedSpace.exp (t • dG B) + NormedSpace.exp (t • -dG B) * Cr (NormedSpace.exp (t • B) *ᵥ v) * (dG B * NormedSpace.exp (t • dG B)) = 0
      rw [← sub_eq_of_eq_add (dG_Cr B _)]; /-> ⊢ (… + NormedSpace.exp (t • -dG B) * (dG B * Cr (NormedSpace.exp (t • B) *ᵥ v) - Cr (NormedSpace.exp (t • B) *ᵥ v) * dG B)) * NormedSpace.exp (t • dG B) + … = 0 -/ noncomm_ring)
    --> this : (((fun u => NormedSpace.exp (u • -dG B)) * ⇑F ∘ fun u => NormedSpace.exp (u • B)) * fun u => NormedSpace.exp (u • dG B)) 1 = (((fun u => NormedSpace.exp (u • -dG B)) * ⇑F ∘ fun u => NormedSpace.exp (u • B)) * fun u => NormedSpace.exp (u • dG B)) 0
    simp [hF] at this
    --> this : NormedSpace.exp (-dG B) * Cr (NormedSpace.exp B *ᵥ v) * NormedSpace.exp (dG B) = Cr v
    rw [← this, ← mul_assoc, ← mul_assoc, ← Matrix.exp_add_of_commute _ _ (Commute.refl (dG B)).neg_right]; /-> ⊢ NormedSpace.exp (dG B + -dG B) * Cr (NormedSpace.exp B *ᵥ v) * NormedSpace.exp (dG B) = … -/ simp
end Hub

end
end

section -- A.Trot
noncomputable section
namespace Hub
open Matrix Finset NormedSpace Filter Topology
open scoped Matrix.Norms.L2Operator
variable {n : Type} [Fintype n] [DecidableEq n]

def altw : ℕ → Mat n → Mat n
  | 0, _ => 1
  | k + 1, X => X * altw k Xᵀ
lemma altw_sq (k : ℕ) (X : Mat n) : altw k X * (altw k X)ᵀ = (X * Xᵀ) ^ k := by
  induction k generalizing X with
  --> ⊢ altw 0 X * (altw 0 X)ᵀ = (X * Xᵀ) ^ 0
  | zero => simp [altw]
  --> ih : ∀ (X : Mat n), altw k X * (altw k X)ᵀ = (X * Xᵀ) ^ k
  --> ⊢ altw (k + 1) X * (altw (k + 1) X)ᵀ = (X * Xᵀ) ^ (k + 1)
  | succ k ih => rw [altw, transpose_mul, ← mul_assoc, mul_assoc X, ih, transpose_transpose, ← mul_pow_mul, pow_succ, mul_assoc]
lemma tr_pow_comm (X Y : Mat n) (k : ℕ) : ((X * Y) ^ k).trace = ((Y * X) ^ k).trace := by
  cases k with
  --> ⊢ ((X * Y) ^ 0).trace = ((Y * X) ^ 0).trace
  | zero => rfl
  --> ⊢ ((X * Y) ^ (k + 1)).trace = ((Y * X) ^ (k + 1)).trace
  | succ k => rw [pow_succ, ← mul_assoc, mul_pow_mul, trace_mul_cycle, pow_succ']
lemma tr_amgm (X Y : Mat n) : 2 * (X * Y).trace ≤ (Xᵀ * X).trace + (Yᵀ * Y).trace := by
  have : 0 ≤ ((X - Yᵀ)ᵀ * (X - Yᵀ)).trace := (posSemidef_conjTranspose_mul_self _).trace_nonneg
  simp only [transpose_sub, transpose_transpose, mul_sub, sub_mul, trace_sub, trace_transpose_mul, trace_mul_comm Y] at this
  --> this : 0 ≤ (Xᵀ * X).trace - (X * Y).trace - ((X * Y).trace - (Yᵀ * Y).trace)
  linarith
open Pointwise in
lemma chess {s : Finset (Mat n)} {m : ℕ} {Z : ℝ} (hs : ∀ X ∈ s, Xᵀ ∈ s) (h : ∀ X ∈ s, ((X * Xᵀ) ^ (m + 1)).trace ≤ Z) :
    ∀ Y ∈ s ^ (m + 1 + (m + 1)), Y.trace ≤ Z := by
  intro Y hY
  --> Y : Mat n;  hY : Y ∈ s ^ (m + 1 + (m + 1))
  obtain ⟨M, hM, mx⟩ := exists_max_image _ trace ⟨Y, hY⟩
  --> M : Matrix n n ℝ;  hM : M ∈ s ^ (m + 1 + (m + 1))
  --> mx : ∀ x' ∈ s ^ (m + 1 + (m + 1)), x'.trace ≤ M.trace
  have tr (k : ℕ) : ∀ X ∈ s ^ k, Xᵀ ∈ s ^ k := by
    induction k with
    --> ⊢ ∀ X ∈ s ^ 0, Xᵀ ∈ s ^ 0
    | zero => simp
    | succ k ih =>
      --> ih : ∀ X ∈ s ^ k, Xᵀ ∈ s ^ k  ⊢ ∀ X ∈ s ^ (k + 1), Xᵀ ∈ s ^ (k + 1)
      intro X hX; rw [pow_succ] at hX; obtain ⟨a, ha, b, hb, rfl⟩ := mem_mul.1 hX
      --> a : Mat n;  ha : a ∈ s ^ k;  b : Mat n;  hb : b ∈ s;  hX : a * b ∈ s ^ k * s
      --> ⊢ (a * b)ᵀ ∈ s ^ (k + 1)
      rw [transpose_mul, pow_succ']; /-> ⊢ bᵀ * aᵀ ∈ s * s ^ k -/ exact mul_mem_mul (hs _ hb) (ih _ ha)
  have mm {a b c : ℕ} {X Y} (x : X ∈ s ^ a) (y : Y ∈ s ^ b) (e : a + b = c) : X * Y ∈ s ^ c := by
    rw [← e, pow_add]; /-> ⊢ X * Y ∈ s ^ a * s ^ b -/ exact mul_mem_mul x y
  have al (k : ℕ) : ∀ X ∈ s, altw k X ∈ s ^ k := by
    induction k with
    --> ⊢ ∀ X ∈ s, altw 0 X ∈ s ^ 0
    | zero => simp [altw]
    --> ih : ∀ X ∈ s, altw k X ∈ s ^ k  ⊢ ∀ X ∈ s, altw (k + 1) X ∈ s ^ (k + 1)
    | succ k ih => intro X hX; rw [pow_succ']; /-> X : Mat n;  hX : X ∈ s  ⊢ altw (k + 1) X ∈ s * s ^ k -/ exact mul_mem_mul hX (ih _ (hs _ hX))
  have cs {u v} (a : u ∈ s ^ (m + 1)) (b : v ∈ s ^ (m + 1)) (e : M.trace ≤ (u * v).trace) : M.trace ≤ (uᵀ * u).trace := by
    linarith [tr_amgm u v, mx _ (mm (tr _ _ b) b rfl)]
  have key (k : ℕ) : ∀ j, k + j = m → ∃ X ∈ s, ∃ u ∈ s ^ j, M.trace ≤ ((altw (k + 1) X * u)ᵀ * (altw (k + 1) X * u)).trace := by
    have go (k j) (e : k + j = m) (X) (hX : X ∈ s) (r) (hr : r ∈ s ^ (j + (m + 1))) (l : M.trace ≤ (altw (k + 1) X * r).trace) :
        ∃ X ∈ s, ∃ u ∈ s ^ j, M.trace ≤ ((altw (k + 1) X * u)ᵀ * (altw (k + 1) X * u)).trace := by
      rw [pow_add] at hr; obtain ⟨a, ha, b, hb, rfl⟩ := mem_mul.1 hr
      --> a : Mat n;  ha : a ∈ s ^ j;  b : Mat n;  hb : b ∈ s ^ (m + 1);  hr : a * b ∈ s ^ j * s ^ (m + 1)
      --> l : M.trace ≤ (altw (k + 1) X * (a * b)).trace
      exact ⟨X, hX, a, ha, cs (mm (al _ _ hX) ha (by omega)) hb (by rwa [mul_assoc])⟩
    induction k with
    | zero =>
      --> ⊢ ∀ (j : ℕ), 0 + j = m → ∃ X ∈ s, ∃ u ∈ s ^ j, M.trace ≤ ((altw (0 + 1) X * u)ᵀ * (altw (0 + 1) X * u)).trace
      intro j e
      --> j : ℕ;  e : 0 + j = m
      rw [show m + 1 + (m + 1) = j + (m + 1) + 1 by omega, pow_succ'] at hM; obtain ⟨a, ha, b, hb, rfl⟩ := mem_mul.1 hM
      --> a : Matrix n n ℝ;  ha : a ∈ s;  b : Matrix n n ℝ;  hb : b ∈ s ^ (j + (m + 1))
      --> mx : ∀ x' ∈ s ^ (m + 1 + (m + 1)), x'.trace ≤ (a * b).trace
      --> cs : ∀ {u v : Mat n}, u ∈ s ^ (m + 1) → v ∈ s ^ (m + 1) → (a * b).trace ≤ (u * v).trace → (a * b).trace ≤ (uᵀ * u).trace
      --> go : ∀ (k j : ℕ), k + j = m → ∀ X ∈ s, ∀ r ∈ s ^ (j + (m + 1)), (a * b).trace ≤ (altw (k + 1) X * r).trace → ∃ X ∈ s, ∃ u ∈ s ^ j, (a * b).trace ≤ …
      --> hM : a * b ∈ s * s ^ (j + (m + 1))
      --> ⊢ ∃ X ∈ s, ∃ u ∈ s ^ j, (a * b).trace ≤ ((altw (0 + 1) X * u)ᵀ * (altw (0 + 1) X * u)).trace
      exact go _ _ e a ha b hb (by simp [altw])
    | succ k ih =>
      --> ih : ∀ (j : ℕ), k + j = m → ∃ X ∈ s, ∃ u ∈ s ^ j, M.trace ≤ ((altw (k + 1) X * u)ᵀ * (altw (k + 1) X * u)).trace
      --> ⊢ ∀ (j : ℕ), k + 1 + j = m → ∃ X ∈ s, ∃ u ∈ s ^ j, M.trace ≤ ((altw (k + 1 + 1) X * u)ᵀ * (altw (k + 1 + 1) X * u)).trace
      intro j e
      --> j : ℕ;  e : k + 1 + j = m
      obtain ⟨X, hX, u, hu, l⟩ := ih (j + 1) (by omega)
      --> X : Mat n;  hX : X ∈ s;  u : Mat n;  hu : u ∈ s ^ (j + 1)
      --> l : M.trace ≤ ((altw (k + 1) X * u)ᵀ * (altw (k + 1) X * u)).trace
      refine go _ _ e Xᵀ (hs _ hX) _ (mm hu (tr _ _ (mm (al k _ (hs _ hX)) hu rfl)) (by omega)) (l.trans_eq ?_)
      --> ⊢ ((altw (k + 1) X * u)ᵀ * (altw (k + 1) X * u)).trace = (altw (k + 1 + 1) Xᵀ * (u * (altw k Xᵀ * u)ᵀ)).trace
      rw [trace_mul_comm, altw.eq_2 Xᵀ, mul_assoc Xᵀ, trace_mul_comm Xᵀ]; /-> ⊢ (altw (k + 1) X * u * (altw (k + 1) X * u)ᵀ).trace = (altw (k + 1) Xᵀᵀ * (u * (altw k Xᵀ * u)ᵀ) * Xᵀ).trace -/ simp [altw, mul_assoc]
  obtain ⟨X, hX, u, hu, l⟩ := key m 0 rfl
  --> X : Mat n;  hX : X ∈ s;  u : Mat n;  hu : u ∈ s ^ 0
  --> l : M.trace ≤ ((altw (m + 1) X * u)ᵀ * (altw (m + 1) X * u)).trace
  obtain rfl : u = 1 := by simpa using hu
  rw [mul_one, trace_mul_comm, altw_sq] at l
  --> l : M.trace ≤ ((X * Xᵀ) ^ (m + 1)).trace
  exact (mx _ hY).trans (l.trans (h X hX))
open Pointwise in
lemma chess' {l : List (Mat n)} {m k : ℕ} {Z : ℝ} (m0 : m ≠ 0) (e : l.length * k = m + m) (h : ∀ X ∈ l, ((X * Xᵀ) ^ m).trace ≤ Z) :
    (l.prod ^ k).trace ≤ Z := by
  obtain ⟨m, rfl⟩ := Nat.exists_eq_add_one_of_ne_zero m0
  --> m0 : m + 1 ≠ 0;  e : l.length * k = m + 1 + (m + 1);  h : ∀ X ∈ l, ((X * Xᵀ) ^ (m + 1)).trace ≤ Z
  refine chess (m := m) (s := l.toFinset ∪ l.toFinset.image transpose) (by aesop) ?_ _ ?_
  --> ⊢ ∀ X ∈ l.toFinset ∪ image transpose l.toFinset, ((X * Xᵀ) ^ (m + 1)).trace ≤ Z
  · simp only [mem_union, List.mem_toFinset, mem_image]
    --> ⊢ ∀ (X : Mat n), (X ∈ l ∨ ∃ a ∈ l, aᵀ = X) → ((X * Xᵀ) ^ (m + 1)).trace ≤ Z
    rintro X (a | ⟨X, a, rfl⟩)
    --> X : Mat n;  a : X ∈ l
    exacts [h X a, (tr_pow_comm ..).trans_le (h X a)]
  --> ⊢ l.prod ^ k ∈ (l.toFinset ∪ image transpose l.toFinset) ^ (m + 1 + (m + 1))
  · rw [← e, pow_mul]; apply Finset.pow_mem_pow
    --> ⊢ l.prod ∈ (l.toFinset ∪ image transpose l.toFinset) ^ l.length
    exact Finset.mem_pow.2 ⟨fun i => ⟨l.get i, by simp⟩, by simp⟩

def Ap (c : ℝ) (X a : Mat n) : Prop := ‖a‖ ≤ c ∧ ‖X - (1 + a)‖ ≤ Real.exp c - (1 + c)
lemma Ap.exp {a : Mat n} {c : ℝ} (h : ‖a‖ ≤ c) : Ap c (exp a) a := ⟨h, by simpa [sum_range_succ] using exp_taylor h 1⟩
lemma Ap.mul {X Y a b : Mat n} {c d : ℝ} (h : Ap c X a) (k : Ap d Y b) : Ap (c + d) (X * Y) (a + b) := by
  refine ⟨norm_add_le_of_le h.1 k.1, ?_⟩
  --> ⊢ ‖X * Y - (1 + (a + b))‖ ≤ Real.exp (c + d) - (1 + (c + d))
  convert norm_add_le_of_le (norm_add_le_of_le h.2 k.2) (norm_mul_le_of_le (norm_add_le_of_le h.1 h.2) (norm_add_le_of_le k.1 k.2)) using 1
  --> ⊢ ‖X * Y - (1 + (a + b))‖ = ‖X - (1 + a) + (Y - (1 + b)) + (a + (X - (1 + a))) * (b + (Y - (1 + b)))‖
  · congr 1; /-> ⊢ X * Y - (1 + (a + b)) = X - (1 + a) + (Y - (1 + b)) + (a + (X - (1 + a))) * (b + (Y - (1 + b))) -/ noncomm_ring
  --> ⊢ Real.exp (c + d) - (1 + (c + d)) = Real.exp c - (1 + c) + (Real.exp d - (1 + d)) + (c + (Real.exp c - (1 + c))) * (d + (Real.exp d - (1 + d)))
  · rw [Real.exp_add]; /-> ⊢ Real.exp c * Real.exp d - (1 + (c + d)) = … -/ ring
lemma Ap.tr {X a : Mat n} {c : ℝ} (h : Ap c X a) : Ap c Xᵀ aᵀ := ⟨(norm_tr _).trans_le h.1, by rw [← norm_tr]; /-> ⊢ ‖(Xᵀ - (1 + aᵀ))ᵀ‖ ≤ Real.exp c - (1 + c) -/ simpa using h.2⟩
lemma Ap.sq {X a : Mat n} {c : ℝ} (h : Ap c X a) (k : c ≤ 1) : ‖X - (1 + a)‖ ≤ c ^ 2 := by
  linarith [h.2, le_of_abs_le (Real.abs_exp_sub_one_sub_id_le (x := c) (by rwa [abs_of_nonneg ((norm_nonneg _).trans h.1)]))]
lemma Ap.norm {X a : Mat n} {c : ℝ} (h : Ap c X a) : ‖X‖ ≤ Real.exp c := by
  simpa using norm_add_le_of_le h.2 (norm_add_le_of_le norm1 h.1)

def trot (T V : Mat n) (k : ℕ) : Mat n := (exp ((k : ℝ)⁻¹ • T) * exp ((k : ℝ)⁻¹ • V)) ^ k
lemma exp_root (T : Mat n) {k : ℕ} (h : k ≠ 0) : exp ((k : ℝ)⁻¹ • T) ^ k = exp T := by
  rw [← Matrix.exp_nsmul, ← Nat.cast_smul_eq_nsmul ℝ, smul_inv_smul₀ (by simpa)]
lemma exp_smul_add (T : Mat n) (a b : ℝ) : exp (a • T) * exp (b • T) = exp ((a + b) • T) := by
  rw [add_smul, Matrix.exp_add_of_commute _ _ (((Commute.refl T).smul_left a).smul_right b)]
lemma lie (T V : Mat n) : Tendsto (trot T V) atTop (𝓝 (exp (T + V))) := by
  set c := ‖T‖ + ‖V‖ with hc
  rw [← tendsto_sub_nhds_zero_iff]
  --> ⊢ Tendsto (fun x => trot T V x - exp (T + V)) atTop (𝓝 0)
  refine squeeze_zero_norm' ?_ (tendsto_const_div_atTop_nhds_zero_nat (2 * c ^ 2 * Real.exp c))
  --> ⊢ ∀ᶠ (n_1 : ℕ) in atTop, ‖trot T V n_1 - exp (T + V)‖ ≤ 2 * c ^ 2 * Real.exp c / ↑n_1
  filter_upwards [eventually_gt_atTop 0, tendsto_natCast_atTop_atTop.eventually_ge_atTop c] with k k0 k1
  --> k : ℕ;  k0 : 0 < k;  k1 : c ≤ ↑k  ⊢ ‖trot T V k - exp (T + V)‖ ≤ 2 * c ^ 2 * Real.exp c / ↑k
  have nm (A : Mat n) : ‖(k : ℝ)⁻¹ • A‖ ≤ ‖A‖ / k := by simp [norm_smul, inv_mul_eq_div]
  have a := (Ap.exp (nm T)).mul (Ap.exp (nm V))
  --> a : Ap (‖T‖ / ↑k + ‖V‖ / ↑k) (exp ((↑k)⁻¹ • T) * exp ((↑k)⁻¹ • V)) ((↑k)⁻¹ • T + (↑k)⁻¹ • V)
  rw [← smul_add, ← add_div, ← hc] at a
  --> a : Ap (c / ↑k) (exp ((↑k)⁻¹ • T) * exp ((↑k)⁻¹ • V)) ((↑k)⁻¹ • (T + V))
  have b := Ap.exp a.1
  --> b : Ap (c / ↑k) (exp ((↑k)⁻¹ • (T + V))) ((↑k)⁻¹ • (T + V))
  rw [← exp_root (T + V) k0.ne', trot]
  --> ⊢ ‖(exp ((↑k)⁻¹ • T) * exp ((↑k)⁻¹ • V)) ^ k - exp ((↑k)⁻¹ • (T + V)) ^ k‖ ≤ 2 * c ^ 2 * Real.exp c / ↑k
  generalize exp ((k : ℝ)⁻¹ • T) * _ = X at a ⊢
  --> X : Matrix n n ℝ;  a : Ap (c / ↑k) X ((↑k)⁻¹ • (T + V))
  --> ⊢ ‖X ^ k - exp ((↑k)⁻¹ • (T + V)) ^ k‖ ≤ 2 * c ^ 2 * Real.exp c / ↑k
  generalize exp ((k : ℝ)⁻¹ • (T + V)) = Y at b ⊢
  --> Y : Mat n;  b : Ap (c / ↑k) Y ((↑k)⁻¹ • (T + V))  ⊢ ‖X ^ k - Y ^ k‖ ≤ 2 * c ^ 2 * Real.exp c / ↑k
  have l : c / k ≤ 1 := div_le_one_of_le₀ k1 (by simp)
  have d := norm_sub_le_of_le (a.sq l) (b.sq l)
  --> d : ‖X - (1 + (↑k)⁻¹ • (T + V)) - (Y - (1 + (↑k)⁻¹ • (T + V)))‖ ≤ (c / ↑k) ^ 2 + (c / ↑k) ^ 2
  rw [sub_sub_sub_cancel_right] at d
  --> d : ‖X - Y‖ ≤ (c / ↑k) ^ 2 + (c / ↑k) ^ 2
  have (j : ℕ) : ‖Y ^ j‖ ≤ Real.exp (c / k) ^ j ∧ ‖X ^ j - Y ^ j‖ ≤ j * Real.exp (c / k) ^ j * (2 * (c / k) ^ 2) := by
    induction j with
    --> ⊢ ‖Y ^ 0‖ ≤ Real.exp (c / ↑k) ^ 0 ∧ ‖X ^ 0 - Y ^ 0‖ ≤ ↑0 * Real.exp (c / ↑k) ^ 0 * (2 * (c / ↑k) ^ 2)
    | zero => simp [norm1]
    | succ j ih =>
      --> ih : ‖Y ^ j‖ ≤ Real.exp (c / ↑k) ^ j ∧ ‖X ^ j - Y ^ j‖ ≤ ↑j * Real.exp (c / ↑k) ^ j * (2 * (c / ↑k) ^ 2)
      --> ⊢ ‖Y ^ (j + 1)‖ ≤ Real.exp (c / ↑k) ^ (j + 1) ∧ ‖X ^ (j + 1) - Y ^ (j + 1)‖ ≤ ↑(j + 1) * Real.exp (c / ↑k) ^ (j + 1) * (2 * (c / ↑k) ^ 2)
      refine ⟨norm_mul_le_of_le ih.1 b.norm, ?_⟩
      --> ⊢ ‖X ^ (j + 1) - Y ^ (j + 1)‖ ≤ ↑(j + 1) * Real.exp (c / ↑k) ^ (j + 1) * (2 * (c / ↑k) ^ 2)
      convert norm_add_le_of_le (norm_mul_le_of_le ih.2 a.norm) (norm_mul_le_of_le (ih.1.trans (pow_le_pow_right₀ (Real.one_le_exp (by positivity)) (j.le_add_right 1))) d) using 1
      --> ⊢ ‖X ^ (j + 1) - Y ^ (j + 1)‖ = ‖(X ^ j - Y ^ j) * X + Y ^ j * (X - Y)‖
      · congr 1; rw [pow_succ, pow_succ]; /-> ⊢ X ^ j * X - Y ^ j * Y = (X ^ j - Y ^ j) * X + Y ^ j * (X - Y) -/ noncomm_ring
      --> ⊢ … = ↑j * Real.exp (c / ↑k) ^ j * (2 * (c / ↑k) ^ 2) * Real.exp (c / ↑k) + Real.exp (c / ↑k) ^ (j + 1) * ((c / ↑k) ^ 2 + (c / ↑k) ^ 2)
      · push_cast; /-> ⊢ (↑j + 1) * Real.exp (c / ↑k) ^ (j + 1) * (2 * (c / ↑k) ^ 2) = … -/ ring
  refine (this k).2.trans_eq ?_
  --> ⊢ ↑k * Real.exp (c / ↑k) ^ k * (2 * (c / ↑k) ^ 2) = 2 * c ^ 2 * Real.exp c / ↑k
  rw [← Real.exp_nat_mul]; /-> ⊢ ↑k * Real.exp (↑k * (c / ↑k)) * (2 * (c / ↑k) ^ 2) = 2 * c ^ 2 * Real.exp c / ↑k -/ field_simp
theorem golden {T V : Mat n} (hT : Tᵀ = T) (hV : Vᵀ = V) : (exp (T + V)).trace ≤ (trot T V 16).trace := by
  refine le_of_tendsto' ((continuous_id.matrix_trace.tendsto _).comp ((lie T V).comp
    (StrictMono.tendsto_atTop (φ := fun j => 16 * 2 ^ j) fun _ _ _ => by beta_reduce; gcongr; simp))) fun j => ?_
  --> j : ℕ  ⊢ ((fun x => (id x).trace) ∘ trot T V ∘ fun j => 16 * 2 ^ j) j ≤ trace (trot T V 16)
  induction j with
  --> ⊢ ((fun x => (id x).trace) ∘ trot T V ∘ fun j => 16 * 2 ^ j) 0 ≤ trace (trot T V 16)
  | zero => exact le_rfl
  | succ j ih =>
    --> ih : ((fun x => (id x).trace) ∘ trot T V ∘ fun j => 16 * 2 ^ j) j ≤ trace (trot T V 16)
    --> ⊢ ((fun x => (id x).trace) ∘ trot T V ∘ fun j => 16 * 2 ^ j) (j + 1) ≤ trace (trot T V 16)
    refine le_trans ?_ ih
    --> ⊢ … ≤ ((fun x => (id x).trace) ∘ trot T V ∘ fun j => 16 * 2 ^ j) j
    simp only [Function.comp, id, pow_succ, ← mul_assoc]
    --> ⊢ trace (trot T V (16 * 2 ^ j * 2)) ≤ trace (trot T V (16 * 2 ^ j))
    have k0 : 16 * 2 ^ j ≠ 0 := by simp
    generalize 16 * 2 ^ j = k at k0
    --> k : ℕ;  k0 : k ≠ 0  ⊢ trace (trot T V (k * 2)) ≤ trace (trot T V k)
    rw [trot, ← List.prod_singleton (x := exp _ * _)]
    --> ⊢ ([exp ((↑(k * 2))⁻¹ • T) * exp ((↑(k * 2))⁻¹ • V)].prod ^ (k * 2)).trace ≤ trace (trot T V k)
    refine chess' k0 (by simp [mul_two]) fun X hX => le_of_eq ?_
    --> X : Mat n;  hX : X ∈ [exp ((↑(k * 2))⁻¹ • T) * exp ((↑(k * 2))⁻¹ • V)]
    --> ⊢ ((X * Xᵀ) ^ k).trace = trace (trot T V k)
    rw [List.mem_singleton.1 hX, transpose_mul, ← exp_transpose, ← exp_transpose, transpose_smul, transpose_smul, hT, hV,
      ← mul_assoc, tr_pow_comm, mul_assoc, ← mul_assoc, exp_smul_add, exp_smul_add, trot]
    --> ⊢ ((exp (((↑(k * 2))⁻¹ + (↑(k * 2))⁻¹) • T) * exp (((↑(k * 2))⁻¹ + (↑(k * 2))⁻¹) • V)) ^ k).trace = ((exp ((↑k)⁻¹ • T) * exp ((↑k)⁻¹ • V)) ^ k).trace
    congr 5 <;> push_cast <;> ring

lemma diag_pow_le {A : Mat n} (h : A.PosSemidef) (m : ℕ) : ∑ i, A i i ^ m ≤ (A ^ m).trace := by
  obtain ⟨U, d, a, b, -, c, e⟩ := spec (A := A) h.1
  --> U : Mat n;  d : n → ℝ;  a : Uᵀ * U = 1;  b : U * Uᵀ = 1;  c : A = U * diagonal d * Uᵀ
  --> e : Uᵀ * A * U = diagonal d
  have p (j) : 0 ≤ d j := by simpa [e] using (h.conjTranspose_mul_mul_same U).diag_nonneg (i := j)
  have f (d : n → ℝ) (i) : (U * diagonal d * Uᵀ) i i = ∑ j, U i j ^ 2 * d j := by
    rw [mul_apply]; sumc; simp; /-> x✝ : x✝¹ ∈ univ  ⊢ U i x✝¹ * d x✝¹ * U i x✝¹ = U i x✝¹ ^ 2 * d x✝¹ -/ ring
  sumle i
  --> i : n;  x✝ : i ∈ univ  ⊢ A i i ^ m ≤ Matrix.diag (A ^ m) i
  rw [c, cj_pow a, diagonal_pow, diag_apply, f, f]
  --> ⊢ (∑ j, U i j ^ 2 * d j) ^ m ≤ ∑ j, U i j ^ 2 * (d ^ m) j
  exact Real.pow_arith_mean_le_arith_mean_pow _ _ _ (fun _ _ => sq_nonneg _) (by simpa [mul_apply, sq] using congr_fun₂ b i i) (fun j _ => p j) m
lemma peierls {X : Mat n} {K : Fin 3 → Mat n} {w : Fin 3 → ℝ} {c Z : ℝ} {m : ℕ} (w0 : ∀ i, 0 ≤ w i) (w1 : ∑ i, w i = 1) (hc : c ≤ 1 / 4)
    (hK : ∀ i, (K i)ᵀ = K i ∧ ‖K i‖ ≤ c ∧ (exp (K i) ^ m).trace = Z) (h : Ap c (X * Xᵀ) (∑ i, w i • K i)) :
    ((X * Xᵀ) ^ m).trace ≤ Real.exp (4 * c ^ 2) ^ m * Z := by
  have P : (X * Xᵀ).PosSemidef := posSemidef_self_mul_conjTranspose X
  generalize X * Xᵀ = B at *
  --> B : Matrix n n ℝ;  h : Ap c B (∑ i, w i • K i);  P : B.PosSemidef
  --> ⊢ (B ^ m).trace ≤ Real.exp (4 * c ^ 2) ^ m * Z
  obtain ⟨U, d, a, b, u, e, e'⟩ := spec (A := B) P.1
  --> U : Mat n;  d : n → ℝ;  a : Uᵀ * U = 1;  b : U * Uᵀ = 1;  u : ‖U‖ ≤ 1;  e : B = U * diagonal d * Uᵀ
  --> e' : Uᵀ * B * U = diagonal d
  have q {A K : Mat n} (h : Ap c A K) (j) : |(Uᵀ * A * U) j j - (1 + (Uᵀ * K * U) j j)| ≤ c ^ 2 ∧ |(Uᵀ * K * U) j j| ≤ c := by
    have f {A : Mat n} {r} (h : ‖A‖ ≤ r) := (diag_le _ j).trans (norm3 ((norm_tr U).trans_le u) h u)
    --> f : ∀ {A : Mat n} {r : ℝ}, ‖A‖ ≤ r → |(Uᵀ * A * U) j j| ≤ 1 * r * 1
    exact ⟨by simpa [mul_sub, sub_mul, mul_add, add_mul, a] using f (h.sq (by linarith)), by simpa using f h.1⟩
  have c0 := (norm_nonneg _).trans h.1
  --> c0 : 0 ≤ c
  have lo (i j) : 1 / 2 ≤ (Uᵀ * exp (K i) * U) j j ∧ 1 + (Uᵀ * K i * U) j j + c ^ 2 ≤ Real.exp (4 * c ^ 2) * (Uᵀ * exp (K i) * U) j j := by
    have := q (Ap.exp (hK i).2.1) j
    --> this : |(Uᵀ * exp (K i) * U) j j - (1 + (Uᵀ * K i * U) j j)| ≤ c ^ 2 ∧ |(Uᵀ * K i * U) j j| ≤ c
    simp only [abs_le] at this
    --> this : (-c ^ 2 ≤ … ∧ (Uᵀ * exp (K i) * U) j j - (1 + (Uᵀ * K i * U) j j) ≤ c ^ 2) ∧ -c ≤ (Uᵀ * K i * U) j j ∧ (Uᵀ * K i * U) j j ≤ c
    have l : 1 / 2 ≤ (Uᵀ * exp (K i) * U) j j := by nlinarith
    exact ⟨l, by nlinarith [Real.add_one_le_exp (4 * c ^ 2), sq_nonneg c]⟩
  calc _ = ∑ j, d j ^ m := by rw [e, cj_pow a, cj_trace a, diagonal_pow]; /-> ⊢ (diagonal (d ^ m)).trace = ∑ j, d j ^ m -/ simp
    _ ≤ ∑ j, ∑ i, w i * (Real.exp (4 * c ^ 2) * (Uᵀ * exp (K i) * U) j j) ^ m := by
      sumle j
      --> j : n;  x✝ : j ∈ univ  ⊢ d j ^ m ≤ ∑ i, w i * (Real.exp (4 * c ^ 2) * (Uᵀ * exp (K i) * U) j j) ^ m
      refine le_trans (pow_le_pow_left₀ ?_ ?_ m) (Real.pow_arith_mean_le_arith_mean_pow _ _ _ (fun i _ => w0 i) w1 (fun i _ => by have := (lo i j).1; positivity) m)
      --> ⊢ 0 ≤ d j
      · simpa [e'] using (P.conjTranspose_mul_mul_same U).diag_nonneg (i := j)
      --> ⊢ d j ≤ ∑ i, w i * (Real.exp (4 * c ^ 2) * (Uᵀ * exp (K i) * U) j j)
      refine le_trans ?_ (sum_le_sum fun i _ => mul_le_mul_of_nonneg_left (lo i j).2 (w0 i))
      --> ⊢ d j ≤ ∑ i, w i * (1 + (Uᵀ * K i * U) j j + c ^ 2)
      have := le_of_abs_le (q h j).1
      --> this : (Uᵀ * B * U) j j - (1 + ((Uᵀ * ∑ i, w i • K i) * U) j j) ≤ c ^ 2
      simp [e', mul_sum, sum_mul, Matrix.sum_apply] at this
      --> this : d j ≤ c ^ 2 + (1 + ∑ x, w x * (Uᵀ * K x * U) j j)
      simp only [mul_add, sum_add_distrib, ← sum_mul, w1]; /-> ⊢ d j ≤ 1 * 1 + ∑ x, w x * (Uᵀ * K x * U) j j + 1 * c ^ 2 -/ linarith
    _ ≤ ∑ i, w i * (Real.exp (4 * c ^ 2) ^ m * Z) := by
      rw [sum_comm]; simp only [mul_pow, ← mul_sum]; gcongr with i
      --> i : Fin 3;  a✝ : i ∈ univ  ⊢ 0 ≤ w i
      · exact w0 i
      --> i : Fin 3;  a✝ : i ∈ univ  ⊢ ∑ i_1, (Uᵀ * exp (K i) * U) i_1 i_1 ^ m ≤ Z
      have P : (exp (K i)).PosSemidef := by
        have := posSemidef_self_mul_conjTranspose (exp ((1 / 2 : ℝ) • K i))
        --> this : (exp ((1 / 2) • K i) * (exp ((1 / 2) • K i))ᴴ).PosSemidef
        rwa [conjTranspose_eq_transpose_of_trivial, ← exp_transpose, transpose_smul, (hK i).1, exp_smul_add, add_halves, one_smul] at this
      refine (diag_pow_le (A := Uᵀ * _ * U) (P.conjTranspose_mul_mul_same U) m).trans_eq ?_
      --> ⊢ trace ((Uᵀ * exp (K i) * U) ^ m) = Z
      rw [cj_pow b, cj_trace b, (hK i).2.2]
    _ = _ := by rw [← sum_mul, w1, one_mul]

lemma ex_weights {t : ℝ} (t0 : 0 ≤ t) (t1 : t ≤ 0.9994726) {k : ℕ} (k0 : 0 < k) : ∃ w : ℕ → ℝ, ∑ i ∈ range k, w i = k * t ∧
    ∀ i : ℕ, 0 ≤ w i ∧ w i * Real.cosh (((i + 1 / 2) / (16 * k) - 1 / 32) * (9 / 5)) ≤ 1 := by
  let c (i : ℕ) := Real.cosh (((i + 1 / 2) / (16 * k) - 1 / 32) * (9 / 5))
  have c0 (i) : 0 < c i := Real.cosh_pos _
  have s (j : ℕ) (d : ℝ) : ∑ i ∈ range j, (-((((i + 1 / 2) / d - 1 / 32) * (9 / 5)) ^ 2 / 2) + 1) = j - 81 / 50 * ((j ^ 3 / 3 - j / 12) / d ^ 2 - j ^ 2 / 32 / d + j / 1024) := by
    induction j with
    --> ⊢ ∑ i ∈ range 0, … = ↑0 - 81 / 50 * ((↑0 ^ 3 / 3 - ↑0 / 12) / d ^ 2 - ↑0 ^ 2 / 32 / d + ↑0 / 1024)
    | zero => simp
    --> ih : ∑ i ∈ range j, (-((((↑i + 1 / 2) / d - 1 / 32) * (9 / 5)) ^ 2 / 2) + 1) = ↑j - 81 / 50 * ((↑j ^ 3 / 3 - ↑j / 12) / d ^ 2 - ↑j ^ 2 / 32 / d + ↑j / 1024)
    --> ⊢ ∑ i ∈ range (j + 1), … = ↑(j + 1) - 81 / 50 * ((↑(j + 1) ^ 3 / 3 - ↑(j + 1) / 12) / d ^ 2 - ↑(j + 1) ^ 2 / 32 / d + ↑(j + 1) / 1024)
    | succ j ih => rw [sum_range_succ, ih]; push_cast; /-> ⊢ ↑j - 81 / 50 * ((↑j ^ 3 / 3 - ↑j / 12) / d ^ 2 - ↑j ^ 2 / 32 / d + ↑j / 1024) + (-((((↑j + 1 / 2) / d - 1 / 32) * (9 / 5)) ^ 2 / 2) + 1) = ↑j + 1 - 81 / 50 * (((↑j + 1) ^ 3 / 3 - (↑j + 1) / 12) / d ^ 2 - (↑j + 1) ^ 2 / 32 / d + (↑j + 1) / 1024) -/ ring
  have l : k * t ≤ ∑ i ∈ range k, (c i)⁻¹ := by
    refine le_trans ?_ (sum_le_sum fun i _ => ((Real.add_one_le_exp _).trans_eq (Real.exp_neg _)).trans (inv_anti₀ (c0 i) (Real.cosh_le_exp_half_sq _)))
    --> ⊢ ↑k * t ≤ ∑ i ∈ range k, (-((((↑i + 1 / 2) / (16 * ↑k) - 1 / 32) * (9 / 5)) ^ 2 / 2) + 1)
    grw [s, t1]; field_simp; /-> ⊢ ↑k ^ 2 * 0.9994726 * 50 * 3 * 12 * 16 ^ 2 * 32 * 1024 ≤ ↑k ^ 2 * 50 * 3 * 12 * 16 ^ 2 * 32 * 1024 - 81 * (((↑k ^ 2 * 12 - 3) * 32 - ↑k ^ 2 * 3 * 12 * 16) * 1024 + ↑k ^ 2 * 3 * 12 * 16 ^ 2 * 32) -/ nlinarith [sq_nonneg (k : ℝ)]
  have p : 0 < ∑ i ∈ range k, (c i)⁻¹ := sum_pos (by simp [c0]) ⟨0, by simpa⟩
  refine ⟨fun i => k * t / (∑ i ∈ range k, (c i)⁻¹) * (c i)⁻¹, by rw [← mul_sum, div_mul_cancel₀ _ p.ne'], fun i => ⟨by positivity, ?_⟩⟩
  --> i : ℕ  ⊢ (fun i => (↑k * t / ∑ i ∈ range k, (c i)⁻¹) * (c i)⁻¹) i * … ≤ 1
  exact (inv_mul_cancel_right₀ (c0 i).ne' _).trans_le (div_le_one_of_le₀ l p.le)

def kin (T : Mat n) (v : n → ℝ) (a : Fin 3) : Mat n := of fun i j => if a = 0 ∨ a = 1 ∧ v i ≠ v j then T i j else -T i j
theorem dia {T : Mat n} {v : n → ℝ} {Z t : ℝ} (hT : Tᵀ = T) (hv : ∀ i j, T i j = 0 ∨ v i = v j ∨ |v j - v i| = 9 / 5)
    (hZ : ∀ a, (exp (kin T v a + diagonal v)).trace = Z) (t0 : 0 ≤ t) (t1 : t ≤ 0.9994726) :
    (trot (t • T) (diagonal v) 16).trace ≤ Z := by
  have sy (i j) : T j i = T i j := congr_fun₂ hT i j
  let G (θ : ℝ) : Mat n := of fun i j => Real.exp (θ * (v j - v i)) * T i j
  let F (θ : ℝ) : Mat n := exp (θ • diagonal v)
  have FF (a b) : F a * F b = F (a + b) := exp_smul_add ..
  have F1 (a) : F a * F (-a) = 1 := by rw [FF]; /-> ⊢ F (a + -a) = 1 -/ simp [F]
  have hG (θ) : G θ = F (-θ) * T * F θ := by
    ext i j; simp only [G, F, ← diagonal_smul, exp_diagonal]
    --> i j : n
    --> ⊢ of (fun i j => Real.exp (θ * (v j - v i)) * T i j) i j = (diagonal (exp (-θ • v)) * T * diagonal (exp (θ • v))) i j
    simp [← Real.exp_eq_exp_ℝ, mul_sub, Real.exp_sub, Real.exp_neg]; /-> ⊢ Real.exp (θ * v j) / Real.exp (θ * v i) * T i j = (Real.exp (θ * v i))⁻¹ * T i j * Real.exp (θ * v j) -/ ring
  obtain ⟨C, C1, C2, C3⟩ : ∃ C : ℝ, (∀ θ ∈ Set.Icc (-1) 1, ‖G θ‖ ≤ C) ∧ ‖diagonal v‖ ≤ C ∧ ∀ a, ‖kin T v a + diagonal v‖ ≤ C := by
    obtain ⟨C, h⟩ := (isCompact_Icc (a := -1) (b := 1)).exists_bound_of_continuousOn (f := G) (continuous_matrix fun i j => by simp only [G, of_apply]; fun_prop).continuousOn
    --> C : ℝ;  h : ∀ x ∈ Set.Icc (-1) 1, ‖G x‖ ≤ C
    exact (((eventually_ge_atTop C).mono fun _ k θ a => (h θ a).trans k).and ((eventually_ge_atTop _).and (eventually_all.2 fun _ => eventually_ge_atTop _))).exists
  have C0 := (norm_nonneg _).trans C2
  --> C0 : 0 ≤ C
  have lim := (tendsto_const_div_atTop_nhds_zero_nat (2 * C ^ 2)).rexp.mul_const Z
  --> lim : Tendsto (fun x => Real.exp (2 * C ^ 2 / ↑x) * Z) atTop (𝓝 (Real.exp 0 * Z))
  rw [Real.exp_zero, one_mul] at lim
  --> lim : Tendsto (fun x => Real.exp (2 * C ^ 2 / ↑x) * Z) atTop (𝓝 Z)
  refine ge_of_tendsto lim ?_
  --> ⊢ ∀ᶠ (c : ℕ) in atTop, trace (trot (t • T) (diagonal v) 16) ≤ Real.exp (2 * C ^ 2 / ↑c) * Z
  filter_upwards [eventually_gt_atTop 0, tendsto_natCast_atTop_atTop.eventually_ge_atTop C] with k k0 k1
  --> k : ℕ;  k0 : 0 < k;  k1 : C ≤ ↑k
  --> ⊢ trace (trot (t • T) (diagonal v) 16) ≤ Real.exp (2 * C ^ 2 / ↑k) * Z
  obtain ⟨w, ws, hw⟩ := ex_weights t0 t1 k0
  --> w : ℕ → ℝ;  ws : ∑ i ∈ range k, w i = ↑k * t
  --> hw : ∀ (i : ℕ), 0 ≤ w i ∧ w i * Real.cosh (((↑i + 1 / 2) / (16 * ↑k) - 1 / 32) * (9 / 5)) ≤ 1
  let θ (i : ℕ) : ℝ := (i + 1 / 2) / (16 * k) - 1 / 32
  let δ : ℝ := 1 / (16 * k)
  have δ0 : 0 < δ := by positivity
  let X (i : ℕ) := exp ((δ * w i) • G (θ i)) * F δ
  have pr (j) : ((List.range j).map X).prod = F (-θ 0) * exp ((δ * ∑ i ∈ range j, w i) • T) * F (θ j) := by
    induction j with
    --> ⊢ (List.map X (List.range 0)).prod = F (-θ 0) * exp ((δ * ∑ i ∈ range 0, w i) • T) * F (θ 0)
    | zero => simp [mul_eq_one_comm.1 (F1 _)]
    | succ j ih =>
      --> ih : (List.map X (List.range j)).prod = F (-θ 0) * exp ((δ * ∑ i ∈ range j, w i) • T) * F (θ j)
      --> ⊢ (List.map X (List.range (j + 1))).prod = F (-θ 0) * exp ((δ * ∑ i ∈ range (j + 1), w i) • T) * F (θ (j + 1))
      rw [List.prod_range_succ, ih, sum_range_succ, mul_add, ← exp_smul_add, show θ (j + 1) = θ j + δ by simp only [θ, δ]; push_cast; ring, ← FF]
      --> ⊢ F (-θ 0) * exp ((δ * ∑ i ∈ range j, w i) • T) * F (θ j) * X j = F (-θ 0) * (exp ((δ * ∑ x ∈ range j, w x) • T) * exp ((δ * w j) • T)) * (F (θ j) * F δ)
      simp only [X]; rw [hG, ← smul_mul_assoc, ← mul_smul_comm, cj_exp (F1 _)]
      --> ⊢ … * (F (-θ j) * exp ((δ * w j) • T) * F (θ j) * F δ) = F (-θ 0) * (exp ((δ * ∑ i ∈ range j, w i) • T) * exp ((δ * w j) • T)) * (F (θ j) * F δ)
      simp only [mul_assoc]; /-> ⊢ F (-θ 0) * (exp ((δ * ∑ i ∈ range j, w i) • T) * (F (θ j) * (F (-θ j) * (exp ((δ * w j) • T) * (F (θ j) * F δ))))) = F (-θ 0) * (exp ((δ * ∑ i ∈ range j, w i) • T) * (exp ((δ * w j) • T) * (F (θ j) * F δ))) -/ rw [← mul_assoc (F (θ j)), F1, one_mul]
  have e : (trot (t • T) (diagonal v) 16).trace = (((List.range k).map X).prod ^ 16).trace := by
    rw [pr, mul_assoc, tr_pow_comm, mul_assoc, FF, trot, smul_smul, ws]
    --> ⊢ ((exp (((↑16)⁻¹ * t) • T) * exp ((↑16)⁻¹ • diagonal v)) ^ 16).trace = ((exp ((δ * (↑k * t)) • T) * F (θ k + -θ 0)) ^ 16).trace
    simp only [F, δ, θ]; /-> ⊢ … = ((exp ((1 / (16 * ↑k) * (↑k * t)) • T) * exp (((↑k + 1 / 2) / (16 * ↑k) - 1 / 32 + -((↑0 + 1 / 2) / (16 * ↑k) - 1 / 32)) • diagonal v)) ^ 16).trace -/ congr 5 <;> push_cast <;> field_simp <;> ring
  rw [e]
  --> ⊢ ((List.map X (List.range k)).prod ^ 16).trace ≤ Real.exp (2 * C ^ 2 / ↑k) * Z
  refine chess' (m := 8 * k) (by omega) (by simp; omega) ?_
  --> ⊢ ∀ X_1 ∈ List.map X (List.range k), ((X_1 * X_1ᵀ) ^ (8 * k)).trace ≤ Real.exp (2 * C ^ 2 / ↑k) * Z
  simp only [List.forall_mem_map, List.mem_range]
  --> ⊢ ∀ j < k, ((X j * (X j)ᵀ) ^ (8 * k)).trace ≤ Real.exp (2 * C ^ 2 / ↑k) * Z
  intro i hi
  --> i : ℕ;  hi : i < k  ⊢ ((X i * (X i)ᵀ) ^ (8 * k)).trace ≤ Real.exp (2 * C ^ 2 / ↑k) * Z
  obtain ⟨w0, w1 : w i * Real.cosh (θ i * _) ≤ 1⟩ := hw i
  --> w0 : 0 ≤ w i;  w1 : w i * Real.cosh (θ i * (9 / 5)) ≤ 1
  have w2 := le_mul_of_one_le_right w0 (Real.one_le_cosh (θ i * (9 / 5)))
  --> w2 : w i ≤ w i * Real.cosh (θ i * (9 / 5))
  have hθ : θ i ∈ Set.Icc (-1) 1 := by
    have : (i + 1 : ℝ) ≤ k := mod_cast hi
    constructor <;> simp only [θ] <;> field_simp <;> linarith [i.cast_nonneg (α := ℝ)]
  have a : Ap _ (X i) _ := (Ap.exp (c := δ * 1 * C) (by rw [norm_smul_of_nonneg (by positivity)]; gcongr; linarith; exact C1 _ hθ)).mul
    (Ap.exp (c := δ * C) (by grw [norm_smul_of_nonneg δ0.le, C2]))
  --> a : Ap (δ * 1 * C + δ * C) (X i) ((δ * w i) • G (θ i) + δ • diagonal v)
  set u := w i * Real.cosh (θ i * (9 / 5)) with hu
  refine (peierls (K := fun a => ((8 * k : ℕ) : ℝ)⁻¹ • (kin T v a + diagonal v)) (w := ![(1 + w i) / 2, (u - w i) / 2, (1 - u) / 2]) (c := C / (4 * k)) (Z := Z)
    (fun a => by fin_cases a <;> simp <;> linarith) (by simp [Fin.sum_univ_three]; ring) (by field_simp; /-> ⊢ C ≤ ↑k -/ linarith)
    (fun a => ⟨?_, ?_, by rw [exp_root _ (by omega), hZ]⟩) ?_).trans_eq ?_
  --> a : Fin 3  ⊢ ((↑(8 * k))⁻¹ • (kin T v a + diagonal v))ᵀ = (↑(8 * k))⁻¹ • (kin T v a + diagonal v)
  · rw [transpose_smul, transpose_add, diagonal_transpose]; congr 2
    --> ⊢ (kin T v a)ᵀ = kin T v a
    ext x y; /-> x y : n  ⊢ (kin T v a)ᵀ x y = kin T v a x y -/ fin_cases a <;> simp [kin, sy x y, eq_comm (a := v y)]
  --> a : Fin 3  ⊢ ‖(↑(8 * k))⁻¹ • (kin T v a + diagonal v)‖ ≤ C / (4 * ↑k)
  · grw [norm_smul_of_nonneg (by positivity), C3]; push_cast; field_simp; /-> ⊢ C * 4 ≤ 8 * C -/ linarith
  --> ⊢ Ap (C / (4 * ↑k)) (X i * (X i)ᵀ) (∑ i_1, ![(1 + w i) / 2, (u - w i) / 2, (1 - u) / 2] i_1 • (↑(8 * k))⁻¹ • (kin T v i_1 + diagonal v))
  · convert a.mul a.tr using 1
    --> ⊢ C / (4 * ↑k) = δ * 1 * C + δ * C + (δ * 1 * C + δ * C)
    · simp only [δ]; /-> ⊢ C / (4 * ↑k) = 1 / (16 * ↑k) * 1 * C + 1 / (16 * ↑k) * C + (1 / (16 * ↑k) * 1 * C + 1 / (16 * ↑k) * C) -/ ring
    --> ⊢ ∑ i_1, … = (δ * w i) • G (θ i) + δ • diagonal v + ((δ * w i) • G (θ i) + δ • diagonal v)ᵀ
    simp only [transpose_add, transpose_smul, diagonal_transpose]
    --> ⊢ … = … + ((δ * w i) • (G (θ i))ᵀ + δ • diagonal v)
    generalize diagonal v = V
    --> V : Matrix n n ℝ
    --> ⊢ ∑ i_1, … • (↑(8 * k))⁻¹ • (kin T v i_1 + V) = (δ * w i) • G (θ i) + δ • V + ((δ * w i) • (G (θ i))ᵀ + δ • V)
    ext x y
    --> x y : n  ⊢ (∑ i_1, …) x y = ((δ * w i) • G (θ i) + δ • V + ((δ * w i) • (G (θ i))ᵀ + δ • V)) x y
    simp [Fin.sum_univ_three, kin, G, δ, sy x y]
    rcases hv x y with h | h | h
    --> h : T x y = 0  ⊢ (long)
    · simp [h]; /-> ⊢ (1 + w i) / 2 * ((↑k)⁻¹ * 8⁻¹ * V x y) + (u - w i) / 2 * ((↑k)⁻¹ * 8⁻¹ * V x y) + (1 - u) / 2 * ((↑k)⁻¹ * 8⁻¹ * V x y) = (↑k)⁻¹ * 16⁻¹ * V x y + (↑k)⁻¹ * 16⁻¹ * V x y -/ ring
    --> h : v x = v y  ⊢ (long)
    · simp [h]; /-> ⊢ (1 + w i) / 2 * ((↑k)⁻¹ * 8⁻¹ * T x y) + (1 + w i) / 2 * ((↑k)⁻¹ * 8⁻¹ * V x y) + (-((u - w i) / 2 * ((↑k)⁻¹ * 8⁻¹ * T x y)) + (u - w i) / 2 * ((↑k)⁻¹ * 8⁻¹ * V x y)) + (-((1 - u) / 2 * ((↑k)⁻¹ * 8⁻¹ * T x y)) + (1 - u) / 2 * ((↑k)⁻¹ * 8⁻¹ * V x y)) = (↑k)⁻¹ * 16⁻¹ * w i * T x y + (↑k)⁻¹ * 16⁻¹ * V x y + ((↑k)⁻¹ * 16⁻¹ * w i * T x y + (↑k)⁻¹ * 16⁻¹ * V x y) -/ ring
    --> h : |v y - v x| = 9 / 5  ⊢ (long)
    · rw [if_neg (show ¬ v x = v y by grind), hu, Real.cosh_eq, ← neg_sub (v y)]
      rcases eq_or_eq_neg_of_abs_eq h with h | h <;> rw [h] <;> ring_nf
  --> ⊢ Real.exp (4 * (C / (4 * ↑k)) ^ 2) ^ (8 * k) * Z = Real.exp (2 * C ^ 2 / ↑k) * Z
  · rw [← Real.exp_nat_mul]; congr 2; push_cast; field_simp; /-> ⊢ 8 * C ^ 2 = 4 * C ^ 2 * 2 -/ ring
end Hub

end
end

section -- A.Hub
set_option maxHeartbeats 400000
set_option autoImplicit false
noncomputable section
namespace Hub
open Matrix Finset
open scoped Matrix.Norms.L2Operator Kronecker ComplexConjugate
open NormedSpace
scoped notation "Tm" => Fin 16
def nc (c : ℕ → ℝ) : Mat Tm := of fun i j => if i.1 ≤ j then c (j - i) else -c (16 + j - i)
def shf : Mat Tm := nc fun k => if k = 1 then 1 else 0
lemma pow_sum_list {ι R : Type} [Fintype ι] [Ring R] (f : ι → R) (k : ℕ) :
    (∑ i, f i) ^ k = ∑ p : Fin k → ι, (List.ofFn fun i => f (p i)).prod := by
  simpa using (MultilinearMap.mkPiAlgebraFin ℕ k R).map_sum fun _ => f
section
variable {n m : Type} [Fintype n] [DecidableEq n] [Fintype m] [DecidableEq m]
lemma det_comp_tri [LinearOrder m] (M : Matrix m m (Mat n)) (h : ∀ i j, j < i → M i j = 0) :
    (comp m m n n ℝ M).det = ∏ i, (M i i).det := by
  rw [BlockTriangular.det_fintype (b := Prod.fst) fun i j k => by simp [h _ _ k]]
  --> ⊢ ∏ k, (((comp m m n n ℝ) M).toSquareBlock Prod.fst k).det = ∏ i, det (M i i)
  refine prod_congr rfl fun i _ => ?_
  --> i : m;  x✝ : i ∈ univ  ⊢ (((comp m m n n ℝ) M).toSquareBlock Prod.fst i).det = det (M i i)
  exact (det_submatrix_equiv_self (⟨fun y => ⟨(i, y), rfl⟩, fun p => p.1.2, fun _ => rfl, by rintro ⟨p, rfl⟩; rfl⟩ : n ≃ {p : m × n // p.1 = i}) _).symm
lemma det_cyc (B : Tm → Mat n) : (1 - comp _ _ _ _ _ (of fun i j => shf i j • B i)).det = (1 + (List.ofFn B).prod).det := by
  set M : Matrix Tm Tm (Mat n) := of fun i j => shf i j • B i
  --> ⊢ (1 - (comp Tm Tm n n ℝ) M).det = det (1 + (List.ofFn B).prod)
  let x (i : Tm) : Mat n := if i = 0 then 1 else -((List.ofFn B).drop i).prod
  have e : (1 - M) *ᵥ x = Pi.single 0 (1 + (List.ofFn B).prod) := by
    rw [sub_mulVec, one_mulVec]; funext i
    --> i : Tm  ⊢ (x - M *ᵥ x) i = Pi.single 0 (1 + (List.ofFn B).prod) i
    fin_cases i <;> simp [M, x, mulVec, dotProduct, Fin.sum_univ_succ, shf, nc]
  have z (i j : Tm) (h : j ≤ i) (k : j ≠ 0) : M i j = 0 := by
    simp only [M, shf, nc, of_apply]; /-> ⊢ (if ↑i ≤ ↑j then if ↑j - ↑i = 1 then 1 else 0 else -if 16 + ↑j - ↑i = 1 then 1 else 0) • B i = 0 -/ split_ifs <;> first | (exfalso; omega) | simp
  have a : (comp _ _ _ _ _ (updateCol 1 (0 : Tm) x)).det = 1 :=
    (det_comp_tri (m := Tmᵒᵈ) (updateCol 1 (0 : Tm) x :) fun (i j : Tm) (h : i < j) => by simp [h.ne, Fin.ne_zero_of_lt h]).trans
      (prod_eq_one fun (i : Tm) _ => by by_cases h : i = 0 <;> simp [h, x])
  --> a : ((comp Tm Tm n n ℝ) (updateCol 1 0 x)).det = 1
  have b := det_comp_tri ((1 - M) * updateCol 1 (0 : Tm) x)
  --> b : (∀ (i j : Tm), j < i → ((1 - M) * updateCol 1 0 x) i j = 0) → ((comp Tm Tm n n ℝ) ((1 - M) * updateCol 1 0 x)).det = ∏ i, det (((1 - M) * updateCol 1 0 x) i i)
  rw [← compRingEquiv_apply, map_mul, det_mul, map_sub, map_one, compRingEquiv_apply, compRingEquiv_apply, a, mul_one, mul_updateCol, e, mul_one] at b
  --> b : (∀ (i j : Tm), j < i → (1 - M).updateCol 0 (Pi.single 0 (1 + (List.ofFn B).prod)) i j = 0) → (1 - (comp Tm Tm n n ℝ) M).det = ∏ i, det ((1 - M).updateCol 0 (Pi.single 0 (1 + (List.ofFn B).prod)) i i)
  generalize (List.ofFn B).prod = P at b
  --> P : Mat n
  --> b : (∀ (i j : Tm), j < i → (1 - M).updateCol 0 (Pi.single 0 (1 + P)) i j = 0) → (1 - (comp Tm Tm n n ℝ) M).det = ∏ i, det ((1 - M).updateCol 0 (Pi.single 0 (1 + P)) i i)
  --> ⊢ (1 - (comp Tm Tm n n ℝ) M).det = det (1 + P)
  rw [b, prod_eq_single 0]
  --> ⊢ det ((1 - M).updateCol 0 (Pi.single 0 (1 + P)) 0 0) = det (1 + P)
  · simp
  --> ⊢ ∀ b ∈ univ, b ≠ 0 → det ((1 - M).updateCol 0 (Pi.single 0 (1 + P)) b b) = 1
  · intro i _ h; /-> i : Tm;  a✝ : i ∈ univ;  h : i ≠ 0  ⊢ det ((1 - M).updateCol 0 (Pi.single 0 (1 + P)) i i) = 1 -/ simp [h, z]
  --> ⊢ 0 ∉ univ → det ((1 - M).updateCol 0 (Pi.single 0 (1 + P)) 0 0) = 1
  · simp
  --> ⊢ ∀ (i j : Tm), j < i → (1 - M).updateCol 0 (Pi.single 0 (1 + P)) i j = 0
  · intro i j h; /-> i j : Tm;  h : j < i -/ by_cases k : j = 0 <;> simp [k, Fin.ne_zero_of_lt h, z, h.le, h.ne']
lemma dG_supp [Ranked n] {h : Mat n} {S T} (k : dG h S T ≠ 0) : ∃ a b R, h a b ≠ 0 ∧ (a ∉ R ∧ S = insert a R) ∧ b ∉ R ∧ T = insert b R := by
  contrapose! k
  --> k : ∀ (a b : n) (R : Finset n), h a b ≠ 0 → a ∉ R ∧ S = insert a R → b ∉ R → T ≠ insert b R
  --> ⊢ dG h S T = 0
  simp only [dG, Matrix.sum_apply, Matrix.smul_apply, mul_apply, smul_sum, cr, an, transpose_apply, of_apply]
  --> ⊢ ∑ x, ∑ x_1, ∑ x_2, h x x_1 • ((if x ∉ x_2 ∧ S = insert x x_2 then sg x x_2 else 0) * if x_1 ∉ x_2 ∧ T = insert x_1 x_2 then sg x_1 x_2 else 0) = 0
  refine sum_eq_zero fun a _ => sum_eq_zero fun b _ => sum_eq_zero fun R _ => ?_
  --> a : n;  x✝² : a ∈ univ;  b : n;  x✝¹ : b ∈ univ;  R : Finset n;  x✝ : R ∈ univ
  --> ⊢ h a b • ((if a ∉ R ∧ S = insert a R then sg a R else 0) * if b ∉ R ∧ T = insert b R then sg b R else 0) = 0
  have := k a b R; clear k; split_ifs <;> simp; /-> this : h a b ≠ 0 → a ∉ R ∧ S = insert a R → b ∉ R → T ≠ insert b R;  h✝¹ : a ∉ R ∧ S = insert a R;  h✝ : b ∉ R ∧ T = insert b R  ⊢ h a b = 0 ∨ sg a R = 0 ∨ sg b R = 0 -/ tauto
end
variable {X : Type} [Fintype X] [DecidableEq X]
def dd (S : Finset (X × Fin 2)) : ℕ := #{x | (x, 0) ∈ S ∧ (x, 1) ∈ S}
def vv (S : Finset (X × Fin 2)) : ℝ := dd S * -(9 / 5)
def rot (z : ℂ) : Mat (Fin 2) := of fun i j => if i = j then z.re else if i = 0 then -z.im else z.im
def rots : (X → ℂ) →+* Mat (X × Fin 2) where
  toFun z := of fun a b => if a.1 = b.1 then rot (z a.1) a.2 b.2 else 0
  map_one' := by ext ⟨x, i⟩ ⟨y, j⟩; /-> x : X;  i : Fin 2;  y : X;  j : Fin 2  ⊢ of (fun a b => if a.1 = b.1 then rot (1 a.1) a.2 b.2 else 0) (x, i) (y, j) = 1 (x, i) (y, j) -/ simp [rot, one_apply, ite_and]
  map_zero' := by ext; /-> i✝ j✝ : X × Fin 2  ⊢ of (fun a b => if a.1 = b.1 then rot (0 a.1) a.2 b.2 else 0) i✝ j✝ = 0 i✝ j✝ -/ simp [rot]
  map_add' _ _ := by ext; simp [rot]; split_ifs <;> ring
  map_mul' _ _ := by
    --> ⊢ (of fun a b => if a.1 = b.1 then rot ((x✝¹ * x✝) a.1) a.2 b.2 else 0) = (of fun a b => if a.1 = b.1 then rot (x✝¹ a.1) a.2 b.2 else 0) * of fun a b => if a.1 = b.1 then rot (x✝ a.1) a.2 b.2 else 0
    ext ⟨x, i⟩ ⟨y, j⟩
    --> x : X;  i : Fin 2;  y : X;  j : Fin 2  ⊢ of (fun a b => …) (x, i) (y, j) = (… * …) (x, i) (y, j)
    by_cases h : x = y <;> fin_cases i <;> fin_cases j <;> simp [rot, mul_apply, Fintype.sum_prod_type, h] <;> ring
lemma rots_app (z : X → ℂ) (a b) : rots z a b = if a.1 = b.1 then rot (z a.1) a.2 b.2 else 0 := rfl
lemma rots_tr (z : X → ℂ) : (rots z)ᵀ = rots (star z) := by
  ext ⟨x, i⟩ ⟨y, j⟩; /-> x : X;  i : Fin 2;  y : X;  j : Fin 2  ⊢ (rots z)ᵀ (x, i) (y, j) = rots (star z) (x, i) (y, j) -/ by_cases h : x = y <;> fin_cases i <;> fin_cases j <;> simp [rots_app, rot, h, eq_comm (a := y)]
def phs (θ : X → ℝ) : X → ℂ := exp fun x => θ x * Complex.I
lemma rots_inv (θ : X → ℝ) : (rots (phs θ))ᵀ * rots (phs θ) = 1 := by
  rw [rots_tr, ← map_mul, ← rots.map_one]; congr 1; ext x
  --> x : X  ⊢ (star (phs θ) * phs θ) x = 1 x
  simp [phs, ← Complex.exp_eq_exp_ℂ, Complex.conj_mul']
def spn (θ : X → ℝ) : Mat X →ₐ[ℝ] Mat (X × Fin 2) :=
  .ofLinearMap ⟨⟨fun m => rots (phs θ) * (m ⊗ₖ 1) * (rots (phs θ))ᵀ, by simp [add_kronecker, mul_add, add_mul]⟩, by simp [smul_kronecker]⟩
    (by simp [mul_eq_one_comm.1 (rots_inv θ)]) fun a b => by
      --> ⊢ { toFun := fun m => rots (phs θ) * kroneckerMap (fun x1 x2 => x1 * x2) m 1 * (rots (phs θ))ᵀ, map_add' := ⋯, map_smul' := ⋯ } (a * b) = { toFun := fun m => rots (phs θ) * kroneckerMap (fun x1 x2 => x1 * x2) m 1 * (rots (phs θ))ᵀ, map_add' := ⋯, map_smul' := ⋯ } a * { toFun := fun m => rots (phs θ) * kroneckerMap (fun x1 x2 => x1 * x2) m 1 * (rots (phs θ))ᵀ, map_add' := ⋯, map_smul' := ⋯ } b
      dsimp; simp only [mul_assoc]; /-> ⊢ rots (phs θ) * (kroneckerMap (fun x1 x2 => x1 * x2) (a * b) 1 * (rots (phs θ))ᵀ) = rots (phs θ) * (kroneckerMap (fun x1 x2 => x1 * x2) a 1 * ((rots (phs θ))ᵀ * (rots (phs θ) * (kroneckerMap (fun x1 x2 => x1 * x2) b 1 * (rots (phs θ))ᵀ)))) -/ rw [← mul_assoc _ᵀ, rots_inv, one_mul, ← mul_assoc (a ⊗ₖ 1), ← mul_kronecker_mul, one_mul]
lemma spn_eq (θ : X → ℝ) (m) : spn θ m = rots (phs θ) * (m ⊗ₖ 1) * (rots (phs θ))ᵀ := rfl
def hs (k : ℕ) : ℝ := 1 + (if k % 2 = 0 then 1 else -1) * √(1 - Real.exp (-0.1125))
abbrev Om := Fin (2 ^ 16)
def fl (σ : Fin 2) (s : Om) : Om := if σ = 0 then s else s.rev
def DS (s : Om) : Mat Tm := diagonal (fun i : Tm => hs (s / 2 ^ i.1)) * shf
def Zh (b : Mat (X × Fin 2)) : ℝ := (1 / 65536) ^ Fintype.card X *
  ∑ s : X → Om, (1 - blockDiagonal (fun y : X × Fin 2 => DS (fl y.2 (s y.1))) * (1 ⊗ₖ b)).det
variable [Ranked (X × Fin 2)]
lemma hirsch1 : exp (((16 : ℕ) : ℝ)⁻¹ • diagonal (vv (X := X))) =
    (1 / 2 : ℝ) ^ Fintype.card X • ∑ s : X → Fin 2, diagonal fun S : Finset (X × Fin 2) => ∏ a ∈ S, hs (s a.1 + a.2) := by
  rw [← diagonal_smul, exp_diagonal]; ext S T
  --> S T : Finset (X × Fin 2)  ⊢ diagonal (exp ((↑16)⁻¹ • vv)) S T = ((1 / 2) ^ Fintype.card X • …) S T
  by_cases h : S = T <;> simp [h, Matrix.sum_apply]
  --> h : S = T  ⊢ exp (16⁻¹ * vv T) = (2 ^ Fintype.card X)⁻¹ * ∑ x, ∏ a ∈ T, hs (↑(x a.1) + ↑a.2)
  simp only [← Fintype.prod_ite_mem T, Fintype.prod_prod_type]
  --> ⊢ exp (16⁻¹ * vv T) = (2 ^ Fintype.card X)⁻¹ * ∑ x, ∏ x_1, ∏ x_2, if (x_1, x_2) ∈ T then hs (↑(x x_1) + ↑x_2) else 1
  rw [← Fintype.prod_sum fun x (s : Fin 2) => ∏ y, if (x, y) ∈ T then hs (s + y) else 1, eq_inv_mul_iff_mul_eq₀ (by simp), vv, dd,
    natCast_card_filter, sum_mul, mul_sum, ← Real.exp_eq_exp_ℝ, Real.exp_sum, ← card_univ, pow_card_mul_prod]
  --> ⊢ ∏ a, 2 * Real.exp (16⁻¹ * ((if (a, 0) ∈ T ∧ (a, 1) ∈ T then 1 else 0) * -(9 / 5))) = ∏ i, ∑ j, ∏ y, if (i, y) ∈ T then hs (↑j + ↑y) else 1
  refine prod_congr rfl fun x _ => ?_
  --> x : X;  x✝ : x ∈ univ
  --> ⊢ 2 * Real.exp (16⁻¹ * ((if (x, 0) ∈ T ∧ (x, 1) ∈ T then 1 else 0) * -(9 / 5))) = ∑ j, ∏ y, if (x, y) ∈ T then hs (↑j + ↑y) else 1
  have := Real.sq_sqrt (x := 1 - Real.exp (-0.1125)) (by norm_num)
  --> this : √(1 - Real.exp (-0.1125)) ^ 2 = 1 - Real.exp (-0.1125)
  by_cases a : (x, 0) ∈ T <;> by_cases b : (x, 1) ∈ T <;> simp [a, b, hs, show (16 : ℝ)⁻¹ * (9 / 5) = 0.1125 by norm_num] <;> linarith
lemma hirsch {G : Op (X × Fin 2) ℝ} {b} (h : IsG G b) : ((exp (((16 : ℕ) : ℝ)⁻¹ • diagonal vv) * G) ^ 16).trace = Zh b := by
  rw [hirsch1, smul_mul_assoc, smul_pow, trace_smul, sum_mul, pow_sum_list, trace_sum, pow_right_comm, Zh, smul_eq_mul]
  --> ⊢ ((1 / 2) ^ 16) ^ Fintype.card X * ∑ i, (List.ofFn fun i_1 => (diagonal fun S => ∏ a ∈ S, hs (↑(i i_1 a.1) + ↑a.2)) * G).prod.trace = (1 / 65536) ^ Fintype.card X * ∑ s, (1 - (blockDiagonal fun y => DS (fl y.2 (s y.1))) * kroneckerMap (fun x1 x2 => x1 * x2) 1 b).det
  refine congr_arg₂ _ (by norm_num) (Fintype.sum_equiv ((Equiv.piCongrRight fun _ => finFunctionFinEquiv.symm).trans (Equiv.piComm _)) _ _ fun s => ?_).symm
  --> s : X → Fin (2 ^ 16)
  --> ⊢ … = (List.ofFn fun i => (diagonal fun S => ∏ a ∈ S, hs (↑(((Equiv.piCongrRight fun x => finFunctionFinEquiv.symm).trans (Equiv.piComm fun a a_1 => Fin 2)) s i a.1) + ↑a.2)) * G).prod.trace
  have p {k} {F : Fin k → Op (X × Fin 2) ℝ} {B : Fin k → _} (h : ∀ i, IsG (F i) (B i)) : IsG (List.ofFn F).prod (List.ofFn B).prod := by
    simp only [List.ofFn_eq_map]; /-> ⊢ IsG (List.map F (List.finRange k)).prod (List.map B (List.finRange k)).prod -/ exact List.prod_hom_rel _ IsG.one fun i _ _ => (h i).mul
  rw [(p fun i => (IsG.diag _).mul h).trace, ← det_cyc]
  --> ⊢ … = (1 - (comp Tm Tm (X × Fin 2) (X × Fin 2) ℝ) (of fun i j => shf i j • ((diagonal fun a => …) * b))).det
  congr 2; ext ⟨i, x, σ⟩ ⟨j, y⟩
  --> i : Tm;  x : X;  σ : Fin 2;  j : Tm;  y : X × Fin 2
  --> ⊢ (… * …) (i, x, σ) (j, y) = … … (i, x, σ) (j, y)
  have (s : Om) : hs (fl σ s / 2 ^ i.1) = hs (s / 2 ^ i.1 % 2 + σ) := by
    unfold hs; congr 4; have := s.2
    --> this : ↑s < 2 ^ 16  ⊢ ↑(fl σ s) / 2 ^ ↑i % 2 = (↑s / 2 ^ ↑i % 2 + ↑σ) % 2
    fin_cases σ <;> simp [fl]; /-> ⊢ (65535 - ↑s) / 2 ^ ↑i % 2 = (↑s / 2 ^ ↑i + 1) % 2 -/ fin_cases i <;> simp <;> omega
  rw [mul_apply, Fintype.sum_prod_type]
  --> ⊢ ∑ x_1, ∑ y_1, blockDiagonal (fun y => DS (fl y.2 (s y.1))) (i, x, σ) (x_1, y_1) * kroneckerMap (fun x1 x2 => x1 * x2) 1 b (x_1, y_1) (j, y) = …
  simp [blockDiagonal_apply, one_apply, DS, this, finFunctionFinEquiv_symm_apply_val, Function.swap, -Nat.reducePow]; /-> ⊢ hs (↑(s x) / 2 ^ ↑i % 2 + ↑σ) * shf i j * b (x, σ) y = shf i j * (hs (↑(s x) / 2 ^ ↑i % 2 + ↑σ) * b (x, σ) y) -/ ring
theorem trot_eq (θ : X → ℝ) (h : Mat X) : (trot (dG (h ⊗ₖ 1)) (diagonal vv) 16).trace = Zh (spn θ (exp ((16 : ℝ)⁻¹ • h))) := by
  let J := rots fun x => θ x * Complex.I
  have e : rots (phs θ) = exp J := by
    let := NormedAlgebra.restrictScalars ℚ ℝ (Mat (X × Fin 2))
    exact map_exp rots (continuous_matrix fun a b => by simp only [rots_app, rot, of_apply]; split_ifs <;> fun_prop) _
  have e' : (rots (phs θ))ᵀ = exp ((-1 : ℝ) • J) := by
    rw [e, ← exp_transpose, rots_tr, neg_one_smul, ← map_neg]; congr 2; ext; /-> x✝ : X  ⊢ star (fun x => ↑(θ x) * Complex.I) x✝ = (-fun x => ↑(θ x) * Complex.I) x✝ -/ simp
  have c : Commute (diagonal vv) (dG J) := by
    ext S T; rw [diagonal_mul, mul_diagonal, mul_comm]
    --> S T : Finset (X × Fin 2)  ⊢ dG J S T * vv S = dG J S T * vv T
    by_cases k : dG J S T = 0; /-> k : dG J S T = 0 -/ simp [k]
    --> k : ¬dG J S T = 0
    obtain ⟨⟨x, i⟩, ⟨y, j⟩, R, l, ⟨a, rfl⟩, b, rfl⟩ := dG_supp k
    --> x : X;  i : Fin 2;  y : X;  j : Fin 2;  R : Finset (X × Fin 2);  l : J (x, i) (y, j) ≠ 0
    --> a : (x, i) ∉ R;  b : (y, j) ∉ R;  k : ¬dG J (insert (x, i) R) (insert (y, j) R) = 0
    --> ⊢ dG J (insert (x, i) R) (insert (y, j) R) * vv (insert (x, i) R) = dG J (insert (x, i) R) (insert (y, j) R) * vv (insert (y, j) R)
    unfold vv dd; congr 4; ext z; clear k
    --> z : X
    --> ⊢ z ∈ {x_1 | (x_1, 0) ∈ insert (x, i) R ∧ (x_1, 1) ∈ insert (x, i) R} ↔ z ∈ {x | (x, 0) ∈ insert (y, j) R ∧ (x, 1) ∈ insert (y, j) R}
    fin_cases i <;> fin_cases j <;> simp [J, rots_app, rot] at l a b ⊢ <;> grind
  have m (a : Mat X) : spn θ (exp a) = exp (spn θ a) := by
    let := NormedAlgebra.restrictScalars ℚ ℝ (Mat X)
    exact map_exp (spn θ) (spn θ).toLinearMap.continuous_of_finiteDimensional _
  rw [m, spn_eq, cj_exp (rots_inv θ), e', e, ← hirsch (((IsG.exp _).mul (.exp _)).mul (.exp _)), ← mul_assoc, ← mul_assoc, (c.smul_left _).exp.eq,
    tr_pow_comm, ← mul_assoc, ← mul_assoc, dG_smul, ← Matrix.exp_add_of_commute _ _ ((Commute.refl _).smul_left _), tr_pow_comm]
  --> ⊢ … = ((exp (dG (kroneckerMap (fun x1 x2 => x1 * x2) (16⁻¹ • h) 1)) * (exp (-1 • dG J + dG J) * exp ((↑16)⁻¹ • diagonal vv))) ^ 16).trace
  simp [trot, smul_kronecker, dG_smul]
def Zq (h : Mat X) : ℝ := (exp (dG (h ⊗ₖ 1) + diagonal vv)).trace
lemma dG_symm {h : Mat X} (s : hᵀ = h) : (dG (h ⊗ₖ (1 : Mat (Fin 2))))ᵀ = dG (h ⊗ₖ 1) := by
  conv_rhs => rw [← s, ← transpose_one, kroneckerMap_transpose, dG, sum_comm]
  --> ⊢ … = ∑ y, ∑ x, …ᵀ x y • (cr x * an y)
  simp only [dG, transpose_sum, transpose_smul, transpose_mul]; /-> ⊢ ∑ x, ∑ i, kroneckerMap (fun x1 x2 => x1 * x2) h 1 x i • ((an i)ᵀ * (cr x)ᵀ) = … -/ rfl
theorem Zq_le (θ) {h : Mat X} (s : hᵀ = h) : Zq h ≤ Zh (spn θ (exp ((1 / 16 : ℝ) • h))) := by
  rw [one_div, ← trot_eq]; /-> ⊢ Zq h ≤ trace (trot (dG (kroneckerMap (fun x1 x2 => x1 * x2) h 1)) (diagonal vv) 16) -/ exact golden (dG_symm s) (by simp)
theorem le_Zq (θ) {h : Mat X} (s : hᵀ = h) (ε : X → ℝ) (e1 : ∀ x, ε x * ε x = 1) (e2 : ∀ x y, h x y ≠ 0 → ε x = -ε y) :
    Zh (spn θ (exp ((0.9994726 / 16 : ℝ) • h))) ≤ Zq h := by
  rw [div_eq_inv_mul, mul_smul, ← trot_eq, smul_kronecker, dG_smul]
  --> ⊢ trace (trot (0.9994726 • dG (kroneckerMap (fun x1 x2 => x1 * x2) h 1)) (diagonal vv) 16) ≤ Zq h
  let e (S : Finset (X × Fin 2)) := ∏ a ∈ S, ε a.1
  have ee (S) : e S * e S = 1 := by simp [e, ← prod_mul_distrib, e1]
  have sp (S T) (k : dG (h ⊗ₖ 1) S T ≠ 0) : e S = -e T ∧ (dd S = dd T ∨ dd S = dd T + 1 ∨ dd T = dd S + 1) := by
    obtain ⟨a, b, R, l, ⟨p, rfl⟩, q, rfl⟩ := dG_supp k
    --> a b : X × Fin 2;  R : Finset (X × Fin 2);  l : kroneckerMap (fun x1 x2 => x1 * x2) h 1 a b ≠ 0
    --> p : a ∉ R;  q : b ∉ R;  k : dG (kroneckerMap (fun x1 x2 => x1 * x2) h 1) (insert a R) (insert b R) ≠ 0
    --> ⊢ e (insert a R) = -e (insert b R) ∧ (dd (insert a R) = dd (insert b R) ∨ dd (insert a R) = dd (insert b R) + 1 ∨ dd (insert b R) = dd (insert a R) + 1)
    have f (a) : dd R ≤ dd (insert a R) ∧ dd (insert a R) ≤ dd R + 1 :=
      ⟨card_le_card fun x => by simp; tauto, (card_le_card fun x => by simp [Prod.ext_iff]; tauto).trans (card_insert_le a.1 _)⟩
    exact ⟨by simp [e, p, q, e2 _ _ (left_ne_zero_of_mul l)], by have := f a; have := f b; /-> this✝ : dd R ≤ dd (insert a R) ∧ dd (insert a R) ≤ dd R + 1;  this : dd R ≤ dd (insert b R) ∧ dd (insert b R) ≤ dd R + 1  ⊢ dd (insert a R) = dd (insert b R) ∨ … -/ omega⟩
  refine dia (dG_symm s) (fun S T => or_iff_not_imp_left.2 fun k => ?_) (fun a => ?_) (by norm_num) le_rfl
  --> S T : Finset (X × Fin 2);  k : ¬dG (kroneckerMap (fun x1 x2 => x1 * x2) h 1) S T = 0
  --> ⊢ vv S = vv T ∨ |vv T - vv S| = 9 / 5
  · rcases (sp S T k).2 with k | k | k <;> norm_num [vv, k, add_mul]
  --> a : Fin 3
  --> ⊢ trace (exp (kin (dG (kroneckerMap (fun x1 x2 => x1 * x2) h 1)) vv a + diagonal vv)) = Zq h
  let f (S) := if a = 0 then 1 else if a = 1 then e S * (-1) ^ dd S else e S
  have o (k : ℕ) : (-1 : ℝ) ^ k * (-1) ^ k = 1 := by simp [← mul_pow]
  have ff : diagonal f * diagonal f = 1 := by simp [funext_iff, f]; /-> ⊢ ∀ (x : Finset (X × Fin 2)), (if a = 0 then if a = 0 then 1 else if a = 1 then e x * (-1) ^ dd x else e x else if a = 1 then if a = 0 then e x * (-1) ^ dd x else if a = 1 then e x * (-1) ^ dd x * (e x * (-1) ^ dd x) else e x * (e x * (-1) ^ dd x) else if a = 0 then e x else if a = 1 then e x * (-1) ^ dd x * e x else e x * e x) = 1 -/ grind
  conv_rhs => rw [Zq, ← cj_trace ff, ← cj_exp ff, mul_add, add_mul, commute_diagonal f vv, mul_assoc (diagonal vv), ff, mul_one]
  --> ⊢ … = (exp (diagonal f * dG (kroneckerMap (fun x1 x2 => x1 * x2) h 1) * diagonal f + diagonal vv)).trace
  congr 3; ext S T
  --> S T : Finset (X × Fin 2)  ⊢ kin … vv a S T = (… * diagonal f) S T
  by_cases k : dG (h ⊗ₖ 1) S T = 0; /-> k : dG (kroneckerMap (fun x1 x2 => x1 * x2) h 1) S T = 0 -/ simp [kin, k]
  --> k : ¬dG (kroneckerMap (fun x1 x2 => x1 * x2) h 1) S T = 0
  have := ee T; have := o (dd S); have := o (dd T)
  --> this✝¹ : e T * e T = 1;  this✝ : (-1) ^ dd S * (-1) ^ dd S = 1;  this : (-1) ^ dd T * (-1) ^ dd T = 1
  obtain ⟨l, k | k | k⟩ := sp S T k <;> clear ff sp ee o e1 e2 <;> fin_cases a <;> simp [kin, f, vv, k, l, pow_succ] <;> grobner
end Hub

end
end

section -- A.Red
set_option maxHeartbeats 400000
set_option autoImplicit false
noncomputable section
namespace Hub
open Matrix Finset
open scoped Matrix.Norms.L2Operator Kronecker ComplexConjugate
def zz (w : ℕ) : ℂ := Complex.exp ((Real.pi * (2 * w + 1) / 16 : ℝ) * Complex.I)
def sy (c : ℕ → ℝ) (w : ℕ) : ℂ := ∑ k ∈ range 16, c k * zz w ^ k
lemma zz16 (w) : zz w ^ 16 = -1 := by
  rw [← (odd_two_mul_add_one w).neg_one_pow, ← Complex.exp_pi_mul_I, zz]; simp only [← Complex.exp_nat_mul]; push_cast; /-> ⊢ Complex.exp (16 * (↑Real.pi * (2 * ↑w + 1) / 16 * Complex.I)) = Complex.exp ((2 * ↑w + 1) * (↑Real.pi * Complex.I)) -/ ring_nf
lemma zz_conj (w) : conj (zz w) * zz w = 1 := by rw [Complex.conj_mul', zz, Complex.norm_exp_ofReal_mul_I]; /-> ⊢ ↑1 ^ 2 = 1 -/ simp
def FF : Matrix Tm Tm ℂ := of fun i w => zz w ^ i.1 / 4
lemma FF1 : FFᴴ * FF = 1 := by
  ext v w
  --> v w : Tm  ⊢ (FFᴴ * FF) v w = 1 v w
  have : (FFᴴ * FF) v w = (∑ i ∈ range 16, (conj (zz v) * zz w) ^ i) / 16 := by
    rw [sum_range, sum_div, mul_apply]; sumc; simp [FF, map_ofNat]; /-> x✝ : x✝¹ ∈ univ  ⊢ (starRingEnd ℂ) (zz ↑v) ^ ↑x✝¹ / 4 * (zz ↑w ^ ↑x✝¹ / 4) = ((starRingEnd ℂ) (zz ↑v) * zz ↑w) ^ ↑x✝¹ / 16 -/ ring
  rw [this, one_apply]; split_ifs with h
  --> h : v = w  ⊢ (∑ i ∈ range 16, ((starRingEnd ℂ) (zz ↑v) * zz ↑w) ^ i) / 16 = 1
  · simp [h, zz_conj]
  --> h : ¬v = w  ⊢ (∑ i ∈ range 16, ((starRingEnd ℂ) (zz ↑v) * zz ↑w) ^ i) / 16 = 0
  rw [geom_sum_eq, mul_pow, ← map_pow]; /-> ⊢ ((starRingEnd ℂ) (zz ↑v ^ 16) * zz ↑w ^ 16 - 1) / ((starRingEnd ℂ) (zz ↑v) * zz ↑w - 1) / 16 = 0 -/ simp [zz16]
  --> ⊢ (starRingEnd ℂ) (zz ↑v) * zz ↑w ≠ 1
  contrapose! h
  --> h : (starRingEnd ℂ) (zz ↑v) * zz ↑w = 1  ⊢ v = w
  have e : zz v = zz w := by linear_combination zz w * zz_conj v - zz v * h
  have f (w : ℕ) : Complex.exp (2 * Real.pi * Complex.I / (16 : ℕ)) ^ w = zz w / zz 0 := by
    rw [zz, zz, ← Complex.exp_sub, ← Complex.exp_nat_mul]; push_cast; /-> ⊢ Complex.exp (↑w * (2 * ↑Real.pi * Complex.I / 16)) = Complex.exp (↑Real.pi * (2 * ↑w + 1) / 16 * Complex.I - ↑Real.pi * (2 * 0 + 1) / 16 * Complex.I) -/ ring_nf
  exact Fin.ext ((Complex.isPrimitiveRoot_exp 16 (by simp)).pow_inj v.2 w.2 (by rw [f, f, e]))
lemma nc_eig (c w) (i : Tm) : ∑ j, nc c i j * zz w ^ j.1 = zz w ^ i.1 * sy c w := by
  have := zz16 w
  --> this : zz w ^ 16 = -1
  rw [sy, sum_range, mul_sum, ← Equiv.sum_comp (Equiv.addLeft i)]; sumc k
  --> k : Tm;  x✝ : k ∈ univ
  --> ⊢ ↑(nc c i ((Equiv.addLeft i) k)) * zz w ^ ↑((Equiv.addLeft i) k) = zz w ^ ↑i * (↑(c ↑k) * zz w ^ ↑k)
  rw [mul_left_comm, ← pow_add]
  --> ⊢ ↑(nc c i ((Equiv.addLeft i) k)) * zz w ^ ↑((Equiv.addLeft i) k) = ↑(c ↑k) * zz w ^ (↑i + ↑k)
  simp only [nc, of_apply, Equiv.coe_addLeft]; split_ifs
  --> h✝ : ↑i ≤ ↑(i + k)  ⊢ ↑(c (↑(i + k) - ↑i)) * zz w ^ ↑(i + k) = ↑(c ↑k) * zz w ^ (↑i + ↑k)
  · congr <;> omega
  --> h✝ : ¬↑i ≤ ↑(i + k)  ⊢ ↑(-c (16 + ↑(i + k) - ↑i)) * zz w ^ ↑(i + k) = ↑(c ↑k) * zz w ^ (↑i + ↑k)
  · rw [show i.1 + k = (i + k).1 + 16 by omega, show 16 + (i + k).1 - i = k by omega, pow_add, this]; /-> ⊢ ↑(-c ↑k) * zz w ^ ↑(i + k) = ↑(c ↑k) * (zz w ^ ↑(i + k) * -1) -/ simp
lemma fr_nc (c) : fr FF1 (nc c) = diagonal fun w : Tm => sy c w := by
  rw [← one_mul (diagonal _), fr_eq, ← FF1, mul_assoc, mul_assoc]; congr 1; ext i w
  --> i w : Tm  ⊢ (cx (nc c) * FF) i w = (FF * diagonal fun w => sy c ↑w) i w
  rw [mul_diagonal]; simp [mul_apply, FF, ← mul_div_assoc, ← sum_div, nc_eig]; /-> ⊢ zz ↑w ^ ↑i * sy c ↑w / 4 = zz ↑w ^ ↑i / 4 * sy c ↑w -/ ring
lemma fr_inj {A B} (h : fr FF1 A = fr FF1 B) : A = B := by
  have e (A) : FF * fr FF1 A * FFᴴ = cx A := by
    simp only [fr_eq, ← mul_assoc, mul_eq_one_comm.1 FF1]; /-> ⊢ 1 * cx A * FF * FFᴴ = cx A -/ simp [mul_assoc, mul_eq_one_comm.1 FF1]
  ext i j; /-> i j : Tm  ⊢ A i j = B i j -/ exact Complex.ofReal_injective (congr_fun₂ ((e A).symm.trans ((congr_arg (FF * · * FFᴴ) h).trans (e B))) i j)
lemma nc_comm (a b) : nc a * nc b = nc b * nc a := fr_inj (by simp [fr_nc, mul_comm])
lemma norm_nc {c r} (h : ∀ w : Tm, ‖sy c w‖ ≤ r) : ‖nc c‖ ≤ r := by
  refine Ps.norm ((norm_nonneg _).trans (h 0)) (fr_ps FF1 (by rw [map_sub, map_mul, map_smul, map_one, fr_tr, fr_nc, ← diagonal_one, ← diagonal_smul, diagonal_conjTranspose, diagonal_mul_diagonal, diagonal_sub]) fun w => ?_)
  --> w : Tm  ⊢ 0 ≤ ((r ^ 2 • fun x => 1) w - star (fun w => sy c ↑w) w * sy c ↑w).re
  simp [Complex.conj_mul', ← Complex.ofReal_pow]; /-> ⊢ ‖sy c ↑w‖ ^ 2 ≤ r ^ 2 -/ grw [h]

structure Dual where
  k : ℕ → ℕ → ℝ
  ρ : ℝ
  ρ0 : 0 ≤ ρ ∧ ρ ≤ 6
  q : ∀ w : Tm, (∀ i < 3, ‖sy (k (i + 4)) w‖ ≤ 1000) ∧ 0 ≤ (sy (k 4) w).re ∧ (sy (k 6) w).re ≤ -1e-6
  disc : ∀ (w : Tm) (b : ℝ), Real.exp (-0.375) ≤ b → b ≤ Real.exp 0.375 → ∀ u v, u = sy (k 0) w + b * sy (k 1) w → v = sy (k 2) w + b * sy (k 3) w →
    1 ≤ v.normSq ∧ u.normSq ≤ ρ ^ 2 * v.normSq ∧ (sy (k 4) w).re * u.normSq + (conj u * sy (k 5) w * v).re + ((sy (k 6) w).re + 1e-6) * v.normSq ≤ 0
namespace Dual
variable (D : Dual) {Y : Type} [Fintype Y] [DecidableEq Y]
def K (i : ℕ) (b : Mat Y) : Mat (Tm × Y) := nc (D.k i) ⊗ₖ 1 + nc (D.k (i + 1)) ⊗ₖ b
def P (i : ℕ) (s : Om) : Mat Tm := nc (D.k (i + 1)) + DS s * nc (D.k i)
def g (b : ℝ) : ℝ := (nc (D.k 2) + b • nc (D.k 3)).det
def Δ : Mat Tm := nc (D.k 1) * nc (D.k 2) - nc (D.k 0) * nc (D.k 3)
def Q (W : Mat (Tm × Y)) := Wᵀ * nc (D.k 4) ⊗ₖ 1 * W + Wᵀ * nc (D.k 5) ⊗ₖ 1 + nc (D.k 6) ⊗ₖ 1
structure Glob (b : Mat Y) (W : Mat (Tm × Y)) : Prop where
  ex : ∃ V, V * D.K 2 b = D.K 0 b ∧ ‖V‖ ≤ D.ρ ∧ ‖W - V‖ ≤ 1e-12
  ps : ∀ t ∈ Set.Icc (0 : ℝ) 1, Ps (-D.Q (t • W))
lemma glob {b U : Mat Y} {d W} (hU : Uᵀ * U = 1) (hb : Uᵀ * b * U = diagonal d) (hd : ∀ y, Real.exp (-0.375) ≤ d y ∧ d y ≤ Real.exp 0.375)
    (hW : ‖W * D.K 2 b - D.K 0 b‖ ≤ 1e-12) : D.Glob b W ∧ (D.K 2 b).det = ∏ y, D.g (d y) := by
  have h : (FF ⊗ₖ cx U)ᴴ * FF ⊗ₖ cx U = 1 := by
    rw [conjTranspose_kronecker, ← mul_kronecker_mul, FF1, ← cx_tr, ← map_mul, hU]; /-> ⊢ kroneckerMap (fun x1 x2 => x1 * x2) 1 (cx 1) = 1 -/ simp
  have e (c) {b} {d : Y → ℝ} (hb : Uᵀ * b * U = diagonal d) : fr h (nc c ⊗ₖ b) = diagonal fun i => d i.2 * sy c i.1 := by
    rw [fr_eq, show cx (nc c ⊗ₖ b) = cx (nc c) ⊗ₖ cx b by ext; simp, conjTranspose_kronecker]
    --> ⊢ kroneckerMap (fun x1 x2 => x1 * x2) FFᴴ (cx U)ᴴ * kroneckerMap (fun x1 x2 => x1 * x2) (cx (nc c)) (cx b) * kroneckerMap (fun x1 x2 => x1 * x2) FF (cx U) = …
    simp only [← mul_kronecker_mul, ← fr_eq FF1, fr_nc, ← cx_tr, ← map_mul, hb]
    --> ⊢ kroneckerMap (fun x1 x2 => x1 * x2) (diagonal fun w => sy c ↑w) (cx (diagonal d)) = …
    ext ⟨i, x⟩ ⟨j, y⟩; /-> i : Tm;  x : Y;  j : Tm;  y : Y  ⊢ kroneckerMap (fun x1 x2 => x1 * x2) (diagonal fun w => sy c ↑w) (cx (diagonal d)) (i, x) (j, y) = diagonal (fun i => ↑(d i.2) * sy c ↑i.1) (i, x) (j, y) -/ by_cases h : x = y <;> simp [diagonal_apply, h, mul_comm]
  have e1 (c) := e c (b := 1) (d := fun _ => 1) (by simpa)
  --> e1 : ∀ (c : ℕ → ℝ), (fr h) (kroneckerMap (fun x1 x2 => x1 * x2) (nc c) 1) = diagonal fun i => ↑1 * sy c ↑i.1
  let f (j) (i : Tm × Y) := sy (D.k j) i.1 + d i.2 * sy (D.k (j + 1)) i.1
  have eK (j) : fr h (D.K j b) = diagonal (f j) := by simp [K, e _ hb, e1, f]
  have di (i : Tm × Y) := D.disc i.1 _ (hd i.2).1 (hd i.2).2 (f 0 i) (f 2 i) rfl rfl
  --> di : ∀ (i : Tm × Y), 1 ≤ Complex.normSq (f 2 i) ∧ Complex.normSq (f 0 i) ≤ D.ρ ^ 2 * Complex.normSq (f 2 i) ∧ (sy (D.k 4) ↑i.1).re * Complex.normSq (f 0 i) + ((starRingEnd ℂ) (f 0 i) * sy (D.k 5) ↑i.1 * f 2 i).re + ((sy (D.k 6) ↑i.1).re + 1e-6) * Complex.normSq (f 2 i) ≤ 0
  have f0 (i) : f 2 i ≠ 0 := fun k => absurd (di i).1 (by simp [k])
  refine ⟨?_, Complex.ofReal_injective ?_⟩; swap
  --> ⊢ ↑(det (D.K 2 b)) = ↑(∏ y, D.g (d y))
  · rw [← fr_det h, eK, det_diagonal, Fintype.prod_prod_type_right]
    --> ⊢ ∏ y, ∏ x, f 2 (x, y) = ↑(∏ y, D.g (d y))
    simp [g, ← fr_det FF1, fr_nc, ← diagonal_smul, f]
  --> ⊢ D.Glob b W
  clear_value f
  obtain ⟨J, hJ⟩ : ∃ J, J * D.K 2 b = 1 := ⟨_, nonsing_inv_mul _ (Ne.isUnit (by
    --> ⊢ det (D.K 2 b) ≠ 0
    rw [← Complex.ofReal_ne_zero, ← fr_det h, eK]; /-> ⊢ (diagonal (f 2)).det ≠ 0 -/ simp [prod_eq_zero_iff, f0]))⟩
  have eJ : fr h J = diagonal fun i => (f 2 i)⁻¹ := left_inv_eq_right_inv (by rw [← map_mul, hJ, map_one]) (by simp [eK, f0])
  have nm {A z r} (r0 : 0 ≤ r) (e : fr h A = diagonal z) (l : ∀ i, (z i).normSq ≤ r ^ 2) : ‖A‖ ≤ r := by
    refine Ps.norm r0 (fr_ps h (by rw [map_sub, map_mul, map_smul, map_one, fr_tr, e, ← diagonal_one, ← diagonal_smul, diagonal_conjTranspose, diagonal_mul_diagonal, diagonal_sub]) fun i => ?_)
    --> i : Tm × Y  ⊢ 0 ≤ ((r ^ 2 • fun x => 1) i - star z i * z i).re
    simpa [sq, Complex.normSq] using l i
  have nJ := nm zero_le_one eJ fun i => by simpa using inv_le_one_of_one_le₀ (di i).1
  --> nJ : ‖J‖ ≤ 1
  obtain ⟨z, hz⟩ : ∃ z : _ → ℂ, ∀ i, f 0 i = z i * f 2 i := ⟨f 0 / f 2, by simp [f0]⟩
  --> z : Tm × Y → ℂ;  hz : ∀ (i : Tm × Y), f 0 i = z i * f 2 i
  have eV : fr h (D.K 0 b * J) = diagonal z := by simp [eK, eJ, hz, f0]
  simp only [hz, map_mul] at di
  --> di : ∀ (i : Tm × Y), 1 ≤ Complex.normSq (f 2 i) ∧ Complex.normSq (z i) * Complex.normSq (f 2 i) ≤ D.ρ ^ 2 * Complex.normSq (f 2 i) ∧ (sy (D.k 4) ↑i.1).re * (Complex.normSq (z i) * Complex.normSq (f 2 i)) + ((starRingEnd ℂ) (z i) * (starRingEnd ℂ) (f 2 i) * sy (D.k 5) ↑i.1 * f 2 i).re + … ≤ 0
  have nV := nm D.ρ0.1 eV fun i => le_of_mul_le_mul_right (di i).2.1 (by simp [f0])
  --> nV : ‖D.K 0 b * J‖ ≤ D.ρ
  have nE := norm_mul_le_of_le hW nJ
  --> nE : ‖(W * D.K 2 b - D.K 0 b) * J‖ ≤ 1e-12 * 1
  rw [sub_mul, mul_assoc, mul_eq_one_comm.1 hJ, mul_one, mul_one] at nE
  --> nE : ‖W - D.K 0 b * J‖ ≤ 1e-12
  refine ⟨⟨_, by rw [mul_assoc, hJ, mul_one], nV, nE⟩, fun t ⟨t0, t1⟩ v => ?_⟩
  --> t : ℝ;  x✝ : t ∈ Set.Icc 0 1;  v : Tm × Y → ℝ;  t0 : 0 ≤ t;  t1 : t ≤ 1  ⊢ 0 ≤ v ⬝ᵥ -D.Q (t • W) *ᵥ v
  generalize D.K 0 b * J = V at *
  --> V : Matrix (Tm × Y) (Tm × Y) ℝ;  eV : (fr h) V = diagonal z;  nV : ‖V‖ ≤ D.ρ;  nE : ‖W - V‖ ≤ 1e-12
  have p : Ps ((-1e-6 : ℝ) • 1 - D.Q (t • V)) := by
    apply fr_ps h
    --> ⊢ (fr h) (-1e-6 • 1 - D.Q (t • V)) = diagonal ?m.1010
    · simp only [Q, map_sub, map_add, map_mul, map_smul, map_one, fr_tr, eV, e1]
      --> ⊢ -1e-6 • 1 - ((((t • diagonal z)ᴴ * diagonal fun i => ↑1 * sy (D.k 4) ↑i.1) * t • diagonal z + (t • diagonal z)ᴴ * diagonal fun i => ↑1 * sy (D.k 5) ↑i.1) + diagonal fun i => ↑1 * sy (D.k 6) ↑i.1) = diagonal ?m.1010
      simp only [← diagonal_one, ← diagonal_smul, diagonal_conjTranspose, diagonal_mul_diagonal, diagonal_sub, diagonal_add]; /-> ⊢ (diagonal fun i => (-1e-6 • fun x => 1) i - (star (t • z) i * (↑1 * sy (D.k 4) ↑i.1) * (t • z) i + star (t • z) i * (↑1 * sy (D.k 5) ↑i.1) + ↑1 * sy (D.k 6) ↑i.1)) = diagonal ?m.1010 -/ rfl
    --> ⊢ ∀ (i : Tm × Y), 0 ≤ ((-1e-6 • fun x => 1) i - (star (t • z) i * (↑1 * sy (D.k 4) ↑i.1) * (t • z) i + star (t • z) i * (↑1 * sy (D.k 5) ↑i.1) + ↑1 * sy (D.k 6) ↑i.1)).re
    intro i
    --> i : Tm × Y
    have : (sy (D.k 4) i.1).re * (z i).normSq + (conj (z i) * sy (D.k 5) i.1).re + (sy (D.k 6) i.1).re + 1e-6 ≤ 0 :=
      nonpos_of_mul_nonpos_left (le_of_eq_of_le (by simp [Complex.normSq]; ring) (di i).2.2) (Complex.normSq_pos.2 (f0 i))
    have u := sub_nonneg.2 t1
    --> u : 0 ≤ 1 - t
    linear_combination (norm := skip) t * this + (1 - t) * (D.q i.1).2.2 + t * (1 - t) * mul_nonneg (D.q i.1).2.1 (z i).normSq_nonneg
    --> ⊢ 0 + (t * 0 + (1 - t) * -1e-6 + t * (1 - t) * ((sy (D.k 4) ↑i.1).re * Complex.normSq (z i))) - (… + (t * ((sy (D.k 4) ↑i.1).re * Complex.normSq (z i) + ((starRingEnd ℂ) (z i) * sy (D.k 5) ↑i.1).re + (sy (D.k 6) ↑i.1).re + 1e-6) + (1 - t) * (sy (D.k 6) ↑i.1).re + t * (1 - t) * 0)) ≤ 0
    apply le_of_eq; simp [Complex.normSq]; ring
  have nt {A : Mat (Tm × Y)} {c} (h : ‖A‖ ≤ c) : ‖t • A‖ ≤ c := by grw [norm_smul_of_nonneg t0, t1]; /-> ⊢ 1 * ‖A‖ ≤ c -/ simpa
  have q (i) (l : i < 3) : ‖nc (D.k (i + 4)) ⊗ₖ (1 : Mat Y)‖ ≤ 1000 := by grw [norm_kron, norm1, norm_nc fun w => (D.q w).1 i l, mul_one]
  have n : ‖D.Q (t • V + t • (W - V)) - D.Q (t • V)‖ ≤ 1e-6 := by
    have a := nt (nV.trans D.ρ0.2); have c := nt nE
    --> a : ‖t • V‖ ≤ 6;  c : ‖t • (W - V)‖ ≤ 1e-12
    generalize t • V = V' at a; generalize t • (W - V) = E at c
    --> V' : Matrix (Tm × Y) (Tm × Y) ℝ;  a : ‖V'‖ ≤ 6;  E : Mat (Tm × Y);  c : ‖E‖ ≤ 1e-12
    --> ⊢ ‖D.Q (V' + E) - D.Q V'‖ ≤ 1e-6
    have c' := (norm_tr _).trans_le c
    --> c' : ‖Eᵀ‖ ≤ 1e-12
    refine le_of_eq_of_le ?_ ((norm_add_le_of_le (norm_add_le_of_le (norm3 c' (q 0 (by simp)) (norm_add_le_of_le a c)) (norm3 ((norm_tr _).trans_le a) (q 0 (by simp)) c)) (norm_mul_le_of_le c' (q 1 (by simp)))).trans (by norm_num))
    --> ⊢ ‖D.Q (V' + E) - D.Q V'‖ = ‖Eᵀ * kroneckerMap (fun x1 x2 => x1 * x2) (nc (D.k (0 + 4))) 1 * (V' + E) + V'ᵀ * kroneckerMap (fun x1 x2 => x1 * x2) (nc (D.k (0 + 4))) 1 * E + Eᵀ * kroneckerMap (fun x1 x2 => x1 * x2) (nc (D.k (1 + 4))) 1‖
    congr 1; simp only [Q, transpose_add, mul_add, add_mul, Nat.reduceAdd]; abel
  rw [← smul_add, add_sub_cancel] at n
  --> n : ‖D.Q (t • W) - D.Q (t • V)‖ ≤ 1e-6
  have := le_of_abs_le ((quad_le _ v).trans (mul_le_mul_of_nonneg_right n (dot_nn v)))
  --> this : v ⬝ᵥ (D.Q (t • W) - D.Q (t • V)) *ᵥ v ≤ 1e-6 * v ⬝ᵥ v
  specialize p v
  --> p : 0 ≤ v ⬝ᵥ (-1e-6 • 1 - D.Q (t • V)) *ᵥ v
  simp [sub_mulVec, neg_mulVec, smul_mulVec] at this p ⊢; /-> this : v ⬝ᵥ D.Q (t • W) *ᵥ v ≤ 1e-6 * v ⬝ᵥ v + v ⬝ᵥ D.Q (t • V) *ᵥ v;  p : v ⬝ᵥ D.Q (t • V) *ᵥ v ≤ -(1e-6 * v ⬝ᵥ v)  ⊢ v ⬝ᵥ D.Q (t • W) *ᵥ v ≤ 0 -/ linarith
structure Loc (s : Om) (A : Mat Tm) (n : ℝ) : Prop where
  det : (D.P 0 s).det ≠ 0
  res : Ps ((1e-24 : ℝ) • (D.P 0 s * (D.P 0 s)ᵀ) - (D.P 2 s - D.P 0 s * A) * (D.P 2 s - D.P 0 s * A)ᵀ)
  nA : ‖A‖ ≤ 3
  n0 : 0 < n
  n1 : n ≤ 1300
  lmi : ∀ u v, 0 ≤ u ⬝ᵥ (nc (D.k 4) + n • (Aᵀ * A) - n⁻¹ • 1) *ᵥ u + u ⬝ᵥ (nc (D.k 5) - (2 * n) • Aᵀ) *ᵥ v + v ⬝ᵥ (nc (D.k 6) + n • 1) *ᵥ v
variable {D} {b : Mat Y} {W : Mat (Tm × Y)} {s : Y → Om} {A : Y → Mat Tm} {n : Y → ℝ} (G : D.Glob b W) (L : ∀ y, D.Loc (s y) (A y) (n y))
include G L
lemma resolv (t : ℝ) (ht : t ∈ Set.Icc 0 1) : (1 - t • (blockDiagonal A * W)).det ≠ 0 ∧ ∃ C, ‖C‖ ≤ 1 ∧
    t • W * (1 - t • (blockDiagonal A * W))⁻¹ = diagonal (fun i => √(n i.2)) * C * diagonal fun i : Tm × Y => √(n i.2) := by
  have p := G.ps t ht
  --> p : Ps (-D.Q (t • W))
  rw [← mul_smul_comm]; generalize t • W = W at p
  --> G : D.Glob b W✝;  p : Ps (-D.Q W)
  --> ⊢ (1 - blockDiagonal A * W).det ≠ 0 ∧ ∃ C, ‖C‖ ≤ 1 ∧ W * (1 - blockDiagonal A * W)⁻¹ = …
  have n0 (y) := (L y).n0
  --> n0 : ∀ (y : Y), 0 < n y
  have k (v) : ∑ i, (n i.2)⁻¹ * (W *ᵥ v) i ^ 2 ≤ ∑ i, n i.2 * ((1 - blockDiagonal A * W) *ᵥ v) i ^ 2 := by
    have := p v
    --> this : 0 ≤ v ⬝ᵥ -D.Q W *ᵥ v
    simp only [Q, neg_mulVec, add_mulVec, sub_mulVec, one_mulVec, ← mulVec_mulVec, dotProduct_neg, dotProduct_add, dot_tr, kronecker_one] at this ⊢
    --> this : 0 ≤ -(W *ᵥ v ⬝ᵥ (blockDiagonal fun x => nc (D.k 4)) *ᵥ W *ᵥ v + W *ᵥ v ⬝ᵥ (blockDiagonal fun x => nc (D.k 5)) *ᵥ v + v ⬝ᵥ (blockDiagonal fun x => nc (D.k 6)) *ᵥ v)
    --> ⊢ ∑ i, (n i.2)⁻¹ * (W *ᵥ v) i ^ 2 ≤ ∑ x, n x.2 * (v - blockDiagonal A *ᵥ W *ᵥ v) x ^ 2
    generalize W *ᵥ v = u at this
    --> u : Tm × Y → ℝ;  this : 0 ≤ -(u ⬝ᵥ (blockDiagonal fun x => nc (D.k 4)) *ᵥ u + u ⬝ᵥ … + …)
    --> ⊢ ∑ i, (n i.2)⁻¹ * u i ^ 2 ≤ ∑ x, n x.2 * (v - blockDiagonal A *ᵥ u) x ^ 2
    rw [← sub_nonneg]; refine this.trans ?_
    --> ⊢ -(u ⬝ᵥ (blockDiagonal fun x => nc (D.k 4)) *ᵥ u + u ⬝ᵥ (blockDiagonal fun x => nc (D.k 5)) *ᵥ v + v ⬝ᵥ (blockDiagonal fun x => nc (D.k 6)) *ᵥ v) ≤ … - ∑ i, (n i.2)⁻¹ * u i ^ 2
    simp only [dotProduct, Fintype.sum_prod_type_right, bd_mulVec, Pi.sub_apply]
    --> ⊢ -(∑ x, ∑ x_1, u (x_1, x) * (nc (D.k 4) *ᵥ fun j => u (j, x)) x_1 + ∑ x, ∑ x_1, u (x_1, x) * (nc (D.k 5) *ᵥ fun j => v (j, x)) x_1 + ∑ x, ∑ x_1, v (x_1, x) * (nc (D.k 6) *ᵥ fun j => v (j, x)) x_1) ≤ ∑ x, ∑ x_1, n x * (v (x_1, x) - (A x *ᵥ fun j => u (j, x)) x_1) ^ 2 - ∑ x, ∑ x_1, (n x)⁻¹ * u (x_1, x) ^ 2
    rw [← sum_add_distrib, ← sum_add_distrib, ← sum_neg_distrib, ← sum_sub_distrib]; sumle y
    --> y : Y;  x✝ : y ∈ univ
    --> ⊢ -(∑ x, u (x, y) * (nc (D.k 4) *ᵥ fun j => u (j, y)) x + ∑ x, u (x, y) * (nc (D.k 5) *ᵥ fun j => v (j, y)) x + ∑ x, v (x, y) * (nc (D.k 6) *ᵥ fun j => v (j, y)) x) ≤ ∑ x, n y * (v (x, y) - (A y *ᵥ fun j => u (j, y)) x) ^ 2 - ∑ x, (n y)⁻¹ * u (x, y) ^ 2
    have := (L y).lmi (fun i => u (i, y)) fun i => v (i, y)
    --> this : 0 ≤ (((fun i => u (i, y)) ⬝ᵥ (nc (D.k 4) + n y • ((A y)ᵀ * A y) - (n y)⁻¹ • 1) *ᵥ fun i => u (i, y)) + (fun i => u (i, y)) ⬝ᵥ (nc (D.k 5) - (2 * n y) • (A y)ᵀ) *ᵥ fun i => v (i, y)) + (fun i => v (i, y)) ⬝ᵥ (nc (D.k 6) + n y • 1) *ᵥ fun i => v (i, y)
    simp only [add_mulVec, sub_mulVec, one_mulVec, smul_mulVec, ← mulVec_mulVec, dotProduct_sub, dotProduct_add, dotProduct_smul, dot_tr] at this
    --> this : 0 ≤ ((fun i => u (i, y)) ⬝ᵥ nc (D.k 4) *ᵥ fun i => u (i, y)) + n y • ((A y *ᵥ fun i => u (i, y)) ⬝ᵥ A y *ᵥ fun i => u (i, y)) - (n y)⁻¹ • ((fun i => u (i, y)) ⬝ᵥ fun i => u (i, y)) + (((fun i => u (i, y)) ⬝ᵥ nc (D.k 5) *ᵥ fun i => v (i, y)) - (2 * n y) • ((A y *ᵥ fun i => u (i, y)) ⬝ᵥ fun i => v (i, y))) + (((fun i => v (i, y)) ⬝ᵥ nc (D.k 6) *ᵥ fun i => v (i, y)) + n y • ((fun i => v (i, y)) ⬝ᵥ fun i => v (i, y)))
    simp only [dotProduct, smul_eq_mul, ← sq] at this
    --> this : 0 ≤ ∑ x, u (x, y) * (nc (D.k 4) *ᵥ fun i => u (i, y)) x + n y * ∑ x, (A y *ᵥ fun i => u (i, y)) x ^ 2 - (n y)⁻¹ * ∑ x, u (x, y) ^ 2 + (∑ x, u (x, y) * (nc (D.k 5) *ᵥ fun i => v (i, y)) x - 2 * n y * ∑ x, (A y *ᵥ fun i => u (i, y)) x * v (x, y)) + (∑ x, v (x, y) * (nc (D.k 6) *ᵥ fun i => v (i, y)) x + n y * ∑ x, v (x, y) ^ 2)
    simp only [← mul_sum, sub_sq, sum_add_distrib, sum_sub_distrib, mul_assoc, mul_comm (v _)] at this ⊢; /-> this : 0 ≤ … + (… - 2 * (n y * …)) + (∑ x, (nc (D.k 6) *ᵥ fun i => v (i, y)) x * v (x, y) + n y * ∑ x, v (x, y) ^ 2)  ⊢ -(… + ∑ x, (nc (D.k 6) *ᵥ fun j => v (j, y)) x * v (x, y)) ≤ n y * (∑ x, v (x, y) ^ 2 - 2 * ∑ i, (A y *ᵥ fun j => u (j, y)) i * v (i, y) + ∑ x, (A y *ᵥ fun j => u (j, y)) x ^ 2) - (n y)⁻¹ * ∑ i, u (i, y) ^ 2 -/ linarith
  have d : (1 - blockDiagonal A * W).det ≠ 0 := fun h => by
    --> h : (1 - blockDiagonal A * W).det = 0  ⊢ False
    obtain ⟨v, a, b⟩ := exists_mulVec_eq_zero_iff.2 h
    --> G : D.Glob b✝ W✝;  v : Tm × Y → ℝ;  a : v ≠ 0;  b : (1 - blockDiagonal A * W) *ᵥ v = 0
    have : W *ᵥ v = 0 := funext fun i => by
      --> i : Tm × Y  ⊢ (W *ᵥ v) i = 0 i
      simpa [b, inv_mul_le_iff₀ (n0 _)] using (single_le_sum (fun i _ => by have := n0 i.2; positivity) (mem_univ i)).trans (k v)
    simp [sub_mulVec, ← mulVec_mulVec, this, a] at b
  have s0 (y) := (Real.sqrt_pos.2 (n0 y)).ne'
  --> s0 : ∀ (y : Y), √(n y) ≠ 0
  have e := mul_nonsing_inv _ d.isUnit
  --> e : (1 - blockDiagonal A * W) * (1 - blockDiagonal A * W)⁻¹ = 1
  generalize (1 - blockDiagonal A * W)⁻¹ = J at e
  --> J : Matrix (Tm × Y) (Tm × Y) ℝ;  e : (1 - blockDiagonal A * W) * J = 1
  --> ⊢ (1 - blockDiagonal A * W).det ≠ 0 ∧ ∃ C, ‖C‖ ≤ 1 ∧ W * J = …
  let E := diagonal fun i : Tm × Y => (√(n i.2))⁻¹
  refine ⟨d, E * (W * J) * E, norm_le_of_sq zero_le_one fun v => ?_, by ext i j; /-> i j : Tm × Y  ⊢ (W * J) i j = ((diagonal fun i => √(n i.2)) * (E * (W * J) * E) * diagonal fun i => √(n i.2)) i j -/ simp [E, s0, mul_assoc (G := ℝ)]⟩
  --> v : Tm × Y → ℝ  ⊢ ∑ i, ‖((E * (W * J) * E) *ᵥ v) i‖ ^ 2 ≤ 1 ^ 2 * ∑ i, ‖v i‖ ^ 2
  have := k (J *ᵥ E *ᵥ v)
  --> this : ∑ i, (n i.2)⁻¹ * (W *ᵥ J *ᵥ E *ᵥ v) i ^ 2 ≤ ∑ i, n i.2 * ((1 - blockDiagonal A * W) *ᵥ J *ᵥ E *ᵥ v) i ^ 2
  rw [mulVec_mulVec _ (1 - _), e] at this
  --> this : ∑ i, (n i.2)⁻¹ * (W *ᵥ J *ᵥ E *ᵥ v) i ^ 2 ≤ ∑ i, n i.2 * (1 *ᵥ E *ᵥ v) i ^ 2
  simpa [E, ← mulVec_mulVec, mulVec_diagonal, mul_pow, (n0 _).le, (n0 _).ne'] using this
theorem reduce : ∃ r : ℝ, |r| ≤ Fintype.card Y * 6.4e-7 ∧ (1 - blockDiagonal (fun y => DS (s y)) * (1 ⊗ₖ b)).det * D.Δ.det ^ Fintype.card Y =
    (∏ y, (D.P 0 (s y)).det) * ((1 - blockDiagonal A * W).det * Real.exp r) * (D.K 2 b).det := by
  obtain ⟨d, C, c, e⟩ := resolv G L 1 (by simp)
  --> d : (1 - 1 • (blockDiagonal A * W)).det ≠ 0;  C : Matrix (Tm × Y) (Tm × Y) ℝ;  c : ‖C‖ ≤ 1
  --> e : 1 • W * (1 - 1 • (blockDiagonal A * W))⁻¹ = (diagonal fun i => √(n i.2)) * C * diagonal fun i => √(n i.2)
  simp only [one_smul] at d e
  --> d : (1 - blockDiagonal A * W).det ≠ 0
  --> e : W * (1 - blockDiagonal A * W)⁻¹ = (diagonal fun i => √(n i.2)) * C * diagonal fun i => √(n i.2)
  obtain ⟨V, v1, v2, v3⟩ := G.ex
  --> V : Mat (Tm × Y);  v1 : V * D.K 2 b = D.K 0 b;  v2 : ‖V‖ ≤ D.ρ;  v3 : ‖W - V‖ ≤ 1e-12
  have nA := norm_bd (by simp) fun y => (L y).nA
  --> nA : ‖blockDiagonal A‖ ≤ 3
  let R (y) := (D.P 0 (s y))⁻¹ * (D.P 2 (s y) - D.P 0 (s y) * A y)
  have nR : ‖blockDiagonal R‖ ≤ 1e-12 := norm_bd (by norm_num) fun y => by
    --> y : Y  ⊢ ‖R y‖ ≤ 1e-12
    rw [← norm_tr]; apply Ps.norm (by norm_num)
    --> ⊢ Ps (1e-12 ^ 2 • 1 - (R y)ᵀᵀ * (R y)ᵀ)
    convert (L y).res.cj (D.P 0 (s y))⁻¹ using 1
    --> ⊢ 1e-12 ^ 2 • 1 - (R y)ᵀᵀ * (R y)ᵀ = (D.P 0 (s y))⁻¹ * (1e-24 • (D.P 0 (s y) * (D.P 0 (s y))ᵀ) - (D.P 2 (s y) - D.P 0 (s y) * A y) * (D.P 2 (s y) - D.P 0 (s y) * A y)ᵀ) * (D.P 0 (s y))⁻¹ᵀ
    simp only [R]; generalize D.P 2 _ - _ = B
    --> B : Mat Tm
    --> ⊢ 1e-12 ^ 2 • 1 - ((D.P 0 (s y))⁻¹ * B)ᵀᵀ * ((D.P 0 (s y))⁻¹ * B)ᵀ = (D.P 0 (s y))⁻¹ * (… - B * Bᵀ) * (D.P 0 (s y))⁻¹ᵀ
    have := nonsing_inv_mul _ (L y).det.isUnit
    --> this : (D.P 0 (s y))⁻¹ * D.P 0 (s y) = 1
    simp [mul_sub, sub_mul, ← mul_assoc, this]; rw [← transpose_mul, this]; /-> ⊢ 1e-12 ^ 2 • 1 = 1e-24 • 1ᵀ -/ norm_num
  have nd : ‖diagonal fun i : Tm × Y => √(n i.2)‖ ≤ 37 := by
    rw [l2_opNorm_diagonal, pi_norm_le_iff_of_nonneg (by simp)]; intro i
    --> i : Tm × Y  ⊢ ‖√(n i.2)‖ ≤ 37
    rw [Real.norm_of_nonneg (by simp), Real.sqrt_le_left (by simp)]; /-> ⊢ n i.2 ≤ 37 ^ 2 -/ linarith [(L i.2).n1]
  have j := mul_nonsing_inv _ d.isUnit
  --> j : (1 - blockDiagonal A * W) * (1 - blockDiagonal A * W)⁻¹ = 1
  generalize (1 - blockDiagonal A * W)⁻¹ = J at e j
  --> J : Matrix (Tm × Y) (Tm × Y) ℝ
  --> e : W * J = (diagonal fun i => √(n i.2)) * C * diagonal fun i => √(n i.2)
  --> j : (1 - blockDiagonal A * W) * J = 1
  have nJ := norm_add_le_of_le norm1 (norm_mul_le_of_le nA (norm3 nd c nd))
  --> nJ : ‖1 + blockDiagonal A * ((diagonal fun i => √(n i.2)) * C * diagonal fun i => √(n i.2))‖ ≤ 1 + 3 * (37 * 1 * 37)
  rw [← e, ← j, sub_mul, mul_assoc, sub_add_cancel, one_mul] at nJ
  --> nJ : ‖J‖ ≤ 1 + 3 * (37 * 1 * 37)
  obtain ⟨r, r1, r2⟩ := det_pert ((norm_mul_le_of_le nJ (norm_sub_le_of_le (norm_mul_le_of_le nR (v2.trans D.ρ0.2)) (norm_mul_le_of_le nA v3))).trans (by norm_num))
  --> r : ℝ;  r1 : |r| ≤ ↑(Fintype.card (Tm × Y)) * 4e-8
  --> r2 : det (1 - J * (blockDiagonal R * V - blockDiagonal A * (W - V))) = Real.exp r
  refine ⟨r, by simp at r1; linarith [abs_nonneg r], ?_⟩
  --> ⊢ (1 - (blockDiagonal fun y => DS (s y)) * kroneckerMap (fun x1 x2 => x1 * x2) 1 b).det * det D.Δ ^ Fintype.card Y = (∏ y, det (D.P 0 (s y))) * ((1 - blockDiagonal A * W).det * Real.exp r) * det (D.K 2 b)
  have p (i) : blockDiagonal (fun y => D.P i (s y)) = nc (D.k (i + 1)) ⊗ₖ 1 + blockDiagonal (fun y => DS (s y)) * nc (D.k i) ⊗ₖ 1 := by
    simp only [kronecker_one, ← blockDiagonal_mul, ← blockDiagonal_add]; /-> ⊢ … = blockDiagonal ((fun x => nc (D.k (i + 1))) + fun k => DS (s k) * nc (D.k i)) -/ rfl
  have q : blockDiagonal (fun y => D.P 2 (s y)) = blockDiagonal (fun y => D.P 0 (s y)) * (blockDiagonal R + blockDiagonal A) := by
    rw [← blockDiagonal_add, ← blockDiagonal_mul]; /-> ⊢ (blockDiagonal fun y => D.P 2 (s y)) = blockDiagonal fun k => D.P 0 (s k) * (R + A) k -/ simp [R, mul_add, (L _).det]
  rw [show D.Δ.det ^ _ = (D.Δ ⊗ₖ (1 : Mat Y)).det by rw [det_kronecker, det_one, one_pow, mul_one], ← r2, ← det_blockDiagonal]
  --> ⊢ … * (kroneckerMap (fun x1 x2 => x1 * x2) D.Δ 1).det = (blockDiagonal fun y => D.P 0 (s y)).det * ((1 - blockDiagonal A * W).det * det (1 - J * (blockDiagonal R * V - blockDiagonal A * (W - V)))) * det (D.K 2 b)
  simp only [← det_mul]; congr 1
  --> ⊢ … * kroneckerMap (fun x1 x2 => x1 * x2) D.Δ 1 = … * ((1 - blockDiagonal A * W) * …) * D.K 2 b
  rw [mul_one_sub, ← mul_assoc _ J, j]
  --> ⊢ … = … * (1 - blockDiagonal A * W - 1 * …) * D.K 2 b
  trans blockDiagonal (fun y => D.P 0 (s y)) * D.K 2 b - blockDiagonal (fun y => D.P 2 (s y)) * D.K 0 b
  --> ⊢ … = … * D.K 2 b - (blockDiagonal fun y => D.P 2 (s y)) * D.K 0 b
  · rw [show D.Δ ⊗ₖ (1 : Mat Y) = (nc (D.k 1) * nc (D.k 2)) ⊗ₖ 1 - (nc (D.k 0) * nc (D.k 3)) ⊗ₖ 1 by ext; /-> i✝ j✝ : Tm × Y  ⊢ kroneckerMap (fun x1 x2 => x1 * x2) D.Δ 1 i✝ j✝ = (… - …) i✝ j✝ -/ simp [Δ, sub_mul]]
    --> ⊢ … * (kroneckerMap (fun x1 x2 => x1 * x2) (nc (D.k 1) * nc (D.k 2)) 1 - kroneckerMap (fun x1 x2 => x1 * x2) (nc (D.k 0) * nc (D.k 3)) 1) = …
    simp only [p, K, mul_add, add_mul, mul_sub, sub_mul, mul_assoc, ← mul_kronecker_mul, one_mul, mul_one, Nat.reduceAdd, nc_comm (D.k 0), nc_comm (D.k 1)]; abel
  --> ⊢ … * D.K 2 b - (blockDiagonal fun y => D.P 2 (s y)) * D.K 0 b = (blockDiagonal fun y => D.P 0 (s y)) * … * D.K 2 b
  · rw [q, ← v1]; /-> ⊢ … - … * (blockDiagonal R + blockDiagonal A) * (V * D.K 2 b) = (blockDiagonal fun y => D.P 0 (s y)) * … * D.K 2 b -/ noncomm_ring
end Dual
end Hub

end
end

section -- A.Tor
set_option maxHeartbeats 400000
set_option autoImplicit false
noncomputable section
namespace Hub
open Matrix Finset
open scoped Matrix.Norms.L2Operator Kronecker ComplexConjugate
open Problem
variable {L : ℕ} [NeZero L]
lemma sum_inj {α β : Type} [Fintype β] {s : Finset α} {f : α → ℝ} {g : β → ℝ} (e : α → β) (h : Set.InjOn e s) (k : ∀ i ∈ s, f i ≤ g (e i))
    (l : ∀ x, 0 ≤ g x) : ∑ i ∈ s, f i ≤ ∑ x, g x := by
  classical exact (sum_le_sum k).trans ((sum_image h).ge.trans (sum_le_univ_sum_of_nonneg l))
instance : Ranked (Site L × Fin 2) := ⟨Problem.rank L, fun ⟨x, i⟩ ⟨y, j⟩ h => by
  --> ⊢ (x, i) = (y, j)
  have k {a b : ZMod L} {c d} (h : a.val + L * c = b.val + L * d) : a = b ∧ c = d := by
    obtain rfl : a = b := by simpa using congr_arg (Nat.cast (R := ZMod L)) h
    --> ⊢ a = a ∧ c = d
    simpa [NeZero.ne] using h
  have t {c d} (h : i.1 + 2 * c = j.1 + 2 * d) : i = j ∧ c = d := by omega
  obtain ⟨a, b⟩ := k (t h).2
  --> a : (x, i).1 0 = (y, j).1 0
  --> b : ((x, i).1 1).val + L * ((x, i).1 2).val = ((y, j).1 1).val + L * ((y, j).1 2).val
  refine Prod.ext (funext fun i => ?_) (t h).1
  --> h : Problem.rank L (x, i✝) = Problem.rank L (y, j)
  --> t : ∀ {c d : ℕ}, ↑i✝ + 2 * c = ↑j + 2 * d → i✝ = j ∧ c = d;  a : (x, i✝).1 0 = (y, j).1 0
  --> b : ((x, i✝).1 1).val + L * ((x, i✝).1 2).val = ((y, j).1 1).val + L * ((y, j).1 2).val;  i : Fin 3
  --> ⊢ (x, i✝).1 i = (y, j).1 i
  fin_cases i; /-> i : Fin 2;  h : Problem.rank L (x, i) = Problem.rank L (y, j);  t : ∀ {c d : ℕ}, ↑i + 2 * c = ↑j + 2 * d → i = j ∧ c = d;  a : (x, i).1 0 = (y, j).1 0;  b : ((x, i).1 1).val + L * ((x, i).1 2).val = ((y, j).1 1).val + L * ((y, j).1 2).val  ⊢ (x, i).1 ((fun i => i) ⟨0, ⋯⟩) = (y, j).1 ((fun i => i) ⟨0, ⋯⟩) -/ exacts [a, (k b).1, ZMod.val_injective _ (k b).2]⟩
def adj (L : ℕ) : Mat (Site L) := of fun x y => ∑ i, ((if x = y + Pi.single i 1 then 1 else 0) + if y = x + Pi.single i 1 then 1 else 0)
lemma adj_symm : (adj L)ᵀ = adj L := by ext; /-> i✝ j✝ : Site L  ⊢ (adj L)ᵀ i✝ j✝ = adj L i✝ j✝ -/ simp [adj, add_comm]
lemma adj_sum (f : Site L → ℝ) (y) : ∑ x, f x * adj L x y = ∑ i, (f (y + Pi.single i 1) + f (y - Pi.single i 1)) := by
  simp only [adj, of_apply, mul_sum]; rw [sum_comm]; /-> ⊢ ∑ y_1, ∑ x, f x * ((if x = y + Pi.single y_1 1 then 1 else 0) + if y = x + Pi.single y_1 1 then 1 else 0) = … -/ simp [mul_add, sum_add_distrib, ← sub_eq_iff_eq_add (a := y)]
lemma partition_eq : partition L = Zq (adj L) := by
  have e (a) : c L a = an a := by ext; simp [c, an, sg, prod_ite]; /-> i✝ j✝ : Finset (Mode L)  ⊢ (if a ∉ i✝ ∧ j✝ = insert a i✝ then (-1) ^ #({b ∈ i✝ | Problem.rank L b < Problem.rank L a}) else 0) = if a ∉ i✝ ∧ j✝ = insert a i✝ then (-1) ^ #({x ∈ i✝ | rk x < rk a}) else 0 -/ rfl
  have k : dG (adj L ⊗ₖ 1) = ∑ x : Site L, ∑ i, ∑ s, hop L (x, s) (x + Pi.single i 1, s) := by
    have this (a b) : (adj L ⊗ₖ (1 : Mat (Fin 2))) a b = ∑ i, ((if a = (b.1 + Pi.single i 1, b.2) then 1 else 0) + if b = (a.1 + Pi.single i 1, a.2) then 1 else 0) := by
      by_cases h : a.2 = b.2 <;> simp [adj, one_apply, Prod.ext_iff, eq_comm (a := b.2), h]
    simp only [dG, this, Fin.sum_univ_three, add_smul, sum_add_distrib, hop, e, cr, ite_smul, one_smul, zero_smul, Fintype.sum_ite_eq']
    simp only [sum_comm (f := fun a b : Mode L => if a = (b.1 + _, b.2) then ((an a)ᵀ * an b : Operator L) else 0), Fintype.sum_ite_eq']
    simp only [Fintype.sum_prod_type]; abel
  rw [partition, Zq, k, hamiltonian, sum_sub_distrib, neg_sub, sub_eq_add_neg]; congr 3
  --> ⊢ -∑ x, (9 / 5) • (occupation L (x, 0) * occupation L (x, 1)) = diagonal vv
  simp only [occupation, e, ← cr.eq_1, cr_an, diagonal_mul_diagonal, ← smul_sum]; ext S T
  --> S T : Finset (Mode L)
  --> ⊢ (-((9 / 5) • ∑ x, diagonal fun i => (if (x, 0) ∈ i then 1 else 0) * if (x, 1) ∈ i then 1 else 0)) S T = diagonal vv S T
  by_cases h : S = T <;> simp [Matrix.sum_apply, h, vv, dd, ← ite_and, and_comm, mul_comm]
lemma norm_adj : ‖adj L‖ ≤ 6 := by
  have this (y) : ∑ x, ‖adj L x y‖ ≤ 6 := by
    refine le_of_eq (Eq.trans ?_ ((adj_sum 1 y).trans (by norm_num))); sumc; simp [adj]; /-> x✝ : x✝¹ ∈ univ  ⊢ 0 ≤ ∑ i, ((if x✝¹ = y + Pi.single i 1 then 1 else 0) + if y = x✝¹ + Pi.single i 1 then 1 else 0) -/ positivity
  exact schur_test (by simp) (by rwa [← adj_symm]) this

def ab (x : ZMod L) : ℕ := x.valMinAbs.natAbs
@[simp] lemma ab_neg (x : ZMod L) : ab (-x) = ab x := ZMod.natAbs_valMinAbs_neg x
@[simp] lemma ab_eq0 (x : ZMod L) : ab x = 0 ↔ x = 0 := by simp [ab]
lemma ab_ex (x : ZMod L) : ∃ n, ab x = n ∧ n ≤ L / 2 ∧ (x = n ∨ x = -n) :=
  ⟨_, rfl, x.natAbs_valMinAbs_le, by rw [ab, ZMod.natCast_natAbs_valMinAbs]; /-> ⊢ (x = if x.val ≤ L / 2 then x else -x) ∨ x = -if x.val ≤ L / 2 then x else -x -/ split_ifs <;> simp⟩
lemma ab_nat {n : ℕ} (h : n < L) : ab (n : ZMod L) = min n (L - n) := by rw [ab, ZMod.valMinAbs_natAbs_eq_min, ZMod.val_cast_of_lt h]
def ds (i j : ℕ) := (i - j) + (j - i)
lemma ab_sub {i j : ℕ} (h : i < L) (k : j < L) : ab (i - j : ZMod L) = min (ds i j) (L - ds i j) := by
  rcases le_total i j with l | l
  --> l : i ≤ j
  · rw [← neg_sub, ab_neg, ← Nat.cast_sub l, ab_nat, ds] <;> omega
  --> l : j ≤ i
  · rw [← Nat.cast_sub l, ab_nat, ds] <;> omega
abbrev Tb := ℕ → ℕ → ℕ → ℝ
def Bx (R : ℕ) (f : Tb) := ∀ a b c, R ≤ a + b + c → f a b c = 0
def ev (f : Tb) (x : Site L) : ℝ := f (ab (x 0)) (ab (x 1)) (ab (x 2))
lemma ev_sub (f) (x y : Site L) : ev f (x - y) = ev f (y - x) := by rw [← neg_sub]; /-> ⊢ ev f (-(y - x)) = ev f (y - x) -/ simp only [ev, Pi.neg_apply, ab_neg]
lemma ev_zero (f) : ev f (0 : Site L) = f 0 0 0 := by simp [ev, ab]
def tm (L : ℕ) : Tb →ₗ[ℝ] Mat (Site L) := ⟨⟨fun f => of fun x y => ev f (y - x), fun _ _ => rfl⟩, fun _ _ => rfl⟩
lemma tm_app (f x y) : tm L f x y = ev f (y - x) := rfl
def mu (n : ℕ) : ℝ := if n = 0 then 1 else 2
def S3 (R : ℕ) (f : Tb) := ∑ a ∈ range R, mu a * ∑ b ∈ range R, mu b * ∑ c ∈ range R, mu c * f a b c
lemma sum3 (f : Site L → ℝ) : ∑ x, f x = ∑ a, ∑ b, ∑ c, f ![a, b, c] := by
  simp only [← Fintype.sum_prod_type']
  --> ⊢ ∑ x, f x = ∑ x, f ![x.1, x.2.1, x.2.2]
  exact (Equiv.sum_comp ⟨fun p : _ × _ × _ => ![p.1, p.2.1, p.2.2], fun x => (x 0, x 1, x 2), fun _ => rfl, FinVec.etaExpand_eq⟩ f).symm
def st (f : Tb) : Tb := fun a b c => f (a + 1) b c + f (ds a 1) b c + (f a (b + 1) c + f a (ds b 1) c) + (f a b (c + 1) + f a b (ds c 1))
def d0 : Tb := fun a b c => if 1 ≤ a + b + c then 0 else 1
lemma ab3 (x : Site L) : 1 ≤ ab (x 0) + ab (x 1) + ab (x 2) ↔ x ≠ 0 := by
  simp [Nat.one_le_iff_ne_zero, funext_iff, Fin.forall_fin_succ]
lemma tm_d0 : tm L d0 = 1 := by ext x y; simp only [tm_app, ev, d0, ab3]; /-> x y : Site L  ⊢ (if y - x ≠ 0 then 0 else 1) = 1 x y -/ simp [one_apply, sub_eq_zero, eq_comm (a := y)]
def hp (a c : ℕ → ℝ) : ℕ → Polynomial ℝ
  | 0 => 0
  | k + 1 => hp a c k * .X - a k • hp a c k + c k • 1
def Hor (R : ℕ) (f : Tb) (u v : ℕ → ℝ) (H : ℕ → Tb) := ∀ k a b c,
  H k a b c = if k = 0 ∨ R + k ≤ a + b + c then 0 else st (H (k - 1)) a b c - u (k - 1) * H (k - 1) a b c + v (k - 1) * f a b c
lemma Hor.bx {R f u v H} (h : Hor R f u v H) (k) : Bx (R + k) (H k) := fun a b c l => by rw [h]; /-> ⊢ (if k = 0 ∨ R + k ≤ a + b + c then 0 else st (H (k - 1)) a b c - u (k - 1) * H (k - 1) a b c + v (k - 1) * f a b c) = 0 -/ simp [l]
variable (hL : 300 ≤ L)
include hL
lemma sum_ev {R f} (hR : R ≤ 99) (h : Bx R f) : ∑ x : Site L, ev f x = S3 R f := by
  have k (g : ℕ → ℝ) (h : ∀ n, R ≤ n → g n = 0) : ∑ n ∈ range R, mu n * g n = ∑ x : ZMod L, g (ab x) := by
    trans ∑ n ∈ range R, ∑ x : ZMod L, if ab x = n then g n else 0
    --> ⊢ ∑ n ∈ range R, mu n * g n = ∑ n ∈ range R, ∑ x, if ab x = n then g n else 0
    · refine sum_congr rfl fun n l => ?_
      --> n : ℕ;  l : n ∈ range R  ⊢ mu n * g n = ∑ x, if ab x = n then g n else 0
      rw [mem_range] at l
      --> l : n < R
      have a (n) (_ : n < 200) := ab_nat (L := L) (n := n) (by omega)
      --> a : ∀ n < 200, ab ↑n = min n (L - n)
      have b : ab (n : ZMod L) = n := by rw [a] <;> omega
      rw [← sum_filter, show ({x | ab x = n} : Finset (ZMod L)) = {↑n, -↑n} by ext x; have := ab_ex x; have := ab_neg (n : ZMod L); clear a h; simp only [mem_filter, mem_univ, mem_insert, mem_singleton]; grind, mu]
      --> ⊢ (if n = 0 then 1 else 2) * g n = ∑ a ∈ {↑n, -↑n}, g n
      split_ifs with z; /-> z : n = 0  ⊢ 1 * g n = ∑ a ∈ {↑n, -↑n}, g n -/ simp [z]
      --> z : ¬n = 0  ⊢ 2 * g n = ∑ a ∈ {↑n, -↑n}, g n
      rw [sum_pair, two_mul]; /-> ⊢ ↑n ≠ -↑n -/ rw [Ne, eq_neg_iff_add_eq_zero, ← Nat.cast_add, ← ab_eq0, a] <;> omega
    --> ⊢ (∑ n ∈ range R, ∑ x, if ab x = n then g n else 0) = ∑ x, g (ab x)
    · rw [sum_comm]; sumc; /-> x✝¹ : ZMod L;  x✝ : x✝¹ ∈ univ  ⊢ (∑ x ∈ range R, if ab x✝¹ = x then g x else 0) = g (ab x✝¹) -/ simp +contextual [h]
  rw [sum3, S3, k]; sumc; rw [k]; sumc; rw [k]; /-> x✝³ : ZMod L;  x✝² : x✝³ ∈ univ;  x✝¹ : ZMod L;  x✝ : x✝¹ ∈ univ  ⊢ ∑ c, ev f ![x✝³, x✝¹, c] = ∑ x, f (ab x✝³) (ab x✝¹) (ab x) -/ rfl
  --> x✝³ : ZMod L;  x✝² : x✝³ ∈ univ;  x✝¹ : ZMod L;  x✝ : x✝¹ ∈ univ
  --> ⊢ ∀ (n : ℕ), R ≤ n → f (ab x✝³) (ab x✝¹) n = 0
  all_goals intro n l; simp (disch := omega) [h _ _ _]
lemma norm_tm {R f} (hR : R ≤ 99) (h : Bx R f) : ‖tm L f‖ ≤ S3 R fun a b c => |f a b c| := by
  rw [← sum_ev hL hR (by simpa [Bx] using h)]
  --> ⊢ ‖(tm L) f‖ ≤ ∑ x, ev (fun a b c => |f a b c|) x
  exact schur_test (by unfold ev; positivity) (fun x => (Equiv.sum_comp (.subRight x) (|ev f ·|)).le) fun x => (Equiv.sum_comp (.subLeft x) (|ev f ·|)).le
lemma tm_st {R f} (hR : R ≤ 99) (h : Bx R f) : tm L f * adj L = tm L (st f) := by
  have k (g : ℕ → ℝ) (x : ZMod L) (h : ∀ n, R ≤ n → g n = 0) : g (ab (x + 1)) + g (ab (x - 1)) = g (ab x + 1) + g (ds (ab x) 1) := by
    obtain ⟨n, e, l, o⟩ := ab_ex x
    --> n : ℕ;  e : ab x = n;  l : n ≤ L / 2;  o : x = ↑n ∨ x = -↑n
    have m (k) (l : k ≤ n + 1) : g (min k (L - k)) = g k := by
      rcases le_total k (L - k) with l | l; simp [l]; /-> l : L - k ≤ k -/ rw [h, h] <;> omega
    rw [e, ← m _ le_rfl, ← m (ds _ _) (by unfold ds; omega), ← ab_nat (by omega), ← ab_sub (by omega) (by omega)]
    --> ⊢ g (ab (x + 1)) + g (ab (x - 1)) = g (ab ↑(n + 1)) + g (ab (↑n - ↑1))
    rcases o with rfl | rfl; /-> e : ab ↑n = n  ⊢ g (ab (↑n + 1)) + g (ab (↑n - 1)) = g (ab ↑(n + 1)) + g (ab (↑n - ↑1)) -/ simp
    --> e : ab (-↑n) = n  ⊢ g (ab (-↑n + 1)) + g (ab (-↑n - 1)) = g (ab ↑(n + 1)) + g (ab (↑n - ↑1))
    rw [add_comm]; /-> ⊢ g (ab (-↑n - 1)) + g (ab (-↑n + 1)) = g (ab ↑(n + 1)) + g (ab (↑n - ↑1)) -/ congr 2 <;> rw [← ab_neg] <;> push_cast <;> ring_nf
  ext x y; simp only [mul_apply, adj_sum, tm_app, add_sub_right_comm y, sub_right_comm y _ x]
  --> x y : Site L
  --> ⊢ ∑ x_1, (ev f (y - x + Pi.single x_1 1) + ev f (y - x - Pi.single x_1 1)) = ev (st f) (y - x)
  generalize y - x = z
  --> z : Site L  ⊢ ∑ x, (ev f (z + Pi.single x 1) + ev f (z - Pi.single x 1)) = ev (st f) z
  simp [Fin.sum_univ_three, ev]
  --> ⊢ f (ab (z 0 + 1)) (ab (z 1)) (ab (z 2)) + f (ab (z 0 - 1)) (ab (z 1)) (ab (z 2)) + (f (ab (z 0)) (ab (z 1 + 1)) (ab (z 2)) + f (ab (z 0)) (ab (z 1 - 1)) (ab (z 2))) + (f (ab (z 0)) (ab (z 1)) (ab (z 2 + 1)) + f (ab (z 0)) (ab (z 1)) (ab (z 2 - 1))) = st f (ab (z 0)) (ab (z 1)) (ab (z 2))
  rw [k (f _ _), k (f _ · _), k (f · _ _)]; /-> ⊢ f (ab (z 0) + 1) (ab (z 1)) (ab (z 2)) + f (ds (ab (z 0)) 1) (ab (z 1)) (ab (z 2)) + (f (ab (z 0)) (ab (z 1) + 1) (ab (z 2)) + f (ab (z 0)) (ds (ab (z 1)) 1) (ab (z 2))) + (f (ab (z 0)) (ab (z 1)) (ab (z 2) + 1) + f (ab (z 0)) (ab (z 1)) (ds (ab (z 2)) 1)) = … -/ rfl
  --> ⊢ ∀ (n : ℕ), R ≤ n → f n (ab (z 1)) (ab (z 2)) = 0
  all_goals exact fun _ _ => h _ _ _ (by omega)
lemma tm_hor {R f u v H} (h : Hor R f u v H) (hf : Bx R f) (k) (hR : R + k ≤ 99) : tm L (H k) = tm L f * (hp u v k).aeval (adj L) := by
  induction k with
  --> hR : R + 0 ≤ 99  ⊢ (tm L) (H 0) = (tm L) f * (Polynomial.aeval (adj L)) (hp u v 0)
  | zero => ext; rw [tm_app, ev, h]; /-> i✝ j✝ : Site L  ⊢ (if 0 = 0 ∨ R + 0 ≤ ab ((j✝ - i✝) 0) + ab ((j✝ - i✝) 1) + ab ((j✝ - i✝) 2) then 0 else st (H (0 - 1)) (ab ((j✝ - i✝) 0)) (ab ((j✝ - i✝) 1)) (ab ((j✝ - i✝) 2)) - u (0 - 1) * H (0 - 1) (ab ((j✝ - i✝) 0)) (ab ((j✝ - i✝) 1)) (ab ((j✝ - i✝) 2)) + v (0 - 1) * f (ab ((j✝ - i✝) 0)) (ab ((j✝ - i✝) 1)) (ab ((j✝ - i✝) 2))) = ((tm L) f * …) i✝ j✝ -/ simp [hp]
  | succ k ih =>
    --> ih : R + k ≤ 99 → (tm L) (H k) = (tm L) f * (Polynomial.aeval (adj L)) (hp u v k)
    --> hR : R + (k + 1) ≤ 99  ⊢ (tm L) (H (k + 1)) = (tm L) f * (Polynomial.aeval (adj L)) (hp u v (k + 1))
    have : H (k + 1) = st (H k) - u k • H k + v k • f := by
      ext a b c; rw [h]; simp; intro l; /-> a b c : ℕ;  l : R + (k + 1) ≤ a + b + c  ⊢ 0 = st (H k) a b c - u k * H k a b c + v k * f a b c -/ simp (disch := omega) [st, ds, h.bx k _ _ _, hf _ _ _]
    simp [this, hp, mul_add, mul_sub, ← mul_assoc, ← ih (by omega), tm_st hL (by omega) (h.bx k)]
def cvs (r : ℕ) (f g : Tb) : Tb := fun a b c => ∑ i ∈ range (2 * r + 1), ∑ j ∈ range (2 * r + 1), ∑ k ∈ range (2 * r + 1),
  f (ds i r) (ds j r) (ds k r) * g (ds i (r + a)) (ds j (r + b)) (ds k (r + c))
lemma cvs_le {r R f g m} (hr : r ≤ 20) (hR : 1 ≤ R ∧ R ≤ 99) (f0 : ∀ a b c, 0 ≤ f a b c) (g1 : ∀ a b c, g a b c ≤ 1) (hg : Bx R g)
    (h : ∀ a < R + r + 1, ∀ b < R + r + 1, ∀ c < R + r + 1, 1 ≤ a + b + c → m ≤ cvs r f (1 - g) a b c) {y : Site L} (y0 : y ≠ 0) :
    ∑ x, ev f x * ev g (x - y) ≤ ∑ x : Site L, ev f x - m := by
  have k (y : ZMod L) (F : ℕ → ℝ) (G : ZMod L → ℝ) (G0 : ∀ x, 0 ≤ G x)
      (h : ∀ i x, ab x = ds i r → min R (ab (x - y)) = min R (ds i (r + min (ab y) (R + r))) → F i ≤ G x) : ∑ i ∈ range (2 * r + 1), F i ≤ ∑ x, G x := by
    obtain ⟨n, e, l, o⟩ := ab_ex y
    --> n : ℕ;  e : ab y = n;  l : n ≤ L / 2;  o : y = ↑n ∨ y = -↑n
    obtain ⟨s, rfl, s1⟩ : ∃ s : ZMod L, y = s * n ∧ ∀ x, ab (s * x) = ab x := by rcases o with o | o; /-> o : y = ↑n -/ exacts [⟨1, by simpa⟩, ⟨-1, by simpa⟩]
    refine sum_inj (fun i : ℕ => s * (i - r)) (fun i a j b e => ?_) (fun i a => h _ _ ?_ ?_) G0
    --> i : ℕ;  a : i ∈ ↑(range (2 * r + 1));  j : ℕ;  b : j ∈ ↑(range (2 * r + 1))
    --> e : (fun i => s * (↑i - ↑r)) i = (fun i => s * (↑i - ↑r)) j  ⊢ i = j
    · simp only [coe_range, Set.mem_Iio] at a b e
      --> e : s * (↑i - ↑r) = s * (↑j - ↑r);  a : i < 2 * r + 1;  b : j < 2 * r + 1
      rw [← sub_eq_zero, ← mul_sub, ← ab_eq0, s1, sub_sub_sub_cancel_right, ab_sub, ds] at e <;> omega
    --> i : ℕ;  a : i ∈ range (2 * r + 1)  ⊢ ab (s * (↑i - ↑r)) = ds i r
    · rw [mem_range] at a; /-> a : i < 2 * r + 1 -/ rw [s1, ab_sub, ds] <;> omega
    --> i : ℕ;  a : i ∈ range (2 * r + 1)
    --> ⊢ min R (ab (s * (↑i - ↑r) - s * ↑n)) = min R (ds i (r + min (ab (s * ↑n)) (R + r)))
    · rw [mem_range] at a; rw [← mul_sub, s1, sub_sub, ← Nat.cast_add, e, ab_sub, ds, ds] <;> omega
  have p (x) : 0 ≤ ev f x * (1 - ev g (x - y)) := mul_nonneg (f0 ..) (sub_nonneg.2 (g1 ..))
  have cl (a b c) : g a b c = g (min R a) (min R b) (min R c) := by
    by_cases l : R ≤ a + b + c; rw [hg _ _ _ l, hg]; omega; /-> l : ¬R ≤ a + b + c -/ congr <;> omega
  rw [← ab3] at y0
  --> y0 : 1 ≤ ab (y 0) + ab (y 1) + ab (y 2)
  rw [le_sub_comm, ← sum_sub_distrib, sum3]; simp only [← mul_one_sub]
  --> ⊢ m ≤ ∑ x, ∑ x_1, ∑ x_2, ev f ![x, x_1, x_2] * (1 - ev g (![x, x_1, x_2] - y))
  refine (h _ ?_ _ ?_ _ ?_ ?_).trans (k (y 0) _ _ (fun _ => sum_nonneg fun _ _ => sum_nonneg fun _ _ => p _) fun i a a1 a2 =>
    k (y 1) _ _ (fun _ => sum_nonneg fun _ _ => p _) fun j b b1 b2 => k (y 2) _ _ (fun _ => p _) fun l c c1 c2 => ?_ :
    cvs r f (1 - g) (min (ab (y 0)) (R + r)) (min (ab (y 1)) (R + r)) (min (ab (y 2)) (R + r)) ≤ _)
  --> ⊢ min (ab (y 0)) (R + r) < R + r + 1
  iterate 4 omega
  --> i : ℕ;  a : ZMod L;  a1 : ab a = ds i r
  --> a2 : min R (ab (a - y 0)) = min R (ds i (r + min (ab (y 0)) (R + r)));  j : ℕ;  b : ZMod L
  --> b1 : ab b = ds j r;  b2 : min R (ab (b - y 1)) = min R (ds j (r + min (ab (y 1)) (R + r)));  l : ℕ
  --> c : ZMod L;  c1 : ab c = ds l r
  --> c2 : min R (ab (c - y 2)) = min R (ds l (r + min (ab (y 2)) (R + r)))
  --> ⊢ f (ds i r) (ds j r) (ds l r) * (1 - g) (ds i (r + min (ab (y 0)) (R + r))) (ds j (r + min (ab (y 1)) (R + r))) (ds l (r + min (ab (y 2)) (R + r))) ≤ ev f ![a, b, c] * (1 - ev g (![a, b, c] - y))
  simp only [Pi.sub_apply]; rw [cl, ← a1, ← a2, ← b1, ← b2, ← c1, ← c2, ← cl]; /-> ⊢ f (ab a) (ab b) (ab c) * (1 (ds i (r + min (ab (y 0)) (R + r))) (ds j (r + min (ab (y 1)) (R + r))) (ds l (r + min (ab (y 2)) (R + r))) - g (ab (a - y 0)) (ab (b - y 1)) (ab (c - y 2))) ≤ … -/ rfl
end Hub

end
end

section -- A.Ex
set_option maxHeartbeats 400000
set_option autoImplicit false
noncomputable section
namespace Hub
open Matrix Finset
open scoped Matrix.Norms.L2Operator Kronecker ComplexConjugate
variable {ι Ω : Type} [Fintype ι] [DecidableEq ι] [Fintype Ω]
structure Pr (Ω : Type) [Fintype Ω] where
  μ : Ω → ℝ
  nn : ∀ s, 0 ≤ μ s
  one : ∑ s, μ s = 1
namespace Pr
variable (p : Pr Ω)
def E (F : (ι → Ω) → ℝ) : ℝ := ∑ s : ι → Ω, (∏ i, p.μ (s i)) * F s
@[gcongr] lemma mono {F G : (ι → Ω) → ℝ} (h : ∀ s, F s ≤ G s) : p.E F ≤ p.E G :=
  sum_le_sum fun s _ => mul_le_mul_of_nonneg_left (h s) (prod_nonneg fun _ _ => p.nn _)
@[simp] lemma const (c : ℝ) : p.E (fun _ : ι → Ω => c) = c := by rw [E, ← sum_mul, ← Fintype.prod_sum]; /-> ⊢ (∏ i, ∑ j, p.μ j) * c = c -/ simp [p.one]
lemma nonneg {F : (ι → Ω) → ℝ} (h : ∀ s, 0 ≤ F s) : 0 ≤ p.E F := by simpa using p.mono h
lemma mul (c : ℝ) (F : (ι → Ω) → ℝ) : p.E (fun s => c * F s) = c * p.E F := by simp [E, mul_sum, mul_left_comm]
lemma add (F G : (ι → Ω) → ℝ) : p.E (fun s => F s + G s) = p.E F + p.E G := by simp [E, mul_add, sum_add_distrib]
lemma sum {κ : Type} (t : Finset κ) (F : κ → (ι → Ω) → ℝ) : p.E (fun s => ∑ k ∈ t, F k s) = ∑ k ∈ t, p.E (F k) := by
  simp only [E, mul_sum]; /-> ⊢ ∑ x, ∑ i ∈ t, (∏ i, p.μ (x i)) * F i x = ∑ k ∈ t, ∑ s, (∏ i, p.μ (s i)) * F k s -/ exact sum_comm
lemma upd (i : ι) (F : (ι → Ω) → ℝ) : p.E F = p.E fun s => ∑ a, p.μ a * F (Function.update s i a) := by
  trans p.E fun s => ∑ a, p.μ a * F s; /-> ⊢ p.E F = p.E fun s => ∑ a, p.μ a * F s -/ simp [← sum_mul, p.one]
  --> ⊢ (p.E fun s => ∑ a, p.μ a * F s) = p.E fun s => ∑ a, p.μ a * F (Function.update s i a)
  simp only [E, mul_sum, ← Fintype.sum_prod_type']
  --> ⊢ ∑ x, (∏ i, p.μ (x.1 i)) * (p.μ x.2 * F x.1) = ∑ x, (∏ i, p.μ (x.1 i)) * (p.μ x.2 * F (Function.update x.1 i x.2))
  refine Fintype.sum_bijective (fun q : (ι → Ω) × Ω => (Function.update q.1 i q.2, q.1 i)) (Function.Involutive.bijective fun _ => by simp) _ _ fun q => ?_
  --> q : (ι → Ω) × Ω
  --> ⊢ (∏ i, p.μ (q.1 i)) * (p.μ q.2 * F q.1) = (∏ i_1, p.μ ((Function.update q.1 i q.2, q.1 i).1 i_1)) * (p.μ (Function.update q.1 i q.2, q.1 i).2 * F (Function.update (Function.update q.1 i q.2, q.1 i).1 i (Function.update q.1 i q.2, q.1 i).2))
  simp only [Function.apply_update fun _ => p.μ, prod_update_of_mem (mem_univ i)]
  --> ⊢ … = (p.μ q.2 * ∏ i ∈ univ \ {i}, p.μ (q.1 i)) * (p.μ (q.1 i) * F (Function.update (Function.update q.1 i q.2) i (q.1 i)))
  rw [← mul_prod_erase _ _ (mem_univ i), erase_eq]; simp; /-> ⊢ (p.μ (q.1 i) * ∏ x ∈ univ \ {i}, p.μ (q.1 x)) * (p.μ q.2 * F q.1) = (p.μ q.2 * ∏ x ∈ univ \ {i}, p.μ (q.1 x)) * (p.μ (q.1 i) * F q.1) -/ ring
lemma jensen (F : (ι → Ω) → ℝ) : Real.exp (p.E F) ≤ p.E fun s => Real.exp (F s) :=
  convexOn_exp.map_sum_le (fun _ _ => prod_nonneg fun _ _ => p.nn _) (by simpa [E] using p.const (ι := ι) 1) (by simp)
lemma cs {F G H : (ι → Ω) → ℝ} (g : ∀ s, 0 ≤ G s) (h : ∀ s, 0 ≤ H s) (f : ∀ s, F s ^ 2 ≤ G s * H s) : p.E F ^ 2 ≤ p.E G * p.E H := by
  have n (s : ι → Ω) : 0 ≤ ∏ i, p.μ (s i) := prod_nonneg fun _ _ => p.nn _
  exact sum_sq_le_sum_mul_sum_of_sq_le_mul _ (fun s _ => mul_nonneg (n s) (g s)) (fun s _ => mul_nonneg (n s) (h s)) fun s _ => by grw [mul_pow, f]; /-> s : ι → Ω;  x✝ : s ∈ univ  ⊢ (∏ i, p.μ (s i)) ^ 2 * (G s * H s) ≤ (∏ i, p.μ (s i)) * G s * ((∏ i, p.μ (s i)) * H s) -/ linarith
def unif (Ω : Type) [Fintype Ω] [Nonempty Ω] : Pr Ω := ⟨fun _ => (Fintype.card Ω)⁻¹, by simp, by simp⟩
end Pr
end Hub

end
end

section -- A.Glue
set_option maxHeartbeats 400000
set_option autoImplicit false
noncomputable section
namespace Hub
open Matrix Finset
open scoped Matrix.Norms.L2Operator Kronecker ComplexConjugate
def mx (f : ℕ → ℕ → ℝ) : Mat Tm := of fun i j => f i j
@[simp] lemma mx_app (f i j) : mx f i j = f i j := rfl
lemma mx_mul (f g) : mx f * mx g = mx fun i j => ∑ l ∈ range 16, f i l * g l j := by ext; /-> i✝ j✝ : Tm  ⊢ (mx f * mx g) i✝ j✝ = mx (fun i j => ∑ l ∈ range 16, f i l * g l j) i✝ j✝ -/ simp [mul_apply, sum_range]
def ext0 (v : Tm → ℝ) (i : ℕ) := v (Fin.ofNat 16 i)
@[simp] lemma ext0_app (v) (i : Tm) : ext0 v i = v i := by simp [ext0]
lemma ps_of {f : ℕ → ℕ → ℝ} {M : Mat Tm} (h : ∀ x : ℕ → ℝ, 0 ≤ ∑ i ∈ range 16, ∑ j ∈ range 16, x i * f i j * x j) (e : ∀ i j, M i j = f i j) : Ps M :=
  fun v => by simpa [sum_range, dotProduct, mulVec, e, mul_sum, mul_assoc] using h (ext0 v)
lemma det_lu {M g : ℕ → ℕ → ℝ} (z : ∏ k ∈ range 16, g (2 * k) k ≠ 0) (h : ∀ m j, g m j = if j < m / 2 then 0 else
    if m % 2 = 0 then M (m / 2) j - ∑ l ∈ range (m / 2), g (2 * l + 1) (m / 2) * g (2 * l) j
    else (M j (m / 2) - ∑ l ∈ range (m / 2), g (2 * l + 1) j * g (2 * l) (m / 2)) / g (m - 1) (m / 2)) : (mx M).det = ∏ k ∈ range 16, g (2 * k) k := by
  have u (k) := h (2 * k); have l (k) := h (2 * k + 1)
  --> u : ∀ (k j : ℕ), g (2 * k) j = if j < 2 * k / 2 then 0 else if 2 * k % 2 = 0 then M (2 * k / 2) j - ∑ l ∈ range (2 * k / 2), g (2 * l + 1) (2 * k / 2) * g (2 * l) j else (M j (2 * k / 2) - ∑ l ∈ range (2 * k / 2), g (2 * l + 1) j * g (2 * l) (2 * k / 2)) / g (2 * k - 1) (2 * k / 2)
  --> l : ∀ (k j : ℕ), g (2 * k + 1) j = if j < (2 * k + 1) / 2 then 0 else if (2 * k + 1) % 2 = 0 then M ((2 * k + 1) / 2) j - ∑ l ∈ range ((2 * k + 1) / 2), g (2 * l + 1) ((2 * k + 1) / 2) * g (2 * l) j else (M j ((2 * k + 1) / 2) - ∑ l ∈ range ((2 * k + 1) / 2), g (2 * l + 1) j * g (2 * l) ((2 * k + 1) / 2)) / g (2 * k + 1 - 1) ((2 * k + 1) / 2)
  simp [Nat.mul_add_div, prod_eq_zero_iff] at u l z
  --> u : ∀ (k j : ℕ), g (2 * k) j = if j < k then 0 else M k j - ∑ x ∈ range k, g (2 * x + 1) k * g (2 * x) j
  --> l : ∀ (k j : ℕ), g (2 * k + 1) j = if j < k then 0 else (M j k - ∑ x ∈ range k, g (2 * x + 1) j * g (2 * x) k) / g (2 * k) k
  --> z : ∀ x < 16, ¬g (2 * x) x = 0
  have o {m j} (k : j < m / 2) : g m j = 0 := by rw [h, if_pos k]
  have : mx M = (mx fun k => g (2 * k + 1))ᵀ * mx fun k => g (2 * k) := by
    refine .trans ?_ (mx_mul (fun i k => g (2 * k + 1) i) _).symm
    --> ⊢ mx M = mx fun i j => ∑ l ∈ range 16, g (2 * l + 1) i * g (2 * l) j
    ext i j; simp only [mx_app]
    --> i j : Tm  ⊢ M ↑i ↑j = ∑ l ∈ range 16, g (2 * l + 1) ↑i * g (2 * l) ↑j
    rw [← sum_subset (s₁ := range (min i.1 j + 1)) (by simp), sum_range_succ]
    --> ⊢ M ↑i ↑j = ∑ x ∈ range (min ↑i ↑j), g (2 * x + 1) ↑i * g (2 * x) ↑j + g (2 * min ↑i ↑j + 1) ↑i * g (2 * min ↑i ↑j) ↑j
    · rcases le_or_gt i.1 j with c | c
      --> c : ↑i ≤ ↑j
      · rw [min_eq_left c, l i, u i j, if_neg (lt_irrefl _), ← (u i i).trans (if_neg (lt_irrefl _)), div_self (z _ i.2), if_neg c.not_gt]; /-> ⊢ M ↑i ↑j = ∑ x ∈ range ↑i, g (2 * x + 1) ↑i * g (2 * x) ↑j + 1 * (M ↑i ↑j - ∑ x ∈ range ↑i, g (2 * x + 1) ↑i * g (2 * x) ↑j) -/ ring
      --> c : ↑j < ↑i
      · rw [min_eq_right c.le, l j, if_neg c.not_gt, div_mul_cancel₀ _ (z _ j.2)]; /-> ⊢ M ↑i ↑j = ∑ x ∈ range ↑j, g (2 * x + 1) ↑i * g (2 * x) ↑j + (M ↑i ↑j - ∑ x ∈ range ↑j, g (2 * x + 1) ↑i * g (2 * x) ↑j) -/ ring
    --> ⊢ ∀ x ∈ range 16, x ∉ range (min ↑i ↑j + 1) → g (2 * x + 1) ↑i * g (2 * x) ↑j = 0
    · intro k _ c; rw [mem_range] at c; /-> k : ℕ;  a✝ : k ∈ range 16;  c : ¬k < min ↑i ↑j + 1  ⊢ g (2 * k + 1) ↑i * g (2 * k) ↑j = 0 -/ exact mul_eq_zero.2 (Or.imp o o (by omega))
  rw [this, det_mul, det_transpose, det_of_upperTriangular, det_of_upperTriangular, prod_range, prod_eq_one, one_mul]; /-> ⊢ ∏ i, mx (fun k => g (2 * k)) i i = ∏ i, g (2 * ↑i) ↑i -/ rfl
  --> ⊢ ∀ x ∈ univ, mx (fun k => g (2 * k + 1)) x x = 1
  · intro i _; /-> i : Tm;  a✝ : i ∈ univ  ⊢ mx (fun k => g (2 * k + 1)) i i = 1 -/ rw [mx_app, l, if_neg (lt_irrefl _), ← (u i i).trans (if_neg (lt_irrefl _)), div_self (z _ i.2)]
  --> ⊢ IsUpperTriangular (mx fun k => g (2 * k))
  all_goals exact fun i j (c : j < i) => o (by omega)
lemma sy_re (c w) : (sy c w).re = ∑ j ∈ range 16, c j * Real.cos (j * (Real.pi * (2 * w + 1) / 16)) := by
  simp [sy, zz, ← Complex.exp_nat_mul, Complex.exp_re]
lemma sy_im (c w) : (sy c w).im = ∑ j ∈ range 16, c j * Real.sin (j * (Real.pi * (2 * w + 1) / 16)) := by
  simp [sy, zz, ← Complex.exp_nat_mul, Complex.exp_im]
def nd1 (l : ℕ) := nc fun k => if k = l then 1 else 0
lemma nd1_mul (l : Tm) (c) : nd1 l * nc c = ∑ j, nc c l j • nd1 j := fr_inj <| by
  --> ⊢ (fr FF1) (nd1 ↑l * nc c) = (fr FF1) (∑ j, nc c l j • nd1 ↑j)
  simp [nd1, fr_nc]; ext v w
  --> v w : Tm
  --> ⊢ diagonal (fun i => sy (fun k => if k = ↑l then 1 else 0) ↑i * sy c ↑i) v w = (∑ x, nc c l x • diagonal fun w => sy (fun k => if k = ↑x then 1 else 0) ↑w) v w
  by_cases h : v = w <;> simp [Matrix.sum_apply, h, sy.eq_1 fun _ => ite _ _ _, apply_ite Complex.ofReal, nc_eig]
lemma nc_sum (c i j) : nc c i j = ∑ l : Tm, nd1 l i j * c l := by
  rw [← sum_range fun l => nd1 l i j * c l]; simp only [nd1, nc, of_apply]
  --> ⊢ (if ↑i ≤ ↑j then c (↑j - ↑i) else -c (16 + ↑j - ↑i)) = ∑ x ∈ range 16, (if ↑i ≤ ↑j then if ↑j - ↑i = x then 1 else 0 else -if 16 + ↑j - ↑i = x then 1 else 0) * c x
  split_ifs <;> simp <;> omega
lemma norm_spn {X : Type} [Fintype X] [DecidableEq X] (θ) (m : Mat X) : ‖spn θ m‖ ≤ ‖m‖ := by
  grw [spn_eq, norm_mul₃_le, norm_tr, norm_orth (rots_inv θ), norm_orth (rots_inv θ), norm_kron, norm1]; /-> ⊢ 1 * (‖m‖ * 1) * 1 ≤ ‖m‖ -/ simp
variable {L : ℕ} [NeZero L] (θ : Problem.Site L → ℝ)
def big (m : ℕ → Mat (Problem.Site L)) := ∑ l : Tm, nd1 l ⊗ₖ spn θ (m l)
lemma big_app (m i j x y) : big θ m (i, x) (j, y) = nc (m · x.1 y.1) i j * rot (Complex.exp ((θ x.1 - θ y.1 : ℝ) * Complex.I)) x.2 y.2 := by
  rw [nc_sum, sum_mul, big, Matrix.sum_apply]; sumc l
  --> l : Tm;  x✝ : l ∈ univ
  --> ⊢ kroneckerMap (fun x1 x2 => x1 * x2) (nd1 ↑l) ((spn θ) (m ↑l)) (i, x) (j, y) = nd1 (↑l) i j * m (↑l) x.1 y.1 * …
  obtain ⟨x, a⟩ := x; obtain ⟨y, b⟩ := y
  --> x : Problem.Site L;  a : Fin 2;  y : Problem.Site L;  b : Fin 2
  --> ⊢ kroneckerMap (fun x1 x2 => x1 * x2) (nd1 ↑l) ((spn θ) (m ↑l)) (i, x, a) (j, y, b) = nd1 (↑l) i j * m ↑l (x, a).1 (y, b).1 * rot (Complex.exp (↑(θ (x, a).1 - θ (y, b).1) * Complex.I)) (x, a).2 (y, b).2
  rw [kronecker_apply, mul_assoc]; congr 1
  --> ⊢ (spn θ) (m ↑l) (x, a) (y, b) = m ↑l (x, a).1 (y, b).1 * …
  fin_cases a <;> fin_cases b <;> simp [spn_eq, mul_apply, Fintype.sum_prod_type, rots_app, rot, phs, ← Complex.exp_eq_exp_ℂ, Complex.exp_re, Complex.exp_im, Real.cos_sub, Real.sin_sub] <;> ring
lemma big_aff (m c d) : big θ m * nc c ⊗ₖ 1 - nc d ⊗ₖ 1 = ∑ j : Tm, nd1 j ⊗ₖ spn θ (∑ l, nc c l j • m l - d j • 1) := by
  simp only [big, sum_mul, ← mul_kronecker_mul, nd1_mul]; ext
  --> i✝ j✝ : Tm × Problem.Site L × Fin 2
  --> ⊢ (∑ x, kroneckerMap (fun x1 x2 => x1 * x2) (∑ j, nc c x j • nd1 ↑j) ((spn θ) (m ↑x) * 1) - …) i✝ j✝ = (∑ j, …) i✝ j✝
  simp [Matrix.sum_apply, mul_sub, nc_sum d, sum_mul, mul_sum, mul_assoc]; rw [sum_comm]; sumc; sumc; /-> x✝³ : Tm;  x✝² : x✝³ ∈ univ;  x✝¹ : Tm;  x✝ : x✝¹ ∈ univ  ⊢ nc c x✝¹ x✝³ * (nd1 (↑x✝³) i✝.1 j✝.1 * (spn θ) (m ↑x✝¹) i✝.2 j✝.2) = nd1 (↑x✝³) i✝.1 j✝.1 * (nc c x✝¹ x✝³ * (spn θ) (m ↑x✝¹) i✝.2 j✝.2) -/ ring
lemma norm_big (m) : ‖big θ m‖ ≤ ∑ l ∈ range 16, ‖m l‖ := by
  rw [sum_range]; refine norm_sum_le_of_le _ fun l _ => ?_
  --> l : Tm;  x✝ : l ∈ univ  ⊢ ‖kroneckerMap (fun x1 x2 => x1 * x2) (nd1 ↑l) ((spn θ) (m ↑l))‖ ≤ ‖m ↑l‖
  grw [norm_kron, norm_spn, nd1, norm_nc (r := 1), one_mul]; /-> ⊢ ∀ (w : Tm), ‖sy (fun k => if k = ↑l then 1 else 0) ↑w‖ ≤ 1 -/ simp [sy, apply_ite Complex.ofReal, zz, Complex.norm_exp]
lemma hp_tay (τ : ℝ) : (hp 0 (fun k => τ ^ (13 - k) / (13 - k).factorial) 14).aeval (adj L) = ∑ k ∈ range (13 + 1), (k.factorial : ℝ)⁻¹ • (τ • adj L) ^ k := by
  have e (c k) : (hp 0 c k).aeval (adj L) = ∑ j ∈ range k, c (k - (j + 1)) • adj L ^ j := by
    induction k <;> simp [hp, sum_range_succ', sum_mul, pow_succ, *]
  rw [e, sum_range, sum_range]; sumc j
  --> j : Fin 14;  x✝ : j ∈ univ
  --> ⊢ (τ ^ (13 - (14 - (↑j + 1))) / ↑(13 - (14 - (↑j + 1))).factorial) • adj L ^ ↑j = (↑(↑j).factorial)⁻¹ • (τ • adj L) ^ ↑j
  rw [show 13 - (14 - (j.1 + 1)) = j by omega, smul_pow, smul_smul, inv_mul_eq_div]
lemma ex_eig (τ : ℝ) : ∃ (U : Mat _) (d : Problem.Site L → ℝ), Uᵀ * U = 1 ∧ Uᵀ * spn θ (NormedSpace.exp (τ • adj L)) * U = diagonal (fun y => Real.exp (τ * d y.1)) ∧
    (∀ x, |d x| ≤ 6) ∧ ∀ p : Polynomial ℝ, (p.aeval (adj L)).trace = ∑ x, p.eval (d x) := by
  obtain ⟨U, d, a, b, c, e, f⟩ := spec (adj_symm (L := L))
  --> U : Mat (Problem.Site L);  d : Problem.Site L → ℝ;  a : Uᵀ * U = 1;  b : U * Uᵀ = 1;  c : ‖U‖ ≤ 1
  --> e : adj L = U * diagonal d * Uᵀ;  f : Uᵀ * adj L * U = diagonal d
  have r (B : Mat _) : (rots (phs θ))ᵀ * (rots (phs θ) * B) = B := by rw [← mul_assoc, rots_inv, one_mul]
  refine ⟨rots (phs θ) * U ⊗ₖ 1, d, ?_, ?_, fun x => ?_, fun p => ?_⟩
  --> ⊢ (rots (phs θ) * kroneckerMap (fun x1 x2 => x1 * x2) U 1)ᵀ * (rots (phs θ) * kroneckerMap (fun x1 x2 => x1 * x2) U 1) = 1
  · simp [mul_assoc, r, ← kroneckerMap_transpose, ← mul_kronecker_mul, a]
  --> ⊢ (rots (phs θ) * kroneckerMap (fun x1 x2 => x1 * x2) U 1)ᵀ * … * (rots (phs θ) * kroneckerMap (fun x1 x2 => x1 * x2) U 1) = …
  · simp only [transpose_mul, spn_eq, mul_assoc, r, ← kroneckerMap_transpose, ← mul_kronecker_mul]
    --> ⊢ kroneckerMap (fun x1 x2 => x1 * x2) (Uᵀ * (NormedSpace.exp (τ • adj L) * U)) (1ᵀ * (1 * 1)) = …
    rw [← mul_assoc, ← cj_exp b]; rw [mul_smul_comm, smul_mul_assoc, f, ← diagonal_smul, exp_diagonal, transpose_one, one_mul, one_mul]
    --> ⊢ kroneckerMap (fun x1 x2 => x1 * x2) (diagonal (NormedSpace.exp (τ • d))) 1 = …
    rw [← diagonal_one, diagonal_kronecker_diagonal]; /-> ⊢ (diagonal fun mn => NormedSpace.exp (τ • d) mn.1 * 1) = diagonal fun y => Real.exp (τ * d y.1) -/ simp [Real.exp_eq_exp_ℝ]
  --> x : Problem.Site L  ⊢ |d x| ≤ 6
  · simpa [f] using (diag_le _ x).trans (norm3 ((norm_tr U).trans_le c) norm_adj c)
  --> p : Polynomial ℝ
  · induction p using Polynomial.induction_on' with
    --> q : Polynomial ℝ;  h : trace ((Polynomial.aeval (adj L)) p) = ∑ x, Polynomial.eval (d x) p
    --> k : trace ((Polynomial.aeval (adj L)) q) = ∑ x, Polynomial.eval (d x) q
    --> ⊢ trace ((Polynomial.aeval (adj L)) (p + q)) = ∑ x, Polynomial.eval (d x) (p + q)
    | add p q h k => simp [h, k, sum_add_distrib]
    --> k : ℕ;  c : ℝ
    --> ⊢ trace ((Polynomial.aeval (adj L)) ((Polynomial.monomial k) c)) = ∑ x, Polynomial.eval (d x) ((Polynomial.monomial k) c)
    | monomial k c => simp [← Algebra.smul_def, e, cj_pow a, cj_trace a, diagonal_pow, mul_sum]
end Hub

end
end

section -- L.Com
set_option maxHeartbeats 400000
set_option autoImplicit false
noncomputable section
namespace Hub
open Matrix Finset
open scoped Matrix.Norms.L2Operator Kronecker ComplexConjugate
open Numerics hiding nc ds mu d0 zz hs fl
open Problem (Site)
lemma nc_eq (m i j) : nc (kk m) i j = Numerics.nc m i j := rfl
lemma dl_eq (i j : Tm) : (1 : Mat Tm) i j = dl i j := by simp [dl, one_apply, Fin.val_inj]
lemma sr_eq (m w) : (sy (kk m) w).re = sr m w := sy_re ..
lemma sm_eq (m w) : (sy (kk m) w).im = sm m w := sy_im ..
lemma sa_eq (m w) : ‖sy (kk m) w‖ = sa m w := by rw [Complex.norm_eq_sqrt_sq_add_sq, sr_eq, sm_eq, sa]
lemma Wa_eq (w a b c) : ‖sy (W · a b c) w‖ = Wa w a b c := by rw [Complex.norm_eq_sqrt_sq_add_sq, sy_re, sy_im]; /-> ⊢ √((∑ j ∈ range 16, W j a b c * Real.cos (↑j * (Real.pi * (2 * ↑w + 1) / 16))) ^ 2 + (∑ j ∈ range 16, W j a b c * Real.sin (↑j * (Real.pi * (2 * ↑w + 1) / 16))) ^ 2) = Wa w a b c -/ rfl
lemma fl_eq (σ s) : (fl σ s).1 = Numerics.fl σ s := by fin_cases σ <;> rfl
lemma sum_NS (f : ℕ → ℝ) : ∑ s ∈ range NS, f s = ∑ s : Om, f s := by rw [NS, sum_range]
lemma sum_fl (σ) (f : Om → ℝ) : ∑ s : Om, wt s * f (fl σ s) = ∑ s : Om, wt s * f s := by
  fin_cases σ; /-> ⊢ ∑ s, wt ↑s * f (fl ((fun i => i) ⟨0, ⋯⟩) s) = ∑ s, wt ↑s * f s -/ simp only [fl, Fin.zero_eta, if_true]
  --> ⊢ ∑ s, wt ↑s * f (fl ((fun i => i) ⟨1, ⋯⟩) s) = ∑ s, wt ↑s * f s
  refine Fintype.sum_bijective _ Fin.rev_bijective _ _ fun s => congr_arg (· * _) ?_
  --> s : Fin (2 ^ 16)  ⊢ wt ↑s = wt ↑s.rev
  have e (s : Om) : Numerics.fl 1 s = s.rev := rfl
  rw [wt, wt, e, e, s.rev_rev, mul_comm]
lemma bxW (j) : Bx 70 (W j) := fun _ _ _ h => if_pos (.inl h)
lemma bxG (i j) : Bx 70 (G i j) := fun _ _ _ h => if_pos h
lemma nd1_app (l i j : Tm) : nd1 l i j = if i + l = j then if i.1 + l < 16 then 1 else -1 else 0 := by
  simp only [nd1, nc, of_apply]; /-> ⊢ (if ↑i ≤ ↑j then if ↑j - ↑i = ↑l then 1 else 0 else -if 16 + ↑j - ↑i = ↑l then 1 else 0) = … -/ split_ifs <;> first | omega | simp
lemma nd1_cj (l : Tm) (M : Mat Tm) (i j) : (nd1 l * M * (nd1 l)ᵀ) i j = M (i + l) (j + l) * if (i.1 + l) / 16 = (j.1 + l) / 16 then 1 else -1 := by
  simp [mul_apply, nd1_app]; /-> ⊢ (if ↑j + ↑l < 16 then if ↑i + ↑l < 16 then M (i + l) (j + l) else -M (i + l) (j + l) else -if ↑i + ↑l < 16 then M (i + l) (j + l) else -M (i + l) (j + l)) = if (↑i + ↑l) / 16 = (↑j + ↑l) / 16 then M (i + l) (j + l) else -M (i + l) (j + l) -/ split_ifs <;> first | omega | simp
lemma nd1_o (l : Tm) : nd1 l * (nd1 l)ᵀ = 1 := by ext i j; /-> i j : Tm  ⊢ (nd1 ↑l * (nd1 ↑l)ᵀ) i j = 1 i j -/ simpa +contextual [one_apply, -mul_ite] using nd1_cj l 1 i j
def cjg (l : Tm) : Mat Tm →ₐ[ℝ] Mat Tm := MulSemiringAction.toAlgHom ℝ _ (ConjAct.toConjAct (⟨_, _, nd1_o l, mul_eq_one_comm.1 (nd1_o l)⟩ : (Mat Tm)ˣ))
lemma cjg_eq (l M) : cjg l M = nd1 l * M * (nd1 l)ᵀ := rfl
lemma cjg_nc (l c) : cjg l (nc c) = nc c := by rw [cjg_eq, show nd1 l * _ = _ * nd1 l from nc_comm .., mul_assoc, nd1_o, mul_one]
lemma cjg_tr (l M) : cjg l Mᵀ = (cjg l M)ᵀ := by simp [cjg_eq, mul_assoc]
lemma cjg_det (l M) : (cjg l M).det = M.det := by rw [cjg_eq, det_mul_right_comm, nd1_o, one_mul]
lemma cjg_trace (l M) : (cjg l M).trace = M.trace := cj_trace (mul_eq_one_comm.1 (nd1_o l)) _
variable (h : Facts) {L : ℕ} [NeZero L] (hL : 300 ≤ L) (θ : Site L → ℝ)
def WW := big θ fun j => tm L (W j)
def AL (s : Site L → Om) := blockDiagonal fun y : Site L × Fin 2 => mx (A (fl y.2 (s y.1)))
def bb := spn θ (NormedSpace.exp (tau • adj L))
lemma WW_app (i j x y) : WW θ (i, x) (j, y) = nc (fun l => ev (W l) (y.1 - x.1)) i j * rot (Complex.exp ((θ x.1 - θ y.1 : ℝ) * Complex.I)) x.2 y.2 := big_app ..
include h
def DD : Dual := ⟨kk, rho, ⟨h.c0.1, h.c0.2.1⟩, fun w => by simpa only [sa_eq, sr_eq] using h.q w w.2, fun w b l u => by
  --> ⊢ ∀ (u v : ℂ), u = sy (kk 0) ↑w + ↑b * sy (kk 1) ↑w → v = sy (kk 2) ↑w + ↑b * sy (kk 3) ↑w → 1 ≤ Complex.normSq v ∧ Complex.normSq u ≤ rho ^ 2 * Complex.normSq v ∧ (sy (kk 4) ↑w).re * Complex.normSq u + ((starRingEnd ℂ) u * sy (kk 5) ↑w * v).re + ((sy (kk 6) ↑w).re + 1e-6) * Complex.normSq v ≤ 0
  have k (m) (c : m < 3) : 0 ≤ fm m w b := by
    obtain ⟨p, q⟩ := h.disc m c w w.2
    --> p : 0 < qa m ↑w;  q : (fm m (↑w) 1 - fm m (↑w) (-1)) ^ 2 ≤ 16 * qa m ↑w * fm m (↑w) 0
    have : fm m w b = qa m w * b ^ 2 + (fm m w 1 - fm m w (-1)) / 2 * b + fm m w 0 := by simp only [qa, fm]; split_ifs <;> ring
    refine nonneg_of_mul_nonneg_left ?_ p
    --> ⊢ 0 ≤ fm m (↑w) b * qa m ↑w
    rw [this]; /-> ⊢ 0 ≤ (qa m ↑w * b ^ 2 + (fm m (↑w) 1 - fm m (↑w) (-1)) / 2 * b + fm m (↑w) 0) * qa m ↑w -/ linarith [sq_nonneg (4 * qa m w * b + (fm m w 1 - fm m w (-1)))]
  have k (m) (c) := (mul_nonneg (abs_nonneg (lam m w)) (mul_nonneg (sub_nonneg.2 l) (sub_nonneg.2 u))).trans (sub_nonneg.1 (k m c))
  have a := k 0 (by simp); have c := k 1 (by simp); have d := k 2 (by simp)
  simp at a c d
  --> a : 1 ≤ (sr 2 ↑w + b * sr 3 ↑w) * (sr 2 ↑w + b * sr 3 ↑w) + (sm 2 ↑w + b * sm 3 ↑w) * (sm 2 ↑w + b * sm 3 ↑w)
  --> c : (sr 0 ↑w + b * sr 1 ↑w) * (sr 0 ↑w + b * sr 1 ↑w) + (sm 0 ↑w + b * sm 1 ↑w) * (sm 0 ↑w + b * sm 1 ↑w) ≤ rho ^ 2 * ((sr 2 ↑w + b * sr 3 ↑w) * (sr 2 ↑w + b * sr 3 ↑w) + (sm 2 ↑w + b * sm 3 ↑w) * (sm 2 ↑w + b * sm 3 ↑w))
  rintro _ _ rfl rfl; simp [Complex.normSq, sr_eq, sm_eq]; exact ⟨a, c, by linarith⟩⟩
lemma P_eq (m s) : (DD h).P m s = mx (P m s) := by
  ext i j; rw [Dual.P, DS, mul_assoc, Matrix.add_apply, diagonal_mul, mx_app, P, Pb, sum_range]; /-> i j : Tm  ⊢ nc ((DD h).k (m + 1)) i j + hs (↑s / 2 ^ ↑i) * (shf * nc ((DD h).k m)) i j = Numerics.nc (m + 1) ↑i ↑j + Numerics.hs (↑s / 2 ^ ↑i % 2) * ∑ i_1, (if ↑i ≤ ↑i_1 then dl (↑i_1 - ↑i) 1 else -dl (16 + ↑i_1 - ↑i) 1) * Numerics.nc m ↑i_1 ↑j -/ rfl
lemma detP (s) : ((DD h).P 0 s).det = dP s := by
  rw [P_eq]; /-> ⊢ det (mx (P 0 ↑s)) = dP ↑s -/ exact det_lu (g := det0.g _) (h.loc s s.2).1.ne' fun _ _ => by rw [det0.g]
lemma orbit (s : Om) : ∃ (t : Om) (l : Tm), s0 s = t ∧ rep 0 t = rep 0 s ∧ rep 1 s = l ∧ DS s = cjg l (DS t) ∧ ∀ σ, mx (A (fl σ s)) = cjg l (mx (A (fl σ t))) := by
  obtain ⟨-, a, b, c, d, e⟩ := h.cov.2 s s.2
  --> a : rep 1 ↑s < 16;  b : s0 ↑s < NS;  c : rep 0 (s0 ↑s) = rep 0 ↑s
  --> d : ∀ i < 16, ↑s / 2 ^ i % 2 = s0 ↑s / 2 ^ ri (↑s) i % 2
  --> e : s0 ↑s = ↑s ∧ rep 1 ↑s = 0 ∨ ∀ o < 2, ∀ i < 16, ∀ j < 16, A (Numerics.fl o ↑s) i j = A (Numerics.fl o (s0 ↑s)) (ri (↑s) i) (ri (↑s) j) * sz (↑s) i j
  refine ⟨⟨_, b⟩, ⟨_, a⟩, rfl, c, rfl, ?_, fun σ => ?_⟩
  --> ⊢ DS s = (cjg ⟨rep 1 ↑s, a⟩) (DS ⟨s0 ↑s, b⟩)
  · rw [DS, DS, map_mul, shf, cjg_nc]; congr 1; ext i j; rw [cjg_eq, nd1_cj]; /-> i j : Tm  ⊢ diagonal (fun i => hs (↑s / 2 ^ ↑i)) i j = diagonal (fun i => hs (↑⟨s0 ↑s, b⟩ / 2 ^ ↑i)) (i + ⟨rep 1 ↑s, a⟩) (j + ⟨rep 1 ↑s, a⟩) * if (↑i + ↑⟨rep 1 ↑s, a⟩) / 16 = (↑j + ↑⟨rep 1 ↑s, a⟩) / 16 then 1 else -1 -/ by_cases k : i = j <;> simp [k, hs, d, ri, Fin.val_add]
  --> σ : Fin 2  ⊢ mx (A ↑(fl σ s)) = (cjg ⟨rep 1 ↑s, a⟩) (mx (A ↑(fl σ ⟨s0 ↑s, b⟩)))
  ext i j; rw [cjg_eq, nd1_cj, fl_eq, fl_eq]; rcases e with e | e; simp [e, Nat.div_eq_of_lt]; /-> i j : Tm;  e : ∀ o < 2, ∀ i < 16, ∀ j < 16, A (Numerics.fl o ↑s) i j = A (Numerics.fl o (s0 ↑s)) (ri (↑s) i) (ri (↑s) j) * sz (↑s) i j  ⊢ mx (A (Numerics.fl ↑σ ↑s)) i j = mx (A (Numerics.fl ↑σ ↑⟨s0 ↑s, b⟩)) (i + ⟨rep 1 ↑s, a⟩) (j + ⟨rep 1 ↑s, a⟩) * if (↑i + ↑⟨rep 1 ↑s, a⟩) / 16 = (↑j + ↑⟨rep 1 ↑s, a⟩) / 16 then 1 else -1 -/ exact e σ σ.2 i i.2 j j.2
lemma norm_A (s : Om) : ‖mx (A s)‖ ≤ na s := by
  obtain ⟨t, l, p, q, -, -, e⟩ := orbit h s
  --> t : Om;  l : Tm;  p : s0 ↑s = ↑t;  q : rep 0 ↑t = rep 0 ↑s
  --> e : ∀ (σ : Fin 2), mx (A ↑(fl σ s)) = (cjg l) (mx (A ↑(fl σ t)))
  obtain ⟨-, -, -, -, -, a, -, b | b⟩ := h.loc t t.2; /-> a : 0 ≤ na ↑t;  b : s0 ↑t ≠ ↑t -/ exact (b (by rwa [s0, q])).elim
  --> a : 0 ≤ na ↑t
  --> b : (psd 16 fun i j => na ↑t ^ 2 * dl i j - AA (↑t) i j) ∧ (psd 16 fun i j => PP (↑t / 2 ^ i % 2) (↑t / 2 ^ j % 2) i j - ∑ l ∈ range 16, Rs (↑t) i l * Rs (↑t) j l) ∧ psd (16 + 16) fun i j => lmi (↑t) i j
  replace e : mx (A s) = nd1 l * mx (A t) * (nd1 l)ᵀ := e 0
  have n := norm_orth (mul_eq_one_comm.1 (nd1_o l))
  --> n : ‖nd1 ↑l‖ ≤ 1
  grw [e, norm3 n ((ps_of b.1 fun i j => by simp [dl_eq, mul_apply, AA, sum_range]).norm (A := mx (A t)) a) ((norm_tr _).trans_le n)]; /-> ⊢ 1 * na ↑t * 1 ≤ na ↑s -/ simp [na, q]
lemma loc0 (s : Om) (z : s0 s = s) : (DD h).Loc s (mx (A s)) (nn s) := by
  obtain ⟨a, b, c, -, -, -, d, e | ⟨-, e, f⟩⟩ := h.loc s s.2; /-> a : 0 < dP ↑s;  b : 0 < nn ↑s;  c : nn ↑s ≤ 1300;  d : na ↑s ≤ 3;  e : s0 ↑s ≠ ↑s -/ exact (e z).elim
  --> a : 0 < dP ↑s;  b : 0 < nn ↑s;  c : nn ↑s ≤ 1300;  d : na ↑s ≤ 3
  --> e : psd 16 fun i j => PP (↑s / 2 ^ i % 2) (↑s / 2 ^ j % 2) i j - ∑ l ∈ range 16, Rs (↑s) i l * Rs (↑s) j l
  --> f : psd (16 + 16) fun i j => lmi (↑s) i j
  refine ⟨by rw [detP]; exact a.ne', ps_of e fun i j => ?_, (norm_A h s).trans d, b, c, fun u v => ?_⟩
  --> i j : Tm
  --> ⊢ (1e-24 • ((DD h).P 0 s * ((DD h).P 0 s)ᵀ) - ((DD h).P 2 s - (DD h).P 0 s * mx (A ↑s)) * ((DD h).P 2 s - (DD h).P 0 s * mx (A ↑s))ᵀ) i j = PP (↑s / 2 ^ ↑i % 2) (↑s / 2 ^ ↑j % 2) ↑i ↑j - ∑ l ∈ range 16, Rs (↑s) (↑i) l * Rs (↑s) (↑j) l
  · simp [P_eq, mul_apply, PP, Rs, z, P, sum_range, -transpose_mul]
  --> u v : Tm → ℝ
  --> ⊢ 0 ≤ u ⬝ᵥ (nc ((DD h).k 4) + nn ↑s • ((mx (A ↑s))ᵀ * mx (A ↑s)) - (nn ↑s)⁻¹ • 1) *ᵥ u + u ⬝ᵥ (nc ((DD h).k 5) - (2 * nn ↑s) • (mx (A ↑s))ᵀ) *ᵥ v + v ⬝ᵥ (nc ((DD h).k 6) + nn ↑s • 1) *ᵥ v
  refine (f fun i => if i < 16 then ext0 u i else ext0 v (i - 16)).trans_eq ?_
  --> ⊢ (∑ i ∈ range (16 + 16), ∑ j ∈ range (16 + 16), (if i < 16 then ext0 u i else ext0 v (i - 16)) * (fun i j => lmi (↑s) i j) i j * if j < 16 then ext0 u j else ext0 v (j - 16)) = …
  simp only [sum_range_add]
  simp [sum_range, lmi, sum_add_distrib, dotProduct, mulVec, mul_sum, mul_assoc, DD, nc_eq, dl_eq, dl, mul_apply, AA, ite_div]
lemma loc (s) : (DD h).Loc s (mx (A s)) (nn s) := by
  obtain ⟨t, l, p, q, -, d, e⟩ := orbit h s
  --> t : Om;  l : Tm;  p : s0 ↑s = ↑t;  q : rep 0 ↑t = rep 0 ↑s;  d : DS s = (cjg l) (DS t)
  --> e : ∀ (σ : Fin 2), mx (A ↑(fl σ s)) = (cjg l) (mx (A ↑(fl σ t)))
  have k := loc0 h t (by rwa [s0, q]); rw [nn, q, ← nn] at k
  --> k : (DD h).Loc t (mx (A ↑t)) (nn ↑s)
  replace e : mx (A s) = cjg l (mx (A t)) := e 0
  refine ⟨by rw [detP]; exact (h.loc s s.2).1.ne', ?_, (norm_A h s).trans (h.loc s s.2).2.2.2.2.2.2.1, k.n0, k.n1, fun u v => ?_⟩
  --> ⊢ Ps (1e-24 • ((DD h).P 0 s * ((DD h).P 0 s)ᵀ) - ((DD h).P 2 s - (DD h).P 0 s * mx (A ↑s)) * ((DD h).P 2 s - (DD h).P 0 s * mx (A ↑s))ᵀ)
  · have := k.res.cj (nd1 l); rw [← cjg_eq] at this
    --> this : Ps ((cjg l) (1e-24 • ((DD h).P 0 t * ((DD h).P 0 t)ᵀ) - ((DD h).P 2 t - (DD h).P 0 t * mx (A ↑t)) * ((DD h).P 2 t - (DD h).P 0 t * mx (A ↑t))ᵀ))
    simpa only [Dual.P, map_sub, map_add, map_mul, map_smul, cjg_tr, cjg_nc, d, e] using this
  --> u v : Tm → ℝ
  --> ⊢ 0 ≤ u ⬝ᵥ (nc ((DD h).k 4) + nn ↑s • ((mx (A ↑s))ᵀ * mx (A ↑s)) - (nn ↑s)⁻¹ • 1) *ᵥ u + u ⬝ᵥ (nc ((DD h).k 5) - (2 * nn ↑s) • (mx (A ↑s))ᵀ) *ᵥ v + v ⬝ᵥ (nc ((DD h).k 6) + nn ↑s • 1) *ᵥ v
  have c (M u v) : ((nd1 l)ᵀ *ᵥ u) ⬝ᵥ M *ᵥ (nd1 l)ᵀ *ᵥ v = u ⬝ᵥ cjg l M *ᵥ v := by simp only [cjg_eq, ← mulVec_mulVec, ← dot_tr, transpose_transpose]
  simpa only [c, map_one, map_sub, map_add, map_mul, map_smul, cjg_tr, cjg_nc, e] using k.lmi ((nd1 l)ᵀ *ᵥ u) ((nd1 l)ᵀ *ᵥ v)
lemma zz0 : 0 < Numerics.zz := by
  rw [Numerics.zz, sum_NS]; /-> ⊢ 0 < ∑ s, dP ↑s * dP (Numerics.fl 1 ↑s) -/ exact sum_pos (fun s _ => mul_pos (h.loc s s.2).1 (h.loc _ s.rev.2).1) univ_nonempty
def PR : Pr Om := ⟨fun s => wt s, fun s => (div_pos (mul_pos (h.loc s s.2).1 (h.loc _ s.rev.2).1) (zz0 h)).le, by
  --> ⊢ ∑ s, wt ↑s = 1
  rw [← sum_NS]; simp only [wt, ← sum_div]; /-> ⊢ (∑ i ∈ range NS, dP i * dP (Numerics.fl 1 i)) / Numerics.zz = 1 -/ rw [← Numerics.zz, div_self (zz0 h).ne']⟩
lemma meanA (σ i j) : ∑ s : Om, wt s * A (fl σ s) i j = 0 := by
  rw [sum_fl σ (A · i j)]; simp only [A, mul_sub, sum_sub_distrib, ← sum_mul]
  --> ⊢ (∑ x, wt ↑x * A0 (↑x) i j - ∑ x, wt ↑x * if ↑x % 257 = 0 then Am i j / wz else 0) = 0
  simp only [← boole_mul _ (_ / wz), ← mul_assoc, ← sum_mul]
  --> ⊢ ∑ x, wt ↑x * A0 (↑x) i j - (∑ i, wt ↑i * if ↑i % 257 = 0 then 1 else 0) * (Am i j / wz) = 0
  rw [show ∑ s : Om, wt s * (if s.1 % 257 = 0 then 1 else 0) = wz by rw [wz, sum_NS]; rfl, mul_div_cancel₀ _ h.cov.1.ne', Am, sum_NS, sub_self]
lemma tau_le {x c : ℝ} (l : |x| ≤ c) : |tau * x| ≤ c / 16 := by
  rw [abs_mul, abs_of_pos (by norm_num [tau]), tau]; /-> ⊢ 0.9994726 / 16 * |x| ≤ c / 16 -/ linarith [abs_nonneg x]
lemma grid {y : ℝ} (l : |y| ≤ 6) : ∃ r, |r - (hp nod cof KD).eval y| ≤ te ∧ |(DD h).g (Real.exp (tau * y))| = Real.exp r := by
  have n0 := h.c0.2.2
  --> n0 : 200000 ≤ NG
  have h0 : 0 < hh := by unfold hh; /-> ⊢ 0 < 6 / ↑NG -/ positivity
  obtain ⟨x, a, b⟩ : ∃ x, |y - x| ≤ hh ∧ cell x ≤ te := by
    rw [abs_le] at l
    --> l : -6 ≤ y ∧ y ≤ 6
    have a := Nat.floor_le (a := (y + 6) / (2 * hh)) (div_nonneg (by linarith) (by linarith))
    --> a : ↑⌊(y + 6) / (2 * hh)⌋₊ ≤ (y + 6) / (2 * hh)
    have b := Nat.lt_floor_add_one ((y + 6) / (2 * hh))
    --> b : (y + 6) / (2 * hh) < ↑⌊(y + 6) / (2 * hh)⌋₊ + 1
    generalize ⌊(y + 6) / (2 * hh)⌋₊ = i at a b
    --> i : ℕ;  a : ↑i ≤ (y + 6) / (2 * hh);  b : (y + 6) / (2 * hh) < ↑i + 1
    refine ⟨_, ?_, h.grid i (Nat.lt_succ_of_le (Nat.cast_le.1 (a.trans ?_)))⟩
    --> ⊢ |y - ((2 * ↑i + 1) * hh - 6)| ≤ hh
    · field_simp at a b; rw [abs_le]; /-> a : ↑i * 2 * hh ≤ y + 6;  b : y + 6 < 2 * hh * (↑i + 1)  ⊢ -hh ≤ y - ((2 * ↑i + 1) * hh - 6) ∧ y - ((2 * ↑i + 1) * hh - 6) ≤ hh -/ constructor <;> linarith
    --> ⊢ (y + 6) / (2 * hh) ≤ ↑NG
    · unfold hh; field_simp; /-> ⊢ y + 6 ≤ 6 * 2 -/ linarith
  have ho (k) : |(hp nod cof k).eval y - cell.ho x k - cell.hd x k * (y - x)| ≤ cell.er x k := by
    induction k with rw [cell.er, cell.ho, cell.hd] <;> simp [hp]
    | succ k ih =>
      --> ih : |Polynomial.eval y (hp nod cof k) - cell.ho x k - cell.hd x k * (y - x)| ≤ cell.er x k
      --> ⊢ |Polynomial.eval y (hp nod cof k) * y - nod k * Polynomial.eval y (hp nod cof k) - cell.ho x k * (x - nod k) - (cell.hd x k * (x - nod k) + cell.ho x k) * (y - x)| ≤ cell.er x k * (|x - nod k| + hh) + |cell.hd x k| * (hh * hh)
      refine le_of_eq_of_le (congr_arg abs ?_) (norm_add_le_of_le (norm_mul_le_of_le (α := ℝ) ih (norm_add_le_of_le (a₁ := x - nod k) le_rfl a)) (norm_mul_le_of_le (a₁ := cell.hd x k) le_rfl (norm_mul_le_of_le a a))); /-> ⊢ … = (Polynomial.eval y (hp nod cof k) - cell.ho x k - cell.hd x k * (y - x)) * (x - nod k + (y - x)) + cell.hd x k * ((y - x) * (y - x)) -/ ring
  let r (y : ℝ) (w : Tm) := ‖sy (kk 2) w + Real.exp (tau * y) * sy (kk 3) w‖
  have r1 (y w) : 1 ≤ r y w := by
    obtain ⟨a, b⟩ := h.low w w.2
    --> a : 0 < sr 3 ↑w ^ 2 + sm 3 ↑w ^ 2
    --> b : sr 3 ↑w ^ 2 + sm 3 ↑w ^ 2 ≤ (sr 2 ↑w * sm 3 ↑w - sm 2 ↑w * sr 3 ↑w) ^ 2
    simp only [r]; generalize Real.exp _ = z
    --> z : ℝ  ⊢ 1 ≤ ‖sy (kk 2) ↑w + ↑z * sy (kk 3) ↑w‖
    simp [Complex.norm_eq_sqrt_sq_add_sq, sr_eq, sm_eq]
    --> ⊢ 1 ≤ (sr 2 ↑w + z * sr 3 ↑w) ^ 2 + (sm 2 ↑w + z * sm 3 ↑w) ^ 2
    refine le_of_mul_le_mul_right ?_ a
    --> ⊢ 1 * (sr 3 ↑w ^ 2 + sm 3 ↑w ^ 2) ≤ ((sr 2 ↑w + z * sr 3 ↑w) ^ 2 + (sm 2 ↑w + z * sm 3 ↑w) ^ 2) * (sr 3 ↑w ^ 2 + sm 3 ↑w ^ 2)
    linarith [sq_nonneg ((sr 2 w + z * sr 3 w) * sr 3 w + (sm 2 w + z * sm 3 w) * sm 3 w)]
  have r0 (y w) := one_pos.trans_le (r1 y w)
  --> r0 : ∀ (y : ℝ) (w : Tm), 0 < r y w
  refine ⟨∑ w, Real.log (r y w), ?_, ?_⟩; swap
  --> ⊢ |(DD h).g (Real.exp (tau * y))| = Real.exp (∑ w, Real.log (r y w))
  · simp only [Real.exp_sum, Real.exp_log (r0 _ _)]
    --> ⊢ |(DD h).g (Real.exp (tau * y))| = ∏ x, r y x
    rw [← Real.norm_eq_abs, ← Complex.norm_real]; /-> ⊢ ‖↑((DD h).g (Real.exp (tau * y)))‖ = ∏ x, r y x -/ simp [Dual.g, ← fr_det FF1, fr_nc, ← diagonal_smul, r, DD]
  --> ⊢ |∑ w, Real.log (r y w) - Polynomial.eval y (hp nod cof KD)| ≤ te
  have re (y w) : r2 (tau * y).exp w.1 = r y w ^ 2 := by
    simp only [r, ← Complex.normSq_eq_norm_sq]; /-> ⊢ r2 (Real.exp (tau * y)) ↑w = Complex.normSq (sy (kk 2) ↑w + ↑(Real.exp (tau * y)) * sy (kk 3) ↑w) -/ simp [r2, Complex.normSq, sq, sr_eq, sm_eq, -Complex.ofReal_exp]
  have t : |tau * (y - x)| ≤ 2e-6 := by grw [tau_le h a, hh, ← n0] <;> norm_num
  have k {a b u p q : ℝ} (c : |a| ≤ 20 ∧ |b| ≤ 100) (t : |u| ≤ 2e-6) (p0 : 0 < p) (q0 : 0 < q) (e : q ^ 2 / p ^ 2 = 1 + (a * (u.exp - 1) + b * (u.exp - 1) ^ 2)) : |2 * q.log - (p ^ 2).log - a * u| ≤ 5e-9 := by
    clear * - c t p0 q0 e
    have f := Real.abs_exp_sub_one_sub_id_le (x := u) (by linarith); grw [← sq_abs, t] at f; generalize u.exp - 1 = v at *
    --> v : ℝ;  e : q ^ 2 / p ^ 2 = 1 + (a * v + b * v ^ 2);  f : |v - u| ≤ 2e-6 ^ 2
    have g : |v| ≤ 2.1e-6 := by linarith [abs_sub_abs_le_abs_sub v u]
    have i : |a * (v - u) + b * v ^ 2| ≤ 1e-9 ∧ |-(a * v + b * v ^ 2)| ≤ 4.3e-5 := by
      grw [abs_neg, abs_add_le, abs_add_le]; simp only [abs_mul, abs_pow]; grw [c.1, c.2, f, g]; /-> ⊢ 20 * 2e-6 ^ 2 + 100 * 21e-7 ^ 2 ≤ 1e-9 ∧ 20 * 21e-7 + 100 * 21e-7 ^ 2 ≤ 43e-6 -/ norm_num
    have j := (Real.abs_log_sub_add_sum_range_le (i.2.trans_lt (by norm_num)) 1).trans (c := 4e-9) (by have := abs_nonneg (-(a * v + b * v ^ 2)); replace i := i.2; clear * - i this; /-> this : 0 ≤ |(-(a * v + b * v ^ 2))|;  i : |(-(a * v + b * v ^ 2))| ≤ 43e-6  ⊢ |(-(a * v + b * v ^ 2))| ^ (1 + 1) / (1 - |(-(a * v + b * v ^ 2))|) ≤ 4e-9 -/ rw [div_le_iff₀] <;> nlinarith)
    --> j : |∑ i ∈ range 1, (-(a * v + b * v ^ 2)) ^ (i + 1) / (↑i + 1) + Real.log (1 - -(a * v + b * v ^ 2))| ≤ 4e-9
    rw [sub_neg_eq_add, ← e, Real.log_div (by positivity) (by positivity)] at j; replace i := i.1
    --> j : |∑ i ∈ range 1, (-(a * v + b * v ^ 2)) ^ (i + 1) / (↑i + 1) + (Real.log (q ^ 2) - Real.log (p ^ 2))| ≤ 4e-9
    --> i : |a * (v - u) + b * v ^ 2| ≤ 1e-9
    simp [abs_le] at i j ⊢; /-> i : -1e-9 ≤ a * (v - u) + b * v ^ 2 ∧ a * (v - u) + b * v ^ 2 ≤ 1e-9;  j : -4e-9 ≤ -(b * v ^ 2) + -(a * v) + (2 * Real.log q - 2 * Real.log p) ∧ -(b * v ^ 2) + -(a * v) + (2 * Real.log q - 2 * Real.log p) ≤ 4e-9  ⊢ a * u ≤ 2 * Real.log q - 2 * Real.log p + 5e-9 ∧ 2 * Real.log q ≤ 5e-9 + a * u + 2 * Real.log p -/ constructor <;> linarith
  simp only [cell, sum_range] at b; split_ifs at b with c; /-> c : (∑ i, if |2 * Real.exp (tau * x) * (sr 2 ↑i * sr 3 ↑i + sm 2 ↑i * sm 3 ↑i + Real.exp (tau * x) * (sr 3 ↑i ^ 2 + sm 3 ↑i ^ 2)) / r2 (Real.exp (tau * x)) ↑i| ≤ 20 ∧ |Real.exp (tau * x) ^ 2 * (sr 3 ↑i ^ 2 + sm 3 ↑i ^ 2) / r2 (Real.exp (tau * x)) ↑i| ≤ 100 then 0 else 1) ≠ 0;  b : te + 1 ≤ te -/ linarith
  --> c : ¬(∑ i, if |2 * Real.exp (tau * x) * (sr 2 ↑i * sr 3 ↑i + sm 2 ↑i * sm 3 ↑i + Real.exp (tau * x) * (sr 3 ↑i ^ 2 + sm 3 ↑i ^ 2)) / r2 (Real.exp (tau * x)) ↑i| ≤ 20 ∧ |Real.exp (tau * x) ^ 2 * (sr 3 ↑i ^ 2 + sm 3 ↑i ^ 2) / r2 (Real.exp (tau * x)) ↑i| ≤ 100 then 0 else 1) ≠ 0
  --> b : |(∑ i, Real.log (r2 (Real.exp (tau * x)) ↑i)) / 2 - cell.ho x KD| + |(∑ i, 2 * Real.exp (tau * x) * (sr 2 ↑i * sr 3 ↑i + sm 2 ↑i * sm 3 ↑i + Real.exp (tau * x) * (sr 3 ↑i ^ 2 + sm 3 ↑i ^ 2)) / r2 (Real.exp (tau * x)) ↑i) * tau / 2 - cell.hd x KD| * hh + cell.er x KD + 4e-8 ≤ te
  simp only [not_not, sum_eq_zero_iff, ite_eq_left_iff, one_ne_zero, imp_false] at c
  --> c : ∀ i ∈ univ, …
  have s := norm_sum_le_of_le (E := ℝ) _ fun w m => k (c w m) t (r0 x w) (r0 y w) (by
    --> w : Tm;  m : w ∈ univ
    --> ⊢ r y w ^ 2 / r x w ^ 2 = 1 + (2 * Real.exp (tau * x) * (sr 2 ↑w * sr 3 ↑w + sm 2 ↑w * sm 3 ↑w + Real.exp (tau * x) * (sr 3 ↑w ^ 2 + sm 3 ↑w ^ 2)) / r2 (Real.exp (tau * x)) ↑w * (Real.exp (tau * (y - x)) - 1) + Real.exp (tau * x) ^ 2 * (sr 3 ↑w ^ 2 + sm 3 ↑w ^ 2) / r2 (Real.exp (tau * x)) ↑w * (Real.exp (tau * (y - x)) - 1) ^ 2)
    have := pow_pos (r0 x w) 2; simp only [← re, mul_sub tau, Real.exp_sub] at this ⊢; clear * - this; field_simp; simp only [r2]; /-> this : 0 < r2 (Real.exp (tau * x)) ↑w  ⊢ (sr 2 ↑w + Real.exp (tau * y) * sr 3 ↑w) ^ 2 + (sm 2 ↑w + Real.exp (tau * y) * sm 3 ↑w) ^ 2 = (sr 2 ↑w + Real.exp (tau * x) * sr 3 ↑w) ^ 2 + (sm 2 ↑w + Real.exp (tau * x) * sm 3 ↑w) ^ 2 + (Real.exp (tau * y) - Real.exp (tau * x)) * (2 * … + (sr 3 ↑w ^ 2 + sm 3 ↑w ^ 2) * (Real.exp (tau * y) - Real.exp (tau * x))) -/ ring)
  --> s : ‖∑ b, (2 * Real.log (r y b) - Real.log (r x b ^ 2) - 2 * Real.exp (tau * x) * (sr 2 ↑b * sr 3 ↑b + sm 2 ↑b * sm 3 ↑b + Real.exp (tau * x) * (sr 3 ↑b ^ 2 + sm 3 ↑b ^ 2)) / r2 (Real.exp (tau * x)) ↑b * (tau * (y - x)))‖ ≤ ∑ b, 5e-9
  simp only [sum_sub_distrib, ← sum_mul, ← mul_sum, sum_const, card_fin, nsmul_eq_mul, Real.norm_eq_abs] at s
  --> s : |2 * ∑ i, Real.log (r y i) - ∑ x_1, Real.log (r x x_1 ^ 2) - (∑ i, 2 * Real.exp (tau * x) * (sr 2 ↑i * sr 3 ↑i + sm 2 ↑i * sm 3 ↑i + Real.exp (tau * x) * (sr 3 ↑i ^ 2 + sm 3 ↑i ^ 2)) / r2 (Real.exp (tau * x)) ↑i) * (tau * (y - x))| ≤ ↑16 * 5e-9
  grw [← ho, ← a, ← abs_mul] at b; simp only [re] at s b; clear * - s b; clear_value r
  --> s : |… - (∑ x_1, 2 * Real.exp (tau * x) * (sr 2 ↑x_1 * sr 3 ↑x_1 + sm 2 ↑x_1 * sm 3 ↑x_1 + Real.exp (tau * x) * (sr 3 ↑x_1 ^ 2 + sm 3 ↑x_1 ^ 2)) / r x x_1 ^ 2) * (tau * (y - x))| ≤ ↑16 * 5e-9
  --> b : |(∑ x_1, Real.log (r x x_1 ^ 2)) / 2 - cell.ho x KD| + |((∑ x_1, 2 * Real.exp (tau * x) * (sr 2 ↑x_1 * sr 3 ↑x_1 + sm 2 ↑x_1 * sm 3 ↑x_1 + Real.exp (tau * x) * (sr 3 ↑x_1 ^ 2 + sm 3 ↑x_1 ^ 2)) / r x x_1 ^ 2) * tau / 2 - cell.hd x KD) * (y - x)| + |Polynomial.eval y (hp nod cof KD) - cell.ho x KD - cell.hd x KD * (y - x)| + 4e-8 ≤ te
  have k {a b c e : ℝ} (h : |a| + |b| + |c| + e ≤ te) : |a + b - c| ≤ te - e := by linarith [abs_sub (a + b) c, abs_add_le a b]
  replace b := k b; push_cast [abs_le] at s b ⊢; constructor <;> linarith
include hL
lemma resid : ‖WW θ * (DD h).K 2 (bb θ) - (DD h).K 0 (bb θ)‖ ≤ 1e-12 := by
  have e (i) : big θ (fun j => tm L (G i j)) = WW θ * nc (kk (i + 2)) ⊗ₖ 1 - nc (kk i) ⊗ₖ 1 := by
    rw [WW, big_aff, big]; sumc j; congr 2
    --> j : Tm;  x✝ : j ∈ univ  ⊢ (tm L) (G i ↑j) = ∑ l, nc (kk (i + 2)) l j • (tm L) (W ↑l) - kk i ↑j • 1
    simp only [← tm_d0, ← map_smul, ← map_sum, ← map_sub]; congr 1; ext a b c
    --> a b c : ℕ  ⊢ G i (↑j) a b c = (∑ x, nc (kk (i + 2)) x j • W ↑x - kk i ↑j • d0) a b c
    simp [G, sum_range, nc_eq]; split_ifs with l; simp [bxW _ _ _ _ l, d0, show 1 ≤ a + b + c by omega]; /-> l : ¬70 ≤ a + b + c  ⊢ ∑ i_1, Numerics.nc (i + 2) ↑i_1 ↑j * W (↑i_1) a b c - kk i ↑j * Numerics.d0 a b c = ∑ i_1, Numerics.nc (i + 2) ↑i_1 ↑j * W (↑i_1) a b c - kk i ↑j * d0 a b c -/ rfl
  have : WW θ * (DD h).K 2 (bb θ) - (DD h).K 0 (bb θ) = big θ fun j => tm L (G 0 j) + tm L (G 1 j) * NormedSpace.exp (tau • adj L) := by
    trans big θ (fun j => tm L (G 0 j)) + big θ (fun j => tm L (G 1 j)) * 1 ⊗ₖ bb θ
    --> ⊢ … = (big θ fun j => (tm L) (G 0 j)) + (big θ fun j => (tm L) (G 1 j)) * kroneckerMap (fun x1 x2 => x1 * x2) 1 (bb θ)
    · simp [e, Dual.K, DD, mul_add, sub_mul, mul_assoc, ← mul_kronecker_mul]; abel
    --> ⊢ (big θ fun j => (tm L) (G 0 j)) + (big θ fun j => (tm L) (G 1 j)) * kroneckerMap (fun x1 x2 => x1 * x2) 1 (bb θ) = …
    · simp [big, sum_mul, ← mul_kronecker_mul, kronecker_add, sum_add_distrib, bb]
  rw [this]; refine (norm_big ..).trans (le_trans ?_ h.res); sumle j
  --> j : ℕ;  x✝ : j ∈ range 16
  --> ⊢ ‖(tm L) (G 0 j) + (tm L) (G 1 j) * NormedSpace.exp (tau • adj L)‖ ≤ ∑ a ∈ range 84, Numerics.mu a * ∑ b ∈ range 84, Numerics.mu b * ∑ c ∈ range 84, Numerics.mu c * |G 0 j a b c + H1 j 14 a b c| + (∑ a ∈ range 70, Numerics.mu a * ∑ b ∈ range 70, Numerics.mu b * ∑ c ∈ range 70, Numerics.mu c * |G 1 j a b c|) * 2e-17
  have H : Hor 70 (G 1 j) 0 tay (H1 j) := fun _ _ _ _ => by rw [H1]; rfl
  have t := tm_hor hL H (bxG 1 j) 14 (by simp)
  --> t : (tm L) (H1 j 14) = (tm L) (G 1 j) * (Polynomial.aeval (adj L)) (hp 0 tay 14)
  rw [show (hp 0 tay 14).aeval (adj L) = _ from hp_tay tau] at t
  --> t : (tm L) (H1 j 14) = (tm L) (G 1 j) * ∑ k ∈ range (13 + 1), (↑k.factorial)⁻¹ • (tau • adj L) ^ k
  have x := exp_taylor (a := tau • adj L) (c := 0.375) (by grw [norm_smul, norm_adj]; norm_num [tau]) 13
  --> x : ‖NormedSpace.exp (tau • adj L) - ∑ k ∈ range (13 + 1), (↑k.factorial)⁻¹ • (tau • adj L) ^ k‖ ≤ Real.exp 0.375 - ∑ k ∈ range (13 + 1), 0.375 ^ k / ↑k.factorial
  refine le_of_eq_of_le ?_ (norm_add_le_of_le (norm_tm hL (R := 84) (f := G 0 j + H1 j 14) (by simp) fun a b c l => ?_)
    (norm_mul_le_of_le (norm_tm hL (by simp) (bxG 1 j)) (x.trans ((le_of_abs_le (Real.exp_bound ?_ ?_)).trans ?_))))
  --> ⊢ … = ‖(tm L) (G 0 j + H1 j 14) + (tm L) (G 1 j) * (NormedSpace.exp (tau • adj L) - ∑ k ∈ range (13 + 1), (↑k.factorial)⁻¹ • (tau • adj L) ^ k)‖
  · rw [map_add, t, mul_sub, add_add_sub_cancel]
  --> a b c : ℕ;  l : 84 ≤ a + b + c  ⊢ (G 0 j + H1 j 14) a b c = 0
  · simp [H.bx 14 _ _ _ l, bxG 0 j a b c (by omega)]
  --> ⊢ |0.375| ≤ 1
  all_goals norm_num [Nat.factorial]
lemma glob : (DD h).Glob (bb θ) (WW θ) ∧ ∃ r, |r| ≤ Fintype.card (Site L) * te ∧ ((DD h).K 2 (bb θ)).det = Real.exp (r + Fintype.card (Site L) * H2 0 KD 0 0 0) ^ 2 := by
  obtain ⟨U, d, a, b, c, e⟩ := ex_eig θ tau
  --> U : Mat (Site L × Fin 2);  d : Site L → ℝ;  a : Uᵀ * U = 1
  --> b : Uᵀ * (spn θ) (NormedSpace.exp (tau • adj L)) * U = diagonal fun y => Real.exp (tau * d y.1)
  --> c : ∀ (x : Site L), |d x| ≤ 6
  --> e : ∀ (p : Polynomial ℝ), trace ((Polynomial.aeval (adj L)) p) = ∑ x, Polynomial.eval (d x) p
  obtain ⟨g, k⟩ := (DD h).glob a b (fun y => by simp only [Real.exp_le_exp, ← abs_le]; linarith [tau_le h (c y.1)]) (resid h hL θ)
  --> g : (DD h).Glob ((spn θ) (NormedSpace.exp (tau • adj L))) (WW θ)
  --> k : det ((DD h).K 2 ((spn θ) (NormedSpace.exp (tau • adj L)))) = ∏ y, (DD h).g (Real.exp (tau * d y.1))
  choose r r1 r2 using fun x => grid h (c x)
  --> r : Site L → ℝ;  r1 : ∀ (x : Site L), |r x - Polynomial.eval (d x) (hp nod cof KD)| ≤ te
  --> r2 : ∀ (x : Site L), |(DD h).g (Real.exp (tau * d x))| = Real.exp (r x)
  refine ⟨g, _, (abs_sum_le_sum_abs _ univ).trans ((sum_le_sum fun x _ => r1 x).trans (by simp)), k.trans ?_⟩
  --> ⊢ ∏ y, (DD h).g (Real.exp (tau * d y.1)) = Real.exp (∑ i, (r i - Polynomial.eval (d i) (hp nod cof KD)) + …) ^ 2
  have := tm_hor hL (R := 1) (f := d0) (u := nod) (v := cof) (H := H2 0) (fun _ _ _ _ => by rw [H2]; rfl) (fun _ _ _ h => if_pos h) KD (by have := h.kd; /-> this : KD ≤ 90  ⊢ 1 + KD ≤ 99 -/ omega)
  --> this : (tm L) (H2 0 KD) = (tm L) d0 * (Polynomial.aeval (adj L)) (hp nod cof KD)
  rw [tm_d0, one_mul] at this
  --> this : (tm L) (H2 0 KD) = (Polynomial.aeval (adj L)) (hp nod cof KD)
  rw [sum_sub_distrib, ← e, ← this]
  --> ⊢ … = Real.exp (∑ x, r x - trace ((tm L) (H2 0 KD)) + …) ^ 2
  simp [trace, tm_app, ev_zero, Real.exp_sum, ← r2, ← prod_pow, Fintype.prod_prod_type]
def Zd := (PR h).E fun s => (1 - AL s * WW θ).det
theorem common : Zh (bb θ) ≤ Real.exp (Fintype.card (Site L) * (p0 + 2 * te + 1.28e-6)) * Zd h θ ∧
    Real.exp (Fintype.card (Site L) * (p0 - 2 * te - 1.28e-6)) * Zd h θ ≤ Zh (bb θ) := by
  obtain ⟨g, r, r1, r2⟩ := glob h hL θ
  --> g : (DD h).Glob (bb θ) (WW θ);  r : ℝ;  r1 : |r| ≤ ↑(Fintype.card (Site L)) * te
  --> r2 : det ((DD h).K 2 (bb θ)) = Real.exp (r + ↑(Fintype.card (Site L)) * H2 0 KD 0 0 0) ^ 2
  have d0 := h.del0
  --> d0 : 0 < det1 0 ^ 2
  have d : (DD h).Δ.det = det1 0 := by
    refine Eq.trans ?_ (det_lu (M := fun i j => ∑ l ∈ range 16, (Numerics.nc 1 i l * Numerics.nc 2 l j - Numerics.nc 0 i l * Numerics.nc 3 l j)) (g := det1.g _) (sq_pos_iff.1 d0) fun _ _ => by rw [det1.g])
    --> ⊢ det (DD h).Δ = det (mx fun i j => ∑ l ∈ range 16, (Numerics.nc 1 i l * Numerics.nc 2 l j - Numerics.nc 0 i l * Numerics.nc 3 l j))
    congr 1; ext; /-> i✝ j✝ : Tm  ⊢ (DD h).Δ i✝ j✝ = mx (fun i j => …) i✝ j✝ -/ simp [Dual.Δ, DD, mul_apply, sum_range, nc_eq]
  have l (s : Site L → Om) (y : _ × _) := loc h (fl y.2 (s y.1))
  --> l : ∀ (s : Site L → Om) (y : Site L × Fin 2), (DD h).Loc (fl y.2 (s y.1)) (mx (A ↑(fl y.2 (s y.1)))) (nn ↑(fl y.2 (s y.1)))
  choose e e1 e2 using fun s => Dual.reduce g (l s)
  --> e : (Site L → Om) → ℝ;  e1 : ∀ (s : Site L → Om), |e s| ≤ ↑(Fintype.card (Site L × Fin 2)) * 64e-8
  --> e2 : ∀ (s : Site L → Om), (1 - (blockDiagonal fun y => DS (fl y.2 (s y.1))) * kroneckerMap (fun x1 x2 => x1 * x2) 1 (bb θ)).det * det (DD h).Δ ^ Fintype.card (Site L × Fin 2) = (∏ y, det ((DD h).P 0 (fl y.2 (s y.1)))) * ((1 - (blockDiagonal fun y => mx (A ↑(fl y.2 (s y.1)))) * WW θ).det * Real.exp (e s)) * det ((DD h).K 2 (bb θ))
  have p (s) : 0 < (1 - AL s * WW θ).det := det_pos fun t a => (Dual.resolv g (l s) t a).1
  have z := zz0 h
  --> z : 0 < Numerics.zz
  have : Zh (bb θ) = (PR h).E fun s => Real.exp (Fintype.card (Site L) * p0 + 2 * r + e s) * (1 - AL s * WW θ).det := by
    rw [Zh, mul_sum]; sumc s
    --> s : Site L → Om;  x✝ : s ∈ univ
    --> ⊢ (1 / 65536) ^ Fintype.card (Site L) * (1 - (blockDiagonal fun y => DS (fl y.2 (s y.1))) * kroneckerMap (fun x1 x2 => x1 * x2) 1 (bb θ)).det = (∏ i, (PR h).μ (s i)) * (fun s => …) s
    have := e2 s
    --> this : (1 - (blockDiagonal fun y => DS (fl y.2 (s y.1))) * kroneckerMap (fun x1 x2 => x1 * x2) 1 (bb θ)).det * det (DD h).Δ ^ Fintype.card (Site L × Fin 2) = (∏ y, det ((DD h).P 0 (fl y.2 (s y.1)))) * ((1 - (blockDiagonal fun y => mx (A ↑(fl y.2 (s y.1)))) * WW θ).det * Real.exp (e s)) * det ((DD h).K 2 (bb θ))
    rw [d, Fintype.card_prod, Fintype.card_fin, pow_mul', ← eq_div_iff (pow_pos d0 _).ne'] at this
    --> this : … = … / (det1 0 ^ 2) ^ Fintype.card (Site L)
    have w (s) : (PR h).μ s = dP (fl 0 s) * dP (fl 1 s) / Numerics.zz := rfl
    simp only [this, r2, detP, Fintype.prod_prod_type, Fin.prod_univ_two, w, p0, two_mul, Real.exp_add, Real.exp_nat_mul, AL, prod_div_distrib, prod_const, card_univ]
    rw [Real.exp_log (div_pos (div_pos z (Nat.ofNat_pos (n := 65536))) d0)]; simp only [div_pow, one_pow, mul_pow]; field_simp
  simp only [this, Zd, ← Pr.mul]
  --> ⊢ (((PR h).E fun s => Real.exp (↑(Fintype.card (Site L)) * p0 + 2 * r + e s) * (1 - AL s * WW θ).det) ≤ (PR h).E fun s => … * (1 - AL s * WW θ).det) ∧ ((PR h).E fun s => … * (1 - AL s * WW θ).det) ≤ (PR h).E fun s => Real.exp (↑(Fintype.card (Site L)) * p0 + 2 * r + e s) * (1 - AL s * WW θ).det
  constructor <;> refine Pr.mono _ fun s => mul_le_mul_of_nonneg_right (Real.exp_le_exp.2 ?_) (p s).le <;>
    (have := e1 s; rw [Fintype.card_prod, Fintype.card_fin] at this; push_cast [abs_le] at this r1; linarith)
end Hub

end
end

section -- A.Walk
set_option maxHeartbeats 400000
set_option autoImplicit false
noncomputable section
namespace Hub
open Matrix Finset
open scoped Matrix.Norms.L2Operator Kronecker ComplexConjugate
variable {n X Ω : Type} [Fintype n] [DecidableEq n] [Fintype X] [DecidableEq X] [Fintype Ω] [DecidableEq Ω]
lemma hs_mul {W : Mat n} {c} (h : ‖W‖ ≤ c) (Y : Mat n) : ((W * Y)ᵀ * (W * Y)).trace ≤ c ^ 2 * (Yᵀ * Y).trace := by
  rw [trace, trace, mul_sum]; sumle i; /-> i : n;  x✝ : i ∈ univ  ⊢ ((W * Y)ᵀ * (W * Y)).diag i ≤ c ^ 2 * (Yᵀ * Y).diag i -/ exact dot_le h (Y · i)
lemma tr4_le {W C : Mat n} (h : ‖W‖ ≤ 6) (k : ‖C‖ ≤ 1) (Y Z : Mat n) : |(W * Y * (C * Z)).trace| ≤ 3 * ((Zᵀ * Z).trace + (Yᵀ * Y).trace) := by
  have a := hs_mul h Y; have b := hs_mul k Z
  --> a : ((W * Y)ᵀ * (W * Y)).trace ≤ 6 ^ 2 * (Yᵀ * Y).trace
  --> b : ((C * Z)ᵀ * (C * Z)).trace ≤ 1 ^ 2 * (Zᵀ * Z).trace
  generalize W * Y = U at *; generalize C * Z = V at *
  --> U : Matrix n n ℝ;  a : (Uᵀ * U).trace ≤ 6 ^ 2 * (Yᵀ * Y).trace;  V : Matrix n n ℝ
  --> b : (Vᵀ * V).trace ≤ 1 ^ 2 * (Zᵀ * Z).trace
  --> ⊢ |(U * V).trace| ≤ 3 * ((Zᵀ * Z).trace + (Yᵀ * Y).trace)
  have c := tr_amgm U ((6 : ℝ) • V); have d := tr_amgm U ((-6 : ℝ) • V)
  --> c : 2 * (U * 6 • V).trace ≤ (Uᵀ * U).trace + ((6 • V)ᵀ * 6 • V).trace
  --> d : 2 * (U * -6 • V).trace ≤ (Uᵀ * U).trace + ((-6 • V)ᵀ * -6 • V).trace
  simp at c d; rw [abs_le]; /-> c : 2 * (6 * trace (U * V)) ≤ (Uᵀ * U).trace + 6 * (6 * (Vᵀ * V).trace);  d : -(2 * (6 * trace (U * V))) ≤ (Uᵀ * U).trace + 6 * (6 * (Vᵀ * V).trace)  ⊢ -(3 * ((Zᵀ * Z).trace + (Yᵀ * Y).trace)) ≤ (U * V).trace ∧ (U * V).trace ≤ … -/ constructor <;> linarith
def blk (M : Mat (n × X × Fin 2)) (x y : X) : Mat (n × Fin 2) := of fun i j => M (i.1, x, i.2) (j.1, y, j.2)
lemma sum_blk (f : n × X × Fin 2 → ℝ) : ∑ i, f i = ∑ x, ∑ i : n × Fin 2, f (i.1, x, i.2) := by
  simp only [Fintype.sum_prod_type]; /-> ⊢ ∑ x, ∑ x_1, ∑ y, f (x, x_1, y) = ∑ x, ∑ x_1, ∑ x_2, f (x_1, x, x_2) -/ exact sum_comm
lemma blk_mul (M N : Mat (n × X × Fin 2)) (x y) : blk (M * N) x y = ∑ z, blk M x z * blk N z y := by
  ext; rw [Matrix.sum_apply]; /-> i✝ j✝ : n × Fin 2  ⊢ blk (M * N) x y i✝ j✝ = ∑ c, (blk M x c * blk N c y) i✝ j✝ -/ exact sum_blk _
lemma tr_walk {k} (M : Fin (k + 1) → Mat (n × X × Fin 2)) :
    (List.ofFn M).prod.trace = ∑ x : Fin (k + 1) → X, (List.ofFn fun i => blk (M i) (x i) (x (i + 1))).prod.trace := by
  have this (a b) : blk (List.ofFn M).prod a b = ∑ x : Fin k → X, (List.ofFn fun i => blk (M i) (vecCons a x i) (Fin.snoc (α := fun _ => X) x b i)).prod := by
    induction k generalizing a with
    --> M : Fin (0 + 1) → Mat (n × X × Fin 2)
    | zero => simp [Fin.snoc]
    | succ k ih =>
      --> ih : ∀ (M : Fin (k + 1) → Mat (n × X × Fin 2)) (a : X), blk (List.ofFn M).prod a b = ∑ x, (List.ofFn fun i => blk (M i) (vecCons a x i) (Fin.snoc x b i)).prod
      --> M : Fin (k + 1 + 1) → Mat (n × X × Fin 2)
      rw [List.ofFn_succ, List.prod_cons, blk_mul, ← (Fin.consEquiv _).sum_comp, Fintype.sum_prod_type]; sumc
      --> x✝ : x✝¹ ∈ univ
      --> ⊢ blk (M 0) a x✝¹ * blk (List.ofFn fun i => M i.succ).prod x✝¹ b = ∑ y, (List.ofFn fun i => blk (M i) (vecCons a ((Fin.consEquiv fun i => X) (x✝¹, y)) i) (Fin.snoc ((Fin.consEquiv fun i => X) (x✝¹, y)) b i)).prod
      rw [ih, mul_sum]; sumc; /-> x✝² : x✝³ ∈ univ;  x✝¹ : Fin k → X  ⊢ blk (M 0) a x✝³ * (List.ofFn fun i => blk (M i.succ) (vecCons x✝³ x✝¹ i) (Fin.snoc x✝¹ b i)).prod = (List.ofFn fun i => blk (M i) (vecCons a ((Fin.consEquiv fun i => X) (x✝³, x✝¹)) i) (Fin.snoc ((Fin.consEquiv fun i => X) (x✝³, x✝¹)) b i)).prod -/ simp [Fin.consEquiv, ← Fin.cons_snoc_eq_snoc_cons]
  rw [trace, sum_blk, ← (Fin.consEquiv _).sum_comp, Fintype.sum_prod_type]; sumc a
  --> a : X;  x✝ : a ∈ univ
  --> ⊢ ∑ i, Matrix.diag (List.ofFn M).prod (i.1, a, i.2) = ∑ y, trace (List.ofFn fun i => blk (M i) ((Fin.consEquiv fun i => X) (a, y) i) ((Fin.consEquiv fun i => X) (a, y) (i + 1))).prod
  refine (congr_arg trace (this a a)).trans ?_
  --> ⊢ trace (∑ x, (List.ofFn fun i => blk (M i) (vecCons a x i) (Fin.snoc x a i)).prod) = …
  rw [trace_sum]; sumc; simp only [Fin.snoc_eq_cons_rotate, finRotate_apply]; /-> x✝¹ : Fin k → X;  x✝ : x✝¹ ∈ univ  ⊢ trace (List.ofFn fun i => blk (M i) (vecCons a x✝¹ i) (Fin.cons a x✝¹ (i + 1))).prod = trace (List.ofFn fun i => blk (M i) ((Fin.consEquiv fun i => X) (a, x✝¹) i) ((Fin.consEquiv fun i => X) (a, x✝¹) (i + 1))).prod -/ rfl
def Pat {k} (π : Fin k → Fin k) (x : Fin k → X) := ∀ i j, (j = π i → x j = x i) ∧ (x j = x i → π i ≤ j)
instance {k} (π) (x : Fin k → X) : Decidable (Pat π x) := by unfold Pat; /-> ⊢ Decidable (∀ (i j : Fin k), (j = π i → x j = x i) ∧ (x j = x i → π i ≤ j)) -/ infer_instance
def dig (k c : ℕ) (i : Fin k) : Fin k := ⟨c / i.1.factorial % (i + 1), (Nat.mod_lt _ i.1.succ_pos).trans_le i.2⟩
lemma dig_le (k c i) : dig k c i ≤ i := Nat.le_of_lt_succ (Nat.mod_lt _ i.1.succ_pos)
lemma sum_pat {k} (x : Fin k → X) (r : ℝ) : ∑ c ∈ range k.factorial, (if Pat (dig k c) x then r else 0) = r := by
  choose π a b using fun i => Set.exists_min_image {j | x j = x i} id (Set.toFinite _) ⟨i, rfl⟩
  --> π : Fin k → Fin k;  a : ∀ (i : Fin k), π i ∈ {j | x j = x i}
  --> b : ∀ (i b : Fin k), b ∈ {j | x j = x i} → id (π i) ≤ id b
  have e (ρ) : Pat ρ x ↔ ∀ i, (ρ i).1 = π i := forall_congr' fun i =>
    ⟨fun h => Nat.le_antisymm ((h _).2 (a i)) (b i _ ((h _).1 rfl)), fun h j => Fin.ext h ▸ ⟨fun h => h ▸ a i, b i j⟩⟩
  have this (k) (π : Fin k → ℕ) (l : ∀ i, π i ≤ i) : ∃ c < k.factorial, ∀ d, (∀ i, d / i.1.factorial % (i.1 + 1) = π i) ↔ d % k.factorial = c := by
    induction k with
    --> x : Fin k → X;  a : ∀ (i : Fin k), π✝ i ∈ {j | x j = x i}
    --> b : ∀ (i b : Fin k), b ∈ {j | x j = x i} → id (π✝ i) ≤ id b
    --> e : ∀ (ρ : Fin k → Fin k), Pat ρ x ↔ ∀ (i : Fin k), ↑(ρ i) = ↑(π✝ i);  π : Fin 0 → ℕ
    --> l : ∀ (i : Fin 0), π i ≤ ↑i
    --> ⊢ ∃ c < Nat.factorial 0, ∀ (d : ℕ), (∀ (i : Fin 0), d / (↑i).factorial % (↑i + 1) = π i) ↔ d % Nat.factorial 0 = c
    | zero => simp [Nat.mod_one]
    | succ k ih =>
      --> ih : ∀ (π : Fin k → ℕ), (∀ (i : Fin k), π i ≤ ↑i) → ∃ c < k.factorial, ∀ (d : ℕ), (∀ (i : Fin k), d / (↑i).factorial % (↑i + 1) = π i) ↔ d % k.factorial = c
      --> π : Fin (k + 1) → ℕ;  l : ∀ (i : Fin (k + 1)), π i ≤ ↑i
      --> ⊢ ∃ c < (k + 1).factorial, ∀ (d : ℕ), (∀ (i : Fin (k + 1)), d / (↑i).factorial % (↑i + 1) = π i) ↔ d % (k + 1).factorial = c
      obtain ⟨c, a, b⟩ := ih (π ·.castSucc) fun _ => l _
      --> c : ℕ;  a : c < k.factorial
      --> b : ∀ (d : ℕ), (∀ (i : Fin k), d / (↑i).factorial % (↑i + 1) = π i.castSucc) ↔ d % k.factorial = c
      refine ⟨c + k.factorial * π (.last k), by grw [l, Nat.factorial_succ, Fin.val_last]; linarith, fun d => ?_⟩
      --> d : ℕ  ⊢ … ↔ d % (k + 1).factorial = c + k.factorial * π (Fin.last k)
      rw [Fin.forall_fin_succ', Nat.factorial_succ, mul_comm, Nat.mod_mul]
      --> ⊢ (∀ (i : Fin k), d / (↑i.castSucc).factorial % (↑i.castSucc + 1) = π i.castSucc) ∧ d / (↑(Fin.last k)).factorial % (↑(Fin.last k) + 1) = π (Fin.last k) ↔ d % k.factorial + k.factorial * (d / k.factorial % (k + 1)) = c + k.factorial * π (Fin.last k)
      refine (and_congr_left' (b d)).trans ⟨fun h => by rw [h.1, ← h.2]; rfl, fun h => ?_⟩
      --> h : d % k.factorial + k.factorial * (d / k.factorial % (k + 1)) = c + k.factorial * π (Fin.last k)
      --> ⊢ d % k.factorial = c ∧ d / (↑(Fin.last k)).factorial % (↑(Fin.last k) + 1) = π (Fin.last k)
      have : d % k.factorial = c := by simpa [Nat.mod_eq_of_lt a] using congr_arg (· % k.factorial) h
      simpa [this, Nat.factorial_ne_zero] using h
  obtain ⟨c, l, h⟩ := this k (π ·) fun i => b i i rfl
  --> c : ℕ;  l : c < k.factorial
  --> h : ∀ (d : ℕ), (∀ (i : Fin k), d / (↑i).factorial % (↑i + 1) = ↑(π i)) ↔ d % k.factorial = c
  simp only [e, dig, h]; /-> ⊢ (∑ x ∈ range k.factorial, if x % k.factorial = c then r else 0) = r -/ rw [sum_eq_single c] <;> simp +contextual [Nat.mod_eq_of_lt, l]
lemma E_pat (p : Pr Ω) {k π} {x : Fin k → X} (h : Pat π x) (F : (Fin k → Ω) → ℝ) :
    p.E (fun s => F (s ∘ x)) = ∑ σ : Fin k → Ω, (∏ i, if π i = i then p.μ (σ i) else if σ (π i) = σ i then 1 else 0) * F σ := by
  have e (i) := (h i _).1 rfl
  --> e : ∀ (i : Fin k), x (π i) = x i
  have g {i j} (l : x i = x j) : π i = π j := le_antisymm ((h ..).2 (by rw [e, l])) ((h ..).2 (by rw [e, l]))
  trans p.E fun s => ∑ σ, F σ * if s ∘ x = σ then 1 else 0; /-> ⊢ (p.E fun s => F (s ∘ x)) = p.E fun s => ∑ σ, F σ * if s ∘ x = σ then 1 else 0 -/ simp
  --> ⊢ (p.E fun s => ∑ σ, F σ * if s ∘ x = σ then 1 else 0) = …
  rw [p.sum]; sumc σ; rw [p.mul, mul_comm]; congr 1
  --> σ : Fin k → Ω;  x✝ : σ ∈ univ
  --> ⊢ (p.E fun s => if s ∘ x = σ then 1 else 0) = ∏ i, if π i = i then p.μ (σ i) else if σ (π i) = σ i then 1 else 0
  by_cases! c : ∃ i, σ (π i) ≠ σ i
  --> c : ∃ i, σ (π i) ≠ σ i
  · obtain ⟨i, c⟩ := c
    --> i : Fin k;  c : σ (π i) ≠ σ i
    have this (s : X → Ω) : s ∘ x ≠ σ := by rintro rfl; /-> x✝ : s ∘ x ∈ univ;  c : (s ∘ x) (π i) ≠ (s ∘ x) i  ⊢ False -/ simp [e] at c
    rw [prod_eq_zero (mem_univ i) (by rw [if_neg fun h => c (by rw [h]), if_neg c])]; /-> ⊢ (p.E fun s => if s ∘ x = σ then 1 else 0) = 0 -/ simp [this]
  --> c : ∀ (i : Fin k), σ (π i) = σ i
  have q (s : X → Ω) : (if s ∘ x = σ then 1 else 0 : ℝ) = ∏ y, if ∀ i, x i = y → s y = σ i then 1 else 0 := by
    rw [Fintype.prod_boole]; /-> ⊢ (if s ∘ x = σ then 1 else 0) = if ∀ (i : X) (i_1 : Fin k), x i_1 = i → s i = σ i_1 then 1 else 0 -/ exact if_congr (by aesop) rfl rfl
  simp only [Pr.E, q, ← prod_mul_distrib, c, if_true, ← prod_filter]
  --> ⊢ (∑ x_1, ∏ x_2, p.μ (x_1 x_2) * if ∀ (i : Fin k), x i = x_2 → x_1 x_2 = σ i then 1 else 0) = ∏ a with π a = a, p.μ (σ a)
  rw [← Fintype.prod_sum fun y s => p.μ s * if ∀ i, x i = y → s = σ i then 1 else 0]
  --> ⊢ (∏ i, ∑ j, p.μ j * if ∀ (i_1 : Fin k), x i_1 = i → j = σ i_1 then 1 else 0) = ∏ a with π a = a, p.μ (σ a)
  refine (prod_of_injOn x (fun i a j b l => ?_) (by simp) (fun y _ a => ?_) fun i _ => ?_).symm
  --> i : Fin k;  a : i ∈ ↑{a | π a = a};  j : Fin k;  b : j ∈ ↑{a | π a = a};  l : x i = x j  ⊢ i = j
  · simp at a b; /-> a : π i = i;  b : π j = j -/ rw [← a, g l, b]
  --> y : X;  x✝ : y ∈ univ;  a : y ∉ x '' ↑{a | π a = a}
  --> ⊢ (∑ j, p.μ j * if ∀ (i : Fin k), x i = y → j = σ i then 1 else 0) = 1
  · have this (i) : x i ≠ y := fun l => a ⟨π i, by simp [g (e i)], (e i).trans l⟩
    simp [this, p.one]
  --> i : Fin k;  x✝ : i ∈ {a | π a = a}
  --> ⊢ p.μ (σ i) = ∑ j, p.μ j * if ∀ (i_1 : Fin k), x i_1 = x i → j = σ i_1 then 1 else 0
  · have this (s) : (∀ j, x j = x i → s = σ j) ↔ s = σ i := ⟨(· i rfl), fun a j l => by rw [← c, g l, c, a]⟩
    simp [this]
lemma E_single (p : Pr Ω) {k} {x : Fin k → X} (M : Fin k → Ω → Mat n) (i) (h : ∀ j, x j = x i → j = i) (z : ∑ s, p.μ s • M i s = 0) :
    p.E (fun s => (List.ofFn fun j => M j (s (x j))).prod.trace) = 0 := by
  rw [p.upd (x i), ← p.const (ι := X) 0]; congr 1; ext s
  --> s : X → Ω  ⊢ ∑ a, p.μ a * trace (List.ofFn fun j => M j (Function.update s (x i) a (x j))).prod = 0
  have e (a) : (fun j => M j (Function.update s (x i) a (x j))) = Function.update (fun j => M j (s (x j))) i (M i a) := by
    funext j; by_cases c : j = i; simp [c]; /-> j : Fin k;  c : ¬j = i  ⊢ M j (Function.update s (x i) a (x j)) = Function.update (fun j => M j (s (x j))) i (M i a) j -/ simp [c, mt (h j) c]
  simpa [e] using congr_arg (fun B => ((MultilinearMap.mkPiAlgebraFin ℝ k (Mat n)).toLinearMap (fun j => M j (s (x j))) i B).trace) z
end Hub

end
end

section -- L.Word
set_option maxHeartbeats 400000
set_option autoImplicit false
noncomputable section
namespace Hub
open Matrix Finset
open scoped Matrix.Norms.L2Operator Kronecker ComplexConjugate
open Numerics hiding nc ds mu d0 zz hs fl sg
open Problem (Site)
variable {L : ℕ} [NeZero L]
def th (x : Site L) : ℝ := Real.pi / 4 * ∑ a, ((x a).val : ℝ)
def ch (x : Site L) := Complex.exp (th x * Complex.I)
lemma ch_eq (h8 : 8 ∣ L) (m n : Fin 3 → ℕ) : ch (L := L) (fun a => m a - n a) = Complex.exp ((Real.pi / 4 * ∑ a, (m a - n a : ℝ) : ℝ) * Complex.I) := by
  simp only [ch, th, mul_sum, Complex.ofReal_sum, sum_mul, Complex.exp_sum, Pi.sub_apply]
  --> ⊢ ∏ x, Complex.exp (↑(Real.pi / 4 * ↑(↑(m x) - ↑(n x)).val) * Complex.I) = ∏ x, Complex.exp (↑(Real.pi / 4 * (↑(m x) - ↑(n x))) * Complex.I)
  refine prod_congr rfl fun a _ => Complex.exp_eq_exp_iff_exists_int.2 ?_
  --> a : Fin 3;  x✝ : a ∈ univ
  --> ⊢ ∃ n_1, ↑(Real.pi / 4 * ↑(↑(m a) - ↑(n a)).val) * Complex.I = ↑(Real.pi / 4 * (↑(m a) - ↑(n a))) * Complex.I + ↑n_1 * (2 * ↑Real.pi * Complex.I)
  obtain ⟨k, e⟩ := (Int.natCast_dvd_natCast.2 h8).trans ((ZMod.intCast_zmod_eq_zero_iff_dvd ((m a - n a : ZMod L).val - (m a - n a)) L).1 (by simp))
  --> k : ℤ;  e : ↑(↑(m a) - ↑(n a)).val - (↑(m a) - ↑(n a)) = ↑8 * k
  generalize ZMod.val _ = v at e
  --> v : ℕ;  e : ↑v - (↑(m a) - ↑(n a)) = ↑8 * k  ⊢ ∃ n_1, ↑(Real.pi / 4 * ↑v) * Complex.I = …
  have := congr_arg (Int.cast (R := ℂ)) e
  --> this : ↑(↑v - (↑(m a) - ↑(n a))) = ↑(↑8 * k)
  use k; push_cast at this ⊢; /-> this : ↑v - (↑(m a) - ↑(n a)) = 8 * ↑k  ⊢ ↑Real.pi / 4 * ↑v * Complex.I = ↑Real.pi / 4 * (↑(m a) - ↑(n a)) * Complex.I + ↑k * (2 * ↑Real.pi * Complex.I) -/ linear_combination Real.pi / 4 * Complex.I * this
def tp {n : Type} (v : ℕ) (M : Mat n) := if v % 2 = 0 then M else Mᵀ
def Vl (v : ℕ) (s : Om) (o : Fin 2) := nn s ^ (v / 4) • mx (VV v (fl o s))
def Um (v : ℕ) (x y : Site L) := tp v (nc fun l => ev (W l) (y - x)) ⊗ₖ rot (ch (x - y))
def VB (v : ℕ) (s : Site L → Om) := blockDiagonal fun y : Site L × Fin 2 => Vl v (s y.1) y.2
def Ph (t : ℕ) (x : Fin (ln t + 1) → Site L) (σ : Fin (ln t + 1) → Om) :=
  (List.ofFn fun i : Fin _ => blockDiagonal (Vl (kd t i) (σ i)) * Um (kd t i) (x i) (x (i + 1))).prod
def word (t : ℕ) (s : Site L → Om) := (List.ofFn fun i : Fin (ln t + 1) => VB (kd t i) s * tp (kd t i) (WW th)).prod.trace
lemma word_eq (h8 : 8 ∣ L) (t) (s : Site L → Om) : word t s = ∑ x, (Ph t x (s ∘ x)).trace := by
  have c (x y : Site L) : ch (x - y) = Complex.exp ((th x - th y : ℝ) * Complex.I) := by
    simpa [th, mul_sub, Pi.sub_def] using ch_eq h8 (fun a => (x a).val) fun a => (y a).val
  have e (v x y) : Um v x y = blk (tp v (WW (L := L) th)) x y := by
    ext ⟨i, a⟩ ⟨j, b⟩; unfold Um tp; split_ifs <;> simp [blk, WW_app, c]
    --> i : Tm;  a : Fin 2;  j : Tm;  b : Fin 2;  h✝ : ¬v % 2 = 0
    --> ⊢ nc (fun l => ev (W l) (y - x)) j i * rot (Complex.exp ((↑(th x) - ↑(th y)) * Complex.I)) a b = nc (fun l => ev (W l) (x - y)) j i * rot (Complex.exp ((↑(th y) - ↑(th x)) * Complex.I)) b a
    simp only [ev_sub _ x]; congr 1; /-> ⊢ rot (Complex.exp ((↑(th x) - ↑(th y)) * Complex.I)) a b = rot (Complex.exp ((↑(th y) - ↑(th x)) * Complex.I)) b a -/ fin_cases a <;> fin_cases b <;> simp [rot, Complex.exp_re, Complex.exp_im, Real.cos_sub, Real.sin_sub, mul_comm]
  rw [word, tr_walk]; sumc x; unfold Ph; congr 3; ext m ⟨i, a⟩ j
  --> x : Fin (ln t + 1) → Site L;  x✝ : x ∈ univ;  m : Fin (ln t + 1);  i : Tm;  a : Fin 2;  j : Tm × Fin 2
  --> ⊢ blk (VB (kd t ↑m) s * tp (kd t ↑m) (WW th)) (x m) (x (m + 1)) (i, a) j = (blockDiagonal (Vl (kd t ↑m) ((s ∘ x) m)) * Um (kd t ↑m) (x m) (x (m + 1))) (i, a) j
  rw [e]; /-> ⊢ … = (… * blk (tp (kd t ↑m) (WW th)) (x m) (x (m + 1))) (i, a) j -/ exact (bd_mulVec ..).trans (by symm; /-> ⊢ … = (Vl (kd t ↑m) (s (x m, (i, a).2).1) (x m, (i, a).2).2 *ᵥ fun j_1 => tp (kd t ↑m) (WW th) (j_1, x m, (i, a).2) (j.1, x (m + 1), j.2)) (i, a).1 -/ apply bd_mulVec)
lemma VV_eq (v s) : mx (VV v s) = if v = 0 then mx (A s) else if v = 1 then (mx (A s))ᵀ else if v % 2 = 0 then (mx (A s))ᵀ * mx (A s) else mx (A s) * (mx (A s))ᵀ := by
  ext; simp only [mx_app, VV]; /-> i✝ j✝ : Tm  ⊢ (if v = 0 then A s ↑i✝ ↑j✝ else if v = 1 then A s ↑j✝ ↑i✝ else if v % 2 = 0 then AA s ↑i✝ ↑j✝ else AT s ↑i✝ ↑j✝) = (if v = 0 then mx (A s) else …) i✝ j✝ -/ split_ifs <;> simp [AA, AT, mul_apply, sum_range]
variable (h : Facts)
include h
lemma det_ge (hL : 300 ≤ L) (s : Site L → Om) : Real.exp (-1 * ∑ t ∈ range 11, cf t * word t s) ≤ (1 - AL s * WW th).det := by
  have g := (glob h hL th).1
  --> g : (DD h).Glob (bb th) (WW th)
  have nW : ‖WW (L := L) th‖ ≤ 6 := by
    obtain ⟨V, -, a : _ ≤ rho, b⟩ := g.ex; /-> V : Mat (Tm × Site L × Fin 2);  a : ‖V‖ ≤ rho;  b : ‖WW th - V‖ ≤ 1e-12 -/ linarith [norm_sub_norm_le (WW th) V, h.ww.1, show (1e-12 : ℝ) ≤ 0.001 by norm_num]
  have R := Dual.resolv g fun y => loc h (fl y.2 (s y.1))
  --> R : ∀ t ∈ Set.Icc 0 1, (1 - t • ((blockDiagonal fun y => mx (A ↑(fl y.2 (s y.1)))) * WW th)).det ≠ 0 ∧ ∃ C, ‖C‖ ≤ 1 ∧ t • WW th * (1 - t • ((blockDiagonal fun y => mx (A ↑(fl y.2 (s y.1)))) * WW th))⁻¹ = (diagonal fun i => √(nn ↑(fl i.2.2 (s i.2.1)))) * C * diagonal fun i => √(nn ↑(fl i.2.2 (s i.2.1)))
  have nf (o s) : nn (fl o s) = nn s := by fin_cases o; rfl; /-> ⊢ nn ↑(fl ((fun i => i) ⟨1, ⋯⟩) s) = nn ↑s -/ exact (h.loc s s.2).2.2.2.1
  simp only [nf, ← AL.eq_1] at R
  --> R : ∀ t ∈ Set.Icc 0 1, (1 - t • (AL s * WW th)).det ≠ 0 ∧ ∃ C, ‖C‖ ≤ 1 ∧ t • WW th * (1 - t • (AL s * WW th))⁻¹ = (diagonal fun i => √(nn ↑(s i.2.1))) * C * diagonal fun i => √(nn ↑(s i.2.1))
  generalize hD : (diagonal fun i : Tm × Site L × Fin 2 => √(nn (s i.2.1))) = D at R
  --> D : Matrix (Tm × Site L × Fin 2) (Tm × Site L × Fin 2) ℝ
  --> hD : (diagonal fun i => √(nn ↑(s i.2.1))) = D
  --> R : ∀ t ∈ Set.Icc 0 1, (1 - t • (AL s * WW th)).det ≠ 0 ∧ ∃ C, ‖C‖ ≤ 1 ∧ … = D * C * D
  have e (v) : VB v s = if v = 0 then AL s else if v = 1 then (AL s)ᵀ else if v % 2 = 0 then (AL s)ᵀ * (D * D) ^ (v / 4) * AL s else AL s * (D * D) ^ (v / 4) * (AL s)ᵀ := by
    have : D * D = blockDiagonal fun y => nn (s y.1) • 1 := by simp [← hD, smul_one_eq_diagonal, (loc h _).n0.le]
    simp only [this, VB, Vl, VV_eq, AL, blockDiagonal_transpose, ← blockDiagonal_pow, ← blockDiagonal_mul]
    clear R; split_ifs <;> simp [*, smul_pow]
  have Dt : Dᵀ = D := by simp [← hD]
  obtain ⟨r, a, b⟩ := logdet (M := AL s * WW th) 8 (c := 3 * (word 9 s + word 10 s)) fun t a => by
    --> t : ℝ;  a : t ∈ Set.Icc 0 1
    --> ⊢ det (1 - t • (AL s * WW th)) ≠ 0 ∧ |t * ((AL s * WW th) ^ (8 + 2) * (1 - t • (AL s * WW th))⁻¹).trace| ≤ 3 * (word 9 s + word 10 s)
    obtain ⟨d, C, c, k⟩ := R t a
    --> d : (1 - t • (AL s * WW th)).det ≠ 0;  C : Matrix (Tm × Site L × Fin 2) (Tm × Site L × Fin 2) ℝ
    --> c : ‖C‖ ≤ 1;  k : t • WW th * (1 - t • (AL s * WW th))⁻¹ = D * C * D
    refine ⟨d, ?_⟩
    --> ⊢ |t * ((AL s * WW th) ^ (8 + 2) * (1 - t • (AL s * WW th))⁻¹).trace| ≤ 3 * (word 9 s + word 10 s)
    convert tr4_le nW c ((AL s * WW th) ^ 4 * AL s * D) (D * (AL s * WW th) ^ 4 * AL s) using 2
    --> ⊢ … = (WW th * ((AL s * WW th) ^ 4 * AL s * D) * (C * (D * (AL s * WW th) ^ 4 * AL s))).trace
    · trans ((WW th * (AL s * WW th) ^ 4 * AL s * (D * C * D)) * ((AL s * WW th) ^ 4 * AL s)).trace
      --> ⊢ … = (WW th * (AL s * WW th) ^ 4 * AL s * (D * C * D) * ((AL s * WW th) ^ 4 * AL s)).trace
      · rw [← k, eq_comm, trace_mul_comm]; /-> ⊢ ((AL s * WW th) ^ 4 * AL s * (WW th * (AL s * WW th) ^ 4 * AL s * (t • WW th * (1 - t • (AL s * WW th))⁻¹))).trace = … -/ simp [pow_succ, mul_assoc]
      --> ⊢ (WW th * (AL s * WW th) ^ 4 * AL s * (D * C * D) * ((AL s * WW th) ^ 4 * AL s)).trace = …
      · simp only [mul_assoc]
    --> ⊢ word 9 s + word 10 s = ((D * (AL s * WW th) ^ 4 * AL s)ᵀ * (D * (AL s * WW th) ^ 4 * AL s)).trace + (((AL s * WW th) ^ 4 * AL s * D)ᵀ * ((AL s * WW th) ^ 4 * AL s * D)).trace
    congr 1
    --> ⊢ word 9 s = ((D * (AL s * WW th) ^ 4 * AL s)ᵀ * (D * (AL s * WW th) ^ 4 * AL s)).trace
    · simp [word, ln, kd, e, tp, pow_succ, mul_assoc, Dt]
      iterate 8 rw [trace_mul_comm _ᵀ (_ᵀ * _)]; simp only [mul_assoc]
    --> ⊢ word 10 s = (((AL s * WW th) ^ 4 * AL s * D)ᵀ * ((AL s * WW th) ^ 4 * AL s * D)).trace
    · rw [trace_mul_comm]; simp [word, ln, kd, e, tp, pow_succ, mul_assoc, Dt]
      rw [trace_mul_comm]; simp only [mul_assoc]
  --> r : ℝ;  a : |r| ≤ 3 * (word 9 s + word 10 s) / (↑8 + 1)
  --> b : det (1 - AL s * WW th) = Real.exp (r - ∑ j ∈ range (8 + 1), trace ((AL s * WW th) ^ (j + 1)) / (↑j + 1))
  rw [b, sum_range_succ, sum_range_succ, sum_congr (s₁ := range 9) rfl (g := fun j : ℕ => ((AL s * WW (L := L) th) ^ (j + 1)).trace / (j + 1 : ℝ))]
  --> ⊢ Real.exp (-1 * (∑ j ∈ range 9, ((AL s * WW th) ^ (j + 1)).trace / (↑j + 1) + cf 9 * word 9 s + cf 10 * word 10 s)) ≤ Real.exp (r - ∑ j ∈ range (8 + 1), trace ((AL s * WW th) ^ (j + 1)) / (↑j + 1))
  · norm_num [cf, abs_le] at a ⊢; /-> a : -(3 * (word 9 s + word 10 s) / 9) ≤ r ∧ r ≤ 3 * (word 9 s + word 10 s) / 9  ⊢ -(1 / 3 * word 9 s) ≤ 1 / 3 * word 10 s + (r - ∑ x ∈ range 9, trace ((AL s * WW th) ^ (x + 1)) / (↑x + 1)) + … -/ linarith
  --> ⊢ ∀ x ∈ range 9, cf x * word x s = ((AL s * WW th) ^ (x + 1)).trace / (↑x + 1)
  · intro t l; rw [mem_range] at l; /-> t : ℕ;  l : t < 9  ⊢ cf t * word t s = ((AL s * WW th) ^ (t + 1)).trace / (↑t + 1) -/ simp [cf, word, kd, ln, l, e, tp, inv_mul_eq_div, -List.ofFn_succ]
lemma norm_V (v s) : ‖blockDiagonal (Vl v s)‖ ≤ na s ^ (if v < 2 then 1 else 2) * nn s ^ (v / 4) := by
  obtain ⟨-, a, -, -, b, c, -⟩ := h.loc s s.2
  --> a : 0 < nn ↑s;  b : na (Numerics.fl 1 ↑s) = na ↑s;  c : 0 ≤ na ↑s
  refine norm_bd (by positivity) fun o => ?_
  --> o : Fin 2  ⊢ ‖Vl v s o‖ ≤ (na ↑s ^ if v < 2 then 1 else 2) * nn ↑s ^ (v / 4)
  have n := (norm_A h (fl o s)).trans_eq (c := na s) (by fin_cases o; rfl; /-> ⊢ na ↑(fl ((fun i => i) ⟨1, ⋯⟩) s) = na ↑s -/ exact b)
  --> n : ‖mx (A ↑(fl o s))‖ ≤ na ↑s
  have m := (norm_tr _).trans_le n
  --> m : ‖(mx (A ↑(fl o s)))ᵀ‖ ≤ na ↑s
  rw [Vl, norm_smul_of_nonneg (by positivity), mul_comm, VV_eq]; gcongr
  --> ⊢ ‖if v = 0 then mx (A ↑(fl o s)) else if v = 1 then (mx (A ↑(fl o s)))ᵀ else if v % 2 = 0 then (mx (A ↑(fl o s)))ᵀ * mx (A ↑(fl o s)) else mx (A ↑(fl o s)) * (mx (A ↑(fl o s)))ᵀ‖ ≤ na ↑s ^ if v < 2 then 1 else 2
  split_ifs <;> first | omega | simp [n, m, sq, norm_mul_le_of_le]
lemma ww01 (x : Site L) : 0 ≤ ev ww x ∧ ev ww x ≤ 1 ∧ ‖nc fun l => ev (W l) x‖ ≤ ev ww x := by
  unfold ev; generalize ab (x 0) = a, ab (x 1) = b, ab (x 2) = c
  --> a b c : ℕ  ⊢ 0 ≤ ww a b c ∧ ww a b c ≤ 1 ∧ ‖nc fun l => W l a b c‖ ≤ ww a b c
  by_cases l : 70 ≤ a + b + c
  --> l : 70 ≤ a + b + c
  · simp [ww, l, W, nc]; /-> ⊢ (of fun i j => 0) = 0 -/ rfl
  --> l : ¬70 ≤ a + b + c
  have := h.ww.2 a (by omega) b (by omega) c (by omega)
  --> this : ww a b c ≤ 1 ∧ ∀ w < 16, Wa w a b c ≤ ww a b c
  exact ⟨by simp [ww, l], this.1, norm_nc fun w => (Wa_eq ..).trans_le (this.2 w w.2)⟩
lemma norm_U (v) (x y : Site L) : ‖Um v x y‖ ≤ ev ww (y - x) := by
  grw [Um, norm_kron, norm_orth (U := rot _), ← (ww01 h _).2.2, tp]
  --> ⊢ ‖if v % 2 = 0 then nc fun l => ev (W l) (y - x) else (nc fun l => ev (W l) (y - x))ᵀ‖ * 1 ≤ ‖nc fun l => ev (W l) (y - x)‖
  · split_ifs <;> simp [norm_tr]
  --> ⊢ (rot (ch (x - y)))ᵀ * rot (ch (x - y)) = 1
  · ext a b; /-> a b : Fin 2  ⊢ ((rot (ch (x - y)))ᵀ * rot (ch (x - y))) a b = 1 a b -/ fin_cases a <;> fin_cases b <;> simp [mul_apply, rot, ch, ← sq, mul_comm _ (Real.sin _)]
omit h
def prv {k} (i : Fin k) : Fin k := ⟨i - 1, by omega⟩
lemma dg_eq {k} (c) (i : Fin k) : dg c i = dig k c i := by simp [dg, dig, fac]
variable {t c : ℕ} {x : Fin (ln t + 1) → Site L}
lemma nx_eq (i : Fin (ln t + 1)) : nx t c i = dig _ c (i + 1) := by simp [nx, ← dg_eq, Fin.val_add]
def d1 (c) (σ : Fin (ln t + 1) → Om) := ∏ i, if dig _ c i = i then na (σ i) ^ pw t c i * nn (σ i) ^ qw t c i else 1
def d2 (c) (x : Fin (ln t + 1) → Site L) := ∏ i, if dig _ c i = i ∧ i ≠ 0 then ev ww (x i - x (prv i)) ^ dw t c i else 1
lemma dig_dig (p : Pat (dig _ c) x) (i) : dig (ln t + 1) c (dig _ c i) = dig _ c i :=
  (dig_le ..).antisymm ((p ..).2 (((p ..).1 rfl).trans ((p ..).1 rfl)))
include h
lemma norm_Ph (p : Pat (dig _ c) x) {σ : _ → Om} (q : ∀ i, σ (dig _ c i) = σ i) : ‖Ph t x σ‖ ≤ d1 c σ * d2 c x := by
  grw [Ph, List.norm_prod_le' (by simp), List.map_ofFn, List.prod_ofFn]
  --> ⊢ ∏ i, (norm ∘ fun i => blockDiagonal (Vl (kd t ↑i) (σ i)) * Um (kd t ↑i) (x i) (x (i + 1))) i ≤ d1 c σ * d2 c x
  simp only [d1, d2, ← prod_filter, pw, qw, dw, sum_range, ← prod_pow_eq_pow_sum, ← prod_mul_distrib (s := univ), prod_comm (t := univ), dg_eq, nx_eq, Fin.val_inj]
  refine prod_le_prod (by simp) fun i _ => norm_mul_le_of_le ((norm_V h ..).trans ?_) ((norm_U h ..).trans ?_)
  --> i : Fin (ln t + 1);  x✝ : i ∈ univ
  --> ⊢ (na ↑(σ i) ^ if kd t ↑i < 2 then 1 else 2) * nn ↑(σ i) ^ (kd t ↑i / 4) ≤ ∏ x with dig (ln t + 1) c x = x, (na ↑(σ x) ^ if dig (ln t + 1) c i = x then if kd t ↑i < 2 then 1 else 2 else 0) * nn ↑(σ x) ^ if dig (ln t + 1) c i = x then kd t ↑i / 4 else 0
  · rw [prod_eq_single (dig _ c i)] <;> simp +contextual [q, dig_dig p, eq_comm (b := dig _ c i)]
  --> i : Fin (ln t + 1);  x✝ : i ∈ univ
  --> ⊢ ev ww (x (i + 1) - x i) ≤ ∏ x_1 with dig (ln t + 1) c x_1 = x_1 ∧ x_1 ≠ 0, ev ww (x x_1 - x (prv x_1)) ^ if max ↑(dig (ln t + 1) c i) ↑(dig (ln t + 1) c (i + 1)) = ↑x_1 then if min ↑(dig (ln t + 1) c i) ↑(dig (ln t + 1) c (i + 1)) = dg c (↑x_1 - 1) then 1 else 0 else 0
  rw [← (p i _).1 rfl, ← (p (i + 1) _).1 rfl]
  --> ⊢ ev ww (x (dig (ln t + 1) c (i + 1)) - x (dig (ln t + 1) c i)) ≤ …
  generalize dig _ c i = a, dig _ c (i + 1) = b
  --> a b : Fin (ln t + 1)
  --> ⊢ ev ww (x b - x a) ≤ ∏ x_1 with …, ev ww (x x_1 - x (prv x_1)) ^ if max ↑a ↑b = ↑x_1 then if min ↑a ↑b = dg c (↑x_1 - 1) then 1 else 0 else 0
  wlog l : a ≤ b generalizing a b
  --> this : ∀ (a b : Fin (ln t + 1)), a ≤ b → ev ww (x b - x a) ≤ ∏ x_1 with dig (ln t + 1) c x_1 = x_1 ∧ x_1 ≠ 0, ev ww (x x_1 - x (prv x_1)) ^ if max ↑a ↑b = ↑x_1 then if min ↑a ↑b = dg c (↑x_1 - 1) then 1 else 0 else 0
  --> l : ¬a ≤ b
  · rw [ev_sub, max_comm, min_comm]; /-> ⊢ ev ww (x a - x b) ≤ ∏ x_1 with …, ev ww (x x_1 - x (prv x_1)) ^ if max ↑b ↑a = ↑x_1 then if min ↑b ↑a = dg c (↑x_1 - 1) then 1 else 0 else 0 -/ exact this _ _ (by omega)
  --> l : a ≤ b
  rw [prod_filter, prod_eq_single b (by simp +contextual [l, Fin.val_inj, eq_comm (a := b)]) (by simp), show dg c (b - 1) = _ from dg_eq c (prv b)]
  --> ⊢ ev ww (x b - x a) ≤ if dig (ln t + 1) c b = b ∧ b ≠ 0 then ev ww (x b - x (prv b)) ^ if max ↑a ↑b = ↑b then if min ↑a ↑b = ↑(dig (ln t + 1) c (prv b)) then 1 else 0 else 0 else 1
  simp [l, Fin.val_inj]; split_ifs with _ e
  --> _ : dig (ln t + 1) c b = b ∧ ¬b = 0;  e : a = dig (ln t + 1) c (prv b)
  --> ⊢ ev ww (x b - x a) ≤ ev ww (x b - x (prv b))
  rw [(p ..).1 e]; /-> _ : dig (ln t + 1) c b = b ∧ ¬b = 0;  e : ¬a = dig (ln t + 1) c (prv b)  ⊢ ev ww (x b - x a) ≤ 1 -/ all_goals exact (ww01 h _).2.1
def d3 (x : Fin (ln t + 1) → Site L) := ∏ i, ev ww (x (i + 1) - x i)
lemma norm_Ph3 (p : Pat (dig _ c) x) {σ : _ → Om} (q : ∀ i, σ (dig _ c i) = σ i) : ‖Ph t x σ‖ ≤ d1 c σ * d3 x := by
  grw [Ph, List.norm_prod_le' (by simp), List.map_ofFn, List.prod_ofFn]
  --> ⊢ ∏ i, (norm ∘ fun i => blockDiagonal (Vl (kd t ↑i) (σ i)) * Um (kd t ↑i) (x i) (x (i + 1))) i ≤ d1 c σ * d3 x
  simp only [d1, d3, ← prod_filter, pw, qw, sum_range, ← prod_pow_eq_pow_sum, ← prod_mul_distrib (s := univ), prod_comm (t := univ), dg_eq, Fin.val_inj]
  --> ⊢ … ≤ ∏ x_1, (∏ x with dig (ln t + 1) c x = x, (na ↑(σ x) ^ if dig (ln t + 1) c x_1 = x then if kd t ↑x_1 < 2 then 1 else 2 else 0) * nn ↑(σ x) ^ if dig (ln t + 1) c x_1 = x then kd t ↑x_1 / 4 else 0) * ev ww (x (x_1 + 1) - x x_1)
  refine prod_le_prod (by simp) fun i _ => norm_mul_le_of_le ((norm_V h ..).trans ?_) (norm_U h ..)
  --> i : Fin (ln t + 1);  x✝ : i ∈ univ
  --> ⊢ (na ↑(σ i) ^ if kd t ↑i < 2 then 1 else 2) * nn ↑(σ i) ^ (kd t ↑i / 4) ≤ ∏ x with dig (ln t + 1) c x = x, (na ↑(σ x) ^ if dig (ln t + 1) c i = x then if kd t ↑i < 2 then 1 else 2 else 0) * nn ↑(σ x) ^ if dig (ln t + 1) c i = x then kd t ↑i / 4 else 0
  rw [prod_eq_single (dig _ c i)] <;> simp +contextual [q, dig_dig p, eq_comm (b := dig _ c i)]
lemma Ph_zero (p : Pat (dig _ c) x) (o : ok t c = 0) : (PR h).E (fun s => (Ph t x (s ∘ x)).trace) = 0 := by
  simp only [ok, prod_range, prod_eq_zero_iff, ite_eq_left_iff, one_ne_zero, imp_false, not_not, dg_eq, nx_eq, dig_dig p, Fin.val_inj] at o
  --> o : ∃ a ∈ univ, dig (ln t + 1) c a = dig (ln t + 1) c (a + 1) ∨ ↑(dig (ln t + 1) c a) ≠ ↑(dig (ln t + 1) c a) ∨ pw t c ↑a = 1
  obtain ⟨i, -, o | o | o⟩ := o
  --> i : Fin (ln t + 1);  o : dig (ln t + 1) c i = dig (ln t + 1) c (i + 1)
  · have this (σ) : Ph t x σ = 0 := List.prod_eq_zero (List.mem_ofFn.2 ⟨i, mul_eq_zero_of_right _ (by
      --> σ : Fin (ln t + 1) → Om  ⊢ Um (kd t ↑i) (x i) (x (i + 1)) = 0
      rw [← (p ..).1 o, (p i _).1 rfl]; ext; unfold Um tp; /-> i✝ j✝ : Tm × Fin 2  ⊢ kroneckerMap (fun x1 x2 => x1 * x2) (if kd t ↑i % 2 = 0 then nc fun l => ev (W l) (x i - x i) else (nc fun l => ev (W l) (x i - x i))ᵀ) (rot (ch (x i - x i))) i✝ j✝ = 0 i✝ j✝ -/ split_ifs <;> simp [ev_zero, W, nc])⟩)
    simp [this]
  --> i : Fin (ln t + 1);  o : ↑(dig (ln t + 1) c i) ≠ ↑(dig (ln t + 1) c i)
  · exact (o rfl).elim
  --> i : Fin (ln t + 1);  o : pw t c ↑i = 1
  simp only [pw, sum_range, dg_eq, Fin.val_inj] at o
  --> o : (∑ x, if dig (ln t + 1) c x = i then if kd t ↑x < 2 then 1 else 2 else 0) = 1
  obtain ⟨j, m, a⟩ := exists_ne_zero_of_sum_ne_zero (ne_zero_of_eq_one o)
  --> j : Fin (ln t + 1);  m : j ∈ univ
  --> a : (if dig (ln t + 1) c j = i then if kd t ↑j < 2 then 1 else 2 else 0) ≠ 0
  rw [← add_sum_erase _ _ m] at o
  --> o : ((if dig (ln t + 1) c j = i then if kd t ↑j < 2 then 1 else 2 else 0) + ∑ x ∈ univ.erase j, …) = 1
  obtain ⟨rfl, k⟩ : dig _ c j = i ∧ kd t j < 2 := by split_ifs at a o <;> omega
  --> k : kd t ↑j < 2
  --> o : ((if dig (ln t + 1) c j = dig (ln t + 1) c j then if kd t ↑j < 2 then 1 else 2 else 0) + ∑ x ∈ univ.erase j, if dig (ln t + 1) c x = dig (ln t + 1) c j then if kd t ↑x < 2 then 1 else 2 else 0) = 1
  --> a : (if dig (ln t + 1) c j = dig (ln t + 1) c j then if kd t ↑j < 2 then 1 else 2 else 0) ≠ 0
  refine E_single _ (fun (i : Fin _) s => blockDiagonal (Vl (kd t i) s) * Um (kd t i) (x i) (x (i + 1))) j (fun l e => ?_) ?_
  --> l : Fin (ln t + 1);  e : x l = x j  ⊢ l = j
  · have : dig _ c l = dig _ c j := le_antisymm ((p ..).2 (by rw [(p ..).1 rfl, e])) ((p ..).2 (by rw [(p ..).1 rfl, e]))
    --> this : dig (ln t + 1) c l = dig (ln t + 1) c j
    simp [k] at o; by_contra n; have := o l n this; /-> o : ∀ (i : Fin (ln t + 1)), ¬i = j → dig (ln t + 1) c i = dig (ln t + 1) c j → (if kd t ↑i ≤ 1 then 1 else 2) = 0;  n : ¬l = j;  this : (if kd t ↑l ≤ 1 then 1 else 2) = 0  ⊢ False -/ split_ifs at this
  --> ⊢ ∑ s, (PR h).μ s • (blockDiagonal (Vl (kd t ↑j) s) * Um (kd t ↑j) (x j) (x (j + 1))) = 0
  simp only [← smul_mul_assoc, ← sum_mul]; apply mul_eq_zero_of_left; ext a b
  --> a b : Tm × Fin 2  ⊢ (∑ i, (PR h).μ i • blockDiagonal (Vl (kd t ↑j) i)) a b = 0 a b
  by_cases e : a.2 = b.2 <;> interval_cases kd t j <;> simp [Matrix.sum_apply, blockDiagonal_apply, e, Vl, VV, PR, meanA h, -Nat.reducePow]
end Hub

end
end

section -- A.Fix
set_option maxHeartbeats 400000
set_option autoImplicit false
noncomputable section
namespace Hub
open Matrix Finset
open scoped Matrix.Norms.L2Operator Kronecker ComplexConjugate
abbrev I32 := Fin 16 × Fin 2
def nr (v : I32 → ℝ) := ‖WithLp.toLp 2 v‖
lemma nr_add (u v) : nr (u + v) ≤ nr u + nr v := norm_add_le (WithLp.toLp 2 u) (.toLp 2 v)
lemma nr_ge (v i) : |v i| ≤ nr v := PiLp.norm_apply_le (.toLp 2 v) i
lemma nr_le {v c} (h : ∀ i, |v i| ≤ c) : nr v ≤ 6 * c := by
  grw [nr, EuclideanSpace.norm_eq]; simp only [Real.norm_eq_abs]; grw [h, Real.sqrt_le_iff]
  --> ⊢ 0 ≤ 6 * c ∧ ∑ x, c ^ 2 ≤ (6 * c) ^ 2
  simp [(abs_nonneg _).trans (h 0)]; /-> ⊢ 32 * c ^ 2 ≤ (6 * c) ^ 2 -/ nlinarith
lemma nr_mul (v) (M : Mat I32) : nr (v ᵥ* M) ≤ ‖M‖ * nr v := by
  rw [← mulVec_transpose, ← norm_tr]; /-> ⊢ nr (Mᵀ *ᵥ v) ≤ ‖Mᵀ‖ * nr v -/ exact l2_opNorm_mulVec Mᵀ (.toLp 2 v)
def Apx (v a : I32 → ℝ) (B : ℝ) (k : ℕ) := nr v ≤ B ∧ nr (B • a - v) ≤ B * (k * 3.7e-8)
def Rd (b x : ℝ) := |x| ≤ 1.05 → |b - x| ≤ 8.4e-10
def Nr (C q m : ℝ) := |C * q - m| ≤ C * 8.4e-10
lemma Nr.ite {C q m} (h : Nr C q m) (p) [Decidable p] : Nr C (if p then q else 0) (if p then m else 0) := by
  split_ifs; exact h; /-> h✝ : ¬p  ⊢ Nr C 0 0 -/ exact le_trans (by simp) h
lemma Apx.step {v a b B k C} {M : Mat I32} (h : Apx v a B k) (l : k ≤ 27) (m : ‖M‖ ≤ C) (Q : I32 → I32 → ℝ) (q : ∀ i j, Nr C (Q i j) (M i j))
    (r : ∀ j, Rd (b j) (∑ i, a i * Q i j)) : Apx (v ᵥ* M) b (B * C) (k + 1) := by
  have n0 (v) : 0 ≤ nr v := norm_nonneg _
  have B0 := (n0 _).trans h.1; have C0 := (norm_nonneg _).trans m; have p := mul_nonneg B0 C0
  --> B0 : 0 ≤ B;  C0 : 0 ≤ C;  p : 0 ≤ B * C
  have s {v c} (h : nr v ≤ c) := (nr_mul v M).trans (mul_le_mul m h (n0 _) C0)
  --> s : ∀ {v : I32 → ℝ} {c : ℝ}, nr v ≤ c → nr (v ᵥ* M) ≤ C * c
  have a1 : nr (B • a) ≤ 1.01 * B := by grw [← sub_add_cancel (B • a) v, nr_add, h.1, h.2, l]; push_cast; /-> ⊢ B * (27 * 37e-9) + B ≤ 1.01 * B -/ linarith
  have x : nr ((B * C) • a ᵥ* of Q - v ᵥ* M) ≤ 6 * (1.01 * B * (6 * (C * 8.4e-10))) + C * (B * (k * 3.7e-8)) := by
    grw [← s h.2, ← nr_le (v := (B • a) ᵥ* (C • of Q - M)) fun j => ?_, ← nr_add]
    --> ⊢ nr ((B * C) • a ᵥ* of Q - v ᵥ* M) ≤ nr ((B • a) ᵥ* (C • of Q - M) + (B • a - v) ᵥ* M)
    · simp [vecMul_sub, sub_vecMul, smul_vecMul, vecMul_smul, smul_smul, mul_comm, -smul_of]
    --> j : I32  ⊢ |((B • a) ᵥ* (C • of Q - M)) j| ≤ 1.01 * B * (6 * (C * 84e-11))
    refine le_trans (le_of_eq_of_le ?_ (abs_real_inner_le_norm ..)) (mul_le_mul a1 (nr_le (q · j)) (n0 _) (by positivity))
    --> ⊢ |((B • a) ᵥ* (C • of Q - M)) j| = |inner ℝ (WithLp.toLp 2 (B • a)) (WithLp.toLp 2 fun x => C * Q x j - M x j)|
    rw [real_inner_comm]; /-> ⊢ |((B • a) ᵥ* (C • of Q - M)) j| = |inner ℝ (WithLp.toLp 2 fun x => C * Q x j - M x j) (WithLp.toLp 2 (B • a))| -/ rfl
  refine ⟨mul_comm B C ▸ s h.1, ?_⟩
  --> ⊢ nr ((B * C) • b - v ᵥ* M) ≤ B * C * (↑(k + 1) * 37e-9)
  grw [← sub_add_sub_cancel _ ((B * C) • a ᵥ* of Q), nr_add, x, nr_le (c := B * C * 8.4e-10) fun j => ?_]
  --> ⊢ 6 * (B * C * 84e-11) + (6 * (1.01 * B * (6 * (C * 84e-11))) + C * (B * (↑k * 37e-9))) ≤ B * C * (↑(k + 1) * 37e-9)
  · push_cast; /-> ⊢ … ≤ B * C * ((↑k + 1) * 37e-9) -/ linarith
  --> j : I32  ⊢ |((B * C) • b - (B * C) • a ᵥ* of Q) j| ≤ B * C * 84e-11
  rw [← smul_sub, Pi.smul_apply, smul_eq_mul, abs_mul, abs_of_nonneg p]
  --> ⊢ B * C * |(b - a ᵥ* of Q) j| ≤ B * C * 84e-11
  rcases p.eq_or_lt with z | z; /-> z : 0 = B * C -/ simp [← z]
  --> z : 0 < B * C
  refine mul_le_mul_of_nonneg_left (r j (le_of_mul_le_mul_left ?_ z)) p
  --> ⊢ B * C * |∑ i, a i * Q i j| ≤ B * C * 1.05
  have t : |B * C * ∑ i, a i * Q i j| - _ ≤ _ := (abs_sub_abs_le_abs_sub ..).trans ((nr_ge _ j).trans x)
  --> t : |B * C * ∑ i, a i * Q i j| - |(v ᵥ* M) j| ≤ 6 * (1.01 * B * (6 * (C * 84e-11))) + C * (B * (↑k * 37e-9))
  have := (nr_ge _ j).trans (s h.1)
  --> this : |(v ᵥ* M) j| ≤ C * B
  grw [l, abs_mul, abs_of_pos z] at t; push_cast at t; /-> t : B * C * |∑ i, a i * Q i j| - |(v ᵥ* M) j| ≤ 6 * (1.01 * B * (6 * (C * 84e-11))) + C * (B * (27 * 37e-9)) -/ linarith
end Hub

end
end

section -- A.Mc
set_option maxHeartbeats 400000
set_option autoImplicit false
noncomputable section
namespace Hub
open Matrix Finset
open scoped Matrix.Norms.L2Operator Kronecker ComplexConjugate
open Chance MeasureTheory ProbabilityTheory
variable {α β : Type}
def Law (f : Draw → α) (p : α → ℝ) := ∀ a, MeasurableSet {d | f d = a} ∧ law.real {d | f d = a} = p a
def Mean (f : Draw → ℝ) (m : ℝ) := Measurable f ∧ Integrable f law ∧ ∫ d, f d ∂law = m
lemma Mean.const (c) : Mean (fun _ => c) c := by simp [Mean]
lemma Mean.of {f g m n} (h : Mean f m) (a : ∀ d, g d = f d) (b : m = n) : Mean g n := by rwa [funext a, ← b]
lemma Mean.aff {f m} (h : Mean f m) (a b) : Mean (fun d => a + b * f d) (a + b * m) :=
  ⟨(h.1.const_mul b).const_add a, (integrable_const a).add (h.2.1.const_mul b), by simp [integral_add (integrable_const a) (h.2.1.const_mul b), integral_const_mul, h.2.2]⟩
lemma Mean.part {f m} (h : Mean f m) (i) : Mean (fun d => f (part d i)) m :=
  ⟨h.1.comp (measurable_part i), (law_part i).integrable_comp_of_integrable h.2.1, by
    … (left out)
lemma Law.const [DecidableEq α] (c : α) : Law (fun _ => c) fun a => if c = a then 1 else 0 := fun a => by by_cases h : c = a <;> simp [h]
lemma Law.map [Fintype α] [DecidableEq β] {f p} (h : Law f p) (g : α → β) : Law (fun d => g (f d)) fun b => ∑ a with g a = b, p a := fun b => by
  --> ⊢ MeasurableSet {d | (fun d => g (f d)) d = b} ∧ law.real {d | (fun d => g (f d)) d = b} = (fun b => ∑ a with g a = b, p a) b
  rw [show {d | g (f d) = b} = ⋃ a ∈ ({a | g a = b} : Finset α), {d | f d = a} by ext; /-> x✝ : Draw  ⊢ x✝ ∈ {d | g (f d) = b} ↔ x✝ ∈ ⋃ a ∈ {a | g a = b}, {d | f d = a} -/ simp]
  --> ⊢ MeasurableSet (⋃ a ∈ {a | g a = b}, {d | f d = a}) ∧ law.real (⋃ a ∈ {a | g a = b}, {d | f d = a}) = (fun b => ∑ a with g a = b, p a) b
  refine ⟨measurableSet_biUnion _ fun a _ => (h a).1, (measureReal_biUnion_finset (Set.pairwiseDisjoint_fiber f _) fun a _ => (h a).1).trans ?_⟩
  --> ⊢ ∑ p with g p = b, law.real (f ⁻¹' {p}) = (fun b => ∑ a with g a = b, p a) b
  sumc a; /-> a : α;  x✝ : a ∈ {a | g a = b}  ⊢ law.real (f ⁻¹' {a}) = p a -/ exact (h a).2
lemma Law.bind [Fintype α] {f p} (h : Law f p) {F : α → Draw → ℝ} {m : α → ℝ} (k : ∀ a, Mean (F a) (m a)) :
    Mean (fun d => F (f (part d 0)) (part d 1)) (∑ a, p a * m a) := by
  classical
  have this (a) : Mean (fun d => {d | f d = a}.indicator 1 (part d 0) * F a (part d 1)) (p a * m a) := by
    have u : Mean ({d | f d = a}.indicator 1) (p a) := ⟨measurable_one.indicator (h a).1, (integrable_const _).indicator (h a).1, (integral_indicator_one (h a).1).trans (h a).2⟩
    have i := (indep_part.indepFun zero_ne_one).comp u.1 (k a).1
    --> i : ({d | f d = a}.indicator 1 ∘ fun d => part d 0) ⟂ᵢ[law] F a ∘ fun d => part d 1
    obtain ⟨a1, a2, a3⟩ := u.part 0; obtain ⟨b1, b2, b3⟩ := (k a).part 1
    --> a1 : Measurable fun d => {d | f d = a}.indicator 1 (part d 0)
    --> a2 : Integrable (fun d => {d | f d = a}.indicator 1 (part d 0)) law
    --> a3 : ∫ (d : Draw), (fun d => {d | f d = a}.indicator 1 (part d 0)) d ∂law = p a
    --> b1 : Measurable fun d => F a (part d 1);  b2 : Integrable (fun d => F a (part d 1)) law
    --> b3 : ∫ (d : Draw), (fun d => F a (part d 1)) d ∂law = m a
    exact ⟨a1.mul b1, i.integrable_mul a2 b2, (i.integral_mul_eq_mul_integral a2.1 b2.1).trans (congr_arg₂ _ a3 b3)⟩
  exact .of ⟨measurable_fun_sum univ fun a _ => (this a).1, integrable_finset_sum _ fun a _ => (this a).2.1, integral_finset_sum _ fun a _ => (this a).2.1⟩
    (by simp [Set.indicator]) (sum_congr rfl fun a _ => (this a).2.2)
lemma Law.pi {k} {f : (Fin k → α) → Fin k → Draw → β} {p : (Fin k → α) → Fin k → β → ℝ} (h : ∀ x i, Law (f x i) (p x i)) {F} (t : (Fin k → α) → Fin k → β)
    (e : ∀ d x i, (∀ j < i, F d j = x j) → (F d i = x i ↔ f x i (part d i) = t x i)) : Law F fun x => ∏ i, p x i (t x i) := fun x => by
  --> ⊢ MeasurableSet {d | F d = x} ∧ law.real {d | F d = x} = (fun x => ∏ i, p x i (t x i)) x
  rw [show {d | F d = x} = ⋂ i : Fin k, (part · i) ⁻¹' {d | f x i d = t x i} by
    ext d; simp [funext_iff]
    --> d : Draw  ⊢ (∀ (x_1 : Fin k), F d x_1 = x x_1) ↔ ∀ (i : Fin k), f x i (part d ↑i) = t x i
    refine ⟨fun a i => (e d x i fun j _ => a j).1 (a i), fun a i => ?_⟩
    --> a : ∀ (i : Fin k), f x i (part d ↑i) = t x i;  i : Fin k  ⊢ F d i = x i
    induction i using WellFoundedLT.induction with | _ i ih => exact (e d x i ih).2 (a i)]
  --> ⊢ MeasurableSet (⋂ i, (fun x => part x ↑i) ⁻¹' {d | f x i d = t x i}) ∧ law.real (⋂ i, (fun x => part x ↑i) ⁻¹' {d | f x i d = t x i}) = (fun x => ∏ i, p x i (t x i)) x
  refine ⟨.iInter fun i => measurable_part _ (h ..).1, ?_⟩
  --> ⊢ law.real (⋂ i, (fun x => part x ↑i) ⁻¹' {d | f x i d = t x i}) = (fun x => ∏ i, p x i (t x i)) x
  rw [Measure.real, (indep_part.precomp Fin.val_injective).meas_iInter fun i => ⟨_, (h ..).1, rfl⟩, ENNReal.toReal_prod]
  --> ⊢ ∏ i, (law ((fun d => part d ↑i) ⁻¹' {d | f x i d = t x i})).toReal = (fun x => ∏ i, p x i (t x i)) x
  exact prod_congr rfl fun i _ => ((law_part i).measureReal_preimage (h ..).1.nullMeasurableSet).trans (h ..).2
lemma Mean.bet {f m n} {P : Draw → Prop} (h : Mean f m) (f0 : ∀ d, 0 ≤ f d) (k : 1 / 10 ^ 9 < law.real {d | P d})
    (l : ∀ d, P d → 1000000000 ≤ ∏ i ∈ range n, f (Chance.part d i)) : 1 ≤ m := by
  have I := indep_part.comp _ fun _ => h.1
  --> I : iIndepFun (fun i => f ∘ fun d => Chance.part d i) law
  have this (n) : Integrable (∏ i ∈ range n, fun d => f (Chance.part d i)) law ∧ integral law (∏ i ∈ range n, fun d => f (Chance.part d i)) = m ^ n := by
    induction n with
    --> l : ∀ (d : Draw), P d → 1000000000 ≤ ∏ i ∈ range n, f (Chance.part d i)
    --> ⊢ Integrable (∏ i ∈ range 0, fun d => f (Chance.part d i)) law ∧ integral law (∏ i ∈ range 0, fun d => f (Chance.part d i)) = m ^ 0
    | zero => simp [Pi.one_def]
    | succ n ih =>
      --> ih : Integrable (∏ i ∈ range n, fun d => f (Chance.part d i)) law ∧ integral law (∏ i ∈ range n, fun d => f (Chance.part d i)) = m ^ n
      --> ⊢ Integrable (∏ i ∈ range (n + 1), fun d => f (Chance.part d i)) law ∧ integral law (∏ i ∈ range (n + 1), fun d => f (Chance.part d i)) = m ^ (n + 1)
      have i := I.indepFun_prod_range_succ (fun i => (h.part i).1) n
      --> i : (∏ j ∈ range n, f ∘ fun d => Chance.part d j) ⟂ᵢ[law] f ∘ fun d => Chance.part d n
      obtain ⟨-, a, b⟩ := h.part n
      --> a : Integrable (fun d => f (Chance.part d n)) law
      --> b : ∫ (d : Draw), (fun d => f (Chance.part d n)) d ∂law = m
      rw [prod_range_succ]
      --> ⊢ Integrable ((∏ x ∈ range n, fun d => f (Chance.part d x)) * fun d => f (Chance.part d n)) law ∧ integral law ((∏ x ∈ range n, fun d => f (Chance.part d x)) * fun d => f (Chance.part d n)) = m ^ (n + 1)
      exact ⟨i.integrable_mul ih.1 a, (i.integral_mul_eq_mul_integral ih.1.1 a.1).trans (congr_arg₂ (· * ·) ih.2 b)⟩
  specialize this n; rw [prod_fn] at this
  --> this : Integrable (fun a => ∏ c ∈ range n, f (Chance.part a c)) law ∧ ∫ (a : Draw), ∏ c ∈ range n, f (Chance.part a c) ∂law = m ^ n
  have a := (mul_meas_ge_le_integral_of_nonneg (.of_forall fun d => prod_nonneg fun _ _ => f0 _) this.1 1000000000).trans_eq this.2
  --> a : 1000000000 * law.real {x | 1000000000 ≤ ∏ i ∈ range n, f (Chance.part x i)} ≤ m ^ n
  have b := k.trans_le (measureReal_mono (Set.setOf_subset_setOf.2 l))
  --> b : 1 / 10 ^ 9 < law.real {a | 1000000000 ≤ ∏ i ∈ range n, f (Chance.part a i)}
  by_contra! c; /-> c : m < 1  ⊢ False -/ linarith [pow_le_one₀ (n := n) (h.2.2 ▸ integral_nonneg f0) c.le]
structure Smp (K : ℕ) (w cum : ℕ → ℝ) (bs : ℝ → ℕ → ℕ → ℕ) : Prop where
  w0 : ∀ i, 0 ≤ w i
  c : ∀ i, cum i = if i = 0 then 0 else cum (i - 1) + w (i - 1)
  b : ∀ u k i, bs u k i = if k = 0 then i else bs u (k - 1) (if cum (i + 2 ^ (k - 1)) ≤ u then i + 2 ^ (k - 1) else i)
namespace Smp
variable {K : ℕ} {w cum : ℕ → ℝ} {bs : ℝ → ℕ → ℕ → ℕ} (h : Smp K w cum bs)
include h
lemma sum (i) : cum i = ∑ j ∈ range i, w j := by induction i <;> rw [h.c] <;> simp [sum_range_succ, *]
lemma spec (u k i) : bs u k i < i + 2 ^ k ∧ (cum i ≤ u → u < cum (i + 2 ^ k) → cum (bs u k i) ≤ u ∧ u < cum (bs u k i + 1)) := by
  induction k generalizing i with rw [h.b]
  --> ⊢ (if 0 = 0 then i else bs u (0 - 1) (if cum (i + 2 ^ (0 - 1)) ≤ u then i + 2 ^ (0 - 1) else i)) < i + 2 ^ 0 ∧ (cum i ≤ u → u < cum (i + 2 ^ 0) → cum (if 0 = 0 then i else bs u (0 - 1) (if cum (i + 2 ^ (0 - 1)) ≤ u then i + 2 ^ (0 - 1) else i)) ≤ u ∧ u < cum ((if 0 = 0 then i else bs u (0 - 1) (if cum (i + 2 ^ (0 - 1)) ≤ u then i + 2 ^ (0 - 1) else i)) + 1))
  | zero => simp; /-> ⊢ cum i ≤ u → u < cum (i + 1) → cum i ≤ u ∧ u < cum (i + 1) -/ tauto
  --> ih : ∀ (i : ℕ), bs u k i < i + 2 ^ k ∧ (cum i ≤ u → u < cum (i + 2 ^ k) → cum (bs u k i) ≤ u ∧ u < cum (bs u k i + 1))
  --> ⊢ (if k + 1 = 0 then i else bs u (k + 1 - 1) (if cum (i + 2 ^ (k + 1 - 1)) ≤ u then i + 2 ^ (k + 1 - 1) else i)) < i + 2 ^ (k + 1) ∧ (cum i ≤ u → u < cum (i + 2 ^ (k + 1)) → cum (if k + 1 = 0 then i else bs u (k + 1 - 1) (if cum (i + 2 ^ (k + 1 - 1)) ≤ u then i + 2 ^ (k + 1 - 1) else i)) ≤ u ∧ u < cum ((if k + 1 = 0 then i else bs u (k + 1 - 1) (if cum (i + 2 ^ (k + 1 - 1)) ≤ u then i + 2 ^ (k + 1 - 1) else i)) + 1))
  | succ k ih => have := ih i; have := ih (i + 2 ^ k); clear ih; simp [pow_succ, mul_two, ← add_assoc]; grind
def f (d : Draw) : Fin (2 ^ K) := ⟨bs (uniform d 0 * cum (2 ^ K)) K 0, by simpa using (h.spec _ K 0).1⟩
lemma law (z : 0 < cum (2 ^ K)) : Law h.f fun i => w i / cum (2 ^ K) := fun a => by
  --> ⊢ MeasurableSet {d | h.f d = a} ∧ Chance.law.real {d | h.f d = a} = (fun i => w ↑i / cum (2 ^ K)) a
  have m (k i) : Measurable (bs · k i) := by
    induction k generalizing i with
    --> ⊢ Measurable fun x => bs x 0 i
    | zero => simp [h.b _ 0]
    --> ih : ∀ (i : ℕ), Measurable fun x => bs x k i  ⊢ Measurable fun x => bs x (k + 1) i
    | succ k ih => simp [h.b _ (k + 1), apply_ite (bs _ k)]; /-> ⊢ Measurable fun x => if cum (i + 2 ^ k) ≤ x then bs x k (i + 2 ^ k) else bs x k i -/ exact .ite measurableSet_Ici (ih _) (ih _)
  have mo : Monotone cum := monotone_nat_of_le_succ fun i => by simp [h.c (i + 1), h.w0]
  have s := (m K 0).comp (measurable_mul_const (cum (2 ^ K))) (measurableSet_singleton a.1)
  --> s : MeasurableSet (((fun x => bs x K 0) ∘ fun x => x * cum (2 ^ K)) ⁻¹' {↑a})
  simp only [Fin.ext_iff]
  --> ⊢ MeasurableSet {d | ↑(h.f d) = ↑a} ∧ Chance.law.real {d | ↑(h.f d) = ↑a} = w ↑a / cum (2 ^ K)
  … (left out)
  --> ⊢ (ℙ.restrict (Set.Icc 0 1)).real (((fun x => bs x K 0) ∘ fun x => x * cum (2 ^ K)) ⁻¹' {↑a}) = w ↑a / cum (2 ^ K)
  … (left out)
  --> ⊢ ℙ.real (((fun x => bs x K 0) ∘ fun x => x * cum (2 ^ K)) ⁻¹' {↑a} ∩ Set.Ico 0 1) = w ↑a / cum (2 ^ K)
  trans volume.real (Set.Ico (cum a / cum (2 ^ K)) (cum (a + 1) / cum (2 ^ K)))
  --> ⊢ … = ℙ.real (Set.Ico (cum ↑a / cum (2 ^ K)) (cum (↑a + 1) / cum (2 ^ K)))
  · congr 1; ext u
    --> u : ℝ  ⊢ u ∈ … ∩ Set.Ico 0 1 ↔ u ∈ Set.Ico (cum ↑a / cum (2 ^ K)) (cum (↑a + 1) / cum (2 ^ K))
    simp [div_le_iff₀ z, lt_div_iff₀ z]
    --> ⊢ bs (u * cum (2 ^ K)) K 0 = ↑a ∧ 0 ≤ u ∧ u < 1 ↔ cum ↑a ≤ u * cum (2 ^ K) ∧ u * cum (2 ^ K) < cum (↑a + 1)
    rw [← mul_nonneg_iff_of_pos_right z, ← mul_lt_iff_lt_one_left z]
    --> ⊢ bs (u * cum (2 ^ K)) K 0 = ↑a ∧ 0 ≤ u * cum (2 ^ K) ∧ u * cum (2 ^ K) < cum (2 ^ K) ↔ …
    have := (h.spec (u * cum (2 ^ K)) K 0).2
    --> this : cum 0 ≤ u * cum (2 ^ K) → u * cum (2 ^ K) < cum (0 + 2 ^ K) → cum (bs (u * cum (2 ^ K)) K 0) ≤ u * cum (2 ^ K) ∧ u * cum (2 ^ K) < cum (bs (u * cum (2 ^ K)) K 0 + 1)
    generalize u * _ = v at *; generalize bs v K 0 = i at *
    --> v : ℝ;  i : ℕ;  this : cum 0 ≤ v → v < cum (0 + 2 ^ K) → cum i ≤ v ∧ v < cum (i + 1)
    --> ⊢ i = ↑a ∧ 0 ≤ v ∧ v < cum (2 ^ K) ↔ cum ↑a ≤ v ∧ v < cum (↑a + 1)
    have c := h.c 0; have := mo a.1.zero_le; have := @mo (a + 1) _ a.2; have := @mo (a + 1) i; have := @mo (i + 1) a
    --> c : cum 0 = if 0 = 0 then 0 else cum (0 - 1) + w (0 - 1);  this✝² : cum 0 ≤ cum ↑a
    --> this✝¹ : cum (↑a + 1) ≤ cum (2 ^ K);  this✝ : ↑a + 1 ≤ i → cum (↑a + 1) ≤ cum i
    --> this : i + 1 ≤ ↑a → cum (i + 1) ≤ cum ↑a
    clear s m mo; grind
  --> ⊢ ℙ.real (Set.Ico (cum ↑a / cum (2 ^ K)) (cum (↑a + 1) / cum (2 ^ K))) = w ↑a / cum (2 ^ K)
  · simp [h.c (a + 1), add_div, div_nonneg (h.w0 a) z.le]
end Smp
lemma law_fin (n) [NeZero n] : Law (fun d => (⟨randint d 0 n, randint_lt _ _ (NeZero.pos n)⟩ : Fin n)) fun _ => 1 / n := fun a => by
  --> ⊢ MeasurableSet {d | (fun d => ⟨randint d 0 n, ⋯⟩) d = a} ∧ law.real {d | (fun d => ⟨randint d 0 n, ⋯⟩) d = a} = (fun x => 1 / ↑n) a
  simp only [Fin.ext_iff]; /-> ⊢ MeasurableSet {d | randint d 0 n = ↑a} ∧ law.real {d | randint d 0 n = ↑a} = 1 / ↑n -/ exact ⟨measurableSet_eq_fun (by fun_prop) (by fun_prop), law_randint 0 a.2⟩
end Hub

end
end

section -- L.Main
set_option maxHeartbeats 400000
set_option autoImplicit false
noncomputable section
namespace Hub
open Matrix Finset
open scoped Matrix.Norms.L2Operator Kronecker ComplexConjugate
open Numerics hiding nc ds mu d0 zz hs fl sg
open Problem (Site)
open Chance
variable {L : ℕ} [NeZero L] (h : Facts)
lemma smp1 (p q) : Smp 16 (spinw p q) (spinc p q) (spinb p q) := ⟨fun _ => abs_nonneg _, fun _ => by rw [spinc], fun _ _ _ => by rw [spinb]⟩
lemma smp2 (p) : Smp 22 (stepw p 0) (stepc p 0) (stepb p 0) := ⟨fun _ => abs_nonneg _, fun _ => by rw [stepc], fun _ _ _ => by rw [stepb]⟩
lemma smp3 : Smp 22 (patw 0 0) (patc 0 0) (patb 0 0) := ⟨fun _ => abs_nonneg _, fun _ => by rw [patc], fun _ _ _ => by rw [patb]⟩
lemma dig_lt {k c} (i : Fin k) : dg c i < i ↔ ¬ dig k c i = i := by rw [dg_eq]; have := dig_le k c i; /-> this : dig k c i ≤ i  ⊢ ↑(dig k c i) < ↑i ↔ ¬dig k c i = i -/ omega
lemma pw_lt (t c i) : pw t c i < 19 ∧ qw t c i < 2 ∧ dw t c i < 10 := by
  refine ⟨(sum_le_card_nsmul _ _ 2 (by grind)).trans_lt ?_, (sum_le_sum (g := (kd t · / 4)) (by grind)).trans_lt ?_, (sum_le_card_nsmul _ _ 1 (by grind)).trans_lt ?_⟩ <;>
    simp only [ln, kd] <;> split_ifs <;> simp [sum_range_succ] <;> omega
def sF (t c : ℕ) (d : Draw) (i : Fin (ln t + 1)) : Om := ⟨Numerics.sg t c d i, by
  --> ⊢ Numerics.sg t c d ↑i < 2 ^ 16
  induction i.1 using Nat.strong_induction_on with | _ i ih => rw [Numerics.sg]; split_ifs with l; /-> i : ℕ;  ih : ∀ m < i, Numerics.sg t c d m < 2 ^ 16;  l : dg c i < i  ⊢ Numerics.sg t c d (dg c i) < 2 ^ 16 -/ exacts [ih _ l, ((smp1 ..).f _).2]⟩
include h in
lemma law_s (t c) : Law (sF t c) fun σ => (∏ i, if dig _ c i = i then (PR h).μ (σ i) else if σ (dig _ c i) = σ i then 1 else 0) * d1 c σ / z1 t c := by
  simp only [d1, z1, prod_range, dg_eq, Fin.val_inj, ← prod_mul_distrib, ← prod_div_distrib]
  --> ⊢ Law (sF t c) fun σ => ∏ x, ((if dig (ln t + 1) c x = x then (PR h).μ (σ x) else if σ (dig (ln t + 1) c x) = σ x then 1 else 0) * if dig (ln t + 1) c x = x then na ↑(σ x) ^ pw t c ↑x * nn ↑(σ x) ^ qw t c ↑x else 1) / if dig (ln t + 1) c x = x then spinz (pw t c ↑x) (qw t c ↑x) else 1
  refine Law.pi (f := fun σ i d => if dig _ c i = i then (smp1 (pw t c i) (qw t c i)).f d else σ (dig _ c i))
    (p := fun σ i a => (if dig _ c i = i then (PR h).μ a else if σ (dig _ c i) = a then 1 else 0) * (if dig _ c i = i then na a ^ pw t c i * nn a ^ qw t c i else 1) /
      if dig _ c i = i then spinz (pw t c i) (qw t c i) else 1) (fun σ i => ?_) id fun d σ i e => ?_
  --> σ : Fin (ln t + 1) → Fin (2 ^ 16);  i : Fin (ln t + 1)
  --> ⊢ Law (fun d => if dig (ln t + 1) c i = i then ⋯.f d else σ (dig (ln t + 1) c i)) fun a => ((if dig (ln t + 1) c i = i then (PR h).μ a else if σ (dig (ln t + 1) c i) = a then 1 else 0) * if dig (ln t + 1) c i = i then na ↑a ^ pw t c ↑i * nn ↑a ^ qw t c ↑i else 1) / if dig (ln t + 1) c i = i then spinz (pw t c ↑i) (qw t c ↑i) else 1
  · split_ifs; swap; /-> h✝ : ¬dig (ln t + 1) c i = i  ⊢ Law (fun d => σ (dig (ln t + 1) c i)) fun a => (if σ (dig (ln t + 1) c i) = a then 1 else 0) * 1 / 1 -/ simpa using Law.const (σ _)
    --> h✝ : dig (ln t + 1) c i = i
    --> ⊢ Law (fun d => ⋯.f d) fun a => (PR h).μ a * (na ↑a ^ pw t c ↑i * nn ↑a ^ qw t c ↑i) / spinz (pw t c ↑i) (qw t c ↑i)
    convert (smp1 (pw t c i) (qw t c i)).law (h.zs.1 _ (pw_lt ..).1 _ (pw_lt ..).2.1) using 2 with a
    --> a : Fin (2 ^ 16)  ⊢ … = spinw (pw t c ↑i) (qw t c ↑i) ↑a / spinc (pw t c ↑i) (qw t c ↑i) (2 ^ 16)
    · obtain ⟨-, _, -, -, -, _, -⟩ := h.loc a a.2
      --> left✝¹ : 0 < nn ↑a;  left✝ : 0 ≤ na ↑a
      have : 0 ≤ wt a := (PR h).nn a
      rw [spinw, abs_of_nonneg (by positivity)]; /-> ⊢ … = wt ↑a * (na ↑a ^ pw t c ↑i * nn ↑a ^ qw t c ↑i) / … -/ rfl

  --> d : Draw;  σ : Fin (ln t + 1) → Fin (2 ^ 16);  i : Fin (ln t + 1);  e : ∀ j < i, sF t c d j = σ j
  --> ⊢ sF t c d i = σ i ↔ (if dig (ln t + 1) c i = i then ⋯.f (part d ↑i) else σ (dig (ln t + 1) c i)) = id σ i
  refine Eq.congr_left (Fin.ext ((Numerics.sg.eq_1 ..).trans ?_)); simp only [dig_lt]; split_ifs with l; /-> l : dig (ln t + 1) c i = i  ⊢ spin (pw t c ↑i) (qw t c ↑i) (part d ↑i) = ↑(⋯.f (part d ↑i)) -/ rfl
  --> l : ¬dig (ln t + 1) c i = i  ⊢ Numerics.sg t c d (dg c ↑i) = ↑(σ (dig (ln t + 1) c i))
  rw [← e _ ((dig_le ..).lt_of_ne l), dg_eq]; /-> ⊢ Numerics.sg t c d ↑(dig (ln t + 1) c i) = ↑(sF t c d (dig (ln t + 1) c i)) -/ rfl
lemma ps_le (t c d a i) : ps t c d a i ≤ 1000 + 69 * i ∧ 1000 ≤ ps t c d a i + 69 * i := by
  induction i using Nat.strong_induction_on with | _ i ih => have := ih (i - 1); have := ih (dg c i); rw [ps, crd]; split_ifs <;> omega
def xF (L t c : ℕ) (d : Draw) (i : Fin (ln t + 1)) : Site L := fun a => ps t c d a i
lemma ln_le (t) : ln t ≤ 8 := by unfold ln; /-> ⊢ (if t < 9 then t else 7) ≤ 8 -/ split_ifs <;> omega
omit h in lemma ite_z (p) [Decidable p] {a b : ℝ} (h : a ≤ b) : ite p 0 a ≤ ite p 0 b := by split_ifs <;> simp [h]
omit h in lemma hf_pk (a b j) : dec (hf (pk a b) j) = if j % 2 = 0 then dec a else dec b := by
  rw [hf, pk]; /-> ⊢ dec (if j % 2 = 0 then (min a 1260000000 + 4294967296 * b) % 4294967296 else (min a 1260000000 + 4294967296 * b) / 4294967296) = if j % 2 = 0 then dec a else dec b -/ split_ifs <;> unfold dec <;> congr 3 <;> omega
omit h in lemma pm_eq (a b) : Numerics.pm (min a 1260000000) (min b 1260000000) = 3.969e17 + 3.6e17 * (dec a * dec b) := by
  have p := min_le_right a 1260000000; have q := min_le_right b 1260000000
  --> p : min a 1260000000 ≤ 1260000000;  q : min b 1260000000 ≤ 1260000000
  rw [dec, dec]; generalize min a _ = x, min b _ = y at *
  --> x y : ℕ;  p : x ≤ 1260000000;  q : y ≤ 1260000000
  --> ⊢ ↑(Numerics.pm x y) = 3969e14 + 36e16 * ((↑x - 630000000) / 600000000 * ((↑y - 630000000) / 600000000))
  rw [Numerics.pm, Nat.cast_sub]; push_cast; ring; zify at *; /-> p : ↑x ≤ 1260000000;  q : ↑y ≤ 1260000000  ⊢ 630000000 * (↑x + ↑y) ≤ 793800000000000000 + ↑x * ↑y -/ nlinarith
lemma rnd_ok (n) (a b : ℕ → ℕ) : Rd (dec (rnd n (∑ i ∈ range n, pn (a i) (b i)))) (∑ i : Fin (2 * n), dec (hf (a (i / 2)) i) * dec (hf (b (i / 2)) i)) := by
  have : ∑ i ∈ range (2 * n), dec (hf (a (i / 2)) i) * dec (hf (b (i / 2)) i) = ((∑ i ∈ range n, pn (a i) (b i) : ℕ) - n * 7.938e17) / 3.6e17 := by
    induction n with
    --> ⊢ ∑ i ∈ range (2 * 0), … = (↑(∑ i ∈ range 0, pn (a i) (b i)) - ↑0 * 7938e14) / 36e16
    | zero => simp
    --> ih : ∑ i ∈ range (2 * n), dec (hf (a (i / 2)) i) * dec (hf (b (i / 2)) i) = (↑(∑ i ∈ range n, pn (a i) (b i)) - ↑n * 7938e14) / 36e16
    --> ⊢ ∑ i ∈ range (2 * (n + 1)), … = (↑(∑ i ∈ range (n + 1), pn (a i) (b i)) - ↑(n + 1) * 7938e14) / 36e16
    | succ n ih => simp only [Nat.mul_succ, sum_range_succ, ih]; push_cast [pn, pm_eq]; simp [hf, Nat.mul_add_div]; ring
  rw [sum_range] at this; rw [this]; clear this; generalize ∑ i ∈ range n, pn _ _ = p
  --> p : ℕ  ⊢ Rd (dec (rnd n p)) ((↑p - ↑n * 7938e14) / 36e16)
  intro l; rw [abs_le] at l
  --> l : -1.05 ≤ (↑p - ↑n * 7938e14) / 36e16 ∧ (↑p - ↑n * 7938e14) / 36e16 ≤ 1.05
  --> ⊢ |dec (rnd n p) - (↑p - ↑n * 7938e14) / 36e16| ≤ 84e-11
  obtain ⟨k, e⟩ := Nat.exists_eq_add_of_le (show 793800000000000000 * n ≤ 378000000300000000 + p by rify; /-> ⊢ 793800000000000000 * ↑n ≤ 378000000300000000 + ↑p -/ linarith)
  --> k : ℕ;  e : 378000000300000000 + p = 793800000000000000 * n + k
  rw [rnd, e, Nat.add_sub_cancel_left, dec, abs_le]
  --> ⊢ -84e-11 ≤ (↑(min (k / 600000000) 1260000000) - 630000000) / 600000000 - (↑p - ↑n * 7938e14) / 36e16 ∧ (↑(min (k / 600000000) 1260000000) - 630000000) / 600000000 - (↑p - ↑n * 7938e14) / 36e16 ≤ 84e-11
  have : k / 600000000 * 600000000 ≤ k ∧ k ≤ k / 600000000 * 600000000 + 600000000 := by clear e; omega
  generalize k / _ = u at this; rify at e this; rw [min_eq_left (Nat.le_of_lt_add_one (by rify; linarith))]; /-> u : ℕ;  e : 378000000300000000 + ↑p = 793800000000000000 * ↑n + ↑k;  this : ↑u * 600000000 ≤ ↑k ∧ ↑k ≤ ↑u * 600000000 + 600000000  ⊢ -84e-11 ≤ (↑u - 630000000) / 600000000 - (↑p - ↑n * 7938e14) / 36e16 ∧ (↑u - 630000000) / 600000000 - (↑p - ↑n * 7938e14) / 36e16 ≤ 84e-11 -/ constructor <;> linarith
variable (hL : 4000 ≤ L)
include h hL
lemma law_step (x : Site L) {p} (p0 : p ≠ 0) (p1 : p < 10) :
    Law (fun d => x + fun a : Fin 3 => (crd ((smp2 p).f d) a - (69 : ℕ) : ZMod L)) fun y => ev ww (y - x) ^ p / stepz p 0 := by
  convert ((smp2 p).law (h.zs.2 p p1)).map fun j => x + fun a : Fin 3 => (crd j a - (69 : ℕ) : ZMod L) using 2 with y
  --> y : Site L
  --> ⊢ ev ww (y - x) ^ p / stepz p 0 = ∑ a with (x + fun a_1 => ↑(crd ↑a ↑a_1) - ↑69) = y, stepw p 0 ↑a / stepc p 0 (2 ^ 22)
  simp only [← sum_div, ← eq_sub_iff_add_eq', stepz]; refine congr_arg (· / _) ?_; generalize y - x = z
  --> z : Site L  ⊢ ev ww z ^ p = ∑ i with (fun a => ↑(crd ↑i ↑a) - ↑69) = z, stepw p 0 ↑i
  have e (j a) : ab (crd j a - (69 : ℕ) : ZMod L) = ds (crd j a) 69 := by rw [crd, ab_sub, ds] <;> omega
  rw [sum_congr rfl (g := fun j : Fin (2 ^ 22) => if j.1 < 2685619 then ev ww z ^ p else 0)]; swap
  --> ⊢ ∀ x ∈ {x | (fun a => ↑(crd ↑x ↑a) - ↑69) = z}, stepw p 0 ↑x = if ↑x < 2685619 then ev ww z ^ p else 0
  · intro j m; rw [stepw, apply_ite abs, abs_zero, ← abs_of_nonneg (pow_nonneg (ww01 h z).1 p), ← (mem_filter.1 m).2]; simp only [ev, e]; /-> j : Fin (2 ^ 22);  m : j ∈ {x | (fun a => ↑(crd ↑x ↑a) - ↑69) = z}  ⊢ (if ↑j < 2685619 then |ww (Numerics.ds (crd (↑j) 0) 69) (Numerics.ds (crd (↑j) 1) 69) (Numerics.ds (crd (↑j) 2) 69) ^ p| else 0) = if ↑j < 2685619 then |ww (ds (crd ↑j ↑0) 69) (ds (crd ↑j ↑1) 69) (ds (crd ↑j ↑2) 69) ^ p| else 0 -/ rfl
  --> ⊢ ev ww z ^ p = ∑ j with (fun a => ↑(crd ↑j ↑a) - ↑69) = z, if ↑j < 2685619 then ev ww z ^ p else 0
  by_cases l : 70 ≤ ab (z 0) + ab (z 1) + ab (z 2)
  --> l : 70 ≤ ab (z 0) + ab (z 1) + ab (z 2)
  · simp only [ev, ww, if_pos l, zero_pow p0, ite_self, sum_const_zero]
  --> l : ¬70 ≤ ab (z 0) + ab (z 1) + ab (z 2)
  have k (u : ZMod L) (l : ab u < 70) : ∃ n < 139, ∀ j a, crd j a - (69 : ℕ) = u ↔ crd j a = n := by
    obtain ⟨n, _, -, rfl | rfl⟩ := ab_ex u
    --> n : ℕ;  l : ab ↑n < 70;  left✝ : ab ↑n = n
    --> ⊢ ∃ n_1 < 139, ∀ (j a : ℕ), ↑(crd j a) - ↑69 = ↑n ↔ crd j a = n_1
    · refine ⟨69 + n, by omega, fun j a => ?_⟩; /-> j a : ℕ  ⊢ ↑(crd j a) - ↑69 = ↑n ↔ crd j a = 69 + n -/ rw [← sub_eq_zero, sub_sub, ← Nat.cast_add, ← ab_eq0, crd, ab_sub, ds] <;> omega
    --> n : ℕ;  l : ab (-↑n) < 70;  left✝ : ab (-↑n) = n
    --> ⊢ ∃ n_1 < 139, ∀ (j a : ℕ), ↑(crd j a) - ↑69 = -↑n ↔ crd j a = n_1
    · refine ⟨69 - n, by omega, fun j a => ?_⟩; /-> j a : ℕ  ⊢ ↑(crd j a) - ↑69 = -↑n ↔ crd j a = 69 - n -/ rw [eq_neg_iff_add_eq_zero, sub_add_eq_add_sub, ← Nat.cast_add, ← ab_eq0, crd, ab_sub, ds] <;> omega
  obtain ⟨a, _, a2⟩ := k (z 0) (by omega); obtain ⟨b, _, b2⟩ := k (z 1) (by omega); obtain ⟨c, _, c2⟩ := k (z 2) (by omega)
  --> a : ℕ;  left✝² : a < 139;  a2 : ∀ (j a_1 : ℕ), ↑(crd j a_1) - ↑69 = z 0 ↔ crd j a_1 = a;  b : ℕ
  --> left✝¹ : b < 139;  b2 : ∀ (j a : ℕ), ↑(crd j a) - ↑69 = z 1 ↔ crd j a = b;  c : ℕ;  left✝ : c < 139
  --> c2 : ∀ (j a : ℕ), ↑(crd j a) - ↑69 = z 2 ↔ crd j a = c
  simp only [funext_iff, Fin.forall_fin_succ, Fin.reduceSucc, a2, b2, c2, IsEmpty.forall_iff, sum_filter, ← ite_and]
  --> ⊢ ev ww z ^ p = ∑ x, if (crd ↑x ↑0 = a ∧ crd ↑x ↑1 = b ∧ crd ↑x ↑2 = c ∧ True) ∧ ↑x < 2685619 then ev ww z ^ p else 0
  rw [Fintype.sum_eq_single ⟨a + 139 * (b + 139 * c), by omega⟩, if_pos]
  --> ⊢ (crd ↑⟨a + 139 * (b + 139 * c), ⋯⟩ ↑0 = a ∧ crd ↑⟨a + 139 * (b + 139 * c), ⋯⟩ ↑1 = b ∧ crd ↑⟨a + 139 * (b + 139 * c), ⋯⟩ ↑2 = c ∧ True) ∧ ↑⟨a + 139 * (b + 139 * c), ⋯⟩ < 2685619
  · simp [crd]; /-> ⊢ (a < 139 ∧ (a + 139 * (b + 139 * c)) / 139 % 139 = b ∧ (a + 139 * (b + 139 * c)) / 19321 % 139 = c) ∧ a + 139 * (b + 139 * c) < 2685619 -/ omega
  --> ⊢ ∀ (x : Fin (2 ^ 22)), x ≠ ⟨a + 139 * (b + 139 * c), ⋯⟩ → (if … then ev ww z ^ p else 0) = 0
  · intro j n; apply if_neg; simp [crd, Fin.ext_iff] at n ⊢; /-> j : Fin (2 ^ 22);  n : ¬↑j = a + 139 * (b + 139 * c)  ⊢ ↑j % 139 = a → ↑j / 139 % 139 = b → ↑j / 19321 % 139 = c → 2685619 ≤ ↑j -/ omega
def cons (t c : ℕ) (x : Fin (ln t + 1) → Site L) : ℝ := ∏ i, if dig _ c i = i ∧ i ≠ 0 then 1 else if (if i = 0 then 1000 else x (dig _ c i)) = x i then 1 else 0
lemma law_x (t c) : Law (xF L t c) fun x => cons t c x * d2 c x / z2 t c := by
  simp only [cons, d2, z2, prod_range, dg_eq, Fin.val_inj, ← prod_mul_distrib, ← prod_div_distrib, Fin.val_ne_zero_iff]
  --> ⊢ Law (xF L t c) fun x => ∏ x_1, ((if dig (ln t + 1) c x_1 = x_1 ∧ x_1 ≠ 0 then 1 else if (if x_1 = 0 then 1000 else x (dig (ln t + 1) c x_1)) = x x_1 then 1 else 0) * if dig (ln t + 1) c x_1 = x_1 ∧ x_1 ≠ 0 then ev ww (x x_1 - x (prv x_1)) ^ dw t c ↑x_1 else 1) / if dig (ln t + 1) c x_1 = x_1 ∧ x_1 ≠ 0 then stepz (dw t c ↑x_1) 0 else 1
  refine Law.pi (f := fun x i d => if dig _ c i = i ∧ i ≠ 0 then x (prv i) + fun a : Fin 3 => (crd ((smp2 (dw t c i)).f d) a - (69 : ℕ) : ZMod L) else if i = 0 then 1000 else x (dig _ c i))
    (p := fun (x : Fin (ln t + 1) → Site L) i a => (if dig _ c i = i ∧ i ≠ 0 then 1 else if (if i = 0 then 1000 else x (dig _ c i)) = a then 1 else 0) *
      (if dig _ c i = i ∧ i ≠ 0 then ev ww (a - x (prv i)) ^ dw t c i else 1) / if dig _ c i = i ∧ i ≠ 0 then stepz (dw t c i) 0 else 1) (fun x i => ?_) id fun d x i e => ?_
  --> x : Fin (ln t + 1) → Fin 3 → ZMod L;  i : Fin (ln t + 1)  ⊢ (long)
  · by_cases l : dig _ c i = i ∧ i ≠ 0; swap; simp only [if_neg l, mul_one, div_one]; /-> l : ¬(dig (ln t + 1) c i = i ∧ i ≠ 0)  ⊢ Law (fun d => if i = 0 then 1000 else x (dig (ln t + 1) c i)) fun a => if (if i = 0 then 1000 else x (dig (ln t + 1) c i)) = a then 1 else 0 -/ apply Law.const
    --> l : dig (ln t + 1) c i = i ∧ i ≠ 0  ⊢ (long)
    simp only [if_pos l, one_mul]
    --> ⊢ Law (fun d => x (prv i) + fun a => ↑(crd ↑(⋯.f d) ↑a) - ↑69) fun a => ev ww (a - x (prv i)) ^ dw t c ↑i / stepz (dw t c ↑i) 0
    have := Fin.val_ne_zero_iff.2 l.2
    --> this : ↑i ≠ 0
    refine law_step h hL _ (fun z => ?_) (pw_lt ..).2.2
    --> z : dw t c ↑i = 0  ⊢ False
    have := sum_eq_zero_iff.1 z (i - 1) (mem_range.2 (by omega))
    --> this : (if max (dg c (↑i - 1)) (nx t c (↑i - 1)) = ↑i then if min (dg c (↑i - 1)) (nx t c (↑i - 1)) = dg c (↑i - 1) then 1 else 0 else 0) = 0
    have e : nx t c (i - 1) = i := by rw [nx, Nat.sub_add_cancel (by omega), Nat.mod_eq_of_lt i.2, dg_eq, l.1]
    have : dg c (i - 1) < i - 1 + 1 := Nat.mod_lt _ (by simp)
    split_ifs at * <;> omega
  --> d : Draw;  x : Fin (ln t + 1) → Fin 3 → ZMod L;  i : Fin (ln t + 1);  e : ∀ j < i, xF L t c d j = x j
  --> ⊢ xF L t c d i = x i ↔ (if dig (ln t + 1) c i = i ∧ i ≠ 0 then x (prv i) + fun a => ↑(crd ↑(⋯.f (part d ↑i)) ↑a) - ↑69 else if i = 0 then 1000 else x (dig (ln t + 1) c i)) = id x i
  refine Eq.congr_left (funext fun a => ?_); rw [xF, ps]; simp only [dig_lt]
  --> a : Fin 3
  --> ⊢ ↑(if ↑i = 0 then 1000 else if ¬dig (ln t + 1) c i = i then ps t c d (↑a) (dg c ↑i) else ps t c d (↑a) (↑i - 1) + crd (step (dw t c ↑i) 0 (part d ↑i)) ↑a - 69) = … a
  by_cases z : i = 0; /-> z : i = 0 -/ simp [z]
  --> z : ¬i = 0
  have := Fin.val_ne_zero_iff.2 z
  --> this : ↑i ≠ 0
  by_cases l : dig _ c i = i
  --> l : dig (ln t + 1) c i = i
  · rw [← e (prv i) (by simp only [prv, Fin.lt_def]; omega), if_neg (by omega), if_neg (by omega), if_pos ⟨l, z⟩, Nat.cast_sub, Nat.cast_add, add_sub_assoc]; /-> ⊢ ↑(ps t c d (↑a) (↑i - 1)) + (↑(crd (step (dw t c ↑i) 0 (part d ↑i)) ↑a) - ↑69) = (xF L t c d (prv i) + …) a -/ rfl
    --> ⊢ 69 ≤ ps t c d (↑a) (↑i - 1) + crd (step (dw t c ↑i) 0 (part d ↑i)) ↑a
    have := ps_le t c d a (i - 1); have := ln_le t; /-> this✝ : ps t c d (↑a) (↑i - 1) ≤ 1000 + 69 * (↑i - 1) ∧ 1000 ≤ ps t c d (↑a) (↑i - 1) + 69 * (↑i - 1);  this : ln t ≤ 8 -/ omega
  --> l : ¬dig (ln t + 1) c i = i
  · simp [← e _ ((dig_le ..).lt_of_ne l), dg_eq, z, l, xF]
def est (t c) (x : Fin (ln t + 1) → Site L) (σ) (r) := if Pat (dig _ c) x then Ph t x σ r r / d1 c σ / d2 c x else 0
variable (h8 : 8 ∣ L)
include h8
def BB (t) (x : Fin (ln t + 1) → Site L) (σ : _ → Om) (i : Fin (ln t + 1)) := nv (kd t i) (σ i) * nn (σ i) ^ (kd t i / 4) * ev ww (x (i + 1) - x i)
lemma fix_v {t} {x : Fin (ln t + 1) → Site L} {σ u an g} (r : Fin (16 * 2)) (hg : ∀ (m : Fin _) (o : Fin 2), g m.1 o.1 = 4 * (fl o (σ m)).1 + if kd t m < 4 then kd t m else kd t m - 2)
    (hu : ∀ m (i j : Tm), Nr (ev ww (x (m + 1) - x m)) (dec (hf (u m.1 (16 + j.1 - 2 * (i / 2))) i)) (tp (kd t m) (nc fun l => ev (W l) (x (m + 1) - x m)) i j))
    (hr : ∀ (m : Fin _) (p o : Fin 2), Nr 1 (dec (hf (QR (an m.1) o) p)) (rot (ch (x m - x (m + 1))) p o)) (m) (l : m ≤ ln t + 1) :
    Apx (((List.ofFn fun i : Fin _ => blockDiagonal (Vl (kd t i) (σ i)) * Um (kd t i) (x i) (x (i + 1))).take m).prod (finProdFinEquiv.symm r))
    (fun j => dec (hf (tr.v t r u an g m 0 j.2 (j.1 / 2)) j.1)) ((List.ofFn (BB t x σ)).take m).prod (3 * m) := by
  have e0 {j} (l : j % 2 = 0) : 2 * (j / 2) = j := by omega
  have e1 {j} (l : ¬ j % 2 = 0) : 2 * (j / 2) + 1 = j := by omega
  generalize e : tr.v _ _ _ _ _ = v
  --> v : ℕ → ℕ → ℕ → ℕ → ℕ;  e : tr.v t (↑r) u an g = v
  --> ⊢ Apx … (fun j => dec (hf (v m 0 (↑j.2) (↑j.1 / 2)) ↑j.1)) … (3 * m)
  induction m with
  | zero =>
    --> l : 0 ≤ ln t + 1
    --> ⊢ Apx ((List.take 0 …).prod (finProdFinEquiv.symm r)) (fun j => dec (hf (v 0 0 (↑j.2) (↑j.1 / 2)) ↑j.1)) (List.take 0 (List.ofFn (BB t x σ))).prod (3 * 0)
    suffices Apx (Pi.single (finProdFinEquiv.symm r) 1) (Pi.single (finProdFinEquiv.symm r) 1) 1 0 by
      --> this : Apx (Pi.single (finProdFinEquiv.symm r) 1) (Pi.single (finProdFinEquiv.symm r) 1) 1 0
      convert this with j; ext; /-> x✝ : Tm × Fin 2  ⊢ … (finProdFinEquiv.symm r) x✝ = Pi.single (finProdFinEquiv.symm r) 1 x✝ -/ simp [one_apply, Pi.single_apply, eq_comm]
      --> j : I32  ⊢ dec (hf (v 0 0 (↑j.2) (↑j.1 / 2)) ↑j.1) = Pi.single (finProdFinEquiv.symm r) 1 j
      rw [← e, tr.v]; simp +contextual only [if_true, hf_pk, e0, e1, not_false_eq_true, ite_self]
      --> ⊢ dec (if ↑j.1 = ↑r / 2 ∧ ↑j.2 = ↑r % 2 then 1230000000 else 630000000) = Pi.single (finProdFinEquiv.symm r) 1 j
      norm_num [apply_ite dec, Pi.single_apply, Fin.ext_iff, Prod.ext_iff, finProdFinEquiv, Fin.divNat, Fin.modNat]; norm_num [dec]; /-> ⊢ (List.take 0 (List.ofFn (BB t x σ))).prod = 1 -/ rfl
    simp [Apx, nr]
  | succ m ih =>
  --> ih : m ≤ ln t + 1 → Apx ((List.take m (List.ofFn fun i => blockDiagonal (Vl (kd t ↑i) (σ i)) * Um (kd t ↑i) (x i) (x (i + 1)))).prod (finProdFinEquiv.symm r)) (fun j => dec (hf (v m 0 (↑j.2) (↑j.1 / 2)) ↑j.1)) (List.take m (List.ofFn (BB t x σ))).prod (3 * m)
  --> l : m + 1 ≤ ln t + 1
  --> ⊢ Apx ((List.take (m + 1) …).prod (finProdFinEquiv.symm r)) (fun j => dec (hf (v (m + 1) 0 (↑j.2) (↑j.1 / 2)) ↑j.1)) (List.take (m + 1) (List.ofFn (BB t x σ))).prod (3 * (m + 1))
  have := ln_le t
  --> this : ln t ≤ 8
  lift m to Fin (ln t + 1) using l
  --> m : Fin (ln t + 1)
  --> ih : ↑m ≤ ln t + 1 → Apx ((List.take (↑m) …).prod (finProdFinEquiv.symm r)) (fun j => dec (hf (v (↑m) 0 (↑j.2) (↑j.1 / 2)) ↑j.1)) (List.take (↑m) (List.ofFn (BB t x σ))).prod (3 * ↑m)
  --> ⊢ Apx ((List.take (↑m + 1) …).prod (finProdFinEquiv.symm r)) (fun j => dec (hf (v (↑m + 1) 0 (↑j.2) (↑j.1 / 2)) ↑j.1)) (List.take (↑m + 1) (List.ofFn (BB t x σ))).prod (3 * (↑m + 1))
  rw [List.prod_take_succ _ _ (by simpa using m.2), List.prod_take_succ _ _ (by simpa using m.2), List.getElem_ofFn, List.getElem_ofFn, mul_apply_eq_vecMul]; generalize List.prod (α := Mat I32) _ = P at ih ⊢; simp only [Um, Fin.eta]; rw [
    Nat.mul_succ 3, ← mul_one (tp _ _), ← one_mul (rot _), mul_kronecker_mul, ← vecMul_vecMul, ← vecMul_vecMul, BB, ← mul_assoc, ← mul_one (_ * ev ww _)]
  --> P : Mat I32;  ih : ↑m ≤ ln t + 1 → Apx (P (finProdFinEquiv.symm r)) … … (3 * ↑m)
  --> ⊢ Apx (P (finProdFinEquiv.symm r) ᵥ* blockDiagonal (Vl (kd t ↑m) (σ m)) ᵥ* kroneckerMap (fun x1 x2 => x1 * x2) (tp (kd t ↑m) (nc fun l => ev (W l) (x (m + 1) - x m))) 1 ᵥ* kroneckerMap (fun x1 x2 => x1 * x2) 1 (rot (ch (x m - x (m + 1))))) … ((List.take (↑m) (List.ofFn (BB t x σ))).prod * (nv (kd t ↑m) ↑(σ m) * nn ↑(σ m) ^ (kd t ↑m / 4)) * ev ww (x (m + 1) - x m) * 1) (3 * ↑m + 3)
  refine .step (a := fun j => dec (hf (v m 2 j.2 (j.1 / 2)) j.1)) (.step (a := fun j => dec (hf (v m 1 j.2 (j.1 / 2)) j.1)) ((ih m.2.le).step (by omega) (norm_V h ..)
    (fun i j => if i.2 = j.2 then dec (hf (QV (g m i.2) j.1 (i.1 / 2)) i.1) else 0) (fun i j => .ite ?_ _) fun j => ?_) (by omega) ?_
    (fun i j => if i.2 = j.2 then dec (hf (u m (16 + j.1 - 2 * (i.1 / 2))) i.1) else 0) (fun i j => by simpa [one_apply] using (hu m i.1 j.1).ite (i.2 = j.2)) fun j => ?_) (by omega) ?_
    (fun i j => if i.1 = j.1 then dec (hf (QR (an m) j.2) i.2) else 0) (fun i j => by simpa [one_apply] using (hr m i.2 j.2).ite (i.1 = j.1)) fun j => ?_ <;> clear ih hu hr
  --> i j : I32  ⊢ Nr … (dec (hf (QV (g ↑m ↑i.2) (↑j.1) (↑i.1 / 2)) ↑i.1)) (Vl (kd t ↑m) (σ m) i.2 i.1 j.1)
  · have k : kd t m < 6 := by unfold kd; /-> ⊢ (if t < 9 then 0 else if ↑m = 0 then if t = 9 then 4 else 2 else if ↑m < 4 then 0 else if ↑m = 4 then if t = 9 then 3 else 5 else 1) < 6 -/ split_ifs <;> omega
    rw [hg]; generalize kd t m = v at k ⊢
    --> e : tr.v t (↑r) u an g = v✝;  v : ℕ;  k : v < 6
    --> ⊢ Nr (nv v ↑(σ m) * nn ↑(σ m) ^ (v / 4)) (dec (hf (QV (4 * ↑(fl i.2 (σ m)) + if v < 4 then v else v - 2) (↑j.1) (↑i.1 / 2)) ↑i.1)) (Vl v (σ m) i.2 i.1 j.1)
    have p := (pow_pos (h.loc _ (σ m).2).2.1 (v / 4)).le
    --> p : 0 ≤ nn ↑(σ m) ^ (v / 4)
    have := mul_le_mul_of_nonneg_left (h.qv _ (fl i.2 (σ m)).2 (if v < 4 then v else v - 2) (by split_ifs <;> omega) _ i.1.2 _ j.1.2) p
    --> this : nn ↑(σ m) ^ (v / 4) * |nv (if v < 4 then v else v - 2) ↑(fl i.2 (σ m)) * dec (hf (QV (4 * ↑(fl i.2 (σ m)) + if v < 4 then v else v - 2) (↑j.1) (↑i.1 / 2)) ↑i.1) - VV (if v < 4 then v else v - 2) ↑(fl i.2 (σ m)) ↑i.1 ↑j.1| ≤ nn ↑(σ m) ^ (v / 4) * (nv (if v < 4 then v else v - 2) ↑(fl i.2 (σ m)) * 84e-11)
    have n (o s) : na (fl o s) = na s := by fin_cases o; rfl; exact (h.loc s s.2).2.2.2.2.1
    rw [Nr, Vl, Matrix.smul_apply, smul_eq_mul, mul_comm (nv ..), mul_assoc, mul_assoc, ← mul_sub, abs_mul, abs_of_nonneg p]
    --> ⊢ nn ↑(σ m) ^ (v / 4) * |nv v ↑(σ m) * dec … - mx (VV v ↑(fl i.2 (σ m))) i.1 j.1| ≤ nn ↑(σ m) ^ (v / 4) * (nv v ↑(σ m) * 84e-11)
    simp only [nv, n] at this; /-> this : nn ↑(σ m) ^ (v / 4) * |(na ↑(σ m) ^ if (if v < 4 then v else v - 2) < 2 then 1 else 2) * … - …| ≤ nn ↑(σ m) ^ (v / 4) * ((na ↑(σ m) ^ if (if v < 4 then v else v - 2) < 2 then 1 else 2) * 84e-11) -/ interval_cases v <;> exact this
  --> j : I32
  --> ⊢ Rd (dec (hf (v (↑m) 1 (↑j.2) (↑j.1 / 2)) ↑j.1)) (∑ i, dec (hf (v (↑m) 0 (↑i.2) (↑i.1 / 2)) ↑i.1) * if i.2 = j.2 then dec (hf (QV (g ↑m ↑i.2) (↑j.1) (↑i.1 / 2)) ↑i.1) else 0)
  any_goals subst e; beta_reduce; rw [tr.v]; simp +contextual only [m.is_le.not_gt, if_true, if_false, Nat.reduceEqDiff, Nat.add_one_ne_zero, hf_pk, e0, e1, not_false_eq_true, ite_self]; simp [Fintype.sum_prod_type, -Fin.sum_univ_two]
  --> ⊢ Rd (dec (rnd 8 (∑ x ∈ range 8, pn (tr.v t (↑r) u an g (↑m) 0 (↑j.2) x) (QV (g ↑m ↑j.2) (↑j.1) x)))) (∑ x, dec (hf (tr.v t (↑r) u an g (↑m) 0 (↑j.2) (↑x / 2)) ↑x) * dec (hf (QV (g ↑m ↑j.2) (↑j.1) (↑x / 2)) ↑x))
  apply rnd_ok 8; swap; /-> ⊢ Rd (dec (rnd 8 (∑ x ∈ range 8, pn (tr.v t (↑r) u an g (↑m) 1 (↑j.2) x) (u (↑m) (16 + ↑j.1 - 2 * x))))) (∑ x, dec (hf (tr.v t (↑r) u an g (↑m) 1 (↑j.2) (↑x / 2)) ↑x) * dec (hf (u (↑m) (16 + ↑j.1 - 2 * (↑x / 2))) ↑x)) -/ apply rnd_ok 8
  pick_goal 3; generalize tr.v _ _ _ _ _ = v
  --> ⊢ Rd (dec (rnd 1 (pn (pk (hf (v (↑m) 2 0 (↑j.1 / 2)) ↑j.1) (hf (v (↑m) 2 1 (↑j.1 / 2)) ↑j.1)) (QR (an ↑m) ↑j.2)))) (∑ x, dec (hf (v (↑m) 2 (↑x) (↑j.1 / 2)) ↑j.1) * dec (hf (QR (an ↑m) ↑j.2) ↑x))
  simpa [hf_pk] using rnd_ok 1 (fun _ => pk (hf (v m 2 0 (j.1 / 2)) j.1) (hf (v m 2 1 (j.1 / 2)) j.1)) fun _ => QR (an m) j.2
  --> ⊢ ‖…‖ ≤ ev ww (x (m + 1) - x m)
  · grw [norm_kron, norm1, ← (ww01 h _).2.2, tp]; /-> ⊢ ‖if kd t ↑m % 2 = 0 then nc fun l => ev (W l) (x (m + 1) - x m) else …ᵀ‖ * 1 ≤ ‖nc fun l => ev (W l) (x (m + 1) - x m)‖ -/ split_ifs <;> simp [norm_tr]
  --> ⊢ ‖kroneckerMap (fun x1 x2 => x1 * x2) 1 (rot (ch (x m - x (m + 1))))‖ ≤ 1
  grw [norm_kron, norm1, norm_orth (U := rot _), mul_one]
  --> ⊢ (rot (ch (x m - x (m + 1))))ᵀ * rot (ch (x m - x (m + 1))) = 1
  ext a b; /-> a b : Fin 2  ⊢ ((rot (ch (x m - x (m + 1))))ᵀ * rot (ch (x m - x (m + 1)))) a b = 1 a b -/ fin_cases a <;> fin_cases b <;> simp [mul_apply, rot, ch, ← sq, mul_comm _ (Real.sin _)]
lemma tr_ge (t c d e) (r : Fin (16 * 2)) : est t c (xF L t c e) (sF t c d) (finProdFinEquiv.symm r) ≤ tr t c d e r := by
  have X (a i) : tr.x c (fun i => if i = 0 ∨ dg c i < i then 0 else step (dw t c i) 0 (part e i)) a i = ps t c e a i := by
    induction i using Nat.strong_induction_on with | _ i ih => rw [tr.x, ps]; split_ifs <;> first | omega | rw [ih _ (by omega)]
  have y (i j a) : ab ((xF L t c e j - xF L t c e i) a) = Numerics.ds (ps t c e a j) (ps t c e a i) := by
    have := ps_le t c e a i; have := ps_le t c e a j; have := ln_le t
    --> this✝¹ : ps t c e ↑a ↑i ≤ 1000 + 69 * ↑i ∧ 1000 ≤ ps t c e ↑a ↑i + 69 * ↑i
    --> this✝ : ps t c e ↑a ↑j ≤ 1000 + 69 * ↑j ∧ 1000 ≤ ps t c e ↑a ↑j + 69 * ↑j;  this : ln t ≤ 8
    rw [Pi.sub_apply, xF, xF, ab_sub, ds, Numerics.ds] <;> omega
  have q (i j) : xF L t c e j = xF L t c e i ↔ ∑ a ∈ range 3, Numerics.ds (ps t c e a j) (ps t c e a i) = 0 := by
    simp only [sum_range, ← y]; /-> ⊢ xF L t c e j = xF L t c e i ↔ ∑ x, ab ((xF L t c e j - xF L t c e i) x) = 0 -/ simp [funext_iff, sub_eq_zero]
  have n (m : Fin (ln t + 1)) : (m + 1) % (ln t + 1) = (m + 1).1 := by simp [Fin.val_add]
  simp only [tr, X]; rw [est, ← ite_not]; refine le_of_le_of_eq (ite_z _ ?_) (if_congr ?_ rfl (congr_arg₂ _ (congr_arg _ (?_ : d1 c (sF t c d) = _)) (?_ : d2 c (xF L t c e) = _)))
  rotate_left
  --> ⊢ ¬Pat (dig (ln t + 1) c) (xF L t c e) ↔ (∏ x ∈ range (ln t + 1), ∏ x_1 ∈ range (ln t + 1), if dg c x > x_1 ∧ ∑ x_2 ∈ range 3, Numerics.ds (ps t c e x_2 x_1) (ps t c e x_2 x) = 0 ∨ x_1 = dg c x ∧ ∑ x_2 ∈ range 3, Numerics.ds (ps t c e x_2 x_1) (ps t c e x_2 x) ≠ 0 then 0 else 1) = 0
  · simp only [prod_range, prod_eq_zero_iff, Ne, ← q, dg_eq, Pat, not_forall, mem_univ, true_and]
    --> ⊢ (∃ x x_1, ¬((x_1 = dig (ln t + 1) c x → xF L t c e x_1 = xF L t c e x) ∧ (xF L t c e x_1 = xF L t c e x → dig (ln t + 1) c x ≤ x_1))) ↔ ∃ a a_1, (if ↑(dig (ln t + 1) c a) > ↑a_1 ∧ xF L t c e a_1 = xF L t c e a ∨ ↑a_1 = ↑(dig (ln t + 1) c a) ∧ ¬xF L t c e a_1 = xF L t c e a then 0 else 1) = 0
    refine exists₂_congr fun i j => ?_; clear q y n X; /-> i j : Fin (ln t + 1)  ⊢ ¬((j = dig (ln t + 1) c i → xF L t c e j = xF L t c e i) ∧ (xF L t c e j = xF L t c e i → dig (ln t + 1) c i ≤ j)) ↔ (if ↑(dig (ln t + 1) c i) > ↑j ∧ xF L t c e j = xF L t c e i ∨ ↑j = ↑(dig (ln t + 1) c i) ∧ ¬xF L t c e j = xF L t c e i then 0 else 1) = 0 -/ grind
  --> ⊢ d1 c (sF t c d) = ∏ x ∈ range (ln t + 1), if dg c x = x then na (Numerics.sg t c d x) ^ pw t c x * nn (Numerics.sg t c d x) ^ qw t c x else 1
  · simp only [prod_range, dg_eq, Fin.val_inj]; /-> ⊢ d1 c (sF t c d) = ∏ x, if dig (ln t + 1) c x = x then na (Numerics.sg t c d ↑x) ^ pw t c ↑x * nn (Numerics.sg t c d ↑x) ^ qw t c ↑x else 1 -/ rfl
  --> ⊢ d2 c (xF L t c e) = ∏ x ∈ range (ln t + 1), if dg c x = x ∧ x ≠ 0 then ww (Numerics.ds (ps t c e 0 x) (ps t c e 0 (x - 1))) (Numerics.ds (ps t c e 1 x) (ps t c e 1 (x - 1))) (Numerics.ds (ps t c e 2 x) (ps t c e 2 (x - 1))) ^ dw t c x else 1
  · simp only [prod_range, dg_eq, Fin.val_inj, d2, ev, y, Fin.val_ne_zero_iff]; rfl
  refine div_le_div_of_nonneg_right (div_le_div_of_nonneg_right ?_ (prod_nonneg fun i _ => by obtain ⟨-, _, -, -, -, _, -⟩ := h.loc _ (sF t c d i).2; /-> i : Fin (ln t + 1);  x✝ : i ∈ univ;  left✝¹ : 0 < nn ↑(sF t c d i);  left✝ : 0 ≤ na ↑(sF t c d i)  ⊢ 0 ≤ if dig (ln t + 1) c i = i then na ↑(sF t c d i) ^ pw t c ↑i * nn ↑(sF t c d i) ^ qw t c ↑i else 1 -/ positivity))
    (prod_nonneg fun _ _ => ite_nonneg (pow_nonneg (ww01 h _).1 _) zero_le_one)
  have l := ln_le t
  --> l : ln t ≤ 8  ⊢ (long)
  have k {v a B} (h : Apx v a B (3 * (ln t + 1))) (j) : v j ≤ B * (a j + 1e-6) := by
    have t : _ ≤ B * a j - v j := neg_le_of_abs_le ((nr_ge _ j).trans h.2); have := (norm_nonneg _).trans h.1
    --> X : ∀ (a i : ℕ), tr.x c (fun i => if i = 0 ∨ dg c i < i then 0 else step (dw t✝ c i) 0 (part e i)) a i = ps t✝ c e a i
    --> y : ∀ (i j : Fin (ln t✝ + 1)) (a : Fin 3), ab ((xF L t✝ c e j - xF L t✝ c e i) a) = Numerics.ds (ps t✝ c e ↑a ↑j) (ps t✝ c e ↑a ↑i)
    --> q : ∀ (i j : Fin (ln t✝ + 1)), xF L t✝ c e j = xF L t✝ c e i ↔ ∑ a ∈ range 3, Numerics.ds (ps t✝ c e a ↑j) (ps t✝ c e a ↑i) = 0
    --> n : ∀ (m : Fin (ln t✝ + 1)), (↑m + 1) % (ln t✝ + 1) = ↑(m + 1);  l : ln t✝ ≤ 8
    --> h : Apx v a B (3 * (ln t✝ + 1));  t : -(B * (↑(3 * (ln t✝ + 1)) * 37e-9)) ≤ B * a j - v j
    --> this : 0 ≤ B
    grw [l] at t; push_cast at t; /-> t : -(B * (27 * 37e-9)) ≤ B * a j - v j -/ linarith
  refine le_of_eq_of_le (by rw [List.take_of_length_le (by simp)]; rfl) ((k (fix_v h hL h8 (x := xF L t c e) (σ := sF t c d) r (fun _ _ => ?_) (fun m i j => ?_) (fun m p o => ?_) _ le_rfl)
    (finProdFinEquiv.symm r)).trans_eq (congr_arg₂ (fun a b : ℝ => a * b) ?_ rfl))
  --> x✝¹ : Fin (ln t + 1);  x✝ : Fin 2
  --> ⊢ (4 * Numerics.fl (↑x✝) (Numerics.sg t c d ↑x✝¹) + if kd t ↑x✝¹ < 4 then kd t ↑x✝¹ else kd t ↑x✝¹ - 2) = 4 * ↑(fl x✝ (sF t c d x✝¹)) + if kd t ↑x✝¹ < 4 then kd t ↑x✝¹ else kd t ↑x✝¹ - 2
  · rw [fl_eq]; /-> ⊢ … = 4 * Numerics.fl ↑x✝ ↑(sF t c d x✝¹) + … -/ rfl
  --> m : Fin (ln t + 1);  i j : Tm
  --> ⊢ Nr (ev ww (xF L t c e (m + 1) - xF L t c e m)) (dec (hf (QW (min (Numerics.ds (ps t c e 0 ((↑m + 1) % (ln t + 1))) (ps t c e 0 ↑m)) 69) (min (Numerics.ds (ps t c e 1 ((↑m + 1) % (ln t + 1))) (ps t c e 1 ↑m)) 69) (min (Numerics.ds (ps t c e 2 ((↑m + 1) % (ln t + 1))) (ps t c e 2 ↑m)) 69) (kd t ↑m % 2) (16 + ↑j - 2 * (↑i / 2))) ↑i)) (tp (kd t ↑m) (nc fun l => ev (W l) (xF L t c e (m + 1) - xF L t c e m)) i j)
  · simp only [ev, y, n, Fin.val_zero, Fin.val_one, Fin.val_two]
    generalize Numerics.ds (ps t c e 0 _) _ = a, Numerics.ds (ps t c e 1 _) _ = b, Numerics.ds (ps t c e 2 _) _ = c
    --> X : ∀ (a i : ℕ), tr.x c✝ (fun i => if i = 0 ∨ dg c✝ i < i then 0 else step (dw t c✝ i) 0 (part e i)) a i = ps t c✝ e a i
    --> y : ∀ (i j : Fin (ln t + 1)) (a : Fin 3), ab ((xF L t c✝ e j - xF L t c✝ e i) a) = Numerics.ds (ps t c✝ e ↑a ↑j) (ps t c✝ e ↑a ↑i)
    --> q : ∀ (i j : Fin (ln t + 1)), xF L t c✝ e j = xF L t c✝ e i ↔ ∑ a ∈ range 3, Numerics.ds (ps t c✝ e a ↑j) (ps t c✝ e a ↑i) = 0
    --> a b : ℕ
    --> ⊢ Nr (ww a b c) (dec (hf (QW (min a 69) (min b 69) (min c 69) (kd t ↑m % 2) (16 + ↑j - 2 * (↑i / 2))) ↑i)) (tp (kd t ↑m) (nc fun l => W l a b c) i j)
    by_cases l : 70 ≤ a + b + c; unfold tp; /-> l : 70 ≤ a + b + c  ⊢ Nr (ww a b c) … ((if kd t ↑m % 2 = 0 then nc fun l => W l a b c else (nc fun l => W l a b c)ᵀ) i j) -/ split_ifs <;> simp [Nr, ww, W, l, nc]
    --> l : ¬70 ≤ a + b + c
    simp (disch := omega) only [min_eq_left]
    --> ⊢ Nr (ww a b c) (dec (hf (QW a b c (kd t ↑m % 2) (16 + ↑j - 2 * (↑i / 2))) ↑i)) …
    convert (show Nr _ _ _ from (h.qu a (by omega) b (by omega) c (by omega)).resolve_left l (kd t m % 2) (by omega) i i.2 j j.2)
    --> ⊢ tp (kd t ↑m) (nc fun l => W l a b c) i j = uv a b c (kd t ↑m % 2) ↑i ↑j
    unfold tp uv; /-> ⊢ (if kd t ↑m % 2 = 0 then nc fun l => W l a b c else (nc fun l => W l a b c)ᵀ) i j = if kd t ↑m % 2 = 0 then un a b c ↑i ↑j else un a b c ↑j ↑i -/ split_ifs <;> rfl
  --> m : Fin (ln t + 1);  p o : Fin 2
  --> ⊢ Nr 1 (dec (hf (QR (∑ x ∈ range 3, (2000 + ps t c e x ↑m - ps t c e x ((↑m + 1) % (ln t + 1)))) ↑o) ↑p)) (rot (ch (xF L t c e m - xF L t c e (m + 1))) p o)
  · have p0 (a) := ps_le t c e a m; have p1 (a) := ps_le t c e a (m + 1 : Fin _)
    --> p0 : ∀ (a : ℕ), ps t c e a ↑m ≤ 1000 + 69 * ↑m ∧ 1000 ≤ ps t c e a ↑m + 69 * ↑m
    --> p1 : ∀ (a : ℕ), ps t c e a ↑(m + 1) ≤ 1000 + 69 * ↑(m + 1) ∧ 1000 ≤ ps t c e a ↑(m + 1) + 69 * ↑(m + 1)
    beta_reduce; rw [n]; generalize m + 1 = z at *
    --> z : Fin (ln t + 1);  p1 : ∀ (a : ℕ), ps t c e a ↑z ≤ 1000 + 69 * ↑z ∧ 1000 ≤ ps t c e a ↑z + 69 * ↑z
    --> ⊢ Nr 1 (dec (hf (QR (∑ x ∈ range 3, (2000 + ps t c e x ↑m - ps t c e x ↑z)) ↑o) ↑p)) (rot (ch (xF L t c e m - xF L t c e z)) p o)
    convert (show Nr _ _ _ from h.qr _ ((sum_le_card_nsmul (range 3) (fun a => 2000 + ps t c e a m - ps t c e a z) 3999 fun a _ => by have := p0 a; omega).trans_lt (by simp)) p p.2 o o.2)
    --> ⊢ rot (ch (xF L t c e m - xF L t c e z)) p o = ro (Real.pi / 4 * (↑(∑ a ∈ range 3, (2000 + ps t c e a ↑m - ps t c e a ↑z)) - 6000)) ↑p ↑o
    rw [Nat.cast_sum, sum_congr rfl fun a _ => Nat.cast_sub (by have := p1 a; /-> a : ℕ;  x✝ : a ∈ range 3;  this : ps t c e a ↑z ≤ 1000 + 69 * ↑z ∧ 1000 ≤ ps t c e a ↑z + 69 * ↑z  ⊢ ps t c e a ↑z ≤ 2000 + ps t c e a ↑m -/ omega)]
    --> ⊢ … = ro (Real.pi / 4 * (∑ a ∈ range 3, (↑(2000 + ps t c e a ↑m) - ↑(ps t c e a ↑z)) - 6000)) ↑p ↑o
    simp only [Pi.sub_def, xF, ch_eq h8, rot, Complex.exp_ofReal_mul_I_re, Complex.exp_ofReal_mul_I_im]
    --> ⊢ of (fun i j => if i = j then Real.cos (Real.pi / 4 * ∑ a, (↑(ps t c e ↑a ↑m) - ↑(ps t c e ↑a ↑z))) else if i = 0 then -Real.sin (Real.pi / 4 * ∑ a, (↑(ps t c e ↑a ↑m) - ↑(ps t c e ↑a ↑z))) else Real.sin (Real.pi / 4 * ∑ a, (↑(ps t c e ↑a ↑m) - ↑(ps t c e ↑a ↑z)))) p o = …
    norm_num [ro, Fin.val_inj, sum_range, sum_add_distrib, add_sub_assoc]
  --> ⊢ (List.take (ln t + 1) (List.ofFn (BB t (xF L t c e) (sF t c d)))).prod = ∏ x ∈ range (ln t + 1), nv (kd t x) (Numerics.sg t c d x) * nn (Numerics.sg t c d x) ^ (kd t x / 4) * ww (Numerics.ds (ps t c e 0 ((x + 1) % (ln t + 1))) (ps t c e 0 x)) (Numerics.ds (ps t c e 1 ((x + 1) % (ln t + 1))) (ps t c e 1 x)) (Numerics.ds (ps t c e 2 ((x + 1) % (ln t + 1))) (ps t c e 2 x))
  rw [List.take_of_length_le (by simp), List.prod_ofFn]; simp only [prod_range, BB, ev, y, n]; rfl
def RO (c) {t} (x : Fin (ln t + 1) → Site L) := rou (rq (d3 x) (d2 c x))
lemma kp_eq (t c e) : rou (kp t c e) = RO c (xF L t c e) := by
  have X (a i) : kp.x c (fun i => if i = 0 ∨ dg c i < i then 0 else step (dw t c i) 0 (part e i)) a i = ps t c e a i := by
    induction i using Nat.strong_induction_on with | _ i ih => rw [kp.x, ps]; split_ifs <;> first | omega | rw [ih _ (by omega)]
  have y (i j a) : ab ((xF L t c e j - xF L t c e i) a) = Numerics.ds (ps t c e a j) (ps t c e a i) := by
    have := ps_le t c e a i; have := ps_le t c e a j; have := ln_le t
    --> this✝¹ : ps t c e ↑a ↑i ≤ 1000 + 69 * ↑i ∧ 1000 ≤ ps t c e ↑a ↑i + 69 * ↑i
    --> this✝ : ps t c e ↑a ↑j ≤ 1000 + 69 * ↑j ∧ 1000 ≤ ps t c e ↑a ↑j + 69 * ↑j;  this : ln t ≤ 8
    rw [Pi.sub_apply, xF, xF, ab_sub, ds, Numerics.ds] <;> omega
  have n (m : Fin (ln t + 1)) : (m + 1) % (ln t + 1) = (m + 1).1 := by simp [Fin.val_add]
  simp only [kp, X]; simp only [RO, prod_range, dg_eq, Fin.val_inj, d2, d3, ev, y, n, Fin.val_ne_zero_iff, prv]; rfl
omit h hL h8 in lemma RO0 (c) {t} (x : Fin (ln t + 1) → Site L) (j) : 0 ≤ RO c x j := by unfold RO rou; /-> ⊢ 0 ≤ if j < rq (d3 x) (d2 c x) then 64 / ↑(rq (d3 x) (d2 c x)) else 0 -/ positivity
omit h hL h8 in lemma RO1 (c) {t} (x : Fin (ln t + 1) → Site L) (y) : ∑ j : Fin 64, 1 / (64 : ℕ) * (RO c x j * y) = y := by
  rw [← mul_sum, ← sum_mul, ← sum_range, RO, rq]; /-> ⊢ 1 / ↑64 * ((∑ i ∈ range 64, rou (if 64 * d3 x ≤ d2 c x then 1 else if 16 * d3 x ≤ d2 c x then 4 else if 4 * d3 x ≤ d2 c x then 16 else 64) i) * y) = y -/ split_ifs <;> norm_num [show #{x ∈ range 64 | x < 64} = 64 by decide, rou, sum_range_succ] <;> ring
def est1 (L : ℕ) [NeZero L] (i : ℕ) (d : Draw) : ℝ := if ok (i % 11) (i / 11) = 0 then 0 else RO (i / 11) (xF L (i % 11) (i / 11) (part (part d 1) 0)) (randint (part (part (part (part d 1) 1) 1) 0) 0 64) * est (i % 11) (i / 11) (xF L _ (i / 11) (part (part d 1) 0)) (sF _ (i / 11) (part d 0))
  ((@finProdFinEquiv 16 2).symm ⟨randint (part (part (part d 1) 1) 0) 0 32, randint_lt _ _ (by simp)⟩)
def GG (t) (x : Fin (ln t + 1) → Site L) := (PR h).E fun s => (Ph t x (s ∘ x)).trace
lemma tr1_le (i d) : est1 L i d ≤ 1 := by
  rw [est1]; split_ifs; /-> h✝ : ok (i % 11) (i / 11) = 0  ⊢ 0 ≤ 1 -/ simp
  --> h✝ : ¬ok (i % 11) (i / 11) = 0
  --> ⊢ RO (i / 11) (xF L (i % 11) (i / 11) (part (part d 1) 0)) (randint (part (part (part (part d 1) 1) 1) 0) 0 64) * est (i % 11) (i / 11) (xF L (i % 11) (i / 11) (part (part d 1) 0)) (sF (i % 11) (i / 11) (part d 0)) (finProdFinEquiv.symm ⟨randint (part (part (part d 1) 1) 0) 0 32, ⋯⟩) ≤ 1
  rw [est]; split_ifs with p; swap; /-> p : ¬Pat (dig (ln (i % 11) + 1) (i / 11)) (xF L (i % 11) (i / 11) (part (part d 1) 0))  ⊢ RO (i / 11) (xF L (i % 11) (i / 11) (part (part d 1) 0)) (randint (part (part (part (part d 1) 1) 1) 0) 0 64) * 0 ≤ 1 -/ simp
  --> p : Pat (dig (ln (i % 11) + 1) (i / 11)) (xF L (i % 11) (i / 11) (part (part d 1) 0))
  --> ⊢ … * (Ph (i % 11) … (sF (i % 11) (i / 11) (part d 0)) … (finProdFinEquiv.symm ⟨randint (part (part (part d 1) 1) 0) 0 32, ⋯⟩) / d1 (i / 11) (sF (i % 11) (i / 11) (part d 0)) / d2 (i / 11) (xF L (i % 11) (i / 11) (part (part d 1) 0))) ≤ 1
  have q (j) : sF (i % 11) (i / 11) (part d 0) (dig _ (i / 11) j) = sF _ (i / 11) (part d 0) j := by
    by_cases l : dig _ (i / 11) j = j; /-> l : dig (ln (i % 11) + 1) (i / 11) j = j -/ rw [l]
    --> l : ¬dig (ln (i % 11) + 1) (i / 11) j = j
    refine (Fin.ext ((Numerics.sg.eq_1 ..).trans ?_)).symm; rw [if_pos ((dig_lt _).2 l), dg_eq]; /-> ⊢ Numerics.sg (i % 11) (i / 11) (part d 0) ↑(dig (ln (i % 11) + 1) (i / 11) j) = ↑(sF (i % 11) (i / 11) (part d 0) (dig (ln (i % 11) + 1) (i / 11) j)) -/ rfl
  --> q : ∀ (j : Fin (ln (i % 11) + 1)), sF (i % 11) (i / 11) (part d 0) (dig (ln (i % 11) + 1) (i / 11) j) = sF (i % 11) (i / 11) (part d 0) j
  have a := norm_Ph h p q; have b := norm_Ph3 h p q; clear q
  --> a : ‖Ph (i % 11) (xF L (i % 11) (i / 11) (part (part d 1) 0)) (sF (i % 11) (i / 11) (part d 0))‖ ≤ d1 (i / 11) (sF (i % 11) (i / 11) (part d 0)) * d2 (i / 11) (xF L (i % 11) (i / 11) (part (part d 1) 0))
  --> b : ‖Ph (i % 11) (xF L (i % 11) (i / 11) (part (part d 1) 0)) (sF (i % 11) (i / 11) (part d 0))‖ ≤ d1 (i / 11) (sF (i % 11) (i / 11) (part d 0)) * d3 (xF L (i % 11) (i / 11) (part (part d 1) 0))
  generalize sF _ _ _ = σ, finProdFinEquiv.symm _ = r at *
  --> σ : Fin (ln (i % 11) + 1) → Om;  r : Tm × Fin 2;  a : ‖Ph (i % 11) … σ‖ ≤ d1 (i / 11) σ * …
  --> b : ‖Ph (i % 11) … σ‖ ≤ d1 (i / 11) σ * …  ⊢ … * (Ph (i % 11) … σ r r / d1 (i / 11) σ / …) ≤ 1
  have c := le_of_abs_le (diag_le (Ph _ (xF L _ (i / 11) (part (part d 1) 0)) σ) r); have z := (norm_nonneg _).trans a
  --> c : Ph (i % 11) (xF L (i % 11) (i / 11) (part (part d 1) 0)) σ r r ≤ ‖Ph (i % 11) (xF L (i % 11) (i / 11) (part (part d 1) 0)) σ‖
  --> z : 0 ≤ d1 (i / 11) σ * d2 (i / 11) (xF L (i % 11) (i / 11) (part (part d 1) 0))
  have e : 0 ≤ d1 (i / 11) σ := prod_nonneg fun i _ => by obtain ⟨-, _, -, -, -, _, -⟩ := h.loc _ (σ i).2; positivity
  rw [div_div, ← mul_div_assoc]; refine div_le_one_of_le₀ ?_ z
  --> ⊢ … * … ≤ d1 (i / 11) σ * …
  rw [RO, rou]; split_ifs; swap; /-> h✝ : ¬randint (part (part (part (part d 1) 1) 1) 0) 0 64 < rq (d3 (xF L (i % 11) (i / 11) (part (part d 1) 0))) (d2 (i / 11) (xF L (i % 11) (i / 11) (part (part d 1) 0)))  ⊢ 0 * Ph (i % 11) (xF L (i % 11) (i / 11) (part (part d 1) 0)) σ r r ≤ d1 (i / 11) σ * d2 (i / 11) (xF L (i % 11) (i / 11) (part (part d 1) 0)) -/ linarith
  --> h✝ : randint (part (part (part (part d 1) 1) 1) 0) 0 64 < rq (d3 (xF L (i % 11) (i / 11) (part (part d 1) 0))) (d2 (i / 11) (xF L (i % 11) (i / 11) (part (part d 1) 0)))
  --> ⊢ 64 / ↑(rq (d3 …) (d2 (i / 11) …)) * Ph (i % 11) … σ r r ≤ d1 (i / 11) σ * d2 (i / 11) (xF L (i % 11) (i / 11) (part (part d 1) 0))
  rw [rq]; split_ifs <;> push_cast <;> nlinarith
lemma mean1 (i) : Mean (est1 L i) ((∑ x : _ → Site L, if Pat (dig _ (i / 11)) x then if 1000 = x 0 then GG h (i % 11) x else 0 else 0) / (z1 (i % 11) (i / 11) * z2 (i % 11) (i / 11)) / 32) := by
  unfold est1; generalize i % 11 = t, i / 11 = c
  --> t c : ℕ
  --> ⊢ Mean (fun d => if ok t c = 0 then 0 else RO c (xF L t c (part (part d 1) 0)) (randint (part (part (part (part d 1) 1) 1) 0) 0 64) * est t c (xF L t c (part (part d 1) 0)) (sF t c (part d 0)) (finProdFinEquiv.symm ⟨randint (part (part (part d 1) 1) 0) 0 32, ⋯⟩)) ((∑ x, if Pat (dig (ln t + 1) c) x then if 1000 = x 0 then GG h t x else 0 else 0) / (z1 t c * z2 t c) / 32)
  split_ifs with o
  --> o : ok t c = 0  ⊢ Mean (fun d => 0) …
  · simpa +contextual [GG, Ph_zero h (c := c) _ o] using Mean.const 0
  --> o : ¬ok t c = 0  ⊢ Mean (fun d => …) …
  refine ((law_s h t c).bind fun σ => (law_x h hL t c).bind fun x => (law_fin 32).bind fun r => ((law_fin 64).bind fun j => .const (RO c x j * est t c x σ (finProdFinEquiv.symm r))).of (fun _ => rfl) (RO1 ..)).of
    (fun d => rfl) ?_
  --> ⊢ ∑ a, (∏ i, if dig (ln t + 1) c i = i then (PR h).μ (a i) else if a (dig (ln t + 1) c i) = a i then 1 else 0) * d1 c a / z1 t c * ∑ a_1, cons t c a_1 * d2 c a_1 / z2 t c * ∑ a_2, 1 / ↑32 * est t c a_1 a (finProdFinEquiv.symm a_2) = … / 32
  simp only [mul_sum (ι := Fin _ → Site L), sum_div]; rw [sum_comm]; sumc x
  --> x : Fin (ln t + 1) → Site L;  x✝ : x ∈ univ
  --> ⊢ ∑ x_1, (∏ i, if dig (ln t + 1) c i = i then (PR h).μ (x_1 i) else if x_1 (dig (ln t + 1) c i) = x_1 i then 1 else 0) * d1 c x_1 / z1 t c * (cons t c x * d2 c x / z2 t c * ∑ a, 1 / ↑32 * est t c x x_1 (finProdFinEquiv.symm a)) = (if Pat (dig (ln t + 1) c) x then if 1000 = x 0 then GG h t x else 0 else 0) / (z1 t c * z2 t c) / 32
  unfold est; by_cases p : Pat (dig _ c) x; swap; /-> p : ¬Pat (dig (ln t + 1) c) x  ⊢ ∑ x_1, … * (cons t c x * d2 c x / z2 t c * ∑ a, 1 / ↑32 * if Pat (dig (ln t + 1) c) x then Ph t x x_1 (finProdFinEquiv.symm a) (finProdFinEquiv.symm a) / d1 c x_1 / d2 c x else 0) = … -/ simp [p]
  --> p : Pat (dig (ln t + 1) c) x
  --> ⊢ ∑ x_1, … * (cons t c x * d2 c x / z2 t c * ∑ a, 1 / ↑32 * if Pat (dig (ln t + 1) c) x then Ph t x x_1 (finProdFinEquiv.symm a) (finProdFinEquiv.symm a) / d1 c x_1 / d2 c x else 0) = …
  have : cons t c x = if 1000 = x 0 then 1 else 0 := by rw [cons, prod_eq_single 0] <;> simp +contextual [(p _ _).1 rfl]
  simp only [this, if_pos p]; split_ifs; swap; /-> h✝ : ¬1000 = x 0  ⊢ ∑ x_1, … * (0 * d2 c x / z2 t c * ∑ x_2, 1 / ↑32 * (Ph t x x_1 (finProdFinEquiv.symm x_2) (finProdFinEquiv.symm x_2) / d1 c x_1 / d2 c x)) = 0 / (z1 t c * z2 t c) / 32 -/ simp
  --> h✝ : 1000 = x 0
  --> ⊢ ∑ x_1, … * (1 * d2 c x / z2 t c * ∑ x_2, 1 / ↑32 * (Ph t x x_1 (finProdFinEquiv.symm x_2) (finProdFinEquiv.symm x_2) / d1 c x_1 / d2 c x)) = GG h t x / (z1 t c * z2 t c) / 32
  rw [GG, E_pat _ p fun σ => (Ph t x σ).trace, sum_div, sum_div]; sumc σ
  --> σ : Fin (ln t + 1) → Om;  x✝ : σ ∈ univ
  --> ⊢ (∏ i, if dig (ln t + 1) c i = i then (PR h).μ (σ i) else if σ (dig (ln t + 1) c i) = σ i then 1 else 0) * d1 c σ / z1 t c * (1 * d2 c x / z2 t c * ∑ x_1, 1 / ↑32 * (Ph t x σ (finProdFinEquiv.symm x_1) (finProdFinEquiv.symm x_1) / d1 c σ / d2 c x)) = (∏ i, if dig (ln t + 1) c i = i then (PR h).μ (σ i) else if σ (dig (ln t + 1) c i) = σ i then 1 else 0) * (Ph t x σ).trace / (z1 t c * z2 t c) / 32
  by_cases! q : ∃ i, σ (dig _ c i) ≠ σ i
  --> q : ∃ i, σ (dig (ln t + 1) c i) ≠ σ i
  · obtain ⟨i, q⟩ := q; rw [prod_eq_zero (mem_univ i) (by rw [if_neg fun h => q (by rw [h]), if_neg q])]; /-> i : Fin (ln t + 1);  q : σ (dig (ln t + 1) c i) ≠ σ i  ⊢ 0 * d1 c σ / z1 t c * … = 0 * (Ph t x σ).trace / (z1 t c * z2 t c) / 32 -/ simp
  --> q : ∀ (i : Fin (ln t + 1)), σ (dig (ln t + 1) c i) = σ i
  have n := norm_Ph h p q
  --> n : ‖Ph t x σ‖ ≤ d1 c σ * d2 c x
  by_cases z : d1 c σ * d2 c x = 0; simp [z] at n; /-> z : d1 c σ * d2 c x = 0;  n : Ph t x σ = 0 -/ simp [n]
  --> z : ¬d1 c σ * d2 c x = 0
  obtain ⟨_, _⟩ := mul_ne_zero_iff.1 z
  --> left✝ : d1 c σ ≠ 0;  right✝ : d2 c x ≠ 0
  rw [trace, ← finProdFinEquiv.symm.sum_comp, mul_sum, mul_sum, mul_sum, sum_div, sum_div]; sumc; rw [diag_apply]; push_cast; /-> x✝¹ : Fin 32;  x✝ : x✝¹ ∈ univ  ⊢ … * (1 * d2 c x / z2 t c * (1 / 32 * (Ph t x σ (finProdFinEquiv.symm x✝¹) (finProdFinEquiv.symm x✝¹) / d1 c σ / d2 c x))) = … * Ph t x σ (finProdFinEquiv.symm x✝¹) (finProdFinEquiv.symm x✝¹) / (z1 t c * z2 t c) / 32 -/ field_simp
lemma sum_GG (t) : (PR h).E (word (L := L) t) = Fintype.card (Site L) * ∑ x : _ → Site L, if 1000 = x 0 then GG h t x else 0 := by
  rw [funext (word_eq h8 t), Pr.sum, ← sum_fiberwise univ (· 0 - 1000), ← card_univ, ← nsmul_eq_mul, ← sum_const]; sumc y
  --> y : Site L;  x✝ : y ∈ univ
  --> ⊢ (∑ i with i 0 - 1000 = y, (PR h).E fun x => (Ph t i (x ∘ i)).trace) = ∑ x, if 1000 = x 0 then GG h t x else 0
  rw [sum_filter, ← Equiv.sum_comp (.addRight fun _ => y)]; sumc x
  --> x : Fin (ln t + 1) → Site L;  x✝ : x ∈ univ
  --> ⊢ (if (Equiv.addRight fun x => y) x 0 - 1000 = y then (PR h).E fun x_1 => (Ph t ((Equiv.addRight fun x => y) x) (x_1 ∘ (Equiv.addRight fun x => y) x)).trace else 0) = if 1000 = x 0 then GG h t x else 0
  refine if_congr (by simp; grind) (Fintype.sum_equiv ((Equiv.addRight y).symm.arrowCongr (.refl _)) _ _ fun s => congr_arg₂ _ (Equiv.prod_comp (.addRight y) _).symm ?_) rfl
  --> s : Site L → Om
  --> ⊢ (fun x_1 => …) s = (fun s => (Ph t x (s ∘ x)).trace) (((Equiv.symm (Equiv.addRight y)).arrowCongr (Equiv.refl Om)) s)
  simp [Ph, Um]
theorem low_Zd : Real.exp (Fintype.card (Site L) * -(32 * patz 0 0 * par 2)) ≤ Zd (L := L) h th := by
  refine le_trans (Real.exp_le_exp.2 ?_) ((Pr.jensen ..).trans (Pr.mono _ (det_ge h (by omega))))
  --> ⊢ ↑(Fintype.card (Site L)) * -(32 * patz 0 0 * par 2) ≤ (PR h).E fun s => -1 * ∑ t ∈ range 11, cf t * word t s
  have b1 (t) : 1 ≤ bo t := by unfold bo; /-> ⊢ 1 ≤ if t = 3 then 8 else 1 -/ split_ifs <;> simp
  have b0 (t) := one_pos.trans_le (b1 t)
  --> b0 : ∀ (t : ℕ), 0 < bo t
  have M := (smp3.law h.zp).bind fun i => (mean1 h hL h8 i).aff 0 (bo (i % 11))⁻¹
  --> M : Mean (fun d => 0 + (bo (↑(smp3.f (part d 0)) % 11))⁻¹ * est1 L (↑(smp3.f (part d 0))) (part d 1)) (∑ a, patw 0 0 ↑a / patc 0 0 (2 ^ 22) * (0 + (bo (↑a % 11))⁻¹ * ((∑ x, if Pat (dig (ln (↑a % 11) + 1) (↑a / 11)) x then if 1000 = x 0 then GG h (↑a % 11) x else 0 else 0) / (z1 (↑a % 11) (↑a / 11) * z2 (↑a % 11) (↑a / 11)) / 32)))
  simp only [zero_add, inv_mul_eq_div] at M
  --> M : Mean (fun d => … / bo (↑(smp3.f (part d 0)) % 11)) (∑ x, patw 0 0 ↑x / patc 0 0 (2 ^ 22) * ((∑ x_1, if Pat (dig (ln (↑x % 11) + 1) (↑x / 11)) x_1 then if 1000 = x_1 0 then GG h (↑x % 11) x_1 else 0 else 0) / (z1 (↑x % 11) (↑x / 11) * z2 (↑x % 11) (↑x / 11)) / 32 / bo (↑x % 11)))
  have n (i d) : 0 ≤ 1 + 0.999 * par 2 + -0.999 * (est1 L i d / bo (i % 11)) := by grw [neg_mul, div_le_one_of_le₀ ((tr1_le h hL h8 i d).trans (b1 _)) (b0 _).le, ← h.fin.1]; /-> ⊢ 0 ≤ 1 + 0.999 * -1e-3 + -(0.999 * 1) -/ norm_num
  have t (i d) : est1 L i d / bo (i % 11) ≤ tr2 i d := by
    simp only [tr2, kp_eq h hL h8]; split_ifs with z; /-> z : RO (i / 11) (xF L (i % 11) (i / 11) (part (part d 1) 0)) (randint (part (part (part (part d 1) 1) 1) 0) 0 64) = 0  ⊢ est1 L i d / bo (i % 11) ≤ 0 -/ simp [est1, z]
    --> z : ¬RO (i / 11) (xF L (i % 11) (i / 11) (part (part d 1) 0)) (randint (part (part (part (part d 1) 1) 1) 0) 0 64) = 0
    --> ⊢ est1 L i d / bo (i % 11) ≤ RO (i / 11) (xF L (i % 11) (i / 11) (part (part d 1) 0)) (randint (part (part (part (part d 1) 1) 1) 0) 0 64) * tr1 i d / bo (i % 11)
    refine div_le_div_of_nonneg_right ?_ (b0 _).le
    --> ⊢ est1 L i d ≤ …
    rw [tr1, mul_ite, mul_zero]; /-> ⊢ est1 L i d ≤ if ok (i % 11) (i / 11) = 0 then 0 else … * tr (i % 11) (i / 11) (part d 0) (part (part d 1) 0) (randint (part (part (part d 1) 1) 0) 0 32) -/ exact ite_z _ (mul_le_mul_of_nonneg_left (tr_ge h hL h8 _ _ _ _ ⟨_, _⟩) (RO0 ..))
  have B := (M.aff (1 + 0.999 * par 2) (-0.999)).bet (n := npar 2) (fun _ => n ..) h.mc
    fun d p => p.1.trans (prod_le_prod (fun _ _ => le_max_left ..) fun _ _ => max_le (n ..) (by grw [← t]; simp only [Smp.f, pat]; linarith))
  --> B : 1 ≤ 1 + 0.999 * par 2 + -0.999 * ∑ x, patw 0 0 ↑x / patc 0 0 (2 ^ 22) * ((∑ x_1, if Pat (dig (ln (↑x % 11) + 1) (↑x / 11)) x_1 then if 1000 = x_1 0 then GG h (↑x % 11) x_1 else 0 else 0) / (z1 (↑x % 11) (↑x / 11) * z2 (↑x % 11) (↑x / 11)) / 32 / bo (↑x % 11))
  have z := h.zp
  --> z : 0 < patz 0 0
  suffices ∀ m, Mean (fun d => est1 L (smp3.f (part d 0)) (part d 1) / bo (smp3.f (part d 0) % 11)) m → m = (∑ t ∈ range 11, cf t * ∑ x : _ → Site L, if 1000 = x 0 then GG h t x else 0) / (32 * patz 0 0) by
    --> this : ∀ (m : ℝ), Mean (fun d => est1 L (↑(smp3.f (part d 0))) (part d 1) / bo (↑(smp3.f (part d 0)) % 11)) m → m = (∑ t ∈ range 11, cf t * ∑ x, if 1000 = x 0 then GG h t x else 0) / (32 * patz 0 0)
    rw [this _ M] at B
    --> B : 1 ≤ 1 + 0.999 * par 2 + -0.999 * ((∑ t ∈ range 11, cf t * ∑ x, if 1000 = x 0 then GG h t x else 0) / (32 * patz 0 0))
    simp only [Pr.mul, Pr.sum, sum_GG h hL h8, mul_left_comm _ (Nat.cast _ : ℝ), ← mul_sum]; gcongr _ * ?_
    --> ⊢ -(32 * patz 0 0 * par 2) ≤ -1 * ∑ i ∈ range 11, cf i * ∑ x, if 1000 = x 0 then GG h i x else 0
    field_simp at B; /-> B : 32 * patz 0 0 ≤ (1 + 0.999 * par 2) * 32 * patz 0 0 + -(0.999 * ∑ x ∈ range 11, cf x * ∑ x_1, if 1000 = x_1 0 then GG h x x_1 else 0) -/ linarith
  --> ⊢ ∀ (m : ℝ), Mean (fun d => est1 L (↑(smp3.f (part d 0))) (part d 1) / bo (↑(smp3.f (part d 0)) % 11)) m → m = (∑ t ∈ range 11, cf t * ∑ x, if 1000 = x 0 then GG h t x else 0) / (32 * patz 0 0)
  rintro _ ⟨-, -, rfl⟩; rw [M.2.2]; clear M B
  --> ⊢ ∑ x, patw 0 0 ↑x / patc 0 0 (2 ^ 22) * ((∑ x_1, if Pat (dig (ln (↑x % 11) + 1) (↑x / 11)) x_1 then if 1000 = x_1 0 then GG h (↑x % 11) x_1 else 0 else 0) / (z1 (↑x % 11) (↑x / 11) * z2 (↑x % 11) (↑x / 11)) / 32 / bo (↑x % 11)) = …
  let F (t c) := if c < (ln t + 1).factorial then cf t * ∑ x : _ → Site L, if Pat (dig _ c) x then if 1000 = x 0 then GG h t x else 0 else 0 else 0
  trans (∑ i ∈ range (2 ^ 22), F (i % 11) (i / 11)) / (32 * patz 0 0)
  --> ⊢ … = (∑ i ∈ range (2 ^ 22), F (i % 11) (i / 11)) / (32 * patz 0 0)
  · rw [sum_range, sum_div]; sumc i; rw [patw, ← patz]; generalize i.1 % 11 = t, i.1 / 11 = c
    --> i : Fin (2 ^ 22);  x✝ : i ∈ univ;  t c : ℕ
    --> ⊢ |bo t * pwt t c| / patz 0 0 * ((∑ x, if Pat (dig (ln t + 1) c) x then if 1000 = x 0 then GG h t x else 0 else 0) / (z1 t c * z2 t c) / 32 / bo t) = F t c / (32 * patz 0 0)
    have c0 : 0 ≤ cf t := by unfold cf; /-> ⊢ 0 ≤ if t < 9 then 1 / (↑t + 1) else if t < 11 then 3 / 9 else 0 -/ positivity
    have a : 0 < z1 t c := prod_pos fun i _ => by split_ifs; /-> x✝¹ : i✝ ∈ univ;  i : ℕ;  x✝ : i ∈ range (ln t + 1);  h✝ : dg c i = i  ⊢ 0 < spinz (pw t c i) (qw t c i) -/ exacts [h.zs.1 _ (pw_lt ..).1 _ (pw_lt ..).2.1, one_pos]
    have b : 0 < z2 t c := prod_pos fun i _ => by split_ifs; /-> x✝¹ : i✝ ∈ univ;  i : ℕ;  x✝ : i ∈ range (ln t + 1);  h✝ : dg c i = i ∧ i ≠ 0  ⊢ 0 < stepz (dw t c i) 0 -/ exacts [h.zs.2 _ (pw_lt ..).2.2, one_pos]
    simp only [pwt, F, fac, prod_range_add_one_eq_factorial]
    --> ⊢ |bo t * if c < (ln t + 1).factorial ∧ ok t c ≠ 0 then cf t * (z1 t c * z2 t c) else 0| / patz 0 0 * … = (if c < (ln t + 1).factorial then cf t * ∑ x, if Pat (dig (ln t + 1) c) x then if 1000 = x 0 then GG h t x else 0 else 0 else 0) / (32 * patz 0 0)
    by_cases o : ok t c = 0; /-> o : ok t c = 0 -/ simp +contextual [GG, Ph_zero h (c := c) _ o, o]
    --> o : ¬ok t c = 0
    simp only [and_iff_left o]; split_ifs; swap; /-> h✝ : ¬c < (ln t + 1).factorial  ⊢ |bo t * 0| / patz 0 0 * … = 0 / (32 * patz 0 0) -/ simp
    --> h✝ : c < (ln t + 1).factorial
    --> ⊢ |bo t * (cf t * (z1 t c * z2 t c))| / patz 0 0 * … = (cf t * …) / (32 * patz 0 0)
    have := b0 t; rw [abs_of_nonneg (by positivity)]; /-> this : 0 < bo t  ⊢ bo t * (cf t * (z1 t c * z2 t c)) / patz 0 0 * … = … -/ field_simp
  --> ⊢ (∑ i ∈ range (2 ^ 22), F (i % 11) (i / 11)) / (32 * patz 0 0) = …
  have e (t c) (l : 381300 ≤ c) : (ln t + 1).factorial ≤ c := by grw [ln_le, ← l]; /-> ⊢ (8 + 1).factorial ≤ 381300 -/ decide
  have k (n) : ∑ i ∈ range (11 * n), F (i % 11) (i / 11) = ∑ t ∈ range 11, ∑ c ∈ range n, F t c := by
    induction n with
    --> n : ∀ (i : ℕ) (d : Draw), 0 ≤ 1 + 0.999 * par 2 + -0.999 * (est1 L i d / bo (i % 11))
    --> ⊢ ∑ i ∈ range (11 * 0), F (i % 11) (i / 11) = ∑ t ∈ range 11, ∑ c ∈ range 0, F t c
    | zero => simp
    --> ih : ∑ i ∈ range (11 * n), F (i % 11) (i / 11) = ∑ t ∈ range 11, ∑ c ∈ range n, F t c
    --> ⊢ ∑ i ∈ range (11 * (n + 1)), F (i % 11) (i / 11) = ∑ t ∈ range 11, ∑ c ∈ range (n + 1), F t c
    | succ n ih => rw [Nat.mul_succ, sum_range_add, ih, ← sum_add_distrib]; refine sum_congr rfl fun t l => ?_; rw [sum_range_succ]; rw [mem_range] at l; /-> t : ℕ;  l : t < 11  ⊢ ∑ c ∈ range n, F t c + F ((11 * n + t) % 11) ((11 * n + t) / 11) = ∑ x ∈ range n, F t x + F t n -/ congr 2 <;> omega
  rw [eventually_constant_sum (N := 11 * 381300) (fun i l => if_neg (e _ _ (by omega)).not_gt) (by simp), k]
  --> ⊢ (∑ t ∈ range 11, ∑ c ∈ range 381300, F t c) / (32 * patz 0 0) = …
  refine congr_arg (· / _) ?_; sumc t
  --> t : ℕ;  x✝ : t ∈ range 11
  --> ⊢ ∑ c ∈ range 381300, F t c = cf t * ∑ x, if 1000 = x 0 then GG h t x else 0
  rw [eventually_constant_sum (fun i l => if_neg l.not_gt) (e t _ le_rfl), sum_ite_of_true (by simp), ← mul_sum, sum_comm]; /-> ⊢ (cf t * ∑ y, ∑ x ∈ range (ln t + 1).factorial, if Pat (dig (ln t + 1) x) y then if 1000 = y 0 then GG h t y else 0 else 0) = … -/ simp only [sum_pat]
theorem low_Z {b : ℝ} (l : b ≤ p0 - 2 * te - 1.28e-6 - 32 * patz 0 0 * par 2) : b ≤ Real.log (Problem.partition L) / L ^ 3 := by
  have c := (common h (L := L) (by omega) th).2
  --> c : Real.exp (↑(Fintype.card (Site L)) * (p0 - 2 * te - 128e-8)) * Zd h th ≤ Zh (bb th)
  let p : Site L →+ ZMod 2 := ∑ a, ((ZMod.castHom (show 2 ∣ L by omega) _).comp (Pi.evalRingHom _ a)).toAddMonoidHom
  have p1 (i) : p (Pi.single i 1) = 1 := by simp [p, Pi.single_apply, -ZMod.castHom_apply]
  clear_value p
  grw [← low_Zd h hL h8, ← Real.exp_add, bb, tau, le_Zq th adj_symm (fun x => if p x = 0 then 1 else -1), ← partition_eq] at c
  --> c : Real.exp (↑(Fintype.card (Site L)) * (p0 - 2 * te - 128e-8) + ↑(Fintype.card (Site L)) * -(32 * patz 0 0 * par 2)) ≤ Problem.partition L
  · grw [← c, l]; simp; field_simp; /-> ⊢ p0 ≤ p0 - 2 * te - 128e-8 + -(32 * patz 0 0 * par 2) + 32 * patz 0 0 * par 2 + 128e-8 + 2 * te -/ linarith
  --> c : Real.exp (↑(Fintype.card (Site L)) * (p0 - 2 * te - 128e-8) + ↑(Fintype.card (Site L)) * -(32 * patz 0 0 * par 2)) ≤ Zh ((spn th) (NormedSpace.exp ((0.9994726 / 16) • adj L)))
  --> ⊢ ∀ (x : Site L), ((if p x = 0 then 1 else -1) * if p x = 0 then 1 else -1) = 1
  · intro x; /-> x : Site L -/ split_ifs <;> simp
  --> c : Real.exp (↑(Fintype.card (Site L)) * (p0 - 2 * te - 128e-8) + ↑(Fintype.card (Site L)) * -(32 * patz 0 0 * par 2)) ≤ Zh ((spn th) (NormedSpace.exp ((0.9994726 / 16) • adj L)))
  --> ⊢ ∀ (x y : Site L), adj L x y ≠ 0 → (if p x = 0 then 1 else -1) = -if p y = 0 then 1 else -1
  intro x y k; rw [adj, of_apply] at k
  --> x y : Site L
  --> k : ∑ i, ((if x = y + Pi.single i 1 then 1 else 0) + if y = x + Pi.single i 1 then 1 else 0) ≠ 0
  obtain ⟨i, -, k⟩ := exists_ne_zero_of_sum_ne_zero k
  --> i : Fin 3
  --> k : ((if x = y + Pi.single i 1 then 1 else 0) + if y = x + Pi.single i 1 then 1 else 0) ≠ 0
  have z : ∀ u : ZMod 2, u + 1 = 0 ↔ ¬ u = 0 := by decide
  obtain rfl | rfl : x = y + Pi.single i 1 ∨ y = x + Pi.single i 1 := by contrapose! k; /-> k : x ≠ y + Pi.single i 1 ∧ y ≠ x + Pi.single i 1  ⊢ ((if x = y + Pi.single i 1 then 1 else 0) + if y = x + Pi.single i 1 then 1 else 0) = 0 -/ simp [k]
  --> ⊢ (if p (y + Pi.single i 1) = 0 then 1 else -1) = -if p y = 0 then 1 else -1
  all_goals simp only [map_add, p1, z]; split_ifs <;> simp
omit h hL h8
lemma crude : Real.log (Problem.partition L) / L ^ 3 ≤ 20 := by
  have a (a) : ‖Problem.c L a‖ ≤ 1 := by
    rw [show Problem.c L a = an a by ext; simp [Problem.c, an, sg, prod_ite]; /-> i✝ j✝ : Finset (Problem.Mode L)  ⊢ (if a ∉ i✝ ∧ j✝ = insert a i✝ then (-1) ^ #({b ∈ i✝ | Problem.rank L b < Problem.rank L a}) else 0) = if a ∉ i✝ ∧ j✝ = insert a i✝ then (-1) ^ #({x ∈ i✝ | rk x < rk a}) else 0 -/ rfl]
    --> ⊢ ‖an a‖ ≤ 1
    refine Ps.norm zero_le_one fun v => sum_nonneg fun S _ => ?_
    --> v : Finset (Problem.Mode L) → ℝ;  S : Finset (Problem.Mode L);  x✝ : S ∈ univ
    --> ⊢ 0 ≤ v S * ((1 ^ 2 • 1 - (an a)ᵀ * an a) *ᵥ v) S
    simp [← cr.eq_1, cr_an, sub_mulVec, mulVec_diagonal]; /-> ⊢ 0 ≤ v S * (v S - if a ∈ S then v S else 0) -/ split_ifs <;> simp [mul_self_nonneg]
  have b (u v) := norm_mul_le_of_le ((norm_tr _).trans_le (a u)) (a v)
  --> b : ∀ (u v : Problem.Mode L), ‖(Problem.c L u)ᵀ * Problem.c L v‖ ≤ 1 * 1
  have c : ‖-Problem.hamiltonian L‖ ≤ L ^ 3 * 14 := by
    grw [norm_neg, Problem.hamiltonian, norm_sum_le, norm_sub_le, norm_smul_le]
    --> ⊢ ∑ i, (‖9 / 5‖ * ‖Problem.occupation L (i, 0) * Problem.occupation L (i, 1)‖ + ‖∑ i_1, ∑ s, Problem.hop L (i, s) (i + Pi.single i_1 1, s)‖) ≤ ↑L ^ 3 * 14
    unfold Problem.occupation Problem.hop
    --> ⊢ ∑ i, (‖9 / 5‖ * ‖(Problem.c L (i, 0))ᵀ * Problem.c L (i, 0) * ((Problem.c L (i, 1))ᵀ * Problem.c L (i, 1))‖ + ‖∑ i_1, ∑ s, ((Problem.c L (i, s))ᵀ * Problem.c L (i + Pi.single i_1 1, s) + (Problem.c L (i + Pi.single i_1 1, s))ᵀ * Problem.c L (i, s))‖) ≤ ↑L ^ 3 * 14
    grw [norm_mul_le, b, b, norm_sum_le, norm_sum_le, norm_add_le, b, b]; norm_num; gcongr; /-> ⊢ 69 / 5 ≤ 14 -/ norm_num
  refine div_le_of_le_mul₀ (by simp) (by simp) ?_
  --> ⊢ Real.log (Problem.partition L) ≤ 20 * ↑L ^ 3
  by_cases z : Problem.partition L = 0; /-> z : Problem.partition L = 0 -/ simp [z]
  --> z : ¬Problem.partition L = 0
  grw [← Real.log_abs, Real.log_le_iff_le_exp (by simpa), Problem.partition, trace_le, (Ap.exp c).norm]
  --> ⊢ ↑(Fintype.card (Finset (Problem.Mode L))) * Real.exp (↑L ^ 3 * 14) ≤ Real.exp (20 * ↑L ^ 3)
  simp; grw [Real.exp_one_gt_two, ← Real.exp_nat_mul, ← Real.exp_add]; simp; /-> ⊢ ↑L ^ 3 * 2 + ↑L ^ 3 * 14 ≤ 20 * ↑L ^ 3 -/ linarith [show (0 : ℝ) ≤ L ^ 3 by simp]
theorem lower (h : Facts) {b : ℝ} (l : b ≤ p0 - 2 * te - 1.28e-6 - 32 * patz 0 0 * par 2) : Lower b :=
  Filter.le_limsup_of_frequently_le (Filter.frequently_atTop.2 fun n => ⟨4007 + 8 * n, by omega, by rw [← Nat.cast_succ]; /-> ⊢ b ≤ Real.log (Problem.partition (4007 + 8 * n + 1)) / ↑(4007 + 8 * n).succ ^ 3 -/ exact low_Z h (by omega) (by omega) l⟩)
    (Filter.isBoundedUnder_of ⟨20, fun n => by rw [← Nat.cast_succ]; /-> ⊢ Real.log (Problem.partition (n + 1)) / ↑n.succ ^ 3 ≤ 20 -/ exact crude⟩)
end Hub
theorem main : Facts → Lower (2.1128345) := fun h => Hub.lower h h.fin.2

end
end
```

## Numerical facts for the upper bound

These assertions were checked in ball arithmetic. The proof assumes them, as the proposition `Facts` about exact real numbers, with their definitions in the namespace `Numerics`. A body of `...` stands for an array in the certificate.

```python
from chance import *
def par(i: Nat) -> Real: ...
def npar(i: Nat) -> Nat: ...
def kk(i: Nat, j: Nat) -> Real: ...
def lam(m: Nat, w: Nat) -> Real: ...
def nod(k: Nat) -> Real: ...
def cof(k: Nat) -> Real: ...
def Wd(j: Nat, a: Nat, b: Nat, c: Nat) -> Real: ...
def Ad(r: Nat, i: Nat, j: Nat) -> Real: ...
def rep(m: Nat, s: Nat) -> Nat: ...
def nd(m: Nat, r: Nat) -> Real: ...
tau = 1/16
# Left out here: 149 repetitive lines, which define ds, dl, mu, d0, nc, co, si, sr, sm, sa, fm, qa and more.

def pd(a: Nat, b: Nat, c: Nat) -> Real: ...
def gp(i: Nat, j: Nat) -> Real: ...
def sl(o: Nat, k: Nat, w: Nat) -> Real: ...
def fp(i: Nat, j: Nat) -> Real: ...
def al(i: Nat, h: Nat, j: Nat, b: Nat) -> Real: ...
def hv(o: Nat, w: Nat, s: Nat) -> Nat: ...
def rr(j: Nat) -> Real: ...
def ch(i: Nat, j: Nat, w: Nat) -> Nat: ...
def ip(i: Nat, j: Nat, e: Nat, o: Nat) -> Real: ...
def ic(i: Nat, j: Nat, e: Nat) -> Nat: ...
def la(w: Nat) -> Real: ...
NF = npar(10)
NR = npar(11)
def line(o: Nat, y: Nat) -> Real: ...
def tt(y: Nat, i: Nat) -> Real: ...
def ks(o: Nat, j: Nat) -> Real: ...
def lv(n: Nat) -> Real: ...
def lw(n: Nat) -> Nat: ...
pP = par(2)
ps2 = par(3)
pc2 = par(4)
NI = npar(4)
NC = npar(5)
NB = npar(6)
NJ = npar(7)
N0 = npar(8)
def pp(a: Nat, b: Nat, c: Nat) -> Real:
    return 0 if 70<=a+b+c or a+b+c==0 else abs(pd(a,b,c))
def eg(w: Nat) -> Nat:
    return 2 if w%15==0 else 1
assert all(pp(a,b,c)<=(1 if a+b+c==1 else 0.187) and all(Wa(w,a,b,c)**eg(w)<=pp(a,b,c) for w in range(1)) for a in range(70) for b in range(70) for c in range(70))
assert sum(mu(a)*sum(mu(b)*sum(mu(c)*(pp(a,b,c)) for c in range(70)) for b in range(70)) for a in range(70))<=pP and sum(mu(a)*sum(mu(b)*sum(mu(c)*(pp(a,b,c)**2) for c in range(70)) for b in range(70)) for a in range(70))<=ps2 and 0<pP and 0<=pc2 and pc2<=ps2
@table(79,79,79)
def p1(a: Nat, b: Nat, c: Nat) -> Real:
    return 1-pp(a,b,c)
assert all(a+b+c<1 or pP-pc2<=sum(pp(ds(i,4),ds(j,4),ds(k,4))*p1(ds(i,4+a),ds(j,4+b),ds(k,4+c)) for i in range(2*4+1) for j in range(2*4+1) for k in range(2*4+1)) for a in range(75) for b in range(75) for c in range(75))
@table(npar(12),16)
def cg(i: Nat, w: Nat) -> Real:
    return sum(mu(a)*sum(mu(b)*sum(mu(c)*(0 if 70<=a+b+c else max(0,Wa(w,a,b,c)**eg(w)-(sl(0,i,w)*pp(a,b,c)+sl(1,i,w)*Wa(0,a,b,c)**2))) for c in range(70)) for b in range(70)) for a in range(70))
@table(16)
def el(w: Nat) -> Real:
    return exp(la(w))
assert all(0<sa(7+i,w) for i in range(NI+1) for w in range(16))
assert log(pP)<=fp(NF,0) and 0<NF and 0<NR and rr(0)<=0 and 1<=rr(NR) and all(Wa(w,a,b,c)**eg(w)<=el(w)*pp(a,b,c) for w in range(16) for a in range(70) for b in range(70) for c in range(70))
assert all(0<=line(1,y) and fp(0,1)<=line(0,y) and all(fp(i+j,1)<=line(0,y)+line(1,y)*(exp(tt(y,i))*(fp(i+j,0)-tt(y,i)+1)) for i in range(NF) for j in range(2)) for y in range(NC+1))
def LL(k: Real) -> Real:
    return k**2*(ps2-pc2+pc2/(1-k*pP))/(1-k*pP)
th = pP*(par(5)*LL(ks(0,0)))/2
gh = pP/NC
def crd(i: Nat, a: Nat) -> Nat:
    return i//139**a%139
@table(1,1,2**22)
def stepw(p: Nat, q: Nat, i: Nat) -> Real:
    return abs(pp(ds(crd(i,0),69),ds(crd(i,1),69),ds(crd(i,2),69)) if i<2685619 else 0)
@table(1,1,2**22+1)
def stepc(p: Nat, q: Nat, i: Nat) -> Real:
    return 0 if i==0 else stepc(p,q,i-1)+stepw(p,q,i-1)
def stepb(p: Nat, q: Nat, u: Real, k: Nat, i: Nat) -> Nat:
    return i if k==0 else stepb(p,q,u,k-1,i+2**(k-1) if stepc(p,q,i+2**(k-1))<=u else i)
def stepz(p: Nat, q: Nat) -> Real:
    return stepc(p,q,2**22)
def step(p: Nat, q: Nat, d: Draw) -> Nat:
    return stepb(p,q,uniform(d,0)*stepc(p,q,2**22),22,0)
def gq(o: Nat, n: Nat) -> Real: ...
def bq(n: Nat, q: Nat) -> Real: ...
def gm(n: Nat) -> Real:
    return abs(gq(0,n)) if n<=N0 else 0
def Gf(n: Nat, t: Real) -> Real:
    return min(1,(min(min(min(min(min(min(min(abs(gq(1,n))+abs(gq(2,n))*t,abs(gq(3,n))+abs(gq(4,n))*t),abs(gq(5,n))+abs(gq(6,n))*t),abs(gq(7,n))+abs(gq(8,n))*t),abs(gq(9,n))+abs(gq(10,n))*t),abs(gq(11,n))+abs(gq(12,n))*t),abs(gq(13,n))+abs(gq(14,n))*t),abs(gq(15,n))+abs(gq(16,n))*t))**n)
def cz(x: Nat, a: Nat) -> Nat:
    return x//4096**a%4096
def mv(x: Nat, k: Nat) -> Nat:
    return sum((cz(x,a)+crd(k,a)-69)*4096**a for a in range(3))
def dz(x: Nat, y: Nat, a: Nat) -> Nat:
    return ds(cz(y,a),cz(x,a))
def pq(x: Nat, y: Nat) -> Real:
    return pp(dz(x,y,0),dz(x,y,1),dz(x,y,2))
def nq(n: Nat, q: Nat, i: Nat) -> Nat:
    return 32*(q%32)+n if i<32 else q
def c1(n: Nat, q: Nat, j: Nat) -> Real:
    return real(1) if q%32<=j and j<n else 0
def c2(n: Nat, q: Nat, j: Nat) -> Real:
    return dl(j,n-1) if q%32==0 else (real(1) if q//32<=j and j<q%32 else 0)/(real(n-q%32)+1)
def c3(q: Nat) -> Real:
    return pP if q%32==0 else 1
def c4(n: Nat, q: Nat, i: Nat) -> Real:
    return c3(q)*c1(n,q,i) if i<32 else c2(n,q,i-32)
@table(22,1024,2**6)
def actw(p: Nat, q: Nat, i: Nat) -> Real:
    return abs(c3(q)*gm(p) if i==63 else c4(p,q,i)*(abs(bq(p+1,nq(p,q,i)))*stepz(0,0)))
@table(22,1024,2**6+1)
def actc(p: Nat, q: Nat, i: Nat) -> Real:
    return 0 if i==0 else actc(p,q,i-1)+actw(p,q,i-1)
def actb(p: Nat, q: Nat, u: Real, k: Nat, i: Nat) -> Nat:
    return i if k==0 else actb(p,q,u,k-1,i+2**(k-1) if actc(p,q,i+2**(k-1))<=u else i)
def actz(p: Nat, q: Nat) -> Real:
    return actc(p,q,2**6)
def act(p: Nat, q: Nat, d: Draw) -> Nat:
    return actb(p,q,uniform(d,0)*actc(p,q,2**6),6,0)
assert N0<=20 and N0<NB and 0<stepz(0,0) and 0<=par(6) and all(N0<n or n<=q%32 or 0<actz(n,q) and actz(n,q)<=abs(bq(n,q)) for q in range(1024) for n in range(21))
def sel(i: Nat, x0: Nat, x1: Nat, x2: Nat, x3: Nat, x4: Nat, x5: Nat, x6: Nat, x7: Nat, x8: Nat, x9: Nat, x10: Nat, x11: Nat, x12: Nat, x13: Nat, x14: Nat, x15: Nat, x16: Nat, x17: Nat, x18: Nat, x19: Nat) -> Nat:
    return x0 if i==0 else x1 if i==1 else x2 if i==2 else x3 if i==3 else x4 if i==4 else x5 if i==5 else x6 if i==6 else x7 if i==7 else x8 if i==8 else x9 if i==9 else x10 if i==10 else x11 if i==11 else x12 if i==12 else x13 if i==13 else x14 if i==14 else x15 if i==15 else x16 if i==16 else x17 if i==17 else x18 if i==18 else x19 if i==19 else x0
def es(f: Nat, n: Nat, q: Nat, x0: Nat, x1: Nat, x2: Nat, x3: Nat, x4: Nat, x5: Nat, x6: Nat, x7: Nat, x8: Nat, x9: Nat, x10: Nat, x11: Nat, x12: Nat, x13: Nat, x14: Nat, x15: Nat, x16: Nat, x17: Nat, x18: Nat, x19: Nat, d: Draw) -> Real:
    def x(j: Nat) -> Nat:
        return sel(j,x0,x1,x2,x3,x4,x5,x6,x7,x8,x9,x10,x11,x12,x13,x14,x15,x16,x17,x18,x19)
    i = act(n,q,part(d,0))
    y = mv(x(i%32),step(0,0,part(part(d,1),0)))
    return 0 if f==0 else (sum(pq(x(n-1),x(j)) for j in range(n))/pP if q%32==0 and (i<32 or i==63) else 1)*(Gf(n,sum(pq(x(j),x(k)) for j in range(n) for k in range(n))) if i==63 else 0 if prod(min(1,sum(dz(y,x(j),a) for a in range(3))) for j in range(n))==0 else es(f-1,n+1,nq(n,q,i),y if n==0 else x0,y if n==1 else x1,y if n==2 else x2,y if n==3 else x3,y if n==4 else x4,y if n==5 else x5,y if n==6 else x6,y if n==7 else x7,y if n==8 else x8,y if n==9 else x9,y if n==10 else x10,y if n==11 else x11,y if n==12 else x12,y if n==13 else x13,y if n==14 else x14,y if n==15 else x15,y if n==16 else x16,y if n==17 else x17,y if n==18 else x18,y if n==19 else x19,part(part(d,1),1)))
@table(NB+1,NC+1)
def gt(n: Nat, k: Nat) -> Real:
    return gm(n)*Gf(n,n*(k*gh))
assert 0<=par(5) and 0<NC and 2<=NB and NB<=300 and all(0<ks(0,j) and 0<1-ks(0,j)*pP and 0<=ks(1,j) for j in range(NJ+1))
@table(NJ+1,NC+1)
def lz(j: Nat, k: Nat) -> Real:
    return exp(-(ks(0,j)*(pP-k*gh/2)))*ks(0,j)
@table(NC+1)
def lf(y: Nat) -> Real:
    return exp(line(0,y)+line(1,y)*((real(y)+1)*gh)+th)
@table(NB+1,NJ+1,NC+1)
def pz(n: Nat, j: Nat, k: Nat) -> Real:
    return lz(j,k)**n
@table(NB+1,NC+1)
def pf(n: Nat, y: Nat) -> Real:
    return lf(y)**n
def cap(n: Nat, j: Nat, k: Nat, y: Nat) -> Real:
    return pz(n,j,k) if n<NB or lf(y)<=lz(j,k) else 0
assert all(lw(n)**3<=27*n**2-1 for n in range(NB))
@table(NB)
def tb(n: Nat) -> Real:
    return 0.813*(2*(3*real(n)-lw(n)-1))+n*(abs(lv(n))*(real(n)-1)+sum(mu(a)*sum(mu(b)*sum(mu(c)*(max(0,min(pp(a,b,c),0.187)-abs(lv(n)))) for c in range(70)) for b in range(70)) for a in range(70)))
assert all(n<2 or n<NB and tb(n)<n*(k*gh) or all(pf(n,y)<=n*(gt(n,k)+sum(ks(1,j)*cap(n,j,k,y) for j in range(NJ+1)))+par(5)*((y-(k+1))*gh)*cap(n,0,y,y) for y in range(NC+1)) for k in range(NC+1) for n in range(NB+1))
assert show(p0+2*te+1.28e-6+(abs(bq(1,0))*par(6)+sum(ks(1,j)*LL(ks(0,j)) for j in range(NJ+1))+(ps2+pP**2*th)*(par(5)*LL(ks(0,0)))**2/2))<=2.11415934
def iv(o: Nat, k: Nat) -> Nat: ...
assert all(iv(0,k)<65536 and iv(1,iv(0,k))==k for k in range(65536)) and all(s0(iv(0,l+16*r))==iv(2,r) and rep(1,iv(0,l+16*r))==l and s0(iv(2,r))==iv(2,r) and s0(fl(1,iv(0,l+16*r)))==s0(fl(1,iv(2,r))) for r in range(4080) for l in range(16))
@table(2,16,16,4080)
def At(o: Nat, a: Nat, b: Nat, r: Nat) -> Real:
    return A(fl(o,iv(2,r)),a,b)
@table(16,16,4080)
def wA(a: Nat, b: Nat, r: Nat) -> Real:
    return wt(iv(2,r))*A(iv(2,r),a,b)
@table(2,16,16,16,16)
def Ch(o: Nat, a: Nat, b: Nat, c: Nat, d: Nat) -> Real:
    return sum(wA(a,b,r)*At(o,c,d,r) for r in range(4080))
def sj(l: Nat, a: Nat, b: Nat) -> Real:
    return real(1) if (a+l)//16==(b+l)//16 else -1
def Cs(o: Nat, a: Nat, b: Nat, c: Nat, d: Nat, s: Nat) -> Real:
    return wt(s)*(A(s,a,b)*A(fl(o,s),c,d))
def C0(o: Nat, a: Nat, b: Nat, c: Nat, d: Nat) -> Real:
    return sum(Ch(o,(a+l)%16,(b+l)%16,(c+l)%16,(d+l)%16)*(sj(l,a,b)*sj(l,c,d)) for l in range(16))+sum(Cs(o,a,b,c,d,iv(0,65280+k)) for k in range(256))
@table(5,2,2,16,16,16,16)
def FT(k: Nat, o: Nat, r: Nat, a: Nat, b: Nat, c: Nat, d: Nat) -> Real:
    return (C0(o,a,b,c,d) if r==0 else 0) if k==0 else sum(co(d,j)*FT(k-1,o,r,j,a,b,c)+(si(d,j) if (k+r)%2==1 else -si(d,j))*FT(k-1,o,1-r,j,a,b,c) for j in range(16))/4
@table(2,16,16,16,16)
def V2(o: Nat, a: Nat, b: Nat, c: Nat, d: Nat) -> Real:
    return sum(FT(4,o,r,a,b,c,d)*(FT(4,o,r,a,b,c,d)-dl(o,0)*FT(4,o,r,c,b,a,d)) for r in range(2))/2
def tv(o: Nat, w: Nat, s: Nat) -> Nat:
    return s*2**(2*(1-o)+w//15) if w%15==0 else 16*(4*hv(o,w,s)+s*(3-2*o))
def aa(i: Nat, h: Nat, l: Nat) -> Real:
    return sum(abs(al(i,h,j,(l+l//2**(j+1))%2)) for j in range(3))
def om(i: Nat, c: Nat) -> Real:
    return 1/max(fp(i,2),aa(i,c//16%40000,c%16))
assert all(0<fp(i,2) and all(sum(abs(al(i,h,j,b)) for j in range(3) for b in range(2))<=1 and all((h+(l%2+l//2%2+3*(l//4%2+l//8)))%4!=0 or fp(i,2)<=aa(i,h,l) for l in range(16)) for h in range(40000)) for i in range(NF))
@table(NF,16,16,16,16)
def N2(i: Nat, a: Nat, b: Nat, c: Nat, d: Nat) -> Real:
    return sum(V2((s+t)%2,a,b,c,d)*om(i,tv(0,a,s)+tv(1,b,s)+tv(0,c,t)+tv(1,d,t)) for s in range(2) for t in range(2))
def cc(k: Nat, j: Nat, w: Nat) -> Real:
    return max(1e-9,sl(0,k,w)+max(sl(1,k,w)*rr(j),sl(1,k,w)*rr(j+1)))
def lu(i: Nat, j: Nat, e: Nat, w: Nat) -> Real:
    return (log(cc(ch(i,j,w),j,w)*exp(fp(i+e,0))+cg(ch(i,j,w),w)) if j<NR else la(w)+fp(0,0))
def ld(i: Nat, j: Nat, e: Nat, w: Nat) -> Real:
    return max(lu(i,j,e,w),lu(i,j,e,15-w))/eg(w)
@table(NF,NR+1,2,16)
def ed(i: Nat, j: Nat, e: Nat, w: Nat) -> Real:
    return exp(ld(i,j,e,w))
def lc(i: Nat, w: Nat) -> Real:
    return log(sa(7+i,w)**2)
assert all(j==NR and 0<i+e or ic(i,j,e)<NI and (0<=ip(i,j,e,0) and ip(i,j,e,0)<=1) and ip(i,j,e,1)<=0 and all(ld(i,j,e,w)<=(1-ip(i,j,e,0))*lc(ic(i,j,e),w)+ip(i,j,e,0)*lc(ic(i,j,e)+1,w)+ip(i,j,e,1) for w in range(16)) and sum(ed(i,j,e,a)*sum(ed(i,j,e,b)*sum(ed(i,j,e,c)*sum(ed(i,j,e,d)*N2(i,a,b,c,d) for d in range(16)) for c in range(16)) for b in range(16)) for a in range(16))+exp((1-ip(i,j,e,0))*gp(ic(i,j,e),0)+ip(i,j,e,0)*gp(ic(i,j,e)+1,0)+6*ip(i,j,e,1))/fp(i,2)<=exp(2*(fp(i+e,0)+fp(i+e,1))) for i in range(NF) for j in range(NR+1) for e in range(2))
def B1(i: Nat, s: Nat, a: Nat, b: Nat) -> Real:
    return sum(nc(7+i,a,k)*A(s,k,b) for k in range(16))
@table(NI+1,4372,16,16)
def B3(i: Nat, s: Nat, a: Nat, b: Nat) -> Real:
    return B1(i,rp(s),a,b)
@table(NI+1,4372,16,16)
def B4(i: Nat, s: Nat, a: Nat, b: Nat) -> Real:
    return sum(B3(i,s,a,l)*nc(7+i,l,b) for l in range(16))
@table(NI+1,NS,16,16)
def B2(i: Nat, s: Nat, a: Nat, b: Nat) -> Real:
    return B4(i,rep(0,s),ri(s,a),ri(s,b))*sz(s,a,b)
def rk(i: Nat, s: Nat, t: Nat) -> Real:
    @table(2,16,16)
    def M(o: Nat, a: Nat, b: Nat) -> Real:
        return sum(B2(i,fl(o,s),a,l)*B2(i,fl(o,t),b,l) for l in range(16))
    def N(e: Nat, a: Nat, b: Nat) -> Real:
        return dl(a,b)+M(e,a,b)
    @table(2,32,16)
    def g(e: Nat, m: Nat, j: Nat) -> Real:
        return 0 if j<m//2 else N(e,m//2,j)-sum(g(e,2*l+1,m//2)*g(e,2*l,j) for l in range(m//2)) if m%2==0 else (N(e,j,m//2)-sum(g(e,2*l+1,j)*g(e,2*l,m//2) for l in range(m//2)))/g(e,m-1,m//2)
    @table(2)
    def d(e: Nat) -> Real:
        return prod(g(e,2*k,k) for k in range(16))
    @table(2)
    def u(o: Nat) -> Real:
        return sum(M(o,a,a) for a in range(16))
    v = ((u(0)+u(1))**2-sum(M(o,a,b)*M(o,b,a) for o in range(2) for a in range(16) for b in range(16)))/2
    return 0 if prod(d(e) for e in range(2))==0 else d(0)*d(1)-(1+(u(0)+u(1))+v)
@table(NI+1,4372)
def qe(i: Nat, s: Nat) -> Real:
    return sqrt(rk(i,rp(s),rp(s)))
def qd(i: Nat, s: Nat) -> Real:
    return qe(i,rep(0,s))
@table(NI+1,1,2**16)
def impw(p: Nat, q: Nat, i: Nat) -> Real:
    return abs(wt(i)*qd(p,i))
@table(NI+1,1,2**16+1)
def impc(p: Nat, q: Nat, i: Nat) -> Real:
    return 0 if i==0 else impc(p,q,i-1)+impw(p,q,i-1)
def impb(p: Nat, q: Nat, u: Real, k: Nat, i: Nat) -> Nat:
    return i if k==0 else impb(p,q,u,k-1,i+2**(k-1) if impc(p,q,i+2**(k-1))<=u else i)
def impz(p: Nat, q: Nat) -> Real:
    return impc(p,q,2**16)
def imp(p: Nat, q: Nat, d: Draw) -> Nat:
    return impb(p,q,uniform(d,0)*impc(p,q,2**16),16,0)
assert all(all(0<qd(i,s) for s in range(NS)) and 0<impz(i,0) and 0<=gp(i,4) and 0<gp(i,5) and gp(i,5)<=1 and impz(i,0)**2*gp(i,4)<=exp(gp(i,0)) for i in range(NI+1))
def tr1(i: Nat, s: Nat, t: Nat) -> Real:
    r = rk(i,s,t)
    u = rk(i,s,fl(1,t))
    return 0 if r==0 or u==0 else 1+gp(i,5)*(gp(i,4)-(r+u)/2/(qd(i,s)*qd(i,t)))
assert all(1000000000<=show(prod(tr1(i,imp(i,0,part(part(part(draw,k),1),0)),imp(i,0,part(part(draw,k),0))) for k in range(npar(2)))) for i in range(NI+1)) and 1000000000<=show(prod(1+0.04*(par(6)-es(N0,1,0,33562626000,33562626000,33562626000,33562626000,33562626000,33562626000,33562626000,33562626000,33562626000,33562626000,33562626000,33562626000,33562626000,33562626000,33562626000,33562626000,33562626000,33562626000,33562626000,33562626000,part(draw,k))) for k in range(npar(9))))
```

The certificate's arrays, by value or by size: par = [5.99, 5e-08, 9.698749985012988, 6.385067681050796, 2.516576845460707, 0.09407283174941225, 0.032904909919031326]; npar = [200000, 10, 62000, 40, 2, 2600, 34, 1, 20, 16000000, 60, 30, 12]; kk: 10 × 16; lam: 3 × 16; nod: 40; cof: 40; Wd: 16 × 70 × 70 × 70; Ad: 4372 × 16 × 16; rp: 4372; rep: 2 × 65536; nd: 2 × 4372; pd: 70 × 70 × 70; gp: 3 × 6; ic: 60 × 31 × 2; ip: 60 × 31 × 2 × 2; sl: 2 × 12 × 16; ch: 60 × 30 × 16; hv: 2 × 16 × 2; rr: 31; la: 16; al: 60 × 40000 × 3 × 2; fp: 61 × 3; gq: 17 × 35; line: 2 × 2601; tt: 2601 × 60; ks = [[0.03995976135743361, 0.06], [0.0, 2.4246270746416637e-06]]; lv: 34; lw: 34; bq: 23 × 1100; iv: 3 × 65536.

The calls to `show` printed:

```text
[2.525218111793525715753648e-13 +/- 1.18e-35]
[2.113358114753416594900177 +/- 2.95e-25]
[2.114159332613839888240008 +/- 8.32e-26]
[334619713616753503895.1537 +/- 2.97e-5]
[94996002158391131816.09697 +/- 1.55e-6]
[3783903014783533416.137265 +/- 2.19e-7]
[334816155124960593403124.2 +/- 0.0260]
```

Some assertions are random. `Passes d` says that those hold for a draw `d` of independent uniform numbers, whose law is `Chance.law`. Of them, `Facts` says only that they hold with probability above 10⁻⁹.

## Proof for the upper bound

What is the same as in the lower bound's proof, or nearly so, is left out.

```lean
section -- U.Fx

def Facts.kd (h : Facts) := h.1
def Facts.c0 (h : Facts) := h.2.1
def Facts.q (h : Facts) := h.2.2.1
def Facts.disc (h : Facts) := h.2.2.2.1
def Facts.low (h : Facts) := h.2.2.2.2.1
def Facts.grid (h : Facts) := h.2.2.2.2.2.1
def Facts.res (h : Facts) := h.2.2.2.2.2.2.1
def Facts.cov (h : Facts) := h.2.2.2.2.2.2.2.1
def Facts.loc (h : Facts) := h.2.2.2.2.2.2.2.2.1
def Facts.del0 (h : Facts) := h.2.2.2.2.2.2.2.2.2.1
def Facts.pp (h : Facts) := h.2.2.2.2.2.2.2.2.2.2.1
def Facts.ps (h : Facts) := h.2.2.2.2.2.2.2.2.2.2.2.1
def Facts.pc (h : Facts) := h.2.2.2.2.2.2.2.2.2.2.2.2.1
def Facts.sa (h : Facts) := h.2.2.2.2.2.2.2.2.2.2.2.2.2.1
def Facts.wts (h : Facts) := h.2.2.2.2.2.2.2.2.2.2.2.2.2.2.1
def Facts.lin (h : Facts) := h.2.2.2.2.2.2.2.2.2.2.2.2.2.2.2.1
def Facts.tz (h : Facts) := h.2.2.2.2.2.2.2.2.2.2.2.2.2.2.2.2.1
def Facts.ks (h : Facts) := h.2.2.2.2.2.2.2.2.2.2.2.2.2.2.2.2.2.1
def Facts.lw (h : Facts) := h.2.2.2.2.2.2.2.2.2.2.2.2.2.2.2.2.2.2.1
def Facts.gas (h : Facts) := h.2.2.2.2.2.2.2.2.2.2.2.2.2.2.2.2.2.2.2.1
def Facts.fin (h : Facts) := h.2.2.2.2.2.2.2.2.2.2.2.2.2.2.2.2.2.2.2.2.1
def Facts.iv (h : Facts) := h.2.2.2.2.2.2.2.2.2.2.2.2.2.2.2.2.2.2.2.2.2.1
def Facts.ad (h : Facts) := h.2.2.2.2.2.2.2.2.2.2.2.2.2.2.2.2.2.2.2.2.2.2.1
def Facts.fine (h : Facts) := h.2.2.2.2.2.2.2.2.2.2.2.2.2.2.2.2.2.2.2.2.2.2.2.1
def Facts.pt (h : Facts) := h.2.2.2.2.2.2.2.2.2.2.2.2.2.2.2.2.2.2.2.2.2.2.2.2.1
def Facts.mc (h : Facts) := h.2.2.2.2.2.2.2.2.2.2.2.2.2.2.2.2.2.2.2.2.2.2.2.2.2.1

-- Left out here: 277 repetitive declarations (Mat, tacticSumc, _aux_Proof___macroRules_Hub_tacticSumc___1, …, common).
noncomputable section
namespace Hub
open Matrix Finset
open scoped Matrix.Norms.L2Operator Kronecker ComplexConjugate
section
variable {α R : Type} [Fintype α] [DecidableEq α] [Ranked α] [Ring R] [Algebra ℂ R] {η : α → R}
abbrev rle (a b : α) := rk a ≤ rk b
instance : IsTrans α rle := ⟨fun _ _ _ => Nat.le_trans⟩
instance : Std.Antisymm (rle (α := α)) := ⟨fun _ _ a b => Ranked.inj (Nat.le_antisymm a b)⟩
instance : Std.Total (rle (α := α)) := ⟨fun _ _ => Nat.le_total ..⟩
def mon (η : α → R) (T : Finset α) := ((T.sort rle).map η).prod
@[simp] lemma mon_empty : mon η ∅ = 1 := by simp [mon]
@[simp] lemma norm_sg (a : α) (T) : ‖(sg a T : ℂ)‖ = 1 := by simp [sg, apply_ite norm]
def Anti (η : α → R) := ∀ a b, η a * η b = -(η b * η a)
lemma eq0_of_neg {x : R} (h : x = -x) : x = 0 := by linear_combination (norm := module) (1 / 2 : ℂ) • h
lemma mon_insert (h : Anti η) {a T} (m : a ∉ T) : mon η (insert a T) = (sg a T : ℂ) • (η a * mon η T) := by
  have k {a T} (m : a ∉ T) (l : ∀ b ∈ T, rle a b) : mon η (insert a T) = η a * mon η T := by simp [mon, sort_insert _ l m]
  induction T using induction_on_min_value (rk (ι := α)) with
  --> m : a ∉ ∅  ⊢ mon η (insert a ∅) = sg a ∅ • (η a * mon η ∅)
  | empty => simp [mon, sg]
  | insert b T n l ih =>
    --> b : α;  n : b ∉ T;  l : ∀ x ∈ T, rk b ≤ rk x
    --> ih : a ∉ T → mon η (insert a T) = sg a T • (η a * mon η T);  m : a ∉ insert b T
    --> ⊢ mon η (insert a (insert b T)) = sg a (insert b T) • (η a * mon η (insert b T))
    rcases le_or_gt (rk a) (rk b) with c | c
    --> c : rk a ≤ rk b
    · rw [k m (by grind), sg, prod_eq_one (by grind), one_smul]
    --> c : rk b < rk a
    · rw [insert_comm, k (by grind) (by grind), ih (by grind), k n l, sg_insert _ n]; /-> ⊢ η b * sg a T • (η a * mon η T) = ((if rk b < rk a then -1 else 1) * sg a T) • (η a * (η b * mon η T)) -/ simp [c, ← mul_assoc, h a b]
def La (η : α → R) : (Finset α → ℂ) →ₗ[ℂ] R := Fintype.linearCombination ℂ (mon η)
lemma La_eq (Ψ) : La η Ψ = ∑ T, Ψ T • mon η T := rfl
lemma La_cr (h : Anti η) (a Ψ) : La η (cr a *ᵥ Ψ) = η a * La η Ψ := by
  rw [pi_eq_sum_univ' Ψ]; simp only [mulVec_sum, map_sum, mul_sum, mulVec_smul, map_smul, cr_single]; sumc T
  --> T : Finset α;  x✝ : T ∈ univ
  --> ⊢ Ψ T • (La η) (if a ∈ T then 0 else sg a T • Pi.single (insert a T) 1) = η a * Ψ T • (La η) (Pi.single T 1)
  split_ifs with m
  --> m : a ∈ T  ⊢ Ψ T • (La η) 0 = η a * Ψ T • (La η) (Pi.single T 1)
  · rw [← insert_erase m]; /-> ⊢ Ψ (insert a (T.erase a)) • (La η) 0 = η a * Ψ (insert a (T.erase a)) • (La η) (Pi.single (insert a (T.erase a)) 1) -/ simp [La, mon_insert h (notMem_erase a T), ← mul_assoc, eq0_of_neg (h a a)]
  --> m : a ∉ T  ⊢ Ψ T • (La η) (sg a T • Pi.single (insert a T) 1) = η a * Ψ T • (La η) (Pi.single T 1)
  · simp [La, mon_insert h m, smul_smul, sg_sq]
lemma La_split (h : Anti η) (a Ψ) : La η Ψ = η a * La η (an a *ᵥ Ψ) + La η (an a *ᵥ cr a *ᵥ Ψ) := by
  simp [← La_cr h, an_cr, sub_mulVec]
lemma La_mem {S : Subalgebra ℂ R} {Ψ : _ → ℂ} (h : ∀ T : Finset α, Ψ T ≠ 0 → ∀ a ∈ T, η a ∈ S) : La η Ψ ∈ S := by
  rw [La_eq]; refine sum_mem fun T _ => ?_
  --> T : Finset α;  x✝ : T ∈ univ  ⊢ Ψ T • mon η T ∈ S
  by_cases z : Ψ T = 0; simp [z]; /-> z : ¬Ψ T = 0 -/ exact S.smul_mem (list_prod_mem (by simpa using h T z)) _
lemma La_congr {η' : α → R} {Ψ : _ → ℂ} (h : ∀ T : Finset α, Ψ T ≠ 0 → ∀ a ∈ T, η a = η' a) : La η Ψ = La η' Ψ := by
  simp only [La_eq, mon]; sumc T
  --> T : Finset α;  x✝ : T ∈ univ
  --> ⊢ Ψ T • (List.map η (T.sort rle)).prod = Ψ T • (List.map η' (T.sort rle)).prod
  by_cases z : Ψ T = 0; simp [z]; rw [List.map_congr_left (g := η')]; /-> z : ¬Ψ T = 0  ⊢ ∀ a ∈ T.sort rle, η a = η' a -/ simpa using h T z
lemma an_ne {a : α} {Ψ : _ → ℂ} {T} : (an a *ᵥ Ψ) T ≠ 0 → a ∉ T ∧ Ψ (insert a T) ≠ 0 := by simp +contextual [an_app]
def NN (w : Finset α → ℝ) (Ψ : Finset α → ℂ) := ∑ T, w T * ‖Ψ T‖ ^ 2
lemma NN_nn {w} (h : ∀ T : Finset α, 0 ≤ w T) (Ψ) : 0 ≤ NN w Ψ := sum_nonneg fun T _ => mul_nonneg (h T) (sq_nonneg _)
lemma sum_tog (S) (f : Finset α → ℝ) : ∑ T, f T = ∑ T, f (symmDiff T S) := ((symmDiff_left_involutive S).bijective.sum_comp f).symm
lemma tog1 (a : α) (T : Finset α) : symmDiff T {a} = if a ∈ T then T.erase a else insert a T := by ext; /-> ⊢ a✝ ∈ symmDiff T {a} ↔ a✝ ∈ if a ∈ T then T.erase a else insert a T -/ split_ifs <;> simp [mem_symmDiff] <;> grind
lemma NN_an (w Ψ) (a : α) : NN w (an a *ᵥ Ψ) = NN (fun T => if a ∈ T then w (T.erase a) else 0) Ψ := by
  rw [NN, sum_tog {a}]; sumc T; /-> T : Finset α;  x✝ : T ∈ univ  ⊢ w (symmDiff T {a}) * ‖(an a *ᵥ Ψ) (symmDiff T {a})‖ ^ 2 = … T * ‖Ψ T‖ ^ 2 -/ by_cases m : a ∈ T <;> simp [tog1, an_app, m]
lemma NN_cr (w Ψ) (a : α) : NN w (cr a *ᵥ Ψ) = NN (fun T => if a ∈ T then 0 else w (insert a T)) Ψ := by
  rw [NN, sum_tog {a}]; sumc T; /-> T : Finset α;  x✝ : T ∈ univ  ⊢ w (symmDiff T {a}) * ‖(cr a *ᵥ Ψ) (symmDiff T {a})‖ ^ 2 = … T * ‖Ψ T‖ ^ 2 -/ by_cases m : a ∈ T <;> simp [tog1, cr_app, m]
end
variable {α E : Type} [Fintype α] [DecidableEq α] [NormedAddCommGroup E] [InnerProductSpace ℂ E] [CompleteSpace E]
structure CAR {R : Type} [CStarAlgebra R] (η : α → R) (n : α → ℝ) : Prop where
  a : ∀ a b, η a * η b = -(η b * η a)
  b : ∀ a b, star (η a) * η b = (if a = b then (n a : ℂ) else 0) • 1 - η b * star (η a)
  nn : ∀ a, 0 ≤ n a
section
variable {R : Type} [CStarAlgebra R] {a : Fin 4 → R} {n : Fin 4 → ℝ} (h : CAR a n)
lemma sos_le {X : R} {s : ℝ} {k} (Y : Fin k → R) (s0 : 0 ≤ s)
    (e : ∀ x, star X * (X * (star X * (X * x))) + ∑ i, star (Y i) * (Y i * x) = (s : ℂ) • (star X * (X * x))) : ‖X‖ ^ 2 ≤ s := by
  let := CStarAlgebra.spectralOrder R; have := CStarAlgebra.spectralOrderedRing R
  --> this : StarOrderedRing R
  have := CStarAlgebra.norm_le_norm_of_nonneg_of_le (star_mul_self_nonneg (star X * X)) (le_of_le_of_eq (by
    --> ⊢ star (star X * X) * (star X * X) ≤ star X * (X * (star X * (X * 1))) + ∑ i, star (Y i) * (Y i * 1)
    simpa [mul_assoc] using sum_nonneg fun i _ => star_mul_self_nonneg (Y i)) (e 1))
  --> this : ‖star (star X * X) * (star X * X)‖ ≤ ‖↑s • (star X * (X * 1))‖
  simp only [mul_one, norm_smul, CStarRing.norm_star_mul_self, Complex.norm_of_nonneg s0, ← sq] at this
  --> this : (‖X‖ ^ 2) ^ 2 ≤ s * ‖X‖ ^ 2
  by_contra! c; /-> c : s < ‖X‖ ^ 2  ⊢ False -/ nlinarith
include h
lemma CAR.rules : (∀ i j x, j < i → a i * (a j * x) = -(a j * (a i * x)) ∧ a i * (star (a j) * x) = -(star (a j) * (a i * x)) ∧
    star (a i) * (a j * x) = -(a j * (star (a i) * x)) ∧ star (a i) * (star (a j) * x) = -(star (a j) * (star (a i) * x))) ∧
    ∀ i x, a i * (a i * x) = 0 ∧ star (a i) * (star (a i) * x) = 0 ∧ star (a i) * (a i * x) = (n i : ℂ) • x + -(a i * (star (a i) * x)) := by
  simp only [← mul_assoc, ← star_mul]
  --> ⊢ (∀ (i j : Fin 4) (x : R), j < i → a i * a j * x = -(a j * a i * x) ∧ a i * star (a j) * x = -(star (a j) * a i * x) ∧ star (a i) * a j * x = -(a j * star (a i) * x) ∧ star (a j * a i) * x = -(star (a i * a j) * x)) ∧ ∀ (i : Fin 4) (x : R), a i * a i * x = 0 ∧ star (a i * a i) * x = 0 ∧ star (a i) * a i * x = ↑(n i) • x + -(a i * star (a i) * x)
  exact ⟨fun i j x l => by simp [h.b, h.a i j, l.ne, l.ne'], fun i x => by simp [eq0_of_neg (h.a i i), h.b, sub_eq_add_neg, add_mul]⟩
set_option hygiene false in
macro "nord" y:term : tactic => `(tactic| (
  refine sos_le $y (by have := h.nn 0; have := h.nn 1; have := h.nn 2; have := h.nn 3; positivity) fun x => ?_
  have r := h.rules
  simp only [Fin.sum_univ_four, Fin.sum_univ_zero, Matrix.cons_val, star_add, star_star, star_smul, star_mul, mul_assoc, add_mul, smul_mul_assoc]
  simp only [r.1, r.2, Fin.reduceLT, mul_add (R := R), mul_smul_comm, mul_neg, neg_neg, mul_zero, neg_zero, smul_zero, add_zero, zero_add]
  match_scalars <;> (try simp only [← Complex.conj_mul', Complex.star_def, map_sub, map_mul]) <;> ring1))
lemma CAR.d1 (p q r s : ℂ) : ‖p • a 3 + q • a 2 + r • a 1 + s • a 0‖ ^ 2 ≤ n 3 * ‖p‖ ^ 2 + n 2 * ‖q‖ ^ 2 + n 1 * ‖r‖ ^ 2 + n 0 * ‖s‖ ^ 2 := by nord ![]
lemma CAR.d3 (p q r s : ℂ) : ‖p • (a 1 * (a 2 * a 3)) + q • (a 0 * (a 2 * a 3)) + r • (a 0 * (a 1 * a 3)) + s • (a 0 * (a 1 * a 2))‖ ^ 2 ≤
    n 1 * (n 2 * n 3) * ‖p‖ ^ 2 + n 0 * (n 2 * n 3) * ‖q‖ ^ 2 + n 0 * (n 1 * n 3) * ‖r‖ ^ 2 + n 0 * (n 1 * n 2) * ‖s‖ ^ 2 := by nord ![]
lemma CAR.d4 (p : ℂ) : ‖p • (a 0 * (a 1 * (a 2 * a 3)))‖ ^ 2 ≤ n 0 * (n 1 * (n 2 * n 3)) * ‖p‖ ^ 2 := by nord ![]
set_option maxHeartbeats 4000000 in
lemma CAR.d2 (p q r s t u : ℂ) : ‖p • (a 2 * a 3) + q • (a 1 * a 3) + r • (a 1 * a 2) + s • (a 0 * a 3) + t • (a 0 * a 2) + u • (a 0 * a 1)‖ ^ 2 ≤
    n 2 * n 3 * ‖p‖ ^ 2 + n 1 * n 3 * ‖q‖ ^ 2 + n 1 * n 2 * ‖r‖ ^ 2 + n 0 * n 3 * ‖s‖ ^ 2 + n 0 * n 2 * ‖t‖ ^ 2 + n 0 * n 1 * ‖u‖ ^ 2 := by
  nord (fun i : Fin 4 => (p * u - q * t + r * s) • (star (a i) * ![a 1 * a 2 * a 3, a 0 * a 2 * a 3, a 0 * a 1 * a 3, a 0 * a 1 * a 2] i))
end
end Hub

end
end

section -- A.Wedge
set_option maxHeartbeats 400000
set_option autoImplicit false
noncomputable section
namespace Hub
open Matrix Finset
open scoped Matrix.Norms.L2Operator Kronecker ComplexConjugate
variable {α E : Type} [Fintype α] [DecidableEq α] [NormedAddCommGroup E] [InnerProductSpace ℂ E] [CompleteSpace E]
section
variable {R : Type} [CStarAlgebra R]
lemma CAR.base [Ranked α] {η : α → R} {n} (h : CAR η n) (u : Fin 4 ↪ α) {Ψ : _ → ℂ} {k} (z : ∀ T, Ψ T ≠ 0 → T ⊆ univ.map u ∧ #T = k) :
    ‖La η Ψ‖ ^ 2 ≤ NN (∏ a ∈ ·, n a) Ψ := by
  have c : CAR (fun i => η (u i)) fun i => n (u i) := ⟨fun _ _ => h.a .., by simp [h.b], fun _ => h.nn _⟩
  have y (T) (l : id (#T ≠ k)) : Ψ T = 0 := not_imp_comm.1 (z T · |>.2) l
  rw [La_eq, NN, ← sum_subset (subset_univ (univ.map u).powerset), ← sum_subset (subset_univ (univ.map u).powerset)]
  rotate_left; /-> ⊢ ∀ x ∈ univ, x ∉ (Finset.map u univ).powerset → (∏ a ∈ x, n a) * ‖Ψ x‖ ^ 2 = 0 -/ iterate 2 (intro T _ m; simp [show Ψ T = 0 by grind])
  --> ⊢ ‖∑ x ∈ (Finset.map u univ).powerset, Ψ x • mon η x‖ ^ 2 ≤ ∑ x ∈ (Finset.map u univ).powerset, (∏ a ∈ x, n a) * ‖Ψ x‖ ^ 2
  rw [show univ.map u = insert (u 0) (insert (u 1) (insert (u 2) (insert (u 3) ∅))) by rw [show (univ : Finset (Fin 4)) = {0, 1, 2, 3} from rfl]; /-> ⊢ Finset.map u {0, 1, 2, 3} = insert (u 0) (insert (u 1) (insert (u 2) (insert (u 3) ∅))) -/ simp]
  --> ⊢ ‖∑ x ∈ (insert (u 0) (insert (u 1) (insert (u 2) (insert (u 3) ∅)))).powerset, Ψ x • mon η x‖ ^ 2 ≤ ∑ x ∈ (insert (u 0) (insert (u 1) (insert (u 2) (insert (u 3) ∅)))).powerset, (∏ a ∈ x, n a) * ‖Ψ x‖ ^ 2
  simp (disch := simp) only [sum_powerset_insert, powerset_empty, sum_singleton, mon_insert h.a, prod_insert, mon_empty, prod_empty, mul_one, mul_smul_comm, smul_smul]
  rcases k with _ | _ | _ | _ | _ | k <;> simp (disch := simp [-card_eq_zero]) only [y, y ∅, zero_mul, zero_smul, add_zero, zero_add, norm_zero, zero_pow, mul_zero, ← add_assoc, le_refl]
  --> z : ∀ (T : Finset α), Ψ T ≠ 0 → T ⊆ Finset.map u univ ∧ #T = 0
  --> y : ∀ (T : Finset α), id (#T ≠ 0) → Ψ T = 0  ⊢ ‖Ψ ∅ • 1‖ ^ 2 ≤ 1 * ‖Ψ ∅‖ ^ 2
  · nontriviality R; /-> a✝ : Nontrivial R -/ simp [norm_smul]
  --> z : ∀ (T : Finset α), Ψ T ≠ 0 → T ⊆ Finset.map u univ ∧ #T = 0 + 1
  --> y : ∀ (T : Finset α), id (#T ≠ 0 + 1) → Ψ T = 0
  --> ⊢ ‖(Ψ (insert (u 3) ∅) * sg (u 3) ∅) • η (u 3) + (Ψ (insert (u 2) ∅) * sg (u 2) ∅) • η (u 2) + (Ψ (insert (u 1) ∅) * sg (u 1) ∅) • η (u 1) + (Ψ (insert (u 0) ∅) * sg (u 0) ∅) • η (u 0)‖ ^ 2 ≤ n (u 3) * ‖Ψ (insert (u 3) ∅)‖ ^ 2 + n (u 2) * ‖Ψ (insert (u 2) ∅)‖ ^ 2 + n (u 1) * ‖Ψ (insert (u 1) ∅)‖ ^ 2 + n (u 0) * ‖Ψ (insert (u 0) ∅)‖ ^ 2
  all_goals first | grw [c.d2] | grw [c.d3] | grw [c.d1] | grw [c.d4]
  --> ⊢ n (u 3) * ‖Ψ (insert (u 3) ∅) * sg (u 3) ∅‖ ^ 2 + n (u 2) * ‖Ψ (insert (u 2) ∅) * sg (u 2) ∅‖ ^ 2 + n (u 1) * ‖Ψ (insert (u 1) ∅) * sg (u 1) ∅‖ ^ 2 + n (u 0) * ‖Ψ (insert (u 0) ∅) * sg (u 0) ∅‖ ^ 2 ≤ …
  all_goals simp
end
variable {η : α → E →L[ℂ] E} {n : α → ℝ} (h : CAR η n)
include h
lemma CAR.pyth (a x) : ‖η a x‖ ^ 2 + ‖star (η a) x‖ ^ 2 = n a * ‖x‖ ^ 2 := by
  simp only [ContinuousLinearMap.apply_norm_sq_eq_inner_adjoint_right, ← ContinuousLinearMap.star_eq_adjoint, ← ContinuousLinearMap.mul_def, star_star, h.b]
  --> ⊢ RCLike.re (inner ℂ x (((if True then ↑(n a) else 0) • 1 - η a * star (η a)) x)) + RCLike.re (inner ℂ x ((η a * star (η a)) x)) = n a * ‖x‖ ^ 2
  simp [inner_sub_right, inner_smul_right, -Complex.coe_smul, ← Complex.ofReal_pow]
lemma CAR.norm (a) : ‖η a‖ ≤ √(n a) := ContinuousLinearMap.opNorm_le_bound _ (by simp) fun x =>
  le_of_sq_le_sq (by simp [mul_pow, h.nn, ← h.pyth]) (by positivity)
lemma CAR.swap {u v a b} (uv : u ≠ v) (c : ∀ p ∈ [η u, star (η u)], ∀ q ∈ [η v, star (η v)], ∀ r ∈ [a, b], p * q * r = r * (p * q)) :
    ‖η u * a + η v * b‖ ^ 2 ≤ n u * ‖a‖ ^ 2 + n v * ‖b‖ ^ 2 := by
  have z (u) (z : 0 = n u) : η u = 0 := by simpa [← z] using h.norm u
  rcases (h.nn u).eq_or_lt with u0 | u0; grw [norm_add_le, norm_mul_le, norm_mul_le, h.norm, h.norm]; /-> u0 : 0 = n u  ⊢ (√(n u) * ‖a‖ + √(n v) * ‖b‖) ^ 2 ≤ n u * ‖a‖ ^ 2 + n v * ‖b‖ ^ 2 -/ simp [← u0, mul_pow, h.nn]
  --> u0 : 0 < n u
  rcases (h.nn v).eq_or_lt with v0 | v0; grw [norm_add_le, norm_mul_le, norm_mul_le, h.norm, h.norm]; /-> v0 : 0 = n v  ⊢ (√(n u) * ‖a‖ + √(n v) * ‖b‖) ^ 2 ≤ n u * ‖a‖ ^ 2 + n v * ‖b‖ ^ 2 -/ simp [← v0, mul_pow, h.nn]
  --> v0 : 0 < n v
  rw [← Real.le_sqrt (by simp) (by positivity)]
  --> ⊢ ‖η u * a + η v * b‖ ≤ √(n u * ‖a‖ ^ 2 + n v * ‖b‖ ^ 2)
  refine ContinuousLinearMap.opNorm_le_bound _ (by simp) fun x => le_of_sq_le_sq (le_of_mul_le_mul_left ?_ (mul_pos u0 v0)) (by positivity)
  --> x : E
  --> ⊢ n u * n v * ‖(η u * a + η v * b) x‖ ^ 2 ≤ n u * n v * (√(n u * ‖a‖ ^ 2 + n v * ‖b‖ ^ 2) * ‖x‖) ^ 2
  have r : ∀ p ∈ [η u, star (η u)], ∀ q ∈ [η v, star (η v)], q * p = -(p * q) := by simp [h.a v u, h.b, uv, uv.symm]; /-> ⊢ star (η v) * star (η u) = -(star (η u) * star (η v)) -/ simpa using congr_arg star (h.a u v)
  have s (u x) : η u (η u x) = 0 := congr($(eq0_of_neg (h.a u u)) x)
  simp [ContinuousLinearMap.ext_iff, ] at c r
  --> c : ∀ (p : E →L[ℂ] E), ((∀ (x : E), p x = (η u) x) ∨ ∀ (x : E), p x = (star (η u)) x) → ∀ (q : E →L[ℂ] E), ((∀ (x : E), q x = (η v) x) ∨ ∀ (x : E), q x = (star (η v)) x) → ∀ (r : E →L[ℂ] E), ((∀ (x : E), r x = a x) ∨ ∀ (x : E), r x = b x) → ∀ (x : E), p (q (r x)) = r (p (q x))
  --> r : ∀ (p : E →L[ℂ] E), ((∀ (x : E), p x = (η u) x) ∨ ∀ (x : E), p x = (star (η u)) x) → ∀ (q : E →L[ℂ] E), ((∀ (x : E), q x = (η v) x) ∨ ∀ (x : E), q x = (star (η v)) x) → ∀ (x : E), q (p x) = -p (q x)
  simp only [eq_comm (b := a _), eq_comm (b := b _)] at c
  --> c : ∀ (p : E →L[ℂ] E), … → ∀ (q : E →L[ℂ] E), … → ∀ (r : E →L[ℂ] E), ((∀ (x : E), a x = r x) ∨ ∀ (x : E), b x = r x) → …
  have k (u) (a : E →L[ℂ] E) (x) : ‖star (η u) (a x)‖ ≤ √(n u) * ‖a‖ * ‖x‖ := by grw [ContinuousLinearMap.le_opNorm, a.le_opNorm, norm_star, h.norm, mul_assoc]
  have e (x : E) : n u * n v * ‖x‖ ^ 2 = ‖η u (η v x)‖ ^ 2 + ‖star (η u) (η v x)‖ ^ 2 + (‖η u (star (η v) x)‖ ^ 2 + ‖star (η u) (star (η v) x)‖ ^ 2) := by
    simp only [h.pyth, ← mul_add, mul_assoc]
  rw [mul_pow, Real.sq_sqrt (by positivity), mul_left_comm, e, e]
  --> ⊢ ‖(η u) ((η v) ((η u * a + η v * b) x))‖ ^ 2 + ‖(star (η u)) ((η v) ((η u * a + η v * b) x))‖ ^ 2 + (‖(η u) ((star (η v)) ((η u * a + η v * b) x))‖ ^ 2 + ‖(star (η u)) ((star (η v)) ((η u * a + η v * b) x))‖ ^ 2) ≤ (n u * ‖a‖ ^ 2 + n v * ‖b‖ ^ 2) * (‖(η u) ((η v) x)‖ ^ 2 + ‖(star (η u)) ((η v) x)‖ ^ 2 + (‖(η u) ((star (η v)) x)‖ ^ 2 + ‖(star (η u)) ((star (η v)) x)‖ ^ 2))
  generalize hy : (η u * a + η v * b) x = y
  --> y : E;  hy : (η u * a + η v * b) x = y
  --> ⊢ ‖(η u) ((η v) y)‖ ^ 2 + ‖(star (η u)) ((η v) y)‖ ^ 2 + (‖(η u) ((star (η v)) y)‖ ^ 2 + ‖(star (η u)) ((star (η v)) y)‖ ^ 2) ≤ …
  have e1 : η u (η v y) = 0 := by simp [← hy, r, s]
  have e2 : star (η u) (η v y) = -star (η u) (a (η u (η v x))) := by simp [← hy, r, s, c]
  have e5 (p) (h : p = η u ∨ p = star (η u)) (z) : p (star (η v) (η v z)) = -star (η v) (p (η v z)) := by rcases h with rfl | rfl <;> simp [r]
  have e3 : η u (star (η v) y) = -star (η v) (b (η u (η v x))) := by simp [← hy, e5]; simp [c, r, s]; /-> ⊢ (η u) (a ((η u) ((star (η v)) x))) = 0 -/ rw [← c (η u) (by simp) (star (η v)) (by simp) a (by simp), s]
  have e4 : star (η u) (star (η v) y) = -(star (η u) (a (η u (star (η v) x))) + star (η v) (b (star (η u) (η v x)))) := by simp [← hy, e5]; /-> ⊢ (star (η u)) ((star (η v)) ((η u) (a x))) + -(star (η v)) ((star (η u)) ((η v) (b x))) = -… + -(star (η u)) (a ((η u) ((star (η v)) x))) -/ simp [c, r, add_comm]
  grw [e1, e2, e3, e4, norm_neg, norm_neg, norm_neg, norm_add_le, k u a, k u a, k v b, k v b, norm_zero]
  --> ⊢ 0 ^ 2 + (√(n u) * ‖a‖ * ‖(η u) ((η v) x)‖) ^ 2 + ((√(n v) * ‖b‖ * ‖(η u) ((η v) x)‖) ^ 2 + (√(n u) * ‖a‖ * ‖(η u) ((star (η v)) x)‖ + √(n v) * ‖b‖ * ‖(star (η u)) ((η v) x)‖) ^ 2) ≤ …
  have := Real.sq_sqrt u0.le; have t := Real.sq_sqrt v0.le
  --> this : √(n u) ^ 2 = n u;  t : √(n v) ^ 2 = n v
  generalize √(n u) = p at this ⊢; generalize √(n v) = q at t ⊢
  --> p : ℝ;  this : p ^ 2 = n u;  q : ℝ;  t : q ^ 2 = n v
  --> ⊢ 0 ^ 2 + (p * ‖a‖ * ‖(η u) ((η v) x)‖) ^ 2 + ((q * ‖b‖ * ‖(η u) ((η v) x)‖) ^ 2 + (p * ‖a‖ * ‖(η u) ((star (η v)) x)‖ + q * ‖b‖ * ‖(star (η u)) ((η v) x)‖) ^ 2) ≤ …
  rw [← this, ← t]
  --> ⊢ … ≤ (p ^ 2 * ‖a‖ ^ 2 + q ^ 2 * ‖b‖ ^ 2) * …
  linarith [sq_nonneg (p * ‖a‖ * ‖star (η u) (η v x)‖ - q * ‖b‖ * ‖η u (star (η v) x)‖), sq_nonneg (p * ‖a‖ * ‖star (η u) (star (η v) x)‖), sq_nonneg (q * ‖b‖ * ‖star (η u) (star (η v) x)‖)]
def Nice (u : Fin 4 ↪ α) (P : Finset α → Prop) := (∃ k, ∀ T, P T → #{i | u i ∈ T} = k) ∧
  ∀ a, (∀ i, u i ≠ a) → (∀ T S, P T → P S → a ∈ T → a ∈ S) ∨ ∃ b, (∀ i, u i ≠ b) ∧ ∀ T, P T → (b ∈ T ↔ a ∉ T)
theorem CAR.wedge [Ranked α] {u} {Ψ : _ → ℂ} (N : Nice u (Ψ · ≠ 0)) : ‖La η Ψ‖ ^ 2 ≤ NN (∏ a ∈ ·, n a) Ψ := by
  obtain ⟨m, l⟩ : ∃ m, ∀ T, Ψ T ≠ 0 → #T < m := ⟨_, fun T _ => Nat.lt_succ_of_le T.card_le_univ⟩
  induction m generalizing Ψ with
  --> l : ∀ (T : Finset α), Ψ T ≠ 0 → #T < 0
  | zero => simp at l; /-> l : ∀ (T : Finset α), Ψ T = 0 -/ simp [La_eq, NN, l]
  | succ m ih =>
  --> ih : ∀ {Ψ : Finset α → ℂ}, (Nice u fun x => Ψ x ≠ 0) → (∀ (T : Finset α), Ψ T ≠ 0 → #T < m) → ‖(La η) Ψ‖ ^ 2 ≤ NN (fun x => ∏ a ∈ x, n a) Ψ
  --> l : ∀ (T : Finset α), Ψ T ≠ 0 → #T < m + 1
  obtain ⟨⟨k, K⟩, N⟩ := N
  --> N : ∀ (a : α), (∀ (i : Fin 4), u i ≠ a) → (∀ (T S : Finset α), (fun x => Ψ x ≠ 0) T → (fun x => Ψ x ≠ 0) S → a ∈ T → a ∈ S) ∨ ∃ b, (∀ (i : Fin 4), u i ≠ b) ∧ ∀ (T : Finset α), (fun x => Ψ x ≠ 0) T → (b ∈ T ↔ a ∉ T)
  --> k : ℕ;  K : ∀ (T : Finset α), (fun x => Ψ x ≠ 0) T → #{i | u i ∈ T} = k
  by_cases! e : ∀ T, Ψ T ≠ 0 → ∀ a ∈ T, ∃ i, u i = a
  --> e : ∀ (T : Finset α), Ψ T ≠ 0 → ∀ a ∈ T, ∃ i, u i = a
  · refine h.base u (k := k) fun T z => ⟨by simpa [subset_iff] using e T z, ?_⟩
    --> T : Finset α;  z : Ψ T ≠ 0  ⊢ #T = k
    rw [← K T z, ← card_map u]; congr 1; ext a; have := e T z a; clear * - this; /-> a : α;  this : a ∈ T → ∃ i, u i = a  ⊢ a ∈ T ↔ a ∈ Finset.map u {i | u i ∈ T} -/ aesop
  --> e : ∃ T, Ψ T ≠ 0 ∧ ∃ a ∈ T, ∀ (i : Fin 4), u i ≠ a
  obtain ⟨T, z, a, aT, au⟩ := e
  --> T : Finset α;  z : Ψ T ≠ 0;  a : α;  aT : a ∈ T;  au : ∀ (i : Fin 4), u i ≠ a
  have go (a) (au : ∀ i, u i ≠ a) : n a * ‖La η (an a *ᵥ Ψ)‖ ^ 2 ≤ NN (fun T => if a ∈ T then ∏ a ∈ T, n a else 0) Ψ := by
    refine (mul_le_mul_of_nonneg_left (ih ⟨⟨k, fun T z => by simpa [au] using K _ (an_ne z).2⟩, fun b bu => ?_⟩ fun T z => by simpa [(an_ne z).1] using l _ (an_ne z).2) (h.nn a)).trans_eq ?_
    --> b : α;  bu : ∀ (i : Fin 4), u i ≠ b
    --> ⊢ (∀ (T S : Finset α), (fun x => (an a *ᵥ Ψ) x ≠ 0) T → (fun x => (an a *ᵥ Ψ) x ≠ 0) S → b ∈ T → b ∈ S) ∨ ∃ b_1, (∀ (i : Fin 4), u i ≠ b_1) ∧ ∀ (T : Finset α), (fun x => (an a *ᵥ Ψ) x ≠ 0) T → (b_1 ∈ T ↔ b ∉ T)
    · have := @an_ne _ _ _ _ a Ψ
      --> this : ∀ {T : Finset α}, (an a *ᵥ Ψ) T ≠ 0 → a ∉ T ∧ Ψ (insert a T) ≠ 0
      rcases N b bu with p | ⟨c, cu, p⟩
      --> p : ∀ (T S : Finset α), (fun x => Ψ x ≠ 0) T → (fun x => Ψ x ≠ 0) S → b ∈ T → b ∈ S
      · left; intro T S t s; have := p _ _ (this t).2 (this s).2; have t := (an_ne t).1; clear * - this t; /-> S : Finset α;  this : b ∈ insert a T → b ∈ insert a S;  t : a ∉ T  ⊢ b ∈ T → b ∈ S -/ grind
      --> c : α;  cu : ∀ (i : Fin 4), u i ≠ c;  p : ∀ (T : Finset α), (fun x => Ψ x ≠ 0) T → (c ∈ T ↔ b ∉ T)
      by_cases q : b = a ∨ c = a
      --> q : b = a ∨ c = a
      · left; intro T S t _; have := p _ (this t).2; have t := (an_ne t).1; clear * - this t q; /-> S : Finset α;  this : c ∈ insert a T ↔ b ∉ insert a T;  t : a ∉ T  ⊢ b ∈ T → b ∈ S -/ grind
      --> q : ¬(b = a ∨ c = a)
      · exact .inr ⟨c, cu, fun T t => by simpa [not_or.1 q] using p _ (this t).2⟩
    --> ⊢ n a * NN (fun x => ∏ a ∈ x, n a) (an a *ᵥ Ψ) = NN (fun T => if a ∈ T then ∏ a ∈ T, n a else 0) Ψ
    rw [NN_an, NN, mul_sum]; sumc T; /-> z : Ψ T✝ ≠ 0;  aT : a✝ ∈ T✝;  x✝ : T ∈ univ  ⊢ n a * ((if a ∈ T then ∏ a ∈ T.erase a, n a else 0) * ‖Ψ T‖ ^ 2) = … T * ‖Ψ T‖ ^ 2 -/ by_cases m : a ∈ T <;> simp [m, ← mul_assoc, mul_prod_erase]
  have sp (a T) : (cr a *ᵥ an a *ᵥ Ψ) T = if a ∈ T then Ψ T else 0 := by simp [cr_an, mulVec_diagonal]
  clear ih K l
  rcases N a au with p | ⟨b, bu, p⟩ <;> clear N
  --> p : ∀ (T S : Finset α), (fun x => Ψ x ≠ 0) T → (fun x => Ψ x ≠ 0) S → a ∈ T → a ∈ S
  · have e : Ψ = cr a *ᵥ an a *ᵥ Ψ := by ext S; rw [sp]; /-> S : Finset α  ⊢ Ψ S = if a ∈ S then Ψ S else 0 -/ grind
    refine le_trans ?_ ((go a au).trans_eq (by sumc S; by_cases s : Ψ S = 0; simp [s]; /-> S : Finset α;  x✝ : S ∈ univ;  s : ¬Ψ S = 0  ⊢ (fun T => if a ∈ T then ∏ a ∈ T, n a else 0) S * ‖Ψ S‖ ^ 2 = (fun x => ∏ a ∈ x, n a) S * ‖Ψ S‖ ^ 2 -/ simp [p T S z s aT]))
    --> ⊢ ‖(La η) Ψ‖ ^ 2 ≤ n a * ‖(La η) (an a *ᵥ Ψ)‖ ^ 2
    nth_rw 1 [e]; grw [La_cr h.a, norm_mul_le, h.norm]; /-> ⊢ (√(n a) * ‖(La η) (an a *ᵥ Ψ)‖) ^ 2 ≤ n a * ‖(La η) (an a *ᵥ Ψ)‖ ^ 2 -/ simp [mul_pow, h.nn]
  --> b : α;  bu : ∀ (i : Fin 4), u i ≠ b;  p : ∀ (T : Finset α), (fun x => Ψ x ≠ 0) T → (b ∈ T ↔ a ∉ T)
  have e : Ψ = cr a *ᵥ an a *ᵥ Ψ + cr b *ᵥ an b *ᵥ Ψ := by ext S; rw [Pi.add_apply, sp, sp]; /-> S : Finset α  ⊢ Ψ S = (if a ∈ S then Ψ S else 0) + if b ∈ S then Ψ S else 0 -/ grind
  refine le_trans ?_ ((add_le_add (go a au) (go b bu)).trans_eq (by simp only [NN, ← sum_add_distrib]; sumc S; by_cases s : Ψ S = 0; simp [s]; /-> S : Finset α;  x✝ : S ∈ univ;  s : ¬Ψ S = 0  ⊢ (if a ∈ S then ∏ a ∈ S, n a else 0) * ‖Ψ S‖ ^ 2 + (if b ∈ S then ∏ a ∈ S, n a else 0) * ‖Ψ S‖ ^ 2 = (∏ a ∈ S, n a) * ‖Ψ S‖ ^ 2 -/ by_cases m : a ∈ S <;> simp [p S s, m]))
  --> ⊢ ‖(La η) Ψ‖ ^ 2 ≤ n a * ‖(La η) (an a *ᵥ Ψ)‖ ^ 2 + n b * ‖(La η) (an b *ᵥ Ψ)‖ ^ 2
  nth_rw 1 [e]; rw [map_add, La_cr h.a, La_cr h.a]
  --> ⊢ ‖η a * (La η) (an a *ᵥ Ψ) + η b * (La η) (an b *ᵥ Ψ)‖ ^ 2 ≤ …
  have ab : a ≠ b := by grind
  refine h.swap ab fun x hx y hy => ?_
  --> x : E →L[ℂ] E;  hx : x ∈ [η a, star (η a)];  y : E →L[ℂ] E;  hy : y ∈ [η b, star (η b)]
  --> ⊢ ∀ r ∈ [(La η) (an a *ᵥ Ψ), (La η) (an b *ᵥ Ψ)], x * y * r = r * (x * y)
  have this (c) (o : c = a ∨ c = b) : La η (an c *ᵥ Ψ) ∈ Subalgebra.centralizer ℂ {x * y} := La_mem fun S s d m => by
    --> c : α;  o : c = a ∨ c = b;  S : Finset α;  s : (an c *ᵥ Ψ) S ≠ 0;  d : α;  m : d ∈ S
    --> ⊢ η d ∈ Subalgebra.centralizer ℂ {x * y}
    have q : a ≠ d ∧ b ≠ d := by have := p _ (an_ne s).2; have t := (an_ne s).1; clear * - this t o m ab; /-> this : b ∈ insert c S ↔ a ∉ insert c S;  t : c ∉ S -/ grind
    have r {a} (q : a ≠ d) : ∀ x ∈ [η a, star (η a)], x * η d = -(η d * x) := by simp [h.a a d, h.b, q]
    rintro _ rfl; rw [mul_assoc, r q.2 y hy]; /-> ⊢ x * -(η d * y) = η d * (x * y) -/ simp [← mul_assoc, r q.1 x hx]
  simpa using ⟨this a (.inl rfl) _ rfl, this b (.inr rfl) _ rfl⟩
end Hub

end
end

section -- A.Grass
set_option maxHeartbeats 400000
set_option autoImplicit false
noncomputable section
namespace Hub
open Matrix Finset
open scoped Matrix.Norms.L2Operator Kronecker ComplexConjugate
open NormedSpace
section
variable {ι X : Type} [Fintype ι] [DecidableEq ι] [Ranked ι] [Fintype X] [DecidableEq X]
lemma anti_Cr {α : Type} (v : α → ι → ℂ) : Anti fun a => Cr (v a) := fun _ _ => Cr_Cr ..
lemma car_Cr {α : Type} [DecidableEq α] {v : α → ι → ℂ} {n : α → ℝ} (n0 : ∀ a, 0 ≤ n a) (h : ∀ a b, star (v a) ⬝ᵥ v b = if a = b then (n a : ℂ) else 0) :
    CAR (fun a => toEuclideanCLM (𝕜 := ℂ) (Cr (v a))) n := by
  have e (v : ι → ℂ) : star (Cr v) = An (star v) := by
    ext S T; /-> S T : Finset ι  ⊢ star (Cr v) S T = An (star v) S T -/ simp [Cr, An, Matrix.sum_apply, cr, an, sg, apply_ite (starRingEnd ℂ)]
  exact ⟨fun a b => by rw [← map_mul, Cr_Cr]; simp, fun a b => by rw [← map_star, ← map_mul, e, An_Cr, h, map_sub, map_smul, map_one, map_mul], n0⟩
lemma norm_cr (i : ι) : ‖(cr i : Op ι ℂ)‖ ≤ 1 := by
  simpa [cstar_norm_def] using (car_Cr (v := fun i : ι => Pi.single i 1) (n := 1) (by simp) (by simp [Pi.single_apply, eq_comm])).norm i
lemma pm_univ (B : Matrix X X ℂ) : pm B univ = B.det := det_submatrix_equiv_self (.subtypeUnivEquiv mem_univ) B
def top : Op ι ℂ →ₗ[ℂ] ℂ := entryLinearMap ℂ ℂ univ ∅
lemma norm_top (Y : Op ι ℂ) : ‖top Y‖ ≤ ‖Y‖ := by
  simpa [top, Pi.single_apply, apply_ite norm, sq_le_sq₀] using (single_le_sum (by simp) (mem_univ univ)).trans (sq_mulVec_le Y (Pi.single ∅ 1))
def Gr (P : ι → Prop) : Subalgebra ℂ (Op ι ℂ) := Algebra.adjoin ℂ (cr '' {i | P i})
variable {P Q : ι → Prop} {Y : Op ι ℂ}
lemma cr_mem {i} (h : P i) : cr i ∈ Gr P := Algebra.subset_adjoin ⟨i, h, rfl⟩
lemma Gr_mono (m : Y ∈ Gr P) (h : ∀ i, P i → Q i) : Y ∈ Gr Q := Algebra.adjoin_mono (Set.image_mono h) m
lemma Gr_comm (m : Y ∈ Gr P) (i j) : Commute (cr i * cr j) Y := Algebra.commute_of_mem_adjoin_of_forall_mem_commute m <| by
  --> ⊢ ∀ b ∈ cr '' {i | P i}, Commute (cr i * cr j) b
  rintro _ ⟨k, -, rfl⟩; rw [commute_iff_eq, mul_assoc, cr_cr j]; /-> k : ι  ⊢ cr i * -(cr k * cr j) = cr k * (cr i * cr j) -/ simp [← mul_assoc, cr_cr i k]
lemma top_zero {i : ι} (m : Y ∈ Gr (· ≠ i)) : top Y = 0 := by
  have : Commute (cr i * an i) Y := Algebra.commute_of_mem_adjoin_of_forall_mem_commute m <| by
    --> ⊢ ∀ b ∈ cr '' {i_1 | (fun x => x ≠ i) i_1}, Commute (cr i * an i) b
    rintro _ ⟨k, l, rfl⟩; rw [commute_iff_eq, mul_assoc, an_cr]; /-> k : ι;  l : k ∈ {i_1 | (fun x => x ≠ i) i_1}  ⊢ cr i * ((if i = k then 1 else 0) - cr k * an i) = cr k * (cr i * an i) -/ simp [← mul_assoc, cr_cr i k, Ne.symm l]
  simpa [cr_an, top] using congr($this.eq univ ∅)
def Ev (P : ι → Prop) := Gr P ⊓ .centralizer ℂ (Gr fun _ : ι => True)
lemma pair_mem {i j} (h : P i) (k : P j) : cr i * cr j ∈ Ev P := ⟨mul_mem (cr_mem h) (cr_mem k), fun _ m => (Gr_comm m i j).symm⟩
lemma Ev_comm {g} (e : g ∈ Ev P) (m : Y ∈ Gr Q) : Commute Y g := e.2 _ (Gr_mono m (by simp))
lemma exp_Ev (e : Y ∈ Ev P) : exp Y ∈ Ev P := exp_mem (R := ℂ) (s := Ev P) (Ev P).toSubmodule.closed_of_finiteDimensional e
def Pd : MultilinearMap ℂ (fun _ : X => Op ι ℂ) (Op ι ℂ) := .domDomCongr (Fintype.equivFin X).symm (.mkPiAlgebraFin ..)
lemma Pd_list (ι X : Type) [Fintype ι] [DecidableEq ι] [Fintype X] : ∃ l : List X, l.Nodup ∧ (∀ x, x ∈ l) ∧ ∀ F : X → Op ι ℂ, Pd F = (l.map F).prod :=
  ⟨.ofFn (Fintype.equivFin X).symm, List.nodup_ofFn.2 (Equiv.injective _), fun x => List.mem_ofFn.2 (Equiv.surjective _ x), fun _ => by rw [List.map_ofFn]; /-> ⊢ Pd x✝ = (List.ofFn (x✝ ∘ ⇑(Fintype.equivFin X).symm)).prod -/ rfl⟩
lemma Pd_mem {F : X → Op ι ℂ} (h : ∀ x, F x ∈ Gr P) : Pd F ∈ Gr P := list_prod_mem (by simp [h])
lemma Pd_norm (F : X → Op ι ℂ) : ‖Pd F‖ ≤ ∏ x, ‖F x‖ := by
  obtain ⟨l, a, b, c⟩ := Pd_list ι X
  --> l : List X;  a : l.Nodup;  b : ∀ (x : X), x ∈ l;  c : ∀ (F : X → Op ι ℂ), Pd F = (List.map F l).prod
  grw [c, List.norm_prod_le, List.map_map, ← List.prod_toFinset _ a, show l.toFinset = univ by ext; simp [b]]; /-> ⊢ univ.prod (norm ∘ F) ≤ ∏ x, ‖F x‖ -/ rfl
lemma Pd_move {F : X → Op ι ℂ} {g : Op ι ℂ} (M : Submonoid ℂ) (h : ∀ x, ∃ ε ∈ M, F x * g = ε • (g * F x)) (x) :
    ∃ ε ∈ M, Pd (Function.update F x (g * F x)) = ε • (g * Pd F) := by
  obtain ⟨l, a, b, c⟩ := Pd_list ι X
  --> l : List X;  a : l.Nodup;  b : ∀ (x : X), x ∈ l;  c : ∀ (F : X → Op ι ℂ), Pd F = (List.map F l).prod
  rw [c, c]; clear c; specialize b x
  --> b : x ∈ l
  --> ⊢ ∃ ε ∈ M, (List.map (Function.update F x (g * F x)) l).prod = ε • (g * (List.map F l).prod)
  induction l with simp at a b
  | cons y l ih =>
    --> y : X
    --> ih : l.Nodup → x ∈ l → ∃ ε ∈ M, (List.map (Function.update F x (g * F x)) l).prod = ε • (g * (List.map F l).prod)
    --> a : y ∉ l ∧ l.Nodup;  b : x = y ∨ x ∈ l
    --> ⊢ ∃ ε ∈ M, (List.map (Function.update F x (g * F x)) (y :: l)).prod = ε • (g * (List.map F (y :: l)).prod)
    rcases b with rfl | b
    --> a : x ∉ l ∧ l.Nodup
    --> ⊢ ∃ ε ∈ M, (List.map (Function.update F x (g * F x)) (x :: l)).prod = ε • (g * (List.map F (x :: l)).prod)
    · exact ⟨1, M.one_mem, by rw [List.map_cons, List.map_congr_left (g := F) (by grind)]; /-> ⊢ (Function.update F x (g * F x) x :: List.map F l).prod = 1 • (g * (List.map F (x :: l)).prod) -/ simp [mul_assoc]⟩
    --> b : x ∈ l
    obtain ⟨e, m, k⟩ := ih a.2 b; obtain ⟨f, n, p⟩ := h y
    --> e : ℂ;  m : e ∈ M
    --> k : (List.map (Function.update F x (g * F x)) l).prod = e • (g * (List.map F l).prod);  f : ℂ
    --> n : f ∈ M;  p : F y * g = f • (g * F y)
    exact ⟨_, M.mul_mem m n, by simp [k, (ne_of_mem_of_not_mem b a.1).symm, ← mul_assoc, p, smul_smul]⟩
lemma conv_step {i : X → ι} {g A B : X → Op ι ℂ} (hY : ∀ x, Y ∈ Gr (· ≠ i x)) (hB : ∀ x y, B y ∈ Gr (· ≠ i x)) {R : X → ι → Prop}
    (hR : ∀ x y, R y (i x) → y = x) (hA : ∀ y, A y ∈ Gr (R y)) (hg : ∀ y, g y ∈ Ev (R y)) (z : ∀ x, g x * g x = 0 ∧ g x * A x = 0) :
    top (Y * exp (∑ x, g x) * Pd fun x => A x + B x) = top (Y * Pd fun x => A x + g x * B x) := by
  suffices ∀ S, (∀ x ∈ S, Y ∈ Gr (· ≠ i x)) → top (Y * exp (∑ x ∈ S, g x) * Pd fun x => A x + B x) = top (Y * Pd fun x => A x + if x ∈ S then g x * B x else B x) by simpa [hY] using this univ
  clear hY; intro S hY
  --> S : Finset X;  hY : ∀ x ∈ S, Y ∈ Gr fun x_1 => x_1 ≠ i x
  induction S using Finset.induction generalizing Y with
  --> hY : ∀ x ∈ ∅, Y ∈ Gr fun x_1 => x_1 ≠ i x
  --> ⊢ top (Y * exp (∑ x ∈ ∅, g x) * Pd fun x => A x + B x) = top (Y * Pd fun x => A x + if x ∈ ∅ then g x * B x else B x)
  | empty => simp
  | insert x S m ih =>
    --> x : X;  m : x ∉ S
    --> ih : ∀ {Y : Op ι ℂ}, (∀ x ∈ S, Y ∈ Gr fun x_1 => x_1 ≠ i x) → top (Y * exp (∑ x ∈ S, g x) * Pd fun x => A x + B x) = top (Y * Pd fun x => A x + if x ∈ S then g x * B x else B x)
    --> hY : ∀ x_1 ∈ insert x S, Y ∈ Gr fun x => x ≠ i x_1
    --> ⊢ top (Y * exp (∑ x ∈ insert x S, g x) * Pd fun x => A x + B x) = top (Y * Pd fun x_1 => A x_1 + if x_1 ∈ insert x S then g x_1 * B x_1 else B x_1)
    have o {Y y} (l : y ≠ x) (m : Y ∈ Gr (R y)) : Y ∈ Gr (· ≠ i x) := Gr_mono m fun _ a b => l (hR _ _ (b ▸ a))
    have e : exp (g x) = 1 + g x := by
      rw [exp_eq_tsum ℂ]; beta_reduce; rw [tsum_eq_sum (s := range 2) fun k l => by rw [pow_eq_zero_of_le (m := 2) (by grind) ((sq _).trans (z x).1), smul_zero]]; /-> ⊢ ∑ b ∈ range 2, (↑b.factorial)⁻¹ • g x ^ b = 1 + g x -/ simp [sum_range_succ]
    rw [sum_insert m, Matrix.exp_add_of_commute _ _ (.sum_right _ _ _ fun y _ => Ev_comm (hg y) (hg x).1), e, ← mul_assoc,
      ih fun y l => mul_mem (hY y (by simp [l])) (add_mem (one_mem _) (Gr_mono (hg x).1 fun _ a b => m (hR _ _ (b ▸ a) ▸ l)))]
    --> ⊢ top (Y * (1 + g x) * Pd fun x => A x + if x ∈ S then g x * B x else B x) = …
    let F := Function.update (fun y => A y + if y ∈ S then g y * B y else B y) x
    have t {P} {Y : Op ι ℂ} (m : Y ∈ Gr P) : Commute Y (g x) := Ev_comm (hg x) m
    obtain ⟨_, rfl, k⟩ := Pd_move (F := fun y => A y + if y ∈ S then g y * B y else B y) (g := 1 + g x) ⊥ (fun y => ⟨1, rfl, by
      --> y : X
      --> ⊢ (A y + if y ∈ S then g y * B y else B y) * (1 + g x) = 1 • ((1 + g x) * (A y + if y ∈ S then g y * B y else B y))
      rw [one_smul]; refine (Commute.one_right _).add_right ((t (hA y)).add_left ?_)
      --> ⊢ Commute (if y ∈ S then g y * B y else B y) (g x)
      split_ifs; exacts [(t (hg y).1).mul_left (t (hB x y)), t (hB x y)]⟩) x
    --> k : Pd (Function.update (fun y => A y + if y ∈ S then g y * B y else B y) x ((1 + g x) * (A x + if x ∈ S then g x * B x else B x))) = 1 • ((1 + g x) * Pd fun y => A y + if y ∈ S then g y * B y else B y)
    rw [one_smul] at k
    --> k : … = (1 + g x) * …
    rw [mul_assoc, ← k, if_neg m, one_add_mul, mul_add, (z x).2, zero_add, add_right_comm, Pd.map_update_add, mul_add, map_add,
      top_zero (Y := Y * Pd (F (B x))) (mul_mem (hY x (by simp)) (Pd_mem fun y => ?_)), add_zero]
    --> ⊢ top (Y * Pd (Function.update (fun y => A y + if y ∈ S then g y * B y else B y) x (A x + g x * B x))) = …
    · congr 3; funext y; /-> y : X  ⊢ Function.update … x (A x + g x * B x) y = A y + if y ∈ insert x S then g y * B y else B y -/ by_cases l : y = x <;> simp [l]
    --> y : X  ⊢ F (B x) y ∈ Gr fun x_1 => x_1 ≠ i x
    by_cases l : y = x <;> simp [F, l, hB]
    --> l : ¬y = x  ⊢ (A y + if y ∈ S then g y * B y else B y) ∈ Gr fun x_1 => ¬x_1 = i x
    refine add_mem (o l (hA y)) ?_; split_ifs; /-> h✝ : y ∈ S  ⊢ g y * B y ∈ Gr fun x_1 => ¬x_1 = i x -/ exacts [mul_mem (o l (hg y).1) (hB x y), hB x y]
lemma top_wd {l : List ι} (h : l.Nodup) (u : l.toFinset = univ) : ∃ ε : ℂ, ‖ε‖ = 1 ∧ ∀ V : Matrix ι ι ℂ, V.det = ε * top (wd (l.map V)) := by
  obtain ⟨ε, a, b⟩ : ∃ ε : ℂ, ‖ε‖ = 1 ∧ wd (l.map fun i => Pi.single i (1 : ℂ)) *ᵥ vac = ε • Pi.single l.toFinset 1 := by
    clear u; induction l with
    --> h : [].Nodup
    --> ⊢ ∃ ε, ‖ε‖ = 1 ∧ wd (List.map (fun i => Pi.single i 1) []) *ᵥ vac = ε • Pi.single [].toFinset 1
    | nil => exact ⟨1, by simp, by rw [List.map_nil, wd_nil, one_mulVec, one_smul]; /-> ⊢ vac = Pi.single [].toFinset 1 -/ rfl⟩
    | cons i l ih =>
      --> i : ι
      --> ih : l.Nodup → ∃ ε, ‖ε‖ = 1 ∧ wd (List.map (fun i => Pi.single i 1) l) *ᵥ vac = ε • Pi.single l.toFinset 1
      --> h : (i :: l).Nodup
      --> ⊢ ∃ ε, ‖ε‖ = 1 ∧ wd (List.map (fun i => Pi.single i 1) (i :: l)) *ᵥ vac = ε • Pi.single (i :: l).toFinset 1
      obtain ⟨ε, a, b⟩ := ih h.of_cons
      --> ε : ℂ;  a : ‖ε‖ = 1;  b : wd (List.map (fun i => Pi.single i 1) l) *ᵥ vac = ε • Pi.single l.toFinset 1
      exact ⟨ε * sg i l.toFinset, by simpa, by rw [List.map_cons, wd_cons, ← mulVec_mulVec, b, mulVec_smul, Cr_single, cr_single]; /-> ⊢ (ε • if i ∈ l.toFinset then 0 else sg i l.toFinset • Pi.single (insert i l.toFinset) 1) = (ε * sg i l.toFinset) • Pi.single (i :: l).toFinset 1 -/ simp [h.notMem, smul_smul]⟩
  refine ⟨ε, a, fun V => ?_⟩
  --> V : Matrix ι ι ℂ
  have := gram_list (fun i => Pi.single i 1) V h
  --> this : wd (List.map (fun i => Pi.single i 1) l) *ᵥ vac ⬝ᵥ wd (List.map V l) *ᵥ vac = pm (of fun i j => Pi.single i 1 ⬝ᵥ V j) l.toFinset
  rw [b, u, pm_univ, ← det_transpose] at this
  --> this : ε • Pi.single univ 1 ⬝ᵥ wd (List.map V l) *ᵥ vac = (of fun i j => Pi.single i 1 ⬝ᵥ V j)ᵀ.det
  simp only [single_one_dotProduct, smul_dotProduct, vac, mulVec_single_one] at this; /-> this : ε • col (wd (List.map V l)) ∅ univ = (of fun i j => V j i)ᵀ.det -/ exact this.symm
end
variable {X K : Type} [Fintype X] [DecidableEq X] [Fintype K] [DecidableEq K] [Ranked (Bool × K)] [Ranked (X × Bool × K)]
def PL : MultilinearMap ℂ (fun _ : X => Finset (Bool × K) → ℂ) (Op (X × Bool × K) ℂ) := Pd.compLinearMap fun x => La fun a => cr (x, a)
lemma PL_eq (Ψ : X → Finset (Bool × K) → ℂ) : PL Ψ = Pd fun x => La (fun a => cr (x, a)) (Ψ x) := rfl
lemma drop_step (H : Finset (Bool × K)) (Ψ : X → _) {Y} (hY : Y ∈ Gr (·.2 ∉ H)) : top (Y * PL Ψ) = top (Y * PL fun x T => if H ⊆ T then Ψ x T else 0) := by
  induction H using Finset.induction with
  --> hY : Y ∈ Gr fun x => x.2 ∉ ∅  ⊢ top (Y * PL Ψ) = top (Y * PL fun x T => if ∅ ⊆ T then Ψ x T else 0)
  | empty => simp
  | insert a H _ ih =>
    --> a : Bool × K;  a✝ : a ∉ H
    --> ih : (Y ∈ Gr fun x => x.2 ∉ H) → top (Y * PL Ψ) = top (Y * PL fun x T => if H ⊆ T then Ψ x T else 0)
    --> hY : Y ∈ Gr fun x => x.2 ∉ insert a H
    --> ⊢ top (Y * PL Ψ) = top (Y * PL fun x T => if insert a H ⊆ T then Ψ x T else 0)
    rw [ih (Gr_mono hY (by simp))]
    --> ⊢ top (Y * PL fun x T => if H ⊆ T then Ψ x T else 0) = …
    have := conv_step (Y := Y) (i := (·, a)) (g := 0) (R := fun x i => x = i.1) (A := fun x => La (fun a => cr (x, a)) fun T => if insert a H ⊆ T then Ψ x T else 0)
      (B := fun x => La (fun a => cr (x, a)) fun T => if a ∉ T ∧ H ⊆ T then Ψ x T else 0) (fun _ => Gr_mono hY (by grind))
      (fun _ _ => La_mem fun T z b m => cr_mem (by grind)) (fun _ _ => id) (fun _ => La_mem fun _ _ _ _ => cr_mem rfl) (by simp) (by simp)
    --> this : top (Y * exp (∑ x, 0 x) * Pd fun x => ((La fun a => cr (x, a)) fun T => if insert a H ⊆ T then Ψ x T else 0) + (La fun a => cr (x, a)) fun T => if a ∉ T ∧ H ⊆ T then Ψ x T else 0) = top (Y * Pd fun x => ((La fun a => cr (x, a)) fun T => if insert a H ⊆ T then Ψ x T else 0) + 0 x * (La fun a => cr (x, a)) fun T => if a ∉ T ∧ H ⊆ T then Ψ x T else 0)
    simp [← map_add] at this
    --> this : top (Y * Pd fun x => (La fun a => cr (x, a)) ((fun T => if insert a H ⊆ T then Ψ x T else 0) + …)) = top (Y * Pd fun x => (La fun a => cr (x, a)) …)
    refine .trans ?_ this; rw [PL_eq]; congr! 5; ext T; /-> x✝ : X;  T : Finset (Bool × K)  ⊢ (if H ⊆ T then Ψ x✝ T else 0) = ((fun T => if insert a H ⊆ T then Ψ x✝ T else 0) + fun T => if a ∉ T ∧ H ⊆ T then Ψ x✝ T else 0) T -/ by_cases m : a ∈ T <;> simp [insert_subset_iff, m]
def wrow (c : Bool) (W : K → X → X → ℂ) (x : X) (g : K) : Op (X × Bool × K) ℂ := ∑ y, W g x y • cr (y, !c, g)
def et (c : Bool) (W : K → X → X → ℂ) (J : Finset K) (x : X) (a : Bool × K) := if a.1 = c ∧ a.2 ∈ J then wrow c W x a.2 else cr (x, a)
def etv (c : Bool) (W : K → X → X → ℂ) (J : Finset K) (x : X) (a : Bool × K) : X × Bool × K → ℂ :=
  if a.1 = c ∧ a.2 ∈ J then ∑ y, W a.2 x y • Pi.single (y, !c, a.2) 1 else Pi.single (x, a) 1
lemma et_eq (c) (W : K → X → X → ℂ) (J x) : et c W J x = fun a => Cr (etv c W J x a) := by
  funext a; unfold et etv; split_ifs; swap; /-> a : Bool × K;  h✝ : ¬(a.1 = c ∧ a.2 ∈ J)  ⊢ cr (x, a) = Cr (Pi.single (x, a) 1) -/ simp
  --> a : Bool × K;  h✝ : a.1 = c ∧ a.2 ∈ J
  --> ⊢ wrow c W x a.2 = Cr (∑ y, W a.2 x y • Pi.single (y, !c, a.2) 1)
  refine .trans ?_ (map_sum (Fintype.linearCombination ℂ cr) ..).symm; /-> ⊢ wrow c W x a.2 = ∑ x_1, (Fintype.linearCombination ℂ cr) (W a.2 x x_1 • Pi.single (x_1, !c, a.2) 1) -/ simp [wrow]
lemma et_anti (c) (W : K → X → X → ℂ) (J x) : Anti (et c W J x) := by rw [et_eq]; /-> ⊢ Anti fun a => Cr (etv c W J x a) -/ exact anti_Cr _
def qq (c : Bool) (W : K → X → X → ℂ) (g : K) := ∑ x, cr (x, c, g) * wrow c W x g
lemma pw_mem {P : X × Bool × K → Prop} {c} {W : K → X → X → ℂ} {x g} (h : P (x, c, g)) (k : ∀ y, P (y, !c, g)) : cr (x, c, g) * wrow c W x g ∈ Ev P := by
  simp only [wrow, mul_sum, mul_smul_comm]; /-> ⊢ ∑ x_1, W g x x_1 • (cr (x, c, g) * cr (x_1, !c, g)) ∈ Ev P -/ exact sum_mem fun y _ => SMulMemClass.smul_mem _ (pair_mem h (k y))
lemma qq_mem (c) (W : K → X → X → ℂ) (g) : qq c W g ∈ Ev fun _ : X × Bool × K => True := by rw [qq]; /-> ⊢ ∑ x, cr (x, c, g) * wrow c W x g ∈ Ev fun x => True -/ exact sum_mem fun _ _ => pw_mem trivial (by simp)
lemma conv (c : Bool) (W : K → X → X → ℂ) (J : Finset K) : ∃ (s : _ → ℂ) (l : List K), (∀ T, ‖s T‖ = 1) ∧ l.Nodup ∧ l.toFinset = J ∧
    ∀ Ψ, ∀ Y ∈ Gr fun i : X × Bool × K => i.2.1 = c → i.2.2 ∉ J, top (Y * exp (∑ g ∈ J, qq c W g) * PL Ψ) =
    top (Y * Pd fun x => (l.map fun g => cr (x, c, g)).prod * La (et c W J x) fun T => s T * Ψ x (symmDiff T ({c} ×ˢ J))) := by
  induction J using Finset.induction with
  --> ⊢ ∃ s l, … ∧ l.Nodup ∧ l.toFinset = ∅ ∧ ∀ (Ψ : X → Finset (Bool × K) → ℂ), ∀ Y ∈ Gr fun i => i.2.1 = c → i.2.2 ∉ ∅, top (Y * exp (∑ g ∈ ∅, qq c W g) * PL Ψ) = top (Y * Pd fun x => … * (La (et c W ∅ x)) fun T => s T * Ψ x (symmDiff T ({c} ×ˢ ∅)))
  | empty => exact ⟨1, [], by unfold et; /-> ⊢ (∀ (T : Finset (Bool × K)), ‖1 T‖ = 1) ∧ [].Nodup ∧ [].toFinset = ∅ ∧ ∀ (Ψ : X → Finset (Bool × K) → ℂ), ∀ Y ∈ Gr fun i => i.2.1 = c → i.2.2 ∉ ∅, … = top (Y * Pd fun x => (List.map (fun g => cr (x, c, g)) []).prod * (La fun a => if a.1 = c ∧ a.2 ∈ ∅ then wrow c W x a.2 else cr (x, a)) fun T => 1 T * Ψ x (symmDiff T ({c} ×ˢ ∅))) -/ simp [PL_eq, symmDiff]⟩
  | insert g J m ih =>
  --> g : K;  m : g ∉ J
  --> ih : ∃ s l, (∀ (T : Finset (Bool × K)), ‖s T‖ = 1) ∧ l.Nodup ∧ l.toFinset = J ∧ ∀ (Ψ : X → Finset (Bool × K) → ℂ), ∀ Y ∈ Gr fun i => i.2.1 = c → i.2.2 ∉ J, top (Y * exp (∑ g ∈ J, qq c W g) * PL Ψ) = top (Y * Pd fun x => (List.map (fun g => cr (x, c, g)) l).prod * (La (et c W J x)) fun T => s T * Ψ x (symmDiff T ({c} ×ˢ J)))
  --> ⊢ ∃ s l, … ∧ l.Nodup ∧ l.toFinset = insert g J ∧ ∀ (Ψ : X → Finset (Bool × K) → ℂ), ∀ Y ∈ Gr fun i => i.2.1 = c → i.2.2 ∉ insert g J, top (Y * exp (∑ g ∈ insert g J, qq c W g) * PL Ψ) = top (Y * Pd fun x => … * (La (et c W (insert g J) x)) fun T => s T * Ψ x (symmDiff T ({c} ×ˢ insert g J)))
  obtain ⟨s, l, s1, l1, l2, ih⟩ := ih
  --> s : Finset (Bool × K) → ℂ;  l : List K;  s1 : ∀ (T : Finset (Bool × K)), ‖s T‖ = 1;  l1 : l.Nodup
  --> l2 : l.toFinset = J
  --> ih : ∀ (Ψ : X → Finset (Bool × K) → ℂ), ∀ Y ∈ Gr fun i => i.2.1 = c → i.2.2 ∉ J, top (Y * exp (∑ g ∈ J, qq c W g) * PL Ψ) = top (Y * Pd fun x => (List.map (fun g => cr (x, c, g)) l).prod * (La (et c W J x)) fun T => s T * Ψ x (symmDiff T ({c} ×ˢ J)))
  refine ⟨fun T => sg (c, g) T * s (symmDiff T {(c, g)}), l ++ [g], by simp [s1], by simp [← l2] at m; grind, by simp [l2], fun Ψ Y hY => ?_⟩
  --> Ψ : X → Finset (Bool × K) → ℂ;  Y : Op (X × Bool × K) ℂ
  --> hY : Y ∈ Gr fun i => i.2.1 = c → i.2.2 ∉ insert g J
  --> ⊢ … = top (Y * Pd fun x => (List.map (fun g => cr (x, c, g)) (l ++ [g])).prod * (La (et c W (insert g J) x)) fun T => (fun T => sg (c, g) T * s (symmDiff T {(c, g)})) T * …)
  rw [sum_insert m, Matrix.exp_add_of_commute _ _ (.sum_right _ _ _ fun _ _ => Ev_comm (qq_mem ..) (qq_mem ..).1), ← mul_assoc,
    ih _ _ (mul_mem (Gr_mono hY (by simp +contextual)) (exp_Ev (Y := qq c W g) (by rw [qq]; exact sum_mem fun _ _ => pw_mem (by simpa) (by simp))).1)]
  --> ⊢ top (Y * exp (qq c W g) * Pd fun x => (List.map (fun g => cr (x, c, g)) l).prod * (La (et c W J x)) fun T => s T * Ψ x (symmDiff T ({c} ×ˢ J))) = …
  clear ih
  let Φ (x T) := s T * Ψ x (symmDiff T ({c} ×ˢ J))
  let Z (x : X) : Op _ ℂ := (l.map fun g => cr (x, c, g)).prod
  have hZ {P x} (h : ∀ g ∈ J, P (x, c, g)) : Z x ∈ Gr P := list_prod_mem (List.forall_mem_map.2 fun g m => cr_mem (h g (by simpa [← l2])))
  have hE {P x a} (h : P (x, a)) (k : ∀ y, P (y, !c, a.2)) : et c W J x a ∈ Gr P := by
    unfold et; split_ifs; /-> h✝ : a.1 = c ∧ a.2 ∈ J  ⊢ wrow c W x a.2 ∈ Gr P -/ exacts [sum_mem fun y _ => SMulMemClass.smul_mem _ (cr_mem (k y)), cr_mem h]
  have cm (x : X) := Ev_comm (pw_mem (P := ⊤) (c := c) (W := W) (x := x) (g := g) trivial (by simp)) (hZ (P := ⊤) (x := x) (by simp))
  --> cm : ∀ (x : X), Commute (Z x) (cr (x, c, g) * wrow c W x g)
  refine .trans ?_ ((conv_step (Y := Y) (i := (·, c, g)) (g := fun x => cr (x, c, g) * wrow c W x g) (R := fun x i => i.2.1 = c → x = i.1)
    (A := fun x => Z x * (cr (x, c, g) * La (et c W J x) (an (c, g) *ᵥ Φ x))) (B := fun x => Z x * La (et c W J x) (an (c, g) *ᵥ cr (c, g) *ᵥ Φ x))
    (fun _ => Gr_mono hY (by rintro _ a rfl; simp at a)) (fun _ _ => mul_mem (hZ (by clear * - m; grind)) (La_mem fun T z b k => hE (by have := (an_ne z).1; clear * - this k; grind) (by simp))) (by simp)
    (fun _ => mul_mem (hZ (by simp)) (mul_mem (cr_mem (by simp)) (La_mem fun _ _ _ _ => hE (by simp) (by simp)))) (fun _ => pw_mem (by simp) (by simp)) fun x => ?_).trans ?_)
  --> ⊢ … = top (Y * exp (∑ x, cr (x, c, g) * wrow c W x g) * Pd fun x => Z x * (cr (x, c, g) * (La (et c W J x)) (an (c, g) *ᵥ Φ x)) + Z x * (La (et c W J x)) (an (c, g) *ᵥ cr (c, g) *ᵥ Φ x))
  · congr 3; funext x; /-> x : X  ⊢ ((List.map (fun g => cr (x, c, g)) l).prod * (La (et c W J x)) fun T => s T * Ψ x (symmDiff T ({c} ×ˢ J))) = Z x * (cr (x, c, g) * (La (et c W J x)) (an (c, g) *ᵥ Φ x)) + Z x * (La (et c W J x)) (an (c, g) *ᵥ cr (c, g) *ᵥ Φ x) -/ rw [La_split (et_anti _ _ _ _) (c, g), mul_add, et.eq_1, if_neg (by simpa)]
  --> x : X
  --> ⊢ cr (x, c, g) * wrow c W x g * (cr (x, c, g) * wrow c W x g) = 0 ∧ cr (x, c, g) * wrow c W x g * (Z x * (cr (x, c, g) * (La (et c W J x)) (an (c, g) *ᵥ Φ x))) = 0
  · have : cr (x, c, g) * wrow c W x g * cr (x, c, g) = 0 := by
      rw [← Ev_comm (pw_mem (P := ⊤) trivial (by simp)) (cr_mem (P := ⊤) trivial), ← mul_assoc, eq0_of_neg (cr_cr (R := ℂ) (x, c, g) _), zero_mul]
    rw [← (cm x).left_comm]; /-> ⊢ … ∧ Z x * (cr (x, c, g) * wrow c W x g * …) = 0 -/ simp only [← mul_assoc (cr (x, c, g) * wrow c W x g), this, zero_mul, mul_zero, and_self]
  --> ⊢ top (Y * Pd fun x => Z x * (cr (x, c, g) * (La (et c W J x)) (an (c, g) *ᵥ Φ x)) + cr (x, c, g) * wrow c W x g * (Z x * (La (et c W J x)) (an (c, g) *ᵥ cr (c, g) *ᵥ Φ x))) = …
  congr 3; funext x
  --> x : X
  --> ⊢ Z x * (cr (x, c, g) * (La (et c W J x)) (an (c, g) *ᵥ Φ x)) + cr (x, c, g) * wrow c W x g * (Z x * (La (et c W J x)) (an (c, g) *ᵥ cr (c, g) *ᵥ Φ x)) = (List.map (fun g => cr (x, c, g)) (l ++ [g])).prod * (La (et c W (insert g J) x)) fun T => (fun T => sg (c, g) T * s (symmDiff T {(c, g)})) T * Ψ x (symmDiff T ({c} ×ˢ insert g J))
  have e (Φ) : La (et c W J x) (an (c, g) *ᵥ Φ) = La (et c W (insert g J) x) (an (c, g) *ᵥ Φ) :=
    La_congr fun T z b k => if_congr (by have := (an_ne z).1; clear * - this k; grind) rfl rfl
  rw [← (cm x).left_comm, mul_assoc, ← mul_add, ← mul_add, e, e, show wrow c W x g = et c W (insert g J) x (c, g) by simp [et], ← La_cr (et_anti _ _ _ _), ← map_add, ← mul_assoc]
  --> ⊢ Z x * cr (x, c, g) * (La (et c W (insert g J) x)) (an (c, g) *ᵥ Φ x + cr (c, g) *ᵥ an (c, g) *ᵥ cr (c, g) *ᵥ Φ x) = …
  congr 1; /-> ⊢ Z x * cr (x, c, g) = (List.map (fun g => cr (x, c, g)) (l ++ [g])).prod -/ simp [Z]
  --> ⊢ (La (et c W (insert g J) x)) (an (c, g) *ᵥ Φ x + cr (c, g) *ᵥ an (c, g) *ᵥ cr (c, g) *ᵥ Φ x) = (La (et c W (insert g J) x)) fun T => (fun T => sg (c, g) T * s (symmDiff T {(c, g)})) T * Ψ x (symmDiff T ({c} ×ˢ insert g J))
  congr 1; ext T
  --> T : Finset (Bool × K)
  --> ⊢ (an (c, g) *ᵥ Φ x + cr (c, g) *ᵥ an (c, g) *ᵥ cr (c, g) *ᵥ Φ x) T = (fun T => sg (c, g) T * s (symmDiff T {(c, g)})) T * Ψ x (symmDiff T ({c} ×ˢ insert g J))
  rw [show {c} ×ˢ insert g J = symmDiff {(c, g)} ({c} ×ˢ J) by ext ⟨_, _⟩; simp [mem_symmDiff]; clear * - m; grind, ← symmDiff_assoc]
  --> ⊢ … = … * Ψ x (symmDiff (symmDiff T {(c, g)}) ({c} ×ˢ J))
  by_cases k : (c, g) ∈ T <;> simp [an_app, cr_app, -mulVec_mulVec, k, tog1, sg_erase, ← mul_assoc (sg _ T) (sg _ T), sg_sq, Φ, mul_assoc]
lemma det_form (W : K → X → X → ℂ) : ∃ (L : Matrix K K ℂ → _ → ℂ) (ε : ℂ), ‖ε‖ = 1 ∧
    (∀ A : X → Matrix K K ℂ, (1 + of fun i j : X × K => A i.1 i.2 j.2 * W j.2 i.1 j.1).det = ε * top (exp (∑ g, qq true W g) * PL fun x => L (A x))) ∧
    ∀ A B (d : Bool × K → ℂ), (∀ a, d a ≠ 0) → ∑ T, (∏ a ∈ Tᶜ, d a) * (L A T * conj (L B T)) = (1 + diagonal (d ⟨false, ·⟩) * A * diagonal (d ⟨true, ·⟩) * Bᴴ).det := by
  obtain ⟨s, l, s1, l1, l2, h⟩ := conv true W univ
  --> s : Finset (Bool × K) → ℂ;  l : List K;  s1 : ∀ (T : Finset (Bool × K)), ‖s T‖ = 1;  l1 : l.Nodup
  --> l2 : l.toFinset = univ
  --> h : ∀ (Ψ : X → Finset (Bool × K) → ℂ), ∀ Y ∈ Gr fun i => i.2.1 = true → i.2.2 ∉ univ, top (Y * exp (∑ g, qq true W g) * PL Ψ) = top (Y * Pd fun x => (List.map (fun g => cr (x, true, g)) l).prod * (La (et true W univ x)) fun T => s T * Ψ x (symmDiff T ({true} ×ˢ univ)))
  obtain ⟨m, m1, m2, m3⟩ := Pd_list (X × Bool × K) X
  --> m : List X;  m1 : m.Nodup;  m2 : ∀ (x : X), x ∈ m
  --> m3 : ∀ (F : X → Op (X × Bool × K) ℂ), Pd F = (List.map F m).prod
  obtain ⟨ε, e1, e2⟩ := top_wd (m1.product (.product (l₁ := [true, false]) (by simp) l1)) (by ext ⟨x, b, g⟩; /-> x : X;  b : Bool;  g : K  ⊢ (x, b, g) ∈ (m ×ˢ [true, false] ×ˢ l).toFinset ↔ (x, b, g) ∈ univ -/ simp [m2, ← List.mem_toFinset (l := l), l2])
  --> ε : ℂ;  e1 : ‖ε‖ = 1
  --> e2 : ∀ (V : Matrix (X × Bool × K) (X × Bool × K) ℂ), V.det = ε * top (wd (List.map V (m ×ˢ [true, false] ×ˢ l)))
  let v (A : Matrix K K ℂ) (g) (a : Bool × K) := (if a.1 then A else 1) g a.2
  refine ⟨fun A T => (wd (l.map (v A)) *ᵥ vac / s) (symmDiff T ({true} ×ˢ univ)), ε, e1, fun A => ?_, fun A B d d0 => ?_⟩
  --> A : X → Matrix K K ℂ
  --> ⊢ … = ε * top (exp (∑ g, qq true W g) * PL fun x => (fun A T => (wd (List.map (v A) l) *ᵥ vac / s) (symmDiff T ({true} ×ˢ univ))) (A x))
  · generalize hM : (1 + of _ : Matrix (X × K) (X × K) ℂ) = M
    --> M : Matrix (X × K) (X × K) ℂ;  hM : (1 + of fun i j => A i.1 i.2 j.2 * W j.2 i.1 j.1) = M
    --> ⊢ M.det = …
    let e : X × Bool × K ≃ (X × K) × Bool := ⟨fun i => ((i.1, i.2.2), i.2.1), fun i => (i.1.1, i.2, i.1.2), fun _ => rfl, fun _ => rfl⟩
    refine .trans (by simp) ((e2 ((blockDiagonal fun b : Bool => if b then 1 else M).submatrix e e)).trans ?_)
    --> ⊢ ε * top (wd (List.map ((blockDiagonal fun b => if b = true then 1 else M).submatrix ⇑e ⇑e) (m ×ˢ [true, false] ×ˢ l))) = …
    rw [← one_mul (exp _), h _ _ (one_mem _), one_mul, m3]; congr 2
    --> ⊢ wd … = (List.map (fun x => (List.map (fun g => cr (x, true, g)) l).prod * (La (et true W univ x)) fun T => s T * … (A x) (symmDiff T ({true} ×ˢ univ))) m).prod
    have s0 (T) : s T ≠ 0 := norm_ne_zero_iff.1 (by simp [s1])
    have k (x) (l : List (_ → ℂ)) : La (et true W univ x) (wd l *ᵥ vac) = (l.map fun v => ∑ a, v a • et true W univ x a).prod := by
      induction l with
      --> l : List K;  l1 : l.Nodup;  l2 : l.toFinset = univ
      --> h : ∀ (Ψ : X → Finset (Bool × K) → ℂ), ∀ Y ∈ …, … = top (Y * Pd fun x => (List.map (fun g => cr (x, true, g)) l).prod * …)
      --> e2 : ∀ (V : Matrix (X × Bool × K) (X × Bool × K) ℂ), V.det = ε * top (wd (List.map V (m ×ˢ [true, false] ×ˢ l)))
      --> ⊢ (La (et true W univ x)) (wd [] *ᵥ vac) = (List.map (fun v => ∑ a, v a • et true W univ x a) []).prod
      | nil => rw [wd_nil, one_mulVec]; /-> ⊢ (La (et true W univ x)) vac = (List.map (fun v => ∑ a, v a • et true W univ x a) []).prod -/ simp [La, vac]
      --> u : Bool × K → ℂ
      --> ih : (La (et true W univ x)) (wd l *ᵥ vac) = (List.map (fun v => ∑ a, v a • et true W univ x a) l).prod
      --> ⊢ (La (et true W univ x)) (wd (u :: l) *ᵥ vac) = (List.map … (u :: l)).prod
      | cons u l ih => simp [← mulVec_mulVec, Cr, sum_mulVec, smul_mulVec, La_cr (et_anti _ _ _ _), ih, sum_mul]
    simp only [symmDiff_symmDiff_cancel_right, Pi.div_apply, mul_div_cancel₀ _ (s0 _), k]
    --> ⊢ … = (List.map (fun x => … * (List.map (fun v => ∑ a, v a • et true W univ x a) (List.map (v (A x)) l)).prod) m).prod
    have p {γ} (f : X × γ → Op (X × Bool × K) ℂ) (m : List X) (l : List γ) : ((m ×ˢ l).map f).prod = (m.map fun x => (l.map fun a => f (x, a)).prod).prod := by
      clear * -; induction m <;> simp [Function.comp_def, *]
    erw [wd, List.map_map, p]; congr 2; funext x
    --> p : ∀ {γ : Type} (f : X × γ → Op (X × Bool × K) ℂ) (m : List X) (l : List γ), …;  x : X
    --> ⊢ (List.map (fun a => (Cr ∘ … ⇑e ⇑e) (x, a)) ([true, false] ×ˢ l)).prod = …
    simp; congr 3 <;> funext g <;> refine (Cr.eq_1 _).trans ?_ <;> simp [ e, blockDiagonal_apply, Fintype.sum_prod_type, one_apply, ite_and, ← hM, v, et, wrow, add_smul, sum_add_distrib]
    --> g : K
    --> ⊢ cr (x, false, g) + ∑ x_1, ∑ x_2, (A x g x_2 * W x_2 x x_1) • cr (x_1, false, x_2) = ∑ x_1, A x g x_1 • ∑ x_2, W x_1 x x_2 • cr (x_2, false, x_1) + cr (x, false, g)
    rw [add_comm, sum_comm]; /-> ⊢ ∑ y, ∑ x_1, (A x g y * W y x x_1) • cr (x_1, false, y) + cr (x, false, g) = … -/ simp [smul_sum, smul_smul]
  --> A B : Matrix K K ℂ;  d : Bool × K → ℂ;  d0 : ∀ (a : Bool × K), d a ≠ 0
  --> ⊢ ∑ T, (∏ a ∈ Tᶜ, d a) * ((fun A T => (wd (List.map (v A) l) *ᵥ vac / s) (symmDiff T ({true} ×ˢ univ))) A T * (starRingEnd ℂ) ((fun A T => (wd (List.map (v A) l) *ᵥ vac / s) (symmDiff T ({true} ×ˢ univ))) B T)) = …
  let w (a : Bool × K) := if a.1 then d a else (d a)⁻¹
  have k (l : List K) : diagonal (∏ a ∈ ·, w a) *ᵥ wd (l.map (v A)) *ᵥ vac = wd (l.map fun g => diagonal w *ᵥ v A g) *ᵥ vac := by
    induction l with
    --> l1 : l.Nodup;  l2 : l.toFinset = univ
    --> h : ∀ (Ψ : X → Finset (Bool × K) → ℂ), ∀ Y ∈ …, … = top (Y * Pd fun x => (List.map (fun g => cr (x, true, g)) l).prod * …)
    --> e2 : ∀ (V : Matrix (X × Bool × K) (X × Bool × K) ℂ), V.det = ε * top (wd (List.map V (m ×ˢ [true, false] ×ˢ l)))
    --> ⊢ (diagonal fun x => ∏ a ∈ x, w a) *ᵥ wd (List.map (v A) []) *ᵥ vac = wd (List.map (fun g => diagonal w *ᵥ v A g) []) *ᵥ vac
    | nil => simp [(IsG.diag w).1]
    --> a : K
    --> ih : (diagonal fun x => ∏ a ∈ x, w a) *ᵥ wd (List.map (v A) l) *ᵥ vac = wd (List.map (fun g => diagonal w *ᵥ v A g) l) *ᵥ vac
    --> ⊢ (diagonal fun x => ∏ a ∈ x, w a) *ᵥ wd (List.map (v A) (a :: l)) *ᵥ vac = wd (List.map (fun g => diagonal w *ᵥ v A g) (a :: l)) *ᵥ vac
    | cons a l ih => rw [List.map_cons, wd_cons, mulVec_mulVec, ← mul_assoc, (IsG.diag w).2]; /-> ⊢ ((Cr (diagonal w *ᵥ v A a) * diagonal fun S => ∏ a ∈ S, w a) * wd (List.map (v A) l)) *ᵥ vac = … -/ simp only [List.map_cons, wd_cons, ← mulVec_mulVec, ih]
  have c (l : List K) (T) : conj ((wd (l.map (v B)) *ᵥ vac) T) = (wd (l.map (star (v B))) *ᵥ vac) T := by
    induction l generalizing T with
    --> l1 : l.Nodup;  l2 : l.toFinset = univ
    --> h : ∀ (Ψ : X → Finset (Bool × K) → ℂ), ∀ Y ∈ …, … = top (Y * Pd fun x => (List.map (fun g => cr (x, true, g)) l).prod * …)
    --> e2 : ∀ (V : Matrix (X × Bool × K) (X × Bool × K) ℂ), V.det = ε * top (wd (List.map V (m ×ˢ [true, false] ×ˢ l)))
    --> ⊢ (starRingEnd ℂ) ((wd (List.map (v B) []) *ᵥ vac) T) = (wd (List.map (star (v B)) []) *ᵥ vac) T
    | nil => simp [vac, one_apply]
    --> a : K
    --> ih : ∀ (T : Finset (Bool × K)), (starRingEnd ℂ) ((wd (List.map (v B) l) *ᵥ vac) T) = (wd (List.map (star (v B)) l) *ᵥ vac) T
    --> ⊢ (starRingEnd ℂ) ((wd (List.map (v B) (a :: l)) *ᵥ vac) T) = (wd (List.map (star (v B)) (a :: l)) *ᵥ vac) T
    | cons a l ih => simp [← mulVec_mulVec, Cr, sum_mulVec, smul_mulVec, cr_app, apply_ite (starRingEnd ℂ), sg, ih]
  have := congr((diagonal (d ⟨false, ·⟩)).det * $(gram_list (fun g => diagonal w *ᵥ v A g) (star (v B)) l1))
  --> this : (diagonal fun x => d (false, x)).det * wd (List.map (fun g => diagonal w *ᵥ v A g) l) *ᵥ vac ⬝ᵥ wd (List.map (star (v B)) l) *ᵥ vac = (diagonal fun x => d (false, x)).det * pm (of fun i j => diagonal w *ᵥ v A i ⬝ᵥ star (v B) j) l.toFinset
  rw [l2, pm_univ, ← det_mul, ← k, dotProduct, mul_sum, ← (symmDiff_left_involutive ({true} ×ˢ univ)).bijective.sum_comp] at this
  --> this : ∑ i, … * (((diagonal fun x => ∏ a ∈ x, w a) *ᵥ wd (List.map (v A) l) *ᵥ vac) (symmDiff i ({true} ×ˢ univ)) * (wd (List.map (star (v B)) l) *ᵥ vac) (symmDiff i ({true} ×ˢ univ))) = ((diagonal fun x => d (false, x)) * of …).det
  refine .trans ?_ (this.trans ?_)
  --> ⊢ … = ∑ i, (diagonal fun x => d (false, x)).det * (((diagonal fun x => ∏ a ∈ x, w a) *ᵥ wd (List.map (v A) l) *ᵥ vac) (symmDiff i ({true} ×ˢ univ)) * (wd (List.map (star (v B)) l) *ᵥ vac) (symmDiff i ({true} ×ˢ univ)))
  · sumc T
    --> T : Finset (Bool × K);  x✝ : T ∈ univ
    --> ⊢ … = … * (… (symmDiff T ({true} ×ˢ univ)) * … (symmDiff T ({true} ×ˢ univ)))
    simp only [Pi.div_apply, map_div₀, div_mul_div_comm, Complex.mul_conj', s1, c, mulVec_diagonal, Complex.ofReal_one, one_pow, div_one, ← mul_assoc]; congr 2
    --> ⊢ ∏ a ∈ Tᶜ, d a = (diagonal fun x => d (false, x)).det * ∏ a ∈ symmDiff T ({true} ×ˢ univ), w a
    rw [← Fintype.prod_ite_mem, ← Fintype.prod_ite_mem (symmDiff ..), Fintype.prod_prod_type_right, Fintype.prod_prod_type_right, det_diagonal, ← prod_mul_distrib]
    --> ⊢ (∏ y, ∏ x, if (x, y) ∈ Tᶜ then d (x, y) else 1) = ∏ x, d (false, x) * ∏ x_1, if (x_1, x) ∈ symmDiff T ({true} ×ˢ univ) then w (x_1, x) else 1
    refine prod_congr rfl fun g _ => ?_
    --> g : K;  x✝ : g ∈ univ
    --> ⊢ (∏ x, if (x, g) ∈ Tᶜ then d (x, g) else 1) = d (false, g) * ∏ x, if (x, g) ∈ symmDiff T ({true} ×ˢ univ) then w (x, g) else 1
    by_cases a : (true, g) ∈ T <;> by_cases b : (false, g) ∈ T <;> simp [mem_symmDiff, a, b, w, d0, mul_comm (d (false, g))]
  --> ⊢ ((diagonal fun x => d (false, x)) * of fun i j => diagonal w *ᵥ v A i ⬝ᵥ star (v B) j).det = …
  congr 1; ext i j
  --> i j : K
  --> ⊢ ((diagonal fun x => d (false, x)) * of fun i j => diagonal w *ᵥ v A i ⬝ᵥ star (v B) j) i j = (1 + ((diagonal fun x => d (false, x)) * A * diagonal fun x => d (true, x)) * Bᴴ) i j
  rw [diagonal_mul, Matrix.add_apply, mul_apply]
  --> ⊢ d (false, i) * of (fun i j => diagonal w *ᵥ v A i ⬝ᵥ star (v B) j) i j = 1 i j + ∑ j_1, … i j_1 * Bᴴ j_1 j
  simp [dotProduct, mulVec_diagonal, Fintype.sum_prod_type, v, w, one_apply, mul_add, mul_sum, d0, eq_comm (a := j)]
  --> ⊢ (∑ i_1, d (false, i) * (d (true, i_1) * A i i_1 * (starRingEnd ℂ) (B j i_1)) + if i = j then d (false, i) * (d (false, j))⁻¹ else 0) = (if i = j then 1 else 0) + ∑ j_1, d (false, i) * A i j_1 * d (true, j_1) * (starRingEnd ℂ) (B j j_1)
  rw [add_comm]; congr 1; /-> ⊢ (if i = j then d (false, i) * (d (false, j))⁻¹ else 0) = if i = j then 1 else 0 -/ split_ifs with h <;> simp [h, d0]
  --> ⊢ ∑ i_1, d (false, i) * (d (true, i_1) * A i i_1 * (starRingEnd ℂ) (B j i_1)) = ∑ j_1, d (false, i) * A i j_1 * d (true, j_1) * (starRingEnd ℂ) (B j j_1)
  sumc; /-> x✝ : x✝¹ ∈ univ  ⊢ d (false, i) * (d (true, x✝¹) * A i x✝¹ * (starRingEnd ℂ) (B j x✝¹)) = d (false, i) * A i x✝¹ * d (true, x✝¹) * (starRingEnd ℂ) (B j x✝¹) -/ ring
end Hub

end
end

section -- A.Finner
set_option maxHeartbeats 400000
set_option autoImplicit false
noncomputable section
namespace Hub
open Matrix Finset
open scoped Matrix.Norms.L2Operator Kronecker ComplexConjugate
open NormedSpace
def cl (b : Bool) (σ : Fin 2) : ℤ × ℤ × ZMod 2 := if σ = 0 then (if b then 1 else -1, 0) else (0, if b then 1 else -1, 0)
def e4 (c : Bool) (i : Fin 4) : Bool × Fin 2 := (if i < 2 then c else !c, .ofNat 2 i)
def fc (c : Bool) (σ : Fin 2) (t : Finset (Fin 4)) := ∑ i, if (i ∈ t ↔ (e4 c i).1 = c) then cl (e4 c i).1 σ else 0
set_option synthInstance.maxSize 999 in
lemma fc_dec : ∀ c, (e4 c).Bijective ∧ ∀ t, (fc c 0 t).2 = 0 ∧ (fc c 1 t).1 = 0 ∧ (∀ s, (fc c 0 s).1 = (fc c 0 t).1 → #s = #t) ∧
    ∀ p q, p ≠ q → ∀ i, (∀ s, (fc c 1 s).2 = (fc c 1 t).2 ∧ ((p ∈ s ↔ q ∈ s) ↔ (p ∈ t ↔ q ∈ t)) → (i ∈ s ↔ i ∈ t)) ∨
    ∃ j, ∀ s, (fc c 1 s).2 = (fc c 1 t).2 ∧ ((p ∈ s ↔ q ∈ s) ↔ (p ∈ t ↔ q ∈ t)) → (j ∈ s ↔ i ∉ s) := by
  refine fun c => ⟨?_, fun t => ⟨?_, ?_, ?_, ?_⟩⟩ <;> decide +revert +kernel
variable {X T : Type} [Fintype X] [DecidableEq X] [Fintype T] [DecidableEq T]
abbrev Al (T : Type) := Bool × T × Fin 2
def cls (S : Finset (Al T)) := ∑ a ∈ S, cl a.1 a.2.2
lemma chg {ρ : Fin 2 → ℝ} (h : ∀ σ, ρ σ ≠ 0) (S : Finset (Al T)) : ∏ a ∈ S, (if a.1 then ρ a.2.2 else (ρ a.2.2)⁻¹) = ρ 0 ^ (cls S).1 * ρ 1 ^ (cls S).2.1 := by
  unfold cls; induction S using Finset.induction with
  --> ⊢ (∏ a ∈ ∅, …) = ρ 0 ^ (∑ a ∈ ∅, cl a.1 a.2.2).1 * ρ 1 ^ (∑ a ∈ ∅, cl a.1 a.2.2).2.1
  | empty => simp
  --> a : Al T;  m : a ∉ S
  --> ih : (∏ a ∈ S, if a.1 = true then ρ a.2.2 else (ρ a.2.2)⁻¹) = ρ 0 ^ (∑ a ∈ S, cl a.1 a.2.2).1 * ρ 1 ^ (∑ a ∈ S, cl a.1 a.2.2).2.1
  --> ⊢ (∏ a ∈ insert a S, …) = ρ 0 ^ (∑ a ∈ insert a S, cl a.1 a.2.2).1 * ρ 1 ^ (∑ a ∈ insert a S, cl a.1 a.2.2).2.1
  | insert a S m ih => rw [prod_insert m, sum_insert m, ih]; /-> ⊢ (if a.1 = true then ρ a.2.2 else (ρ a.2.2)⁻¹) * (ρ 0 ^ (∑ a ∈ S, cl a.1 a.2.2).1 * ρ 1 ^ (∑ a ∈ S, cl a.1 a.2.2).2.1) = ρ 0 ^ (cl a.1 a.2.2 + ∑ x ∈ S, cl x.1 x.2.2).1 * ρ 1 ^ (cl a.1 a.2.2 + ∑ x ∈ S, cl x.1 x.2.2).2.1 -/ obtain ⟨_ | _, t, σ⟩ := a <;> fin_cases σ <;> simp [cl, zpow_add₀ (h _)] <;> ring
def Cl (Ψ : Finset (Al T) → ℂ) := ∃ k, ∀ S, Ψ S ≠ 0 → cls Sᶜ = k
variable (lo : Fin 2 ↪ T)
def Lo : Finset (T × Fin 2) := univ.map lo ×ˢ univ
def dn (i : Fin 4) : Al T := ((e4 true i).1, lo (e4 true i).2, 1)
def pty (j : Fin 3) (S : Finset (Al T)) : Fin 2 := if dn lo 0 ∈ S ↔ dn lo j.succ ∈ S then 0 else 1
def Pu (Ψ : _ → ℂ) := ∃ j b, ∀ S, Ψ S ≠ 0 → pty lo j S = b
def Ads (P : Finset (Al T) → ℝ → Prop) := ∀ H : Finset (Al T), ∃ α : Fin 3 × Fin 2 → ℝ, (∀ c, 0 ≤ α c) ∧ ∑ c, α c ≤ 1 ∧
  ∀ S, (∀ a : Al T, a.2 ∉ Lo lo → (a ∈ S ↔ a ∈ H)) → P S (∑ j, α (j, pty lo j S))
def Adm (Ψ Φ : _ → ℂ) := Ads lo fun S a => ‖Ψ S‖ ^ 2 ≤ a * ‖Φ S‖ ^ 2
def NW (d : Al T → ℝ) := NN fun S => ∏ a ∈ Sᶜ, d a
section
variable [Ranked (Al T)] [Ranked (X × Al T)]
lemma NW_nn {d : Al T → ℝ} (h : ∀ a, 0 ≤ d a) (Ψ) : 0 ≤ NW d Ψ := NN_nn (fun _ => prod_nonneg fun _ _ => h _) _
lemma PL_cr {Ψ : X → Finset (Al T) → ℂ} (h : ∀ x, Cl (Ψ x)) (x a) : (∀ y, Cl (Function.update Ψ x (cr a *ᵥ Ψ x) y)) ∧
    ∀ G, ‖top (G * cr (x, a) * PL Ψ)‖ = ‖top (G * PL (Function.update Ψ x (cr a *ᵥ Ψ x)))‖ := by
  refine ⟨(Function.forall_update_iff _ fun _ => Cl).2 ⟨?_, by simp [h]⟩, fun G => ?_⟩
  --> ⊢ Cl (cr a *ᵥ Ψ x)
  · obtain ⟨k, h⟩ := h x
    --> k : ℤ × ℤ × ZMod 2;  h : ∀ (S : Finset (Al T)), Ψ x S ≠ 0 → cls Sᶜ = k
    refine ⟨k - cl a.1 a.2.2, fun S z => ?_⟩
    --> S : Finset (Al T);  z : (cr a *ᵥ Ψ x) S ≠ 0  ⊢ cls Sᶜ = k - cl a.1 a.2.2
    simp [cr_app] at z; /-> z : a ∈ S ∧ ¬sg a S = 0 ∧ ¬Ψ x (S.erase a) = 0 -/ simp [← h _ z.2.2, cls, z.1]
  --> G : Op (X × Al T) ℂ
  obtain ⟨ε, m, e⟩ := Pd_move (F := fun x => La (fun a => cr (x, a)) (Ψ x)) (g := cr (x, a)) (.unitSphere ℂ) (fun y => by
    --> y : X
    --> ⊢ ∃ ε ∈ Submonoid.unitSphere ℂ, (La fun a => cr (y, a)) (Ψ y) * cr (x, a) = ε • (cr (x, a) * (La fun a => cr (y, a)) (Ψ y))
    obtain ⟨k, h⟩ := h y
    --> k : ℤ × ℤ × ZMod 2;  h : ∀ (S : Finset (Al T)), Ψ y S ≠ 0 → cls Sᶜ = k
    refine ⟨(-1) ^ Fintype.card (Al T) / ((-1) ^ k.1 * (-1) ^ k.2.1 : ℝ), by simp [Submonoid.unitSphere], ?_⟩
    --> ⊢ … = ((-1) ^ Fintype.card (Al T) / ↑((-1) ^ k.1 * (-1) ^ k.2.1)) • …
    rw [La_eq, sum_mul, mul_sum, smul_sum]; sumc S
    --> S : Finset (Al T);  x✝ : S ∈ univ
    --> ⊢ Ψ y S • mon (fun a => cr (y, a)) S * cr (x, a) = … • (cr (x, a) * Ψ y S • mon (fun a => cr (y, a)) S)
    by_cases z : Ψ y S = 0; /-> z : Ψ y S = 0 -/ simp [z]
    --> z : ¬Ψ y S = 0
    have this (l : List (Al T)) : ((l.map fun a => cr (y, a)).prod * cr (x, a) : Op _ ℂ) = (-1 : ℂ) ^ l.length • (cr (x, a) * (l.map fun a => cr (y, a)).prod) := by
      induction l with simp [mul_assoc]
      --> b : Al T
      --> ih : (List.map (fun a => cr (y, a)) l).prod * cr (x, a) = (-1) ^ l.length • (cr (x, a) * (List.map (fun a => cr (y, a)) l).prod)
      --> ⊢ cr (y, b) * (… * cr (x, a)) = (-1) ^ (l.length + 1) • (cr (x, a) * (cr (y, b) * …))
      | cons b l ih => simp [ih, ← mul_assoc, cr_cr (y, b), pow_succ]
    --> this : ∀ (l : List (Al T)), (List.map (fun a => cr (y, a)) l).prod * cr (x, a) = (-1) ^ l.length • (cr (x, a) * (List.map (fun a => cr (y, a)) l).prod)
    rw [← h S z, ← chg (ρ := fun _ => -1) (by simp), ← card_add_card_compl S, pow_add]; simp [mon, this, smul_comm (Ψ y S)]) x
  --> ε : ℂ;  m : ε ∈ Submonoid.unitSphere ℂ
  --> e : Pd (Function.update (fun x => (La fun a => cr (x, a)) (Ψ x)) x (cr (x, a) * (La fun a => cr (x, a)) (Ψ x))) = ε • (cr (x, a) * Pd fun x => (La fun a => cr (x, a)) (Ψ x))
  conv_rhs => rw [PL_eq]
  --> ⊢ ‖top (G * cr (x, a) * PL Ψ)‖ = ‖top (G * Pd fun x_1 => (La fun a => cr (x_1, a)) (Function.update Ψ x (cr a *ᵥ Ψ x) x_1))‖
  simp only [Function.apply_update fun x Ψ => La (fun a => (cr (x, a) : Op (X × Al T) ℂ)) Ψ]
  --> ⊢ ‖top (G * cr (x, a) * PL Ψ)‖ = ‖top (G * Pd fun x_1 => Function.update (fun k => (La fun a => cr (k, a)) (Ψ k)) x ((La fun a => cr (x, a)) (cr a *ᵥ Ψ x)) x_1)‖
  rw [La_cr fun _ _ => cr_cr .., e]; /-> ⊢ ‖top (G * cr (x, a) * PL Ψ)‖ = ‖top (G * ε • (cr (x, a) * Pd fun x => (La fun a => cr (x, a)) (Ψ x)))‖ -/ simp [mem_sphere_zero_iff_norm.1 m, mul_assoc, PL_eq]
lemma Adm.cr {Ψ Φ : X → _} (h : ∀ x, Adm lo (Ψ x) (Φ x)) (x) {a : Al T} (m : a.2 ∉ Lo lo) (y) : Adm lo (Function.update Ψ x (cr a *ᵥ Ψ x) y) (Function.update Φ x (cr a *ᵥ Φ x) y) := by
  by_cases e : y = x <;> simp [e, h]
  --> e : y = x  ⊢ Adm lo (Hub.cr a *ᵥ Ψ x) (Hub.cr a *ᵥ Φ x)
  refine fun H => (h x (H.erase a)).imp fun α ⟨p, q, r⟩ => ⟨p, q, fun S l => ?_⟩
  --> H : Finset (Al T);  α : Fin 3 × Fin 2 → ℝ
  --> x✝ : (∀ (c : Fin 3 × Fin 2), 0 ≤ α c) ∧ ∑ c, α c ≤ 1 ∧ ∀ (S : Finset (Al T)), (∀ (a_1 : Al T), a_1.2 ∉ Lo lo → (a_1 ∈ S ↔ a_1 ∈ H.erase a)) → (fun S a => ‖Ψ x S‖ ^ 2 ≤ a * ‖Φ x S‖ ^ 2) S (∑ j, α (j, pty lo j S))
  --> p : ∀ (c : Fin 3 × Fin 2), 0 ≤ α c;  q : ∑ c, α c ≤ 1
  --> r : ∀ (S : Finset (Al T)), (∀ (a_1 : Al T), a_1.2 ∉ Lo lo → (a_1 ∈ S ↔ a_1 ∈ H.erase a)) → (fun S a => ‖Ψ x S‖ ^ 2 ≤ a * ‖Φ x S‖ ^ 2) S (∑ j, α (j, pty lo j S))
  --> S : Finset (Al T);  l : ∀ (a : Al T), a.2 ∉ Lo lo → (a ∈ S ↔ a ∈ H)
  --> ⊢ (fun S a_1 => ‖(Hub.cr a *ᵥ Ψ x) S‖ ^ 2 ≤ a_1 * ‖(Hub.cr a *ᵥ Φ x) S‖ ^ 2) S (∑ j, α (j, pty lo j S))
  have this (i) : dn lo i ≠ a := by rintro rfl; /-> m : (dn lo i).2 ∉ Lo lo;  x✝ : (∀ (c : Fin 3 × Fin 2), 0 ≤ α c) ∧ ∑ c, α c ≤ 1 ∧ ∀ (S : Finset (Al T)), (∀ (a : Al T), a.2 ∉ Lo lo → (a ∈ S ↔ a ∈ H.erase (dn lo i))) → …;  r : ∀ (S : Finset (Al T)), (∀ (a : Al T), a.2 ∉ Lo lo → (a ∈ S ↔ a ∈ H.erase (dn lo i))) → …  ⊢ False -/ simp [dn, Lo] at m
  by_cases n : a ∈ S <;> simp [cr_app, n]; /-> n : a ∈ S  ⊢ ‖Ψ x (S.erase a)‖ ^ 2 ≤ (∑ j, α (j, pty lo j S)) * ‖Φ x (S.erase a)‖ ^ 2 -/ simpa [pty, this] using r (S.erase a) fun b k => by simp [l b k]
def Bd (G : Op (X × Al T) ℂ) (d : X × Al T → ℝ) := 0 ≤ d ∧ ∀ (Ψ) {Φ : X → _}, (∀ x, Cl (Ψ x)) → (∀ x, Adm lo (Ψ x) (Φ x)) → ‖top (exp G * PL Ψ)‖ ≤ ∏ x, √(NW (d ⟨x, ·⟩) (Φ x))
lemma Bd.step {G d} (h : Bd lo G d) (m : G ∈ Ev ⊤) (c : ℂ) {i j : X × Al T} (ne : i.1 = j.1 → c = 0) (hi : i.2.2 ∉ Lo lo) (hj : j.2.2 ∉ Lo lo) :
    Bd lo (G + c • (cr i * cr j)) (d + (Pi.single i ‖c‖ + Pi.single j ‖c‖)) := by
  by_cases e : i.1 = j.1; /-> e : i.1 = j.1 -/ simpa [ne e]
  --> e : ¬i.1 = j.1
  refine ⟨add_nonneg h.1 (by simp [add_nonneg]), fun Ψ Φ k A => ?_⟩
  --> Ψ : X → Finset (Bool × T × Fin 2) → ℂ;  Φ : X → Finset (Al T) → ℂ;  k : ∀ (x : X), Cl (Ψ x)
  --> A : ∀ (x : X), Adm lo (Ψ x) (Φ x)
  --> ⊢ ‖top (exp (G + c • (cr i * cr j)) * PL Ψ)‖ ≤ ∏ x, √(NW (fun x_1 => … (x, x_1)) (Φ x))
  have z : (cr i * cr j : Op _ ℂ) ^ 2 = 0 := by rw [sq, ← mul_assoc, Gr_comm (cr_mem (P := ⊤) trivial) i j, ← mul_assoc, eq0_of_neg (cr_cr (R := ℂ) i i)]; /-> ⊢ 0 * cr j * cr j = 0 -/ simp
  --> z : (cr i * cr j) ^ 2 = 0
  have ex : exp (c • (cr i * cr j) : Op _ ℂ) = 1 + c • (cr i * cr j) := by
    rw [exp_eq_tsum ℂ]; beta_reduce; rw [tsum_eq_sum (s := range 2) fun k l => by rw [smul_pow, pow_eq_zero_of_le (by grind) z]; simp]; /-> ⊢ ∑ b ∈ range 2, (↑b.factorial)⁻¹ • (c • (cr i * cr j)) ^ b = 1 + c • (cr i * cr j) -/ simp [sum_range_succ]
  --> ex : exp (c • (cr i * cr j)) = 1 + c • (cr i * cr j)
  obtain ⟨x, a⟩ := i; obtain ⟨y, b⟩ := j
  --> x : X;  a : Al T;  hi : (x, a).2.2 ∉ Lo lo;  y : X;  b : Al T;  hj : (y, b).2.2 ∉ Lo lo
  --> ne : (x, a).1 = (y, b).1 → c = 0;  e : ¬(x, a).1 = (y, b).1;  z : (cr (x, a) * cr (y, b)) ^ 2 = 0
  --> ex : exp (c • (cr (x, a) * cr (y, b))) = 1 + c • (cr (x, a) * cr (y, b))
  --> ⊢ ‖top (exp (G + c • (cr (x, a) * cr (y, b))) * PL Ψ)‖ ≤ ∏ x_1, √(NW (fun x_2 => (d + (Pi.single (x, a) ‖c‖ + Pi.single (y, b) ‖c‖)) (x_1, x_2)) (Φ x_1))
  obtain ⟨k1, e1⟩ := PL_cr k y b; obtain ⟨k2, e2⟩ := PL_cr k1 x a
  --> k1 : ∀ (y_1 : X), Cl (Function.update Ψ y (cr b *ᵥ Ψ y) y_1)
  --> e1 : ∀ (G : Op (X × Al T) ℂ), ‖top (G * cr (y, b) * PL Ψ)‖ = ‖top (G * PL (Function.update Ψ y (cr b *ᵥ Ψ y)))‖
  --> k2 : ∀ (y_1 : X), Cl (Function.update (Function.update Ψ y (cr b *ᵥ Ψ y)) x (cr a *ᵥ Function.update Ψ y (cr b *ᵥ Ψ y) x) y_1)
  --> e2 : ∀ (G : Op (X × Al T) ℂ), ‖top (G * cr (x, a) * PL (Function.update Ψ y (cr b *ᵥ Ψ y)))‖ = ‖top (G * PL (Function.update (Function.update Ψ y (cr b *ᵥ Ψ y)) x (cr a *ᵥ Function.update Ψ y (cr b *ᵥ Ψ y) x)))‖
  rw [Matrix.exp_add_of_commute _ _ ((Gr_comm m.1 _ _).symm.smul_right c), ex, mul_one_add, add_mul, mul_smul_comm, smul_mul_assoc, map_add, map_smul, ← mul_assoc]
  --> ⊢ ‖top (exp G * PL Ψ) + c • top (exp G * cr (x, a) * cr (y, b) * PL Ψ)‖ ≤ …
  grw [norm_add_le, norm_smul, e1, e2, h.2 _ k A, h.2 _ k2 (Adm.cr lo (Adm.cr lo A y hj) x hi)]
  --> ⊢ ∏ x, √(NW (fun x_1 => d (x, x_1)) (Φ x)) + ‖c‖ * ∏ x_1, √(NW (fun x => d (x_1, x)) (Function.update (Function.update Φ y (cr (y, b).2 *ᵥ Φ y)) x (cr a *ᵥ Function.update Φ y (cr (y, b).2 *ᵥ Φ y) x) x_1)) ≤ …
  have s (d : Al T → ℝ) (a Ψ) : NW (fun b => d b + if b = a then ‖c‖ else 0) Ψ = NW d Ψ + ‖c‖ * NW d (cr a *ᵥ Ψ) := by
    simp only [NW, NN_cr]; simp only [NN, mul_sum, ← sum_add_distrib]; sumc S; clear * -
    --> S : Finset (Al T)
    --> ⊢ (∏ x ∈ Sᶜ, (d x + if x = a then ‖c‖ else 0)) * ‖Ψ S‖ ^ 2 = (∏ a ∈ Sᶜ, d a) * ‖Ψ S‖ ^ 2 + ‖c‖ * ((if a ∈ S then 0 else ∏ a ∈ (insert a S)ᶜ, d a) * ‖Ψ S‖ ^ 2)
    split_ifs with m; rw [prod_congr rfl (g := d) (by aesop)]; /-> m : a ∈ S  ⊢ Sᶜ.prod d * ‖Ψ S‖ ^ 2 = (∏ a ∈ Sᶜ, d a) * ‖Ψ S‖ ^ 2 + ‖c‖ * (0 * ‖Ψ S‖ ^ 2) -/ simp
    --> m : a ∉ S  ⊢ … = (∏ a ∈ Sᶜ, d a) * ‖Ψ S‖ ^ 2 + ‖c‖ * ((∏ a ∈ (insert a S)ᶜ, d a) * ‖Ψ S‖ ^ 2)
    rw [← mem_compl] at m
    --> m : a ∈ Sᶜ
    rw [← mul_prod_erase _ _ m, ← mul_prod_erase _ _ m, prod_congr rfl (g := d) (by aesop)]; simp; /-> ⊢ (d a + ‖c‖) * (Sᶜ.erase a).prod d * ‖Ψ S‖ ^ 2 = (d a * ∏ x ∈ Sᶜ.erase a, d x) * ‖Ψ S‖ ^ 2 + ‖c‖ * ((∏ x ∈ Sᶜ.erase a, d x) * ‖Ψ S‖ ^ 2) -/ ring
  have e' := Ne.symm e; dsimp at e e'
  --> e : ¬x = y;  e' : ¬y = x
  simp only [← prod_mul_prod_compl {x, y}, prod_pair e]
  simp only [← Fintype.prod_ite_mem _ᶜ]
  simp +contextual [Pi.single_apply, e, e', s]
  rw [← mul_assoc, ← add_mul]; gcongr
  --> ⊢ √(NW (fun x_1 => d (x, x_1)) (Φ x)) * √(NW (fun x => d (y, x)) (Φ y)) + ‖c‖ * (√(NW (fun x_1 => d (x, x_1)) (cr a *ᵥ Φ x)) * √(NW (fun x => d (y, x)) (cr b *ᵥ Φ y))) ≤ √(NW (fun x_1 => d (x, x_1)) (Φ x) + ‖c‖ * NW (fun x_1 => d (x, x_1)) (cr a *ᵥ Φ x)) * √(NW (fun x => d (y, x)) (Φ y) + ‖c‖ * NW (fun x => d (y, x)) (cr b *ᵥ Φ y))
  have q {p q r s : ℝ} (_ : 0 ≤ p) (_ : 0 ≤ q) (_ : 0 ≤ r) (_ : 0 ≤ s) : √p * √q + ‖c‖ * (√r * √s) ≤ √(p + ‖c‖ * r) * √(q + ‖c‖ * s) := by
    simpa [mul_mul_mul_comm √‖c‖ √r] using Real.sum_sqrt_mul_sqrt_le univ (f := ![p, ‖c‖ * r]) (g := ![q, ‖c‖ * s]) (by simp [mul_nonneg, *]) (by simp [mul_nonneg, *])
  apply q <;> exact NW_nn (fun _ => h.1 _) _
lemma side (c) {W : T × Fin 2 → X → X → ℂ} {ρ : X → ℝ} (w0 : ∀ g x, W g x x = 0) (w1 : ∀ g ∈ Lo lo, ∀ x, ∑ y, ‖W g x y‖ ^ 2 ≤ ρ x) {Ψ : X → _} (k : ∀ x, Cl (Ψ x))
    (pu : ∀ x, Pu lo (Ψ x)) (hi : ∀ x S, Ψ x S ≠ 0 → ∀ a ∉ S, a.2 ∈ Lo lo) : ‖top (exp (∑ g ∈ Lo lo, qq c W g) * PL Ψ)‖ ≤ ∏ x, √(NW (fun a => if a.1 = c then ρ x else 1) (Ψ x)) := by
  obtain ⟨s, l, s1, -, -, e⟩ := conv c W (Lo lo)
  --> s : Finset (Bool × T × Fin 2) → ℂ;  l : List (T × Fin 2)
  --> s1 : ∀ (T : Finset (Bool × T × Fin 2)), ‖s T‖ = 1
  --> e : ∀ (Ψ : X → Finset (Bool × T × Fin 2) → ℂ), ∀ Y ∈ Gr fun i => i.2.1 = c → i.2.2 ∉ Lo lo, top (Y * exp (∑ g ∈ Lo lo, qq c W g) * PL Ψ) = top (Y * Pd fun x => (List.map (fun g => cr (x, c, g)) l).prod * (La (et c W (Lo lo) x)) fun T_1 => s T_1 * Ψ x (symmDiff T_1 ({c} ×ˢ Lo lo)))
  rw [← one_mul (exp _), e _ _ (one_mem _), one_mul]; clear e
  --> ⊢ ‖top (Pd fun x => (List.map (fun g => cr (x, c, g)) l).prod * (La (et c W (Lo lo) x)) fun T_1 => s T_1 * Ψ x (symmDiff T_1 ({c} ×ˢ Lo lo)))‖ ≤ …
  grw [norm_top, Pd_norm]
  --> ⊢ ∏ x, ‖…‖ ≤ …
  refine prod_le_prod (by simp) fun x _ => (norm_mul_le_of_le ?_ (Real.le_sqrt_of_sq_le ?_)).trans_eq (one_mul _)
  --> x : X;  x✝ : x ∈ univ  ⊢ ‖(List.map (fun g => cr (x, c, g)) l).prod‖ ≤ 1
  · induction l with simp
    --> a : T × Fin 2;  ih : ‖(List.map (fun g => cr (x, c, g)) l).prod‖ ≤ 1
    --> ⊢ ‖cr (x, c, a) * (List.map (fun g => cr (x, c, g)) l).prod‖ ≤ 1
    | cons a l ih => simpa using norm_mul_le_of_le (norm_cr _) ih
  --> x : X;  x✝ : x ∈ univ  ⊢ ‖…‖ ^ 2 ≤ NW … (Ψ x)
  have C := car_Cr (v := etv c W (Lo lo) x) (n := fun a => if a.1 = c ∧ a.2 ∈ Lo lo then ∑ y, ‖W a.2 x y‖ ^ 2 else 1) (fun _ => by positivity) fun ⟨a, g⟩ ⟨b, h⟩ => by
    --> x✝¹ x✝ : Bool × T × Fin 2;  a : Bool;  g : T × Fin 2;  b : Bool;  h : T × Fin 2
    --> ⊢ star (etv c W (Lo lo) x (a, g)) ⬝ᵥ etv c W (Lo lo) x (b, h) = if (a, g) = (b, h) then ↑(if (a, g).1 = c ∧ (a, g).2 ∈ Lo lo then ∑ y, ‖W (a, g).2 x y‖ ^ 2 else 1) else 0
    clear * - w0; unfold etv
    --> ⊢ (star (if (a, g).1 = c ∧ (a, g).2 ∈ Lo lo then ∑ y, W (a, g).2 x y • Pi.single (y, !c, (a, g).2) 1 else Pi.single (x, a, g) 1) ⬝ᵥ if (b, h).1 = c ∧ (b, h).2 ∈ Lo lo then ∑ y, W (b, h).2 x y • Pi.single (y, !c, (b, h).2) 1 else Pi.single (x, b, h) 1) = …
    rcases eq_or_ne g h with rfl | e <;> split_ifs <;> simp [sum_dotProduct, dotProduct_sum, Pi.single_apply, ite_and, Complex.conj_mul', apply_ite (starRingEnd ℂ), w0] <;> aesop (add simp Complex.mul_conj')
  --> C : CAR (fun a => toEuclideanCLM (Cr (etv c W (Lo lo) x a))) fun a => if a.1 = c ∧ a.2 ∈ Lo lo then ∑ y, ‖W a.2 x y‖ ^ 2 else 1
  refine le_of_eq_of_le ?_ ((C.wedge (Ψ := fun S => s S * Ψ x (symmDiff S ({c} ×ˢ Lo lo))) (u := ⟨fun i => ((e4 c i).1, lo (e4 c i).2, 0), fun i j e => (fc_dec c).1.1 (by simpa [Prod.ext_iff] using e)⟩) ?_).trans ?_)
  --> ⊢ … = ‖(La fun a => toEuclideanCLM (Cr (etv c W (Lo lo) x a))) fun S => s S * Ψ x (symmDiff S ({c} ×ˢ Lo lo))‖ ^ 2
  · rw [et_eq, cstar_norm_def]; /-> ⊢ ‖toEuclideanCLM ((La fun a => Cr (etv c W (Lo lo) x a)) …)‖ ^ 2 = … -/ simp [La_eq, mon, map_list_prod, Function.comp_def]
  --> ⊢ Nice { toFun := fun i => ((e4 c i).1, lo (e4 c i).2, 0), inj' := ⋯ } fun x_1 => s x_1 * Ψ x (symmDiff x_1 ({c} ×ˢ Lo lo)) ≠ 0
  · obtain ⟨k, h⟩ := k x
    --> k : ℤ × ℤ × ZMod 2;  h : ∀ (S : Finset (Al T)), Ψ x S ≠ 0 → cls Sᶜ = k
    let u (σ : Fin 2) (i) : Al T := ((e4 c i).1, lo (e4 c i).2, σ)
    obtain ⟨bi, D⟩ := fc_dec c
    --> bi : Function.Bijective (e4 c)
    --> D : ∀ (t : Finset (Fin 4)), (fc c 0 t).2 = 0 ∧ (fc c 1 t).1 = 0 ∧ (∀ (s : Finset (Fin 4)), (fc c 0 s).1 = (fc c 0 t).1 → #s = #t) ∧ ∀ (p q : Fin 4), p ≠ q → ∀ (i : Fin 4), (∀ (s : Finset (Fin 4)), (fc c 1 s).2 = (fc c 1 t).2 ∧ ((p ∈ s ↔ q ∈ s) ↔ (p ∈ t ↔ q ∈ t)) → (i ∈ s ↔ i ∈ t)) ∨ ∃ j, ∀ (s : Finset (Fin 4)), (fc c 1 s).2 = (fc c 1 t).2 ∧ ((p ∈ s ↔ q ∈ s) ↔ (p ∈ t ↔ q ∈ t)) → (j ∈ s ↔ i ∉ s)
    have ui {σ τ i j} : u σ i = u τ j ↔ σ = τ ∧ i = j := by simp [u, ← bi.1.eq_iff, Prod.ext_iff]; /-> ⊢ (e4 c i).1 = (e4 c j).1 ∧ (e4 c i).2 = (e4 c j).2 ∧ σ = τ ↔ σ = τ ∧ (e4 c i).1 = (e4 c j).1 ∧ (e4 c i).2 = (e4 c j).2 -/ tauto
    have lw (a : Al T) (m : a.2 ∈ Lo lo) : ∃ σ i, u σ i = a := by
      simp only [Lo, mem_product, mem_map] at m; obtain ⟨j, -, e⟩ := m.1; obtain ⟨i, f⟩ := bi.2 (a.1, j); /-> m : (∃ a_1 ∈ univ, lo a_1 = a.2.1) ∧ a.2.2 ∈ univ;  j : Fin 2;  e : lo j = a.2.1;  i : Fin 4;  f : e4 c i = (a.1, j) -/ exact ⟨a.2.2, i, by simp [u, e, f]⟩
    have q (S) (z : s S * Ψ x (symmDiff S ({c} ×ˢ Lo lo)) ≠ 0) : (∀ a ∉ S, a.2 ∈ Lo lo) ∧ (fc c 0 {i | u 0 i ∈ S}).1 = k.1 ∧ (fc c 1 {i | u 1 i ∈ S}).2 = k.2 := by
      have z := right_ne_zero_of_mul z
      --> z : Ψ x (symmDiff S ({c} ×ˢ Lo lo)) ≠ 0
      refine ⟨fun a => by have := hi x _ z a; simp only [mem_symmDiff, mem_product] at this; clear * - this; tauto, ?_⟩
      --> ⊢ (fc c 0 {i | u 0 i ∈ S}).1 = k.1 ∧ (fc c 1 {i | u 1 i ∈ S}).2 = k.2
      suffices ∑ σ, fc c σ {i | u σ i ∈ S} = k by simp [← this, (D _).1, (D _).2.1]
      rw [← h _ z, cls, ← Fintype.sum_ite_mem _ᶜ]; simp only [fc, ← Fintype.sum_prod_type']
      --> ⊢ (∑ x, if x.2 ∈ {i | u x.1 i ∈ S} ↔ (e4 c x.2).1 = c then cl (e4 c x.2).1 x.1 else 0) = ∑ i, if i ∈ (symmDiff S ({c} ×ˢ Lo lo))ᶜ then cl i.1 i.2.2 else 0
      refine Fintype.sum_of_injective (fun p => u p.1 p.2) (fun _ _ e => Prod.ext_iff.2 (ui.1 e)) _ _ (fun a m => if_neg fun n => m (Prod.exists.2 (lw _ (hi x _ z a (mem_compl.1 n))))) fun p => if_congr ?_ rfl rfl
      --> p : Fin 2 × Fin 4
      --> ⊢ (p.2 ∈ {i | u p.1 i ∈ S} ↔ (e4 c p.2).1 = c) ↔ u p.1 p.2 ∈ (symmDiff S ({c} ×ˢ Lo lo))ᶜ
      simp [mem_symmDiff, u, Lo, -singleton_product] <;> (clear * -; tauto)
    by_cases! z : ∀ S, s S * Ψ x (symmDiff S ({c} ×ˢ Lo lo)) = 0; /-> z : ∀ (S : Finset (Bool × T × Fin 2)), s S * Ψ x (symmDiff S ({c} ×ˢ Lo lo)) = 0 -/ exact ⟨⟨0, fun S n => (n (z S)).elim⟩, fun _ _ => .inl fun S _ n => (n (z S)).elim⟩
    --> z : ∃ S, s S * Ψ x (symmDiff S ({c} ×ˢ Lo lo)) ≠ 0
    obtain ⟨S, z⟩ := z
    --> S : Finset (Bool × T × Fin 2);  z : s S * Ψ x (symmDiff S ({c} ×ˢ Lo lo)) ≠ 0
    obtain ⟨-, -, d1, d2⟩ := D {i | u 0 i ∈ S}
    --> d1 : ∀ (s : Finset (Fin 4)), (fc c 0 s).1 = (fc c 0 {i | u 0 i ∈ S}).1 → #s = #{i | u 0 i ∈ S}
    --> d2 : ∀ (p q : Fin 4), p ≠ q → ∀ (i : Fin 4), (∀ (s : Finset (Fin 4)), (fc c 1 s).2 = (fc c 1 {i | u 0 i ∈ S}).2 ∧ ((p ∈ s ↔ q ∈ s) ↔ (p ∈ {i | u 0 i ∈ S} ↔ q ∈ {i | u 0 i ∈ S})) → (i ∈ s ↔ i ∈ {i | u 0 i ∈ S})) ∨ ∃ j, ∀ (s : Finset (Fin 4)), (fc c 1 s).2 = (fc c 1 {i | u 0 i ∈ S}).2 ∧ ((p ∈ s ↔ q ∈ s) ↔ (p ∈ {i | u 0 i ∈ S} ↔ q ∈ {i | u 0 i ∈ S})) → (j ∈ s ↔ i ∉ s)
    refine ⟨⟨_, fun R r => d1 _ ((q R r).2.1.trans (q S z).2.1.symm)⟩, fun a n => ?_⟩
    --> a : Bool × T × Fin 2
    --> n : ∀ (i : Fin 4), { toFun := fun i => ((e4 c i).1, lo (e4 c i).2, 0), inj' := ⋯ } i ≠ a
    --> ⊢ (∀ (T_1 S : Finset (Bool × T × Fin 2)), (fun x_1 => …) T_1 → (fun x_1 => s x_1 * Ψ x (symmDiff x_1 ({c} ×ˢ Lo lo)) ≠ 0) S → a ∈ T_1 → a ∈ S) ∨ ∃ b, (∀ (i : Fin 4), { toFun := fun i => ((e4 c i).1, lo (e4 c i).2, 0), inj' := ⋯ } i ≠ b) ∧ ∀ (T_1 : Finset (Bool × T × Fin 2)), (fun x_1 => s x_1 * Ψ x (symmDiff x_1 ({c} ×ˢ Lo lo)) ≠ 0) T_1 → (b ∈ T_1 ↔ a ∉ T_1)
    by_cases m : a.2 ∈ Lo lo; swap; /-> m : a.2 ∉ Lo lo -/ exact .inl fun _ R _ r _ => not_imp_comm.1 ((q R r).1 a) m
    --> m : a.2 ∈ Lo lo
    obtain ⟨σ, i, rfl⟩ := lw a m
    --> σ : Fin 2;  i : Fin 4
    --> n : ∀ (i_1 : Fin 4), { toFun := fun i => ((e4 c i).1, lo (e4 c i).2, 0), inj' := ⋯ } i_1 ≠ u σ i
    --> m : (u σ i).2 ∈ Lo lo
    --> ⊢ (∀ (T_1 S : Finset (Bool × T × Fin 2)), … → … → u σ i ∈ T_1 → u σ i ∈ S) ∨ ∃ b, … ∧ ∀ (T_1 : Finset (Bool × T × Fin 2)), … → (b ∈ T_1 ↔ u σ i ∉ T_1)
    obtain rfl : σ = 1 := by fin_cases σ; /-> n : ∀ (i_1 : Fin 4), … ≠ u ((fun i => i) ⟨0, ⋯⟩) i;  m : (u ((fun i => i) ⟨0, ⋯⟩) i).2 ∈ Lo lo  ⊢ (fun i => i) ⟨0, ⋯⟩ = 1 -/ exacts [(n i rfl).elim, rfl]
    --> ⊢ (∀ (T_1 S : Finset (Bool × T × Fin 2)), … → … → u 1 i ∈ T_1 → u 1 i ∈ S) ∨ ∃ b, … ∧ ∀ (T_1 : Finset (Bool × T × Fin 2)), … → (b ∈ T_1 ↔ u 1 i ∉ T_1)
    obtain ⟨j, b, pu⟩ := pu x
    --> j : Fin 3;  b : Fin 2;  pu : ∀ (S : Finset (Al T)), Ψ x S ≠ 0 → pty lo j S = b
    choose v e using fun i => bi.2 (e4 true i)
    --> v : Fin 4 → Fin 4;  e : ∀ (i : Fin 4), e4 c (v i) = e4 true i
    have f (R r) := And.intro ((q R r).2.2.trans (q S z).2.2.symm) (b := (v 0 ∈ ({i | u 1 i ∈ R} : Finset _) ↔ v j.succ ∈ ({i | u 1 i ∈ R} : Finset _)) ↔ (v 0 ∈ ({i | u 1 i ∈ S} : Finset _) ↔ v j.succ ∈ ({i | u 1 i ∈ S} : Finset _))) (by
      --> R : Finset (Bool × T × Fin 2);  r : s R * Ψ x (symmDiff R ({c} ×ˢ Lo lo)) ≠ 0
      --> ⊢ (v 0 ∈ {i | u 1 i ∈ R} ↔ v j.succ ∈ {i | u 1 i ∈ R}) ↔ (v 0 ∈ {i | u 1 i ∈ S} ↔ v j.succ ∈ {i | u 1 i ∈ S})
      have := (pu _ (right_ne_zero_of_mul r)).trans (pu _ (right_ne_zero_of_mul z)).symm
      --> this : pty lo j (symmDiff R ({c} ×ˢ Lo lo)) = pty lo j (symmDiff S ({c} ×ˢ Lo lo))
      simp only [pty, mem_symmDiff, mem_filter_univ, u, e, ← dn.eq_1] at this ⊢; generalize {c} ×ˢ Lo lo = U at this; clear * - this; /-> U : Finset (Bool × T × Fin 2);  this : (if dn lo 0 ∈ R ∧ dn lo 0 ∉ U ∨ dn lo 0 ∈ U ∧ dn lo 0 ∉ R ↔ dn lo j.succ ∈ R ∧ dn lo j.succ ∉ U ∨ dn lo j.succ ∈ U ∧ dn lo j.succ ∉ R then 0 else 1) = if dn lo 0 ∈ S ∧ dn lo 0 ∉ U ∨ dn lo 0 ∈ U ∧ dn lo 0 ∉ S ↔ dn lo j.succ ∈ S ∧ dn lo j.succ ∉ U ∨ dn lo j.succ ∈ U ∧ dn lo j.succ ∉ S then 0 else 1  ⊢ (dn lo 0 ∈ R ↔ dn lo j.succ ∈ R) ↔ (dn lo 0 ∈ S ↔ dn lo j.succ ∈ S) -/ grind)
    --> f : ∀ (R : Finset (Bool × T × Fin 2)), s R * Ψ x (symmDiff R ({c} ×ˢ Lo lo)) ≠ 0 → (fc c 1 {i | u 1 i ∈ R}).2 = (fc c 1 {i | u 1 i ∈ S}).2 ∧ ((v 0 ∈ {i | u 1 i ∈ R} ↔ v j.succ ∈ {i | u 1 i ∈ R}) ↔ (v 0 ∈ {i | u 1 i ∈ S} ↔ v j.succ ∈ {i | u 1 i ∈ S}))
    rcases (D {i | u 1 i ∈ S}).2.2.2 (v 0) (v j.succ) (fun k => j.succ_ne_zero ((fc_dec true).1.1 (by rw [← e, ← e, k]))) i with d | ⟨j, d⟩
    --> d : ∀ (s : Finset (Fin 4)), (fc c 1 s).2 = (fc c 1 {i | u 1 i ∈ S}).2 ∧ ((v 0 ∈ s ↔ v j.succ ∈ s) ↔ (v 0 ∈ {i | u 1 i ∈ S} ↔ v j.succ ∈ {i | u 1 i ∈ S})) → (i ∈ s ↔ i ∈ {i | u 1 i ∈ S})
    · exact .inl fun R Q r q => by simpa using ((d _ (f R r)).trans (d _ (f Q q)).symm).1
    --> pu : ∀ (S : Finset (Al T)), Ψ x S ≠ 0 → pty lo j✝ S = b
    --> f : ∀ (R : Finset (Bool × T × Fin 2)), … → … ∧ ((v 0 ∈ {i | u 1 i ∈ R} ↔ v j✝.succ ∈ {i | u 1 i ∈ R}) ↔ (v 0 ∈ {i | u 1 i ∈ S} ↔ v j✝.succ ∈ {i | u 1 i ∈ S}))
    --> j : Fin 4
    --> d : ∀ (s : Finset (Fin 4)), (fc c 1 s).2 = (fc c 1 {i | u 1 i ∈ S}).2 ∧ ((v 0 ∈ s ↔ v j✝.succ ∈ s) ↔ (v 0 ∈ {i | u 1 i ∈ S} ↔ v j✝.succ ∈ {i | u 1 i ∈ S})) → (j ∈ s ↔ i ∉ s)
    · exact .inr ⟨u 1 j, fun _ e => zero_ne_one (ui.1 e).1, fun R r => by simpa using d _ (f R r)⟩
  --> ⊢ (NN (fun x_1 => ∏ a ∈ x_1, if a.1 = c ∧ a.2 ∈ Lo lo then ∑ y, ‖W a.2 x y‖ ^ 2 else 1) fun S => s S * Ψ x (symmDiff S ({c} ×ˢ Lo lo))) ≤ …
  rw [NN, sum_tog ({c} ×ˢ Lo lo)]; sumle S
  --> S : Finset (Bool × T × Fin 2);  x✝ : S ∈ univ
  --> ⊢ (∏ a ∈ symmDiff S ({c} ×ˢ Lo lo), …) * ‖s (symmDiff S ({c} ×ˢ Lo lo)) * Ψ x (symmDiff (symmDiff S ({c} ×ˢ Lo lo)) ({c} ×ˢ Lo lo))‖ ^ 2 ≤ (fun S => ∏ a ∈ Sᶜ, … a) S * ‖Ψ x S‖ ^ 2
  simp only [symmDiff_symmDiff_cancel_right, norm_mul, s1, one_mul]
  --> ⊢ … * ‖Ψ x S‖ ^ 2 ≤ (∏ x_1 ∈ Sᶜ, if x_1.1 = c then ρ x else 1) * ‖Ψ x S‖ ^ 2
  by_cases z : Ψ x S = 0; /-> z : Ψ x S = 0 -/ simp [z]
  --> z : ¬Ψ x S = 0
  rw [← Fintype.prod_ite_mem, ← Fintype.prod_ite_mem Sᶜ]
  --> ⊢ (∏ i, if i ∈ symmDiff S ({c} ×ˢ Lo lo) then if i.1 = c ∧ i.2 ∈ Lo lo then ∑ y, ‖W i.2 x y‖ ^ 2 else 1 else 1) * ‖Ψ x S‖ ^ 2 ≤ (∏ i, if i ∈ Sᶜ then if i.1 = c then ρ x else 1 else 1) * ‖Ψ x S‖ ^ 2
  refine mul_le_mul_of_nonneg_right (prod_le_prod (fun _ _ => by positivity) fun a _ => ?_) (sq_nonneg _)
  --> a : Bool × T × Fin 2;  x✝ : a ∈ univ
  --> ⊢ (if a ∈ symmDiff S ({c} ×ˢ Lo lo) then if a.1 = c ∧ a.2 ∈ Lo lo then ∑ y, ‖W a.2 x y‖ ^ 2 else 1 else 1) ≤ if a ∈ Sᶜ then if a.1 = c then ρ x else 1 else 1
  have := hi x S z a; have t := (w1 a.2 · x); simp only [mem_symmDiff, mem_product, mem_compl, mem_singleton]; clear * - this t; /-> this : a ∉ S → a.2 ∈ Lo lo;  t : a.2 ∈ Lo lo → ∑ y, ‖W a.2 x y‖ ^ 2 ≤ ρ x  ⊢ (if a ∈ S ∧ ¬(a.1 = c ∧ a.2 ∈ Lo lo) ∨ (a.1 = c ∧ a.2 ∈ Lo lo) ∧ a ∉ S then … else 1) ≤ if a ∉ S then if a.1 = c then ρ x else 1 else 1 -/ grind
variable {W : T × Fin 2 → X → X → ℂ} {ρ : X → ℝ} (w0 : ∀ g x, W g x x = 0) (ws : ∀ g x y, W g x y = W g y x) (r0 : ∀ x, 0 < ρ x)
  (w1 : ∀ g ∈ Lo lo, ∀ x, ∑ y, ‖W g x y‖ ^ 2 ≤ ρ x ^ 2)
include w0 ws r0 w1
lemma base0 {Ψ : X → _} (k : ∀ x, Cl (Ψ x)) (pu : ∀ x, Pu lo (Ψ x)) : ‖top (exp (∑ g ∈ Lo lo, qq true W g) * PL Ψ)‖ ≤ ∏ x, √(NW (fun a => if a.2 ∈ Lo lo then ρ x else 0) (Ψ x)) := by
  have p (x) (a : Al T) : 0 ≤ if a.2 ∈ Lo lo then ρ x else 0 := by have := r0 x; /-> this : 0 < ρ x -/ positivity
  rw [drop_step {a | a.2 ∉ Lo lo} Ψ (exp_Ev (sum_mem fun g m => by rw [qq]; exact sum_mem fun _ _ => pw_mem (by simpa) (by simp [m]))).1]
  --> ⊢ ‖top (exp (∑ c ∈ Lo lo, qq true W c) * PL fun x T_1 => if {a | a.2 ∉ Lo lo} ⊆ T_1 then Ψ x T_1 else 0)‖ ≤ …
  choose k h using k
  --> k : X → ℤ × ℤ × ZMod 2;  h : ∀ (x : X) (S : Finset (Al T)), Ψ x S ≠ 0 → cls Sᶜ = k x
  have S (c W w0 w1) := side lo c (W := W) (ρ := (ρ · ^ 2)) w0 w1 (Ψ := fun x S => if ({a | a.2 ∉ Lo lo} : Finset _) ⊆ S then Ψ x S else 0)
    (fun x => ⟨k x, fun S z => h x S (ite_ne_right_iff.1 z).2⟩) (fun x => (pu x).imp fun _ => .imp fun _ h S z => h S (ite_ne_right_iff.1 z).2) fun x S z a => not_imp_comm.1 fun m => (ite_ne_right_iff.1 z).1 (by simpa)
  --> S : ∀ (c : Bool) (W : T × Fin 2 → X → X → ℂ), (∀ (g : T × Fin 2) (x : X), W g x x = 0) → (∀ g ∈ Lo lo, ∀ (x : X), ∑ y, ‖W g x y‖ ^ 2 ≤ ρ x ^ 2) → ‖top (exp (∑ g ∈ Lo lo, qq c W g) * PL fun x S => if {a | a.2 ∉ Lo lo} ⊆ S then Ψ x S else 0)‖ ≤ ∏ x, √(NW (fun a => if a.1 = c then ρ x ^ 2 else 1) fun S => if {a | a.2 ∉ Lo lo} ⊆ S then Ψ x S else 0)
  have a := S true W w0 w1; have b := S false (-W) (by simp [w0]) (by simpa using w1)
  --> a : ‖top (exp (∑ g ∈ Lo lo, qq true W g) * PL fun x S => if {a | a.2 ∉ Lo lo} ⊆ S then Ψ x S else 0)‖ ≤ ∏ x, √(NW (fun a => if a.1 = true then ρ x ^ 2 else 1) fun S => if {a | a.2 ∉ Lo lo} ⊆ S then Ψ x S else 0)
  --> b : ‖top (exp (∑ g ∈ Lo lo, qq false (-W) g) * PL fun x S => if {a | a.2 ∉ Lo lo} ⊆ S then Ψ x S else 0)‖ ≤ ∏ x, √(NW (fun a => if a.1 = false then ρ x ^ 2 else 1) fun S => if {a | a.2 ∉ Lo lo} ⊆ S then Ψ x S else 0)
  have e (g) : qq false (-W) g = qq true W g := by
    simp only [qq, wrow, mul_sum]; rw [sum_comm]; sumc x; sumc y; /-> x : X;  x✝¹ : x ∈ univ;  y : X;  x✝ : y ∈ univ  ⊢ cr (y, false, g) * (-W) g y x • cr (x, !false, g) = cr (x, true, g) * W g x y • cr (y, !true, g) -/ simp [ws g x y, cr_cr (x, true, g)]
  simp only [e] at b
  --> b : ‖top (exp (∑ x ∈ Lo lo, qq true W x) * …)‖ ≤ …
  refine le_of_sq_le_sq ((sq _).trans_le ((mul_le_mul a b (by simp) (by positivity)).trans_eq ?_)) (by positivity)
  --> ⊢ (∏ x, √(NW (fun a => if a.1 = true then ρ x ^ 2 else 1) fun S => if {a | a.2 ∉ Lo lo} ⊆ S then Ψ x S else 0)) * ∏ x, √(NW (fun a => if a.1 = false then ρ x ^ 2 else 1) fun S => if {a | a.2 ∉ Lo lo} ⊆ S then Ψ x S else 0) = (∏ x, …) ^ 2
  rw [← prod_mul_distrib, ← prod_pow]; refine prod_congr rfl fun x _ => ?_
  --> x : X;  x✝ : x ∈ univ
  --> ⊢ √(NW (fun a => if a.1 = true then ρ x ^ 2 else 1) fun S => if {a | a.2 ∉ Lo lo} ⊆ S then Ψ x S else 0) * √(NW (fun a => if a.1 = false then ρ x ^ 2 else 1) fun S => if {a | a.2 ∉ Lo lo} ⊆ S then Ψ x S else 0) = √(NW (fun a => if a.2 ∈ Lo lo then ρ x else 0) (Ψ x)) ^ 2
  have r := r0 x
  --> r : 0 < ρ x
  have f (c : Bool) : NW (fun a => if a.1 = c then ρ x ^ 2 else 1) (fun S => if ({a | a.2 ∉ Lo lo} : Finset _) ⊆ S then Ψ x S else 0) =
      (ρ x ^ (k x).1 * ρ x ^ (k x).2.1) ^ (if c then 1 else -1 : ℤ) * NW (fun a => if a.2 ∈ Lo lo then ρ x else 0) (Ψ x) := by
    simp only [NW, NN, mul_sum]; sumc S; clear * - r h
    --> S : Finset (Al T)
    --> ⊢ (∏ x_1 ∈ Sᶜ, if x_1.1 = c then ρ x ^ 2 else 1) * ‖…‖ ^ 2 = … * ((∏ x_1 ∈ Sᶜ, if x_1.2 ∈ Lo lo then ρ x else 0) * ‖Ψ x S‖ ^ 2)
    by_cases z : Ψ x S = 0; simp [z]
    --> z : ¬Ψ x S = 0
    by_cases m : ({a | a.2 ∉ Lo lo} : Finset _) ⊆ S
    --> m : {a | a.2 ∉ Lo lo} ⊆ S
    · rw [if_pos m, ← h x S z, ← chg fun _ => r.ne', ← prod_zpow, ← mul_assoc, ← prod_mul_distrib]; congr 1
      --> ⊢ … = ∏ x_1 ∈ Sᶜ, ((if x_1.1 = true then ρ x else (ρ x)⁻¹) ^ if c = true then 1 else -1) * if x_1.2 ∈ Lo lo then ρ x else 0
      refine prod_congr rfl fun a n => ?_
      --> a : Al T;  n : a ∈ Sᶜ
      --> ⊢ (if a.1 = c then ρ x ^ 2 else 1) = ((if a.1 = true then ρ x else (ρ x)⁻¹) ^ if c = true then 1 else -1) * if a.2 ∈ Lo lo then ρ x else 0
      rw [if_pos (c := a.2 ∈ _) (not_imp_comm.1 (fun o => m (by simpa)) (mem_compl.1 n))]; /-> ⊢ (if a.1 = c then ρ x ^ 2 else 1) = ((if a.1 = true then ρ x else (ρ x)⁻¹) ^ if c = true then 1 else -1) * ρ x -/ cases c <;> cases a.1 <;> simp [sq, r.ne']
    --> m : ¬{a | a.2 ∉ Lo lo} ⊆ S
    obtain ⟨a, n, o⟩ := not_subset.1 m
    --> a : Al T;  n : a ∈ {a | a.2 ∉ Lo lo};  o : a ∉ S
    rw [if_neg m, eq_comm, prod_eq_zero (mem_compl.2 o) (if_neg (mem_filter.1 n).2)]; /-> ⊢ … * (0 * ‖Ψ x S‖ ^ 2) = (∏ x_1 ∈ Sᶜ, if x_1.1 = c then ρ x ^ 2 else 1) * ‖0‖ ^ 2 -/ simp
  --> f : ∀ (c : Bool), (NW (fun a => if a.1 = c then ρ x ^ 2 else 1) fun S => if {a | a.2 ∉ Lo lo} ⊆ S then Ψ x S else 0) = ((ρ x ^ (k x).1 * ρ x ^ (k x).2.1) ^ if c = true then 1 else -1) * NW (fun a => if a.2 ∈ Lo lo then ρ x else 0) (Ψ x)
  rw [f, f, ← Real.sqrt_mul (mul_nonneg (by positivity) (NW_nn (p x) _)), sq, ← Real.sqrt_mul (NW_nn (p x) _)]; congr 1; simp; /-> ⊢ ρ x ^ (k x).1 * ρ x ^ (k x).2.1 * NW … (Ψ x) * ((ρ x ^ (k x).2.1)⁻¹ * (ρ x ^ (k x).1)⁻¹ * NW (fun a => if a.2 ∈ Lo lo then ρ x else 0) (Ψ x)) = NW (fun a => if a.2 ∈ Lo lo then ρ x else 0) (Ψ x) * NW (fun a => if a.2 ∈ Lo lo then ρ x else 0) (Ψ x) -/ field_simp
lemma Bd.base : Bd lo (∑ g ∈ Lo lo, qq true W g) fun i => if i.2.2 ∈ Lo lo then ρ i.1 else 0 := by
  have p (x) (a : Al T) : 0 ≤ if a.2 ∈ Lo lo then ρ x else 0 := ite_nonneg (r0 x).le le_rfl
  refine ⟨fun _ => p .., fun Ψ Φ k A => ?_⟩
  --> Ψ : X → Finset (Bool × T × Fin 2) → ℂ;  Φ : X → Finset (Al T) → ℂ;  k : ∀ (x : X), Cl (Ψ x)
  --> A : ∀ (x : X), Adm lo (Ψ x) (Φ x)
  --> ⊢ ‖top (exp (∑ g ∈ Lo lo, qq true W g) * PL Ψ)‖ ≤ ∏ x, √(NW (fun x_1 => (fun i => if i.2.2 ∈ Lo lo then ρ i.1 else 0) (x, x_1)) (Φ x))
  rw [drop_step {a | a.2 ∉ Lo lo} Ψ (exp_Ev (sum_mem fun g m => by rw [qq]; exact sum_mem fun _ _ => pw_mem (by simpa) (by simp [m]))).1]
  --> ⊢ ‖top (exp (∑ c ∈ Lo lo, qq true W c) * PL fun x T_1 => if {a | a.2 ∉ Lo lo} ⊆ T_1 then Ψ x T_1 else 0)‖ ≤ …
  choose α a0 a1 A using (A · univ)
  --> α : X → Fin 3 × Fin 2 → ℝ;  a0 : ∀ (x : X) (c : Fin 3 × Fin 2), 0 ≤ α x c
  --> a1 : ∀ (x : X), ∑ c, α x c ≤ 1
  --> A : ∀ (x : X) (S : Finset (Al T)), (∀ (a : Al T), a.2 ∉ Lo lo → (a ∈ S ↔ a ∈ univ)) → (fun S a => ‖Ψ x S‖ ^ 2 ≤ a * ‖Φ x S‖ ^ 2) S (∑ j, α x (j, pty lo j S))
  let a (x S) := ∑ j, α x (j, pty lo j S)
  let ψ (x S) := if ({a | a.2 ∉ Lo lo} : Finset _) ⊆ S then Ψ x S else 0
  have b (x S) : 0 ≤ a x S := sum_nonneg fun _ _ => a0 ..
  replace A (x S) : ‖ψ x S‖ ^ 2 ≤ a x S * ‖Φ x S‖ ^ 2 := by
    simp only [ψ]; split_ifs with m; exact A x S fun a n => iff_of_true (m (by simpa)) (by simp); /-> m : ¬{a | a.2 ∉ Lo lo} ⊆ S  ⊢ ‖0‖ ^ 2 ≤ a x S * ‖Φ x S‖ ^ 2 -/ simp [mul_nonneg, b]
  let χ (x) (c : _ × _) (S) := if pty lo c.1 S = c.2 then ψ x S / a x S else 0
  have : ψ = fun x => ∑ c, (α x c : ℂ) • χ x c := by
    ext x S; simp [χ, Fintype.sum_prod_type, -Fin.sum_univ_two, ← sum_mul]
    --> x : X;  S : Finset (Bool × T × Fin 2)  ⊢ ψ x S = (∑ i, ↑(α x (i, pty lo i S))) * (ψ x S / ↑(a x S))
    rw [← Complex.ofReal_sum, mul_div_cancel_of_imp' fun z => by simpa [show a x S = 0 from Complex.ofReal_eq_zero.1 z] using A x S]
  change ‖top (_ * PL ψ)‖ ≤ _
  --> ⊢ ‖top (exp (∑ c ∈ Lo lo, qq true W c) * PL ψ)‖ ≤ …
  simp only [this, PL.map_sum, PL.map_smul_univ, mul_sum, map_sum]
  --> ⊢ ‖∑ x, top (exp (∑ c ∈ Lo lo, qq true W c) * (∏ i, ↑(α i (x i))) • PL fun i => χ i (x i))‖ ≤ ∏ x, √(NW (fun x_1 => if x_1.2 ∈ Lo lo then ρ x else 0) (Φ x))
  trans ∏ x, ∑ c, √(α x c) * √(α x c * NW (fun a => if a.2 ∈ Lo lo then ρ x else 0) (χ x c))
  --> ⊢ … ≤ ∏ x, ∑ c, √(α x c) * √(α x c * NW (fun a => if a.2 ∈ Lo lo then ρ x else 0) (χ x c))
  · rw [Fintype.prod_sum]; refine norm_sum_le_of_le _ fun c _ => ?_
    --> c : X → Fin 3 × Fin 2;  x✝ : c ∈ univ
    --> ⊢ ‖top (exp (∑ c ∈ Lo lo, qq true W c) * (∏ i, ↑(α i (c i))) • PL fun i => χ i (c i))‖ ≤ ∏ i, √(α i (c i)) * √(α i (c i) * NW (fun a => if a.2 ∈ Lo lo then ρ i else 0) (χ i (c i)))
    grw [mul_smul_comm, map_smul, norm_smul, base0 lo w0 ws r0 w1 (fun x => (k x).imp fun _ h S z => h S fun e => z (by simp [χ, ψ, e])) fun x => ⟨_, _, fun S z => (ite_ne_right_iff.1 z).1⟩]
    --> ⊢ ‖∏ i, ↑(α i (c i))‖ * ∏ x, √(NW (fun a => if a.2 ∈ Lo lo then ρ x else 0) fun S => if pty lo (c x).1 S = (c x).2 then ψ x S / ↑(a x S) else 0) ≤ …
    simp [a0, ← mul_assoc, abs_of_nonneg, prod_mul_distrib, χ]
  --> ⊢ ∏ x, ∑ c, √(α x c) * √(α x c * NW (fun a => if a.2 ∈ Lo lo then ρ x else 0) (χ x c)) ≤ …
  gcongr with x; clear_value ψ; clear this
  --> x : X;  a✝ : x ∈ univ
  --> ⊢ ∑ c, √(α x c) * √(α x c * NW (fun a => if a.2 ∈ Lo lo then ρ x else 0) (χ x c)) ≤ √(NW (fun x_1 => if x_1.2 ∈ Lo lo then ρ x else 0) (Φ x))
  grw [Real.sum_sqrt_mul_sqrt_le _ (a0 x) fun c => mul_nonneg (a0 x c) (NW_nn (p x) _), a1, Real.sqrt_one, one_mul]; gcongr
  --> ⊢ ∑ i, α x i * NW … (χ x i) ≤ NW … (Φ x)
  simp only [NW, NN, mul_sum]; rw [sum_comm]; sumle S; simp only [mul_left_comm (α ..), ← mul_sum]
  --> S : Finset (Al T);  x✝ : S ∈ univ
  --> ⊢ (∏ x_1 ∈ Sᶜ, if x_1.2 ∈ Lo lo then ρ x else 0) * ∑ i, α x i * ‖χ x i S‖ ^ 2 ≤ (∏ x_1 ∈ Sᶜ, if x_1.2 ∈ Lo lo then ρ x else 0) * ‖Φ x S‖ ^ 2
  refine mul_le_mul_of_nonneg_left ?_ (prod_nonneg fun _ _ => p ..)
  --> ⊢ ∑ i, α x i * ‖χ x i S‖ ^ 2 ≤ ‖Φ x S‖ ^ 2
  trans a x S * ‖ψ x S / a x S‖ ^ 2; simp [χ, Fintype.sum_prod_type, -Fin.sum_univ_two, apply_ite norm, ← sum_mul]; /-> ⊢ (∑ i, α x (i, pty lo i S)) * (‖ψ x S‖ / |a x S|) ^ 2 ≤ a x S * (‖ψ x S‖ / |a x S|) ^ 2 -/ rfl
  --> ⊢ a x S * ‖ψ x S / ↑(a x S)‖ ^ 2 ≤ ‖Φ x S‖ ^ 2
  rcases (b x S).eq_or_lt' with z | z; /-> z : a x S = 0 -/ simp [z]
  --> z : 0 < a x S
  grw [norm_div, div_pow, A, Complex.norm_of_nonneg z.le]; field_simp; /-> ⊢ ‖Φ x S‖ ^ 2 ≤ ‖Φ x S‖ ^ 2 -/ rfl
lemma finner {d : X → T × Fin 2 → ℝ} (hd : ∀ x g, (if g ∈ Lo lo then ρ x else ∑ y, ‖W g x y‖) ≤ d x g) {Ψ Φ : X → _} (k : ∀ x, Cl (Ψ x)) (A : ∀ x, Adm lo (Ψ x) (Φ x)) :
    ‖top (exp (∑ g, qq true W g) * PL Ψ)‖ ≤ ∏ x, √(NW (d x ·.2) (Φ x)) := by
  have this (S : Finset ((T × Fin 2) × X × X)) (l : ∀ e ∈ S, e.1 ∉ Lo lo) : Bd lo (∑ g ∈ Lo lo, qq true W g + ∑ e ∈ S, W e.1 e.2.1 e.2.2 • (cr (e.2.1, true, e.1) * cr (e.2.2, false, e.1)))
      ((fun i => if i.2.2 ∈ Lo lo then ρ i.1 else 0) + ∑ e ∈ S, (Pi.single (e.2.1, true, e.1) ‖W e.1 e.2.1 e.2.2‖ + Pi.single (e.2.2, false, e.1) ‖W e.1 e.2.1 e.2.2‖)) := by
    induction S using Finset.induction with
    --> l : ∀ e ∈ ∅, e.1 ∉ Lo lo  ⊢ Bd lo (∑ g ∈ Lo lo, qq true W g + ∑ e ∈ ∅, …) (… + ∑ e ∈ ∅, …)
    | empty => simpa using Bd.base lo w0 ws r0 w1
    | insert e S m ih =>
      --> e : (T × Fin 2) × X × X;  m : e ∉ S
      --> ih : (∀ e ∈ S, e.1 ∉ Lo lo) → Bd lo (∑ g ∈ Lo lo, qq true W g + ∑ e ∈ S, W e.1 e.2.1 e.2.2 • (cr (e.2.1, true, e.1) * cr (e.2.2, false, e.1))) ((fun i => if i.2.2 ∈ Lo lo then ρ i.1 else 0) + ∑ e ∈ S, (Pi.single (e.2.1, true, e.1) ‖W e.1 e.2.1 e.2.2‖ + Pi.single (e.2.2, false, e.1) ‖W e.1 e.2.1 e.2.2‖))
      --> l : ∀ e_1 ∈ insert e S, e_1.1 ∉ Lo lo
      --> ⊢ Bd lo (∑ g ∈ Lo lo, qq true W g + ∑ e ∈ insert e S, …) (… + ∑ e ∈ insert e S, …)
      simp only [sum_insert m, add_comm _ (S.sum _), ← add_assoc _ (S.sum _)]; simp only [add_comm (S.sum _)]
      --> ⊢ Bd lo (∑ g ∈ Lo lo, qq true W g + ∑ e ∈ S, … + W e.1 e.2.1 e.2.2 • (cr (e.2.1, true, e.1) * cr (e.2.2, false, e.1))) (… + ∑ e ∈ S, … + (Pi.single (e.2.1, true, e.1) ‖W e.1 e.2.1 e.2.2‖ + Pi.single (e.2.2, false, e.1) ‖W e.1 e.2.1 e.2.2‖))
      rw [forall_mem_insert] at l; /-> l : e.1 ∉ Lo lo ∧ ∀ x ∈ S, x.1 ∉ Lo lo -/ exact (ih l.2).step lo (add_mem (sum_mem fun _ _ => qq_mem ..) (sum_mem fun _ _ => SMulMemClass.smul_mem _ (pair_mem trivial trivial))) _ (by simp +contextual [w0]) l.1 l.1
  obtain ⟨a, b⟩ := this ((Lo lo)ᶜ ×ˢ univ) (by simp +contextual)
  --> a : 0 ≤ (fun i => if i.2.2 ∈ Lo lo then ρ i.1 else 0) + ∑ e ∈ (Lo lo)ᶜ ×ˢ univ, (Pi.single (e.2.1, true, e.1) ‖W e.1 e.2.1 e.2.2‖ + Pi.single (e.2.2, false, e.1) ‖W e.1 e.2.1 e.2.2‖)
  refine le_of_eq_of_le ?_ ((b Ψ k A).trans ?_)
  --> ⊢ … = ‖top (exp (∑ g ∈ Lo lo, qq true W g + ∑ e ∈ (Lo lo)ᶜ ×ˢ univ, W e.1 e.2.1 e.2.2 • (cr (e.2.1, true, e.1) * cr (e.2.2, false, e.1))) * PL Ψ)‖
  · simp [← sum_add_sum_compl (Lo lo), sum_product, Fintype.sum_prod_type (α₁ := X), qq, wrow, mul_sum]
  --> ⊢ ∏ x, √(NW (fun x_1 => ((fun i => if i.2.2 ∈ Lo lo then ρ i.1 else 0) + ∑ e ∈ (Lo lo)ᶜ ×ˢ univ, (Pi.single (e.2.1, true, e.1) ‖W e.1 e.2.1 e.2.2‖ + Pi.single (e.2.2, false, e.1) ‖W e.1 e.2.1 e.2.2‖)) (x, x_1)) (Φ x)) ≤ …
  unfold NW NN; gcongr with x _ S
  --> x : X;  a✝¹ : x ∈ univ;  S : Finset (Al T);  a✝ : S ∈ univ
  --> ⊢ (fun S => ∏ a ∈ Sᶜ, … a) S ≤ (fun S => ∏ a ∈ Sᶜ, (fun x_1 => d x x_1.2) a) S
  refine prod_le_prod (fun _ _ => a _) fun ⟨c, g⟩ _ => le_of_eq_of_le ?_ (hd x g)
  --> x✝¹ : Al T;  c : Bool;  g : T × Fin 2;  x✝ : (c, g) ∈ Sᶜ
  --> ⊢ … (x, c, g) = if g ∈ Lo lo then ρ x else ∑ y, ‖W g x y‖
  rw [Pi.add_apply, Finset.sum_apply, sum_product_right]
  --> ⊢ (if (x, c, g).2.2 ∈ Lo lo then ρ (x, c, g).1 else 0) + ∑ y, ∑ x_1 ∈ (Lo lo)ᶜ, (Pi.single ((x_1, y).2.1, true, (x_1, y).1) ‖W (x_1, y).1 (x_1, y).2.1 (x_1, y).2.2‖ + Pi.single ((x_1, y).2.2, false, (x_1, y).1) ‖W (x_1, y).1 (x_1, y).2.1 (x_1, y).2.2‖) (x, c, g) = …
  by_cases m : g ∈ Lo lo <;> cases c <;> simp [Pi.single_apply, ite_and, m, Fintype.sum_prod_type, ws g _ x]
end
def Ker (L : (Fin 2 → Matrix T T ℂ) → Finset (Al T) → ℂ) := ∀ A B (d : Al T → ℝ), (∀ a, d a ≠ 0) →
  ∑ S, (∏ a ∈ S, d a : ℝ) * (L A S * conj (L B S)) = ∏ σ, (1 + diagonal (fun t => (d (false, t, σ) : ℂ)) * A σ * diagonal (fun t => (d (true, t, σ) : ℂ)) * (B σ)ᴴ).det
lemma Ker.chg {L} (h : Ker (T := T) L) {A S} (z : L A S ≠ 0) : (cls S).1 = 0 ∧ (cls S).2.1 = 0 := by
  have e (ρ : Fin 2 → ℝ) (r : ∀ σ, ρ σ ≠ 0) : ∑ S, ρ 0 ^ (cls S).1 * ρ 1 ^ (cls S).2.1 * ‖L A S‖ ^ 2 = ∑ S, ‖L A S‖ ^ 2 := by
    have := (h A A (fun a => if a.1 then ρ a.2.2 else (ρ a.2.2)⁻¹) (by simp [r])).trans (.trans (by simp [← smul_one_eq_diagonal, r, smul_smul, ← Complex.coe_smul]) (h A A 1 (by simp)).symm)
    --> this : ∑ S, ↑(∏ a ∈ S, if a.1 = true then ρ a.2.2 else (ρ a.2.2)⁻¹) * (L A S * (starRingEnd ℂ) (L A S)) = ∑ S, ↑(∏ a ∈ S, 1 a) * (L A S * (starRingEnd ℂ) (L A S))
    simp only [Hub.chg r, Complex.mul_conj', Pi.one_apply, prod_const_one] at this; norm_cast at this; /-> this : ∑ i, ρ 0 ^ (cls i).1 * ρ 1 ^ (cls i).2.1 * ‖L A i‖ ^ 2 = ∑ x, 1 * ‖L A x‖ ^ 2 -/ simpa using this
  have f (ρ : Fin 2 → ℝ) (r : ∀ σ, 0 < ρ σ) : ρ 0 ^ (cls S).1 * ρ 1 ^ (cls S).2.1 = 1 := by
    have := r 0; have := r 1
    --> this✝ : 0 < ρ 0;  this : 0 < ρ 1
    let g (S : Finset (Al T)) := ρ 0 ^ (cls S).1 * ρ 1 ^ (cls S).2.1
    have g0 (S) : 0 < g S := by positivity
    have : ∑ S, (g S - 1) ^ 2 / g S * ‖L A S‖ ^ 2 = 0 := by
      rw [← sub_eq_zero.2 congr($(e ρ fun σ => (r σ).ne') + $(e ρ⁻¹ fun σ => inv_ne_zero (r σ).ne'))]
      --> ⊢ … = ∑ S, ρ 0 ^ (cls S).1 * ρ 1 ^ (cls S).2.1 * ‖L A S‖ ^ 2 + ∑ S, ρ⁻¹ 0 ^ (cls S).1 * ρ⁻¹ 1 ^ (cls S).2.1 * ‖L A S‖ ^ 2 - (∑ S, ‖L A S‖ ^ 2 + ∑ S, ‖L A S‖ ^ 2)
      simp only [← sum_add_distrib, ← sum_sub_distrib, Pi.inv_apply, _root_.inv_zpow, g]; sumc; field_simp; /-> x✝ : x✝¹ ∈ univ  ⊢ (ρ 0 ^ (cls x✝¹).1 * ρ 1 ^ (cls x✝¹).2.1 - 1) ^ 2 * ‖L A x✝¹‖ ^ 2 = ‖L A x✝¹‖ ^ 2 * ((ρ 0 ^ (cls x✝¹).1) ^ 2 * (ρ 1 ^ (cls x✝¹).2.1) ^ 2 + 1 - ρ 0 ^ (cls x✝¹).1 * ρ 1 ^ (cls x✝¹).2.1 * (1 + 1)) -/ ring
    simpa [z, (g0 S).ne', sub_eq_zero] using (sum_eq_zero_iff_of_nonneg fun S _ => by positivity).1 this S (mem_univ _)
  simpa [zpow_eq_one_iff_right₀] using And.intro (f ![2, 1] (by simp)) (f ![1, 2] (by simp))
def NP {Ω : Type} [Fintype Ω] (L : Ω → Finset (Al T) → ℂ) (ν : Ω → ℝ) (ϖ : _ → ℝ) (d : T → ℝ) := ∑ S, ϖ S * ((∏ a ∈ S, d a.2.1) * ‖∑ s, ν s * L s S‖ ^ 2)
theorem wedge_finner (lo : Fin 2 ↪ T) {W : T → X → X → ℂ} {ρ : X → ℝ} (w0 : ∀ g x, W g x x = 0) (ws : ∀ g x y, W g x y = W g y x) (r0 : ∀ x, 0 < ρ x)
    (w1 : ∀ g ∈ univ.map lo, ∀ x, ∑ y, ‖W g x y‖ ^ 2 ≤ ρ x ^ 2) {d : X → T → ℝ} (hd : ∀ x g, (if g ∈ univ.map lo then ρ x else ∑ y, ‖W g x y‖) ≤ d x g)
    {Ω : Type} [Fintype Ω] (A : Ω → Fin 2 → Matrix T T ℂ) (ν : X → Ω → ℝ) {ϖ : X → _ → ℝ} (v0 : ∀ x S, 0 ≤ ϖ x S) (v1 : ∀ x, Ads lo fun S a => (cls S).2.1 = 0 → 1 ≤ a * ϖ x S) : ∃ L, Ker L ∧
    ‖∑ s : X → Ω, (∏ x, ν x (s x) : ℝ) * (1 + of fun i j : X × T × Fin 2 => blockDiagonal (A (s i.1)) i.2 j.2 * W j.2.1 i.1 j.1).det‖ ≤ ∏ x, √(NP (L ∘ A) (ν x) (ϖ x) (d x)) := by
  let r (α : Type) [Fintype α] : Ranked α := ⟨_, Fin.val_injective.comp (Fintype.equivFin α).injective⟩
  have := r (Al T); have := r (X × Al T); clear r
  --> this✝ : Ranked (Al T);  this : Ranked (X × Al T)
  obtain ⟨L, ε, e1, e2, e3⟩ := det_form fun g : T × Fin 2 => W g.1
  --> L : Matrix (T × Fin 2) (T × Fin 2) ℂ → Finset (Bool × T × Fin 2) → ℂ;  ε : ℂ;  e1 : ‖ε‖ = 1
  --> e2 : ∀ (A : X → Matrix (T × Fin 2) (T × Fin 2) ℂ), (1 + of fun i j => A i.1 i.2 j.2 * W j.2.1 i.1 j.1).det = ε * top (exp (∑ g, qq true (fun g => W g.1) g) * PL fun x => L (A x))
  --> e3 : ∀ (A B : Matrix (T × Fin 2) (T × Fin 2) ℂ) (d : Bool × T × Fin 2 → ℂ), (∀ (a : Bool × T × Fin 2), d a ≠ 0) → ∑ T_1, (∏ a ∈ T_1ᶜ, d a) * (L A T_1 * (starRingEnd ℂ) (L B T_1)) = (1 + ((diagonal fun x => d (false, x)) * A * diagonal fun x => d (true, x)) * Bᴴ).det
  have K : Ker fun A S => L (blockDiagonal A) Sᶜ := fun A B d z => by
    --> hd : ∀ (x : X) (g : T), (if g ∈ Finset.map lo univ then ρ x else ∑ y, ‖W g x y‖) ≤ d✝ x g
    --> A B : Fin 2 → Matrix T T ℂ;  d : Al T → ℝ;  z : ∀ (a : Al T), d a ≠ 0
    --> ⊢ ∑ S, ↑(∏ a ∈ S, d a) * ((fun A S => L (blockDiagonal A) Sᶜ) A S * (starRingEnd ℂ) ((fun A S => L (blockDiagonal A) Sᶜ) B S)) = ∏ σ, (1 + ((diagonal fun t => ↑(d (false, t, σ))) * A σ * diagonal fun t => ↑(d (true, t, σ))) * (B σ)ᴴ).det
    rw [← compl_involutive.bijective.sum_comp, ← det_blockDiagonal]; simp only [compl_compl, Complex.ofReal_prod]
    --> ⊢ ∑ x, (∏ i ∈ xᶜ, ↑(d i)) * (L (blockDiagonal A) x * (starRingEnd ℂ) (L (blockDiagonal B) x)) = (blockDiagonal fun σ => 1 + …).det
    rw [e3 _ _ (d ·) (by simp [z])]; congr 1; refine .trans ?_ (blockDiagonal_add 1 _).symm; /-> ⊢ 1 + ((diagonal fun x => ↑(d (false, x))) * blockDiagonal A * diagonal fun x => ↑(d (true, x))) * (blockDiagonal B)ᴴ = blockDiagonal 1 + blockDiagonal fun σ => … -/ simp
  refine ⟨_, K, ?_⟩
  --> ⊢ … ≤ ∏ x, √(NP ((fun A S => L (blockDiagonal A) Sᶜ) ∘ A) (ν x) (ϖ x) (d x))
  let Ψ (x) := ∑ s, (ν x s : ℂ) • L (blockDiagonal (A s))
  have c (x S) (z : Ψ x S ≠ 0) : cls Sᶜ = 0 := by
    obtain ⟨s, -, b⟩ := exists_ne_zero_of_sum_ne_zero ((Finset.sum_apply ..).symm.trans_ne z)
    --> s : Ω;  b : (↑(ν x s) • L (blockDiagonal (A s))) S ≠ 0
    have := K.chg (A := A s) (S := Sᶜ) (by simpa using right_ne_zero_of_mul b)
    --> this : (cls Sᶜ).1 = 0 ∧ (cls Sᶜ).2.1 = 0
    simp [Prod.ext_iff, this]; /-> ⊢ (cls Sᶜ).2.2 = 0 -/ simp [cls, cl, Prod.snd_sum, apply_ite Prod.snd]
  refine le_of_eq_of_le ?_ ((finner lo (fun g => w0 g.1) (fun _ => ws _) r0 (fun g m => w1 _ (mem_product.1 m).1) (d := fun x g => d x g.1) (Φ := fun x S => √(ϖ x Sᶜ) * Ψ x S) (fun x g => by simpa [Lo] using hd x g.1)
    (fun x => ⟨0, c x⟩) fun x H => (v1 x Hᶜ).imp fun α ⟨p, q, r⟩ => ⟨p, q, fun S l => ?_⟩).trans_eq ?_)
  --> ⊢ … = ‖top (exp (∑ g, qq true (fun g => W g.1) g) * PL Ψ)‖
  · simp only [Ψ, PL.map_sum, PL.map_smul_univ, mul_sum, map_sum]; rw [eq_comm, ← one_mul ‖_‖, ← e1, ← norm_mul, mul_sum]
    --> ⊢ ‖∑ i, ε * top (… * (∏ i_1, ↑(ν i_1 (i i_1))) • PL fun i_1 => L (blockDiagonal (A (i i_1))))‖ = ‖∑ s, ↑(∏ x, ν x (s x)) * (1 + of fun i j => blockDiagonal (A (s i.1)) i.2 j.2 * W j.2.1 i.1 j.1).det‖
    congr 1; sumc s; rw [e2 fun x => blockDiagonal (A (s x))]; /-> s : X → Ω;  x✝ : s ∈ univ  ⊢ ε * top (… * (∏ i, ↑(ν i (s i))) • PL fun i => L (blockDiagonal (A (s i)))) = ↑(∏ x, ν x (s x)) * (ε * top (exp (∑ g, qq true (fun g => W g.1) g) * PL fun x => L (blockDiagonal (A (s x))))) -/ simp [mul_left_comm]
  swap
  --> x : X;  H : Finset (Al T);  α : Fin 3 × Fin 2 → ℝ
  --> x✝ : (∀ (c : Fin 3 × Fin 2), 0 ≤ α c) ∧ ∑ c, α c ≤ 1 ∧ ∀ (S : Finset (Al T)), (∀ (a : Al T), a.2 ∉ Lo lo → (a ∈ S ↔ a ∈ Hᶜ)) → (fun S a => (cls S).2.1 = 0 → 1 ≤ a * ϖ x S) S (∑ j, α (j, pty lo j S))
  --> p : ∀ (c : Fin 3 × Fin 2), 0 ≤ α c;  q : ∑ c, α c ≤ 1
  --> r : ∀ (S : Finset (Al T)), (∀ (a : Al T), a.2 ∉ Lo lo → (a ∈ S ↔ a ∈ Hᶜ)) → (fun S a => (cls S).2.1 = 0 → 1 ≤ a * ϖ x S) S (∑ j, α (j, pty lo j S))
  --> S : Finset (Al T);  l : ∀ (a : Al T), a.2 ∉ Lo lo → (a ∈ S ↔ a ∈ H)
  --> ⊢ (fun S a => ‖Ψ x S‖ ^ 2 ≤ a * ‖(fun S => ↑√(ϖ x Sᶜ) * Ψ x S) S‖ ^ 2) S (∑ j, α (j, pty lo j S))
  · by_cases z : Ψ x S = 0; simp [z]
    --> z : ¬Ψ x S = 0
    simpa [pty, not_iff_not, mul_pow, v0, mul_assoc] using le_mul_of_one_le_left (sq_nonneg ‖Ψ x S‖) (r Sᶜ (fun a m => by simp [l a m]) (by simp [c x S z]))
  --> ⊢ ∏ x, √(NW (fun x_1 => d x x_1.2.1) fun S => ↑√(ϖ x Sᶜ) * Ψ x S) = …
  congr! 2; /-> x✝ : X;  a✝ : x✝ ∈ univ  ⊢ (NW (fun x => d x✝ x.2.1) fun S => ↑√(ϖ x✝ Sᶜ) * Ψ x✝ S) = NP … (ν x✝) (ϖ x✝) (d x✝) -/ exact Fintype.sum_bijective _ compl_involutive.bijective _ _ fun S => by simp [Ψ, mul_pow, v0, mul_left_comm]
end Hub

end
end

section -- A.Norms
set_option maxHeartbeats 400000
set_option autoImplicit false
noncomputable section
namespace Hub
open Matrix Finset
open scoped Matrix.Norms.L2Operator Kronecker ComplexConjugate
open Polynomial in
lemma det_coef {n α R : Type} [Field R] [CharZero R] [Fintype n] [DecidableEq n] [Fintype α] {M : Matrix n n R} {d : α → ℕ} {k : α → R} (h : ∀ z : ℕ, 0 < z → ∑ S, k S * z ^ d S = (1 + (z : R) • M).det) :
    ∑ S with 0 = d S, k S = 1 ∧ ∑ S with 1 = d S, k S = M.trace ∧ ∑ S with 2 = d S, k S = (M.trace ^ 2 - (M * M).trace) / 2 := by
  obtain ⟨p, e, p1⟩ : ∃ p : Matrix n n R → R[X], (∀ B r, (p B).eval r = (1 + r • B).det) ∧ ∀ B, (p B).coeff 1 = B.trace :=
    ⟨_, fun B r => by rw [← coe_evalRingHom, RingHom.map_det, map_add, map_one]; congr 2; ext; simp [mul_comm r], coeff_det_one_add_X_smul_one⟩
  have p0 (B) : (p B).coeff 0 = 1 := by simp [coeff_zero_eq_eval_zero, e]
  have a : p M = ∑ S, C (k S) * X ^ d S := eq_of_infinite_eval_eq _ _ (((Set.Ioi_infinite 0).image Nat.cast_injective.injOn).mono <| Set.image_subset_iff.2 fun z l => by simp [e, ← h z l, eval_finsetSum])
  have b : p M * (p M).comp (C (-1) * X) = expand R 2 (p (-(M * M))) := Polynomial.funext fun z => by
    --> z : R  ⊢ eval z (p M * (p M).comp (C (-1) * X)) = eval z ((expand R 2) (p (-(M * M))))
    simp [e]; rw [← det_mul]; simp [mul_add, add_mul]; congr 1; /-> ⊢ 1 + z • M + (-(z • z • (M * M)) + -(z • M)) = 1 + -(z ^ 2 • (M * M)) -/ module
  have c (j) : ∑ S with j = d S, k S = (p M).coeff j := by simp [a, sum_filter]
  have := congr(($b).coeff 2)
  --> this : (p M * (p M).comp (C (-1) * X)).coeff 2 = ((expand R 2) (p (-(M * M)))).coeff 2
  simp only [coeff_mul, comp_C_mul_X_coeff] at this; simp [Finset.Nat.antidiagonal_succ, coeff_expand, p0, p1] at this
  --> this : (p M).coeff 2 + (-(M.trace * M.trace) + (p M).coeff 2) = -(M * M).trace
  simp [c, p0, p1]; /-> ⊢ (p M).coeff 2 = (M.trace ^ 2 - (M * M).trace) / 2 -/ linear_combination this / 2
section
variable {T : Type} [Fintype T] [DecidableEq T] {L : (Fin 2 → Matrix T T ℂ) → Finset (Al T) → ℂ}
def deg (S : Finset (Al T)) := ∑ a ∈ S, a.1.toNat
lemma deg_eq (S : Finset (Al T)) : (cls S).1 + (cls S).2.1 + #S = 2 * deg S := by
  simp only [cls, deg, Prod.fst_sum, Prod.snd_sum, card_eq_sum_ones, Nat.cast_sum, mul_sum, ← sum_add_distrib]; sumc a
  --> a : Al T;  x✝ : a ∈ S  ⊢ (cl a.1 a.2.2).1 + (cl a.1 a.2.2).2.1 + ↑1 = 2 * ↑a.1.toNat
  obtain ⟨_ | _, t, σ⟩ := a <;> fin_cases σ <;> rfl
def kc1 (M : Fin 2 → Mat T) := (M 0).trace + (M 1).trace
def kc2 (M : Fin 2 → Mat T) := (kc1 M ^ 2 - ∑ σ, (M σ * M σ).trace) / 2
def kc3 (M : Fin 2 → Mat T) := (1 + M 0).det * (1 + M 1).det - (1 + kc1 M + kc2 M)
open Polynomial in
lemma push {α β : Type} [Fintype α] [Fintype β] {a : α → ℝ} {b : β → ℝ} {m n : _ → ℕ} (h : ∀ z : ℝ, 0 < z → ∑ i, a i * z ^ m i = ∑ i, b i * z ^ n i) (f : ℕ → ℝ) :
    ∑ i, a i * f (m i) = ∑ i, b i * f (n i) := by
  have := eq_of_infinite_eval_eq (∑ i, monomial (m i) (a i)) (∑ i, monomial (n i) (b i)) ((Set.Ioi_infinite 0).mono fun z l => by simp [h z l, eval_finsetSum])
  --> this : ∑ i, (monomial (m i)) (a i) = ∑ i, (monomial (n i)) (b i)
  simpa [mul_comm] using congr_arg (lsum fun i => f i • (.id : ℝ →ₗ[ℝ] ℝ)) this
def V4 (C : Fin 2 → Fin 2 → T → T → T → T → ℂ) (σ τ a b c e) := (C σ τ a b c e * conj (C σ τ a b c e - (if σ = τ then 1 else 0 : ℝ) * C σ τ c b a e)).re / 2
lemma Ker.two (K : Ker L) {Ω : Type} [Fintype Ω] (ν : Ω → ℝ) (A : Ω → _) (v : Al T → ℕ) (f : ℕ → ℝ) {d : T → ℝ} (d0 : ∀ t, d t ≠ 0) :
    NP (L ∘ A) ν (fun S => if 2 = deg S then f (∑ a ∈ S, v a) else 0) d = ∑ a, d a * ∑ b, d b * ∑ c, d c * ∑ e, d e * ∑ σ, ∑ τ,
    V4 (fun σ τ a b c e => ∑ s, ν s * (A s σ a b * A s τ c e)) σ τ a b c e * f (v (false, a, σ) + v (true, b, σ) + v (false, c, τ) + v (true, e, τ)) := by
  have k (A B) (d : Al T → ℝ) (d0 : ∀ a, d a ≠ 0) : ∑ S with 2 = deg S, (∏ a ∈ S, d a : ℝ) * (L A S * conj (L B S)) = ∑ ⟨a, b, c, e, σ, τ⟩ : T × T × T × T × Fin 2 × Fin 2,
      (d (false, a, σ) * d (true, b, σ) * d (false, c, τ) * d (true, e, τ) / 2 : ℝ) * (A σ a b * A τ c e * conj (B σ a b * B τ c e - (if σ = τ then 1 else 0 : ℝ) * (B σ c b * B τ a e))) := by
    generalize m : (fun σ => diagonal (fun t => (d (false, t, σ) : ℂ)) * A σ * diagonal (fun t => (d (true, t, σ) : ℂ)) * (B σ)ᴴ) = M
    --> M : Fin 2 → Matrix T T ℂ
    --> m : (fun σ => ((diagonal fun t => ↑(d (false, t, σ))) * A σ * diagonal fun t => ↑(d (true, t, σ))) * (B σ)ᴴ) = M
    rw [(det_coef (M := blockDiagonal M) fun z l => ?_).2.2]
    --> ⊢ ((blockDiagonal M).trace ^ 2 - (blockDiagonal M * blockDiagonal M).trace) / 2 = …
    · have e (σ a c) : M σ a c = ∑ b, d (false, a, σ) * A σ a b * d (true, b, σ) * conj (B σ c b) := by subst m; beta_reduce; rw [mul_apply]; /-> ⊢ ∑ j, ((diagonal fun t => ↑(d (false, t, σ))) * A σ * diagonal fun t => ↑(d (true, t, σ))) a j * (B σ)ᴴ j c = … -/ simp
      rw [← blockDiagonal_mul, trace_blockDiagonal, trace_blockDiagonal]
      --> ⊢ ((∑ i, (M i).trace) ^ 2 - ∑ i, (M i * M i).trace) / 2 = …
      simp only [trace, diag_apply, mul_apply, e, Fin.sum_univ_two, ← sum_add_distrib, sq, sum_mul_sum, ← sum_sub_distrib, sum_div, Fintype.sum_prod_type]
      sumc; rw [sum_comm]; sumc; sumc; sumc; simp; /-> x✝⁷ : T;  x✝⁶ : x✝⁷ ∈ univ;  x✝⁵ : T;  x✝⁴ : x✝⁵ ∈ univ;  x✝³ : T;  x✝² : x✝³ ∈ univ;  x✝¹ : T;  x✝ : x✝¹ ∈ univ  ⊢ (long) -/ ring
    --> z : ℕ;  l : 0 < z
    --> ⊢ ∑ S, ↑(∏ a ∈ S, d a) * (L A S * (starRingEnd ℂ) (L B S)) * ↑z ^ deg S = (1 + ↑z • blockDiagonal M).det
    rw [← blockDiagonal_one, ← blockDiagonal_smul, ← blockDiagonal_add, det_blockDiagonal, ← m]
    --> ⊢ … = ∏ k, ((1 + ↑z • fun σ => ((diagonal fun t => ↑(d (false, t, σ))) * A σ * diagonal fun t => ↑(d (true, t, σ))) * (B σ)ᴴ) k).det
    refine .trans ?_ ((K A B (fun a => z ^ a.1.toNat * d a) (by simp [d0, l.ne'])).trans (prod_congr rfl fun σ _ => congr_arg (fun M => det (1 + M)) ?_))
    --> ⊢ … = ∑ S, ↑(∏ a ∈ S, ↑z ^ a.1.toNat * d a) * (L A S * (starRingEnd ℂ) (L B S))
    · sumc; simp [prod_mul_distrib, prod_pow_eq_pow_sum, deg]; /-> x✝¹ : Finset (Al T);  x✝ : x✝¹ ∈ univ  ⊢ (∏ i ∈ x✝¹, ↑(d i)) * (L A x✝¹ * (starRingEnd ℂ) (L B x✝¹)) * ↑z ^ ∑ a ∈ x✝¹, a.1.toNat = ((↑z ^ ∑ a ∈ x✝¹, a.1.toNat) * ∏ i ∈ x✝¹, ↑(d i)) * (L A x✝¹ * (starRingEnd ℂ) (L B x✝¹)) -/ ring
    --> σ : Fin 2;  x✝ : σ ∈ univ
    --> ⊢ ((diagonal fun t => ↑(↑z ^ (false, t, σ).1.toNat * d (false, t, σ))) * A σ * diagonal fun t => ↑(↑z ^ (true, t, σ).1.toNat * d (true, t, σ))) * (B σ)ᴴ = (↑z • …) σ
    rw [Pi.smul_apply, ← smul_mul_assoc]; congr 1; ext; simp; /-> i✝ j✝ : T  ⊢ ↑(d (false, i✝, σ)) * A σ i✝ j✝ * (↑z * ↑(d (true, j✝, σ))) = ↑z * (↑(d (false, i✝, σ)) * A σ i✝ j✝ * ↑(d (true, j✝, σ))) -/ ring
  simp only [mul_sum, ← mul_assoc (d _), ← Fintype.sum_prod_type', ← mul_assoc _ _ (f _)]
  --> ⊢ … = ∑ x, d x.1 * d x.2.1 * d x.2.2.1 * d x.2.2.2.1 * V4 … x.2.2.2.2.1 x.2.2.2.2.2 x.1 x.2.1 x.2.2.1 x.2.2.2.1 * f (v (false, x.1, x.2.2.2.2.1) + v (true, x.2.1, x.2.2.2.2.1) + v (false, x.2.2.1, x.2.2.2.2.2) + v (true, x.2.2.2.1, x.2.2.2.2.2))
  refine .trans ?_ (push (a := fun S => if 2 = deg S then (∏ a ∈ S, d a.2.1) * ‖∑ s, ν s * L (A s) S‖ ^ 2 else 0) (m := (∑ a ∈ ·, v a)) (fun z l => ?_) f)
  --> ⊢ … = ∑ i, (if 2 = deg i then (∏ a ∈ i, d a.2.1) * ‖∑ s, ↑(ν s) * L (A s) i‖ ^ 2 else 0) * f (∑ a ∈ i, v a)
  · sumc; /-> x✝¹ : Finset (Al T);  x✝ : x✝¹ ∈ univ  ⊢ … x✝¹ * ((∏ a ∈ x✝¹, d a.2.1) * ‖∑ s, ↑(ν s) * (L ∘ A) s x✝¹‖ ^ 2) = (if 2 = deg x✝¹ then (∏ a ∈ x✝¹, d a.2.1) * ‖∑ s, ↑(ν s) * L (A s) x✝¹‖ ^ 2 else 0) * f (∑ a ∈ x✝¹, v a) -/ simp [mul_comm]
  --> z : ℝ;  l : 0 < z
  --> ⊢ ∑ i, (if 2 = deg i then (∏ a ∈ i, d a.2.1) * ‖∑ s, ↑(ν s) * L (A s) i‖ ^ 2 else 0) * z ^ ∑ a ∈ i, v a = ∑ i, d i.1 * d i.2.1 * d i.2.2.1 * d i.2.2.2.1 * V4 … i.2.2.2.2.1 i.2.2.2.2.2 i.1 i.2.1 i.2.2.1 i.2.2.2.1 * z ^ (v (false, i.1, i.2.2.2.2.1) + v (true, i.2.1, i.2.2.2.2.1) + v (false, i.2.2.1, i.2.2.2.2.2) + v (true, i.2.2.2.1, i.2.2.2.2.2))
  have := congr_arg (fun F : Ω → Ω → ℂ => (∑ s, ∑ t, ν s * ν t * F s t).re) (funext₂ fun s t => k (A s) (A t) (fun a => z ^ v a * d a.2.1) (by simp [d0, l.ne']))
  have r (c) (u w : Ω → ℂ) : ∑ s, ∑ t, ν s * ν t * (c * (u s * conj (w t))) = c * ((∑ s, ν s * u s) * conj (∑ s, ν s * w s)) := by
    rw [map_sum, sum_mul_sum]; simp only [mul_sum]; sumc; sumc; simp; /-> x✝³ : Ω;  x✝² : x✝³ ∈ univ;  x✝¹ : Ω;  x✝ : x✝¹ ∈ univ  ⊢ ↑(ν x✝³) * ↑(ν x✝¹) * (c * (u x✝³ * (starRingEnd ℂ) (w x✝¹))) = c * (↑(ν x✝³) * u x✝³ * (↑(ν x✝¹) * (starRingEnd ℂ) (w x✝¹))) -/ ring
  simp only [mul_sum] at this; rw [sum_comm_cycle, sum_comm_cycle (u := (univ : Finset (T × _)))] at this; simp only [r] at this; simp only [ Complex.re_sum, Complex.re_ofReal_mul] at this
  rw [sum_filter] at this; refine .trans ?_ (this.trans ?_) <;> sumc <;> clear * -
  --> x✝ : Finset (Al T)
  --> ⊢ (if 2 = deg x✝ then (∏ a ∈ x✝, d a.2.1) * ‖∑ s, ↑(ν s) * L (A s) x✝‖ ^ 2 else 0) * z ^ ∑ a ∈ x✝, v a = if 2 = deg x✝ then (∏ a ∈ x✝, z ^ v a * d a.2.1) * ((∑ s, ↑(ν s) * L (A s) x✝) * (starRingEnd ℂ) (∑ s, ↑(ν s) * L (A s) x✝)).re else 0
  · rw [Complex.mul_conj']; simp [← Complex.ofReal_pow, prod_mul_distrib, prod_pow_eq_pow_sum]; /-> ⊢ (if 2 = deg x✝ then … * z ^ ∑ a ∈ x✝, v a else 0) = if 2 = deg x✝ then ((z ^ ∑ a ∈ x✝, v a) * ∏ a ∈ x✝, d a.2.1) * ‖∑ s, ↑(ν s) * L (A s) x✝‖ ^ 2 else 0 -/ ring_nf
  --> x✝ : T × T × T × T × Fin 2 × Fin 2  ⊢ (long)
  simp only [V4, mul_sub, sum_sub_distrib, mul_left_comm (ν _ : ℂ) (Complex.ofReal (ite ..)), ← mul_sum]; ring
variable {V : Matrix T T ℂ} (hV : Vᴴ * V = 1) {C : Mat T} {c : T → ℂ} (hC : fr hV C = diagonal c) (c0 : ∀ t, c t ≠ 0) (K : Ker L)
def MM (C : Mat T) (A B : Fin 2 → Mat T) (σ : Fin 2) := C * A σ * C * (C * B σ * C)ᵀ
def kap (L : (Fin 2 → Matrix T T ℂ) → Finset (Al T) → ℂ) (c : T → ℂ) (A B : Fin 2 → Mat T) (S : Finset (Al T)) :=
  (∏ a ∈ S, ‖c a.2.1‖ ^ 2) * (L (fr hV ∘ A) S * conj (L (fr hV ∘ B) S)).re
include hC c0 K
lemma Ker.kern (A B) : let k S := kap hV L c A B S
    ∑ S with 0 = deg S, k S = 1 ∧ ∑ S with 1 = deg S, k S = kc1 (MM C A B) ∧ ∑ S with 2 < deg S, k S = kc3 (MM C A B) := by
  intro k
  --> k : Finset (Al T) → ℝ
  --> ⊢ ∑ S with 0 = deg S, k S = 1 ∧ ∑ S with 1 = deg S, k S = kc1 (MM C A B) ∧ ∑ S with 2 < deg S, k S = kc3 (MM C A B)
  have h (z : ℝ) (l : 0 < z) : ∑ S, k S * z ^ deg S = ∏ σ, (1 + z • MM C A B σ).det := by
    have := K (fr hV ∘ A) (fr hV ∘ B) (fun a => z ^ a.1.toNat * ‖c a.2.1‖ ^ 2) fun a => by have := c0 a.2.1; /-> a : Al T;  this : c a.2.1 ≠ 0  ⊢ z ^ a.1.toNat * ‖c a.2.1‖ ^ 2 ≠ 0 -/ positivity
    --> this : ∑ S, ↑(∏ a ∈ S, z ^ a.1.toNat * ‖c a.2.1‖ ^ 2) * (L (⇑(fr hV) ∘ A) S * (starRingEnd ℂ) (L (⇑(fr hV) ∘ B) S)) = ∏ σ, (1 + ((diagonal fun t => ↑(z ^ (false, t, σ).1.toNat * ‖c (false, t, σ).2.1‖ ^ 2)) * (⇑(fr hV) ∘ A) σ * diagonal fun t => ↑(z ^ (true, t, σ).1.toNat * ‖c (true, t, σ).2.1‖ ^ 2)) * ((⇑(fr hV) ∘ B) σ)ᴴ).det
    refine .trans ?_ ((congr_arg Complex.re (this.trans ?_)).trans (Complex.ofReal_re _))
    --> ⊢ ∑ S, k S * z ^ deg S = (∑ S, ↑(∏ a ∈ S, z ^ a.1.toNat * ‖c a.2.1‖ ^ 2) * (L (⇑(fr hV) ∘ A) S * (starRingEnd ℂ) (L (⇑(fr hV) ∘ B) S))).re
    · rw [Complex.re_sum]; sumc S; rw [Complex.re_ofReal_mul, prod_mul_distrib, prod_pow_eq_pow_sum]; simp only [k, deg, kap]; /-> S : Finset (Al T);  x✝ : S ∈ univ  ⊢ (∏ a ∈ S, ‖c a.2.1‖ ^ 2) * ….re * z ^ ∑ a ∈ S, a.1.toNat = ((z ^ ∑ a ∈ S, a.1.toNat) * ∏ a ∈ S, ‖c a.2.1‖ ^ 2) * (L (⇑(fr hV) ∘ A) S * (starRingEnd ℂ) (L (⇑(fr hV) ∘ B) S)).re -/ ring
    --> ⊢ ∏ σ, (1 + ((diagonal fun t => ↑(z ^ (false, t, σ).1.toNat * ‖c (false, t, σ).2.1‖ ^ 2)) * (⇑(fr hV) ∘ A) σ * diagonal fun t => ↑(z ^ (true, t, σ).1.toNat * ‖c (true, t, σ).2.1‖ ^ 2)) * ((⇑(fr hV) ∘ B) σ)ᴴ).det = ↑(∏ σ, (1 + z • MM C A B σ).det)
    rw [Complex.ofReal_prod]; refine prod_congr rfl fun σ _ => ?_
    --> σ : Fin 2;  x✝ : σ ∈ univ  ⊢ … = ↑(1 + z • MM C A B σ).det
    rw [MM, transpose_mul, transpose_mul, ← mul_assoc, ← mul_assoc, ← smul_mul_assoc, det_one_add_mul_comm _ Cᵀ, ← fr_det hV]
    --> ⊢ … = ((fr hV) (1 + Cᵀ * z • (C * A σ * C * Cᵀ * (B σ)ᵀ))).det
    congr 1; rw [map_add, map_one]; congr 1
    --> ⊢ … = (fr hV) (Cᵀ * z • (C * A σ * C * Cᵀ * (B σ)ᵀ))
    simp only [← smul_mul_assoc, ← mul_assoc, map_mul, fr_tr]; congr 1; ext; simp [hC, ← Complex.mul_conj']; /-> i✝ j✝ : T  ⊢ c i✝ * (starRingEnd ℂ) (c i✝) * (fr hV) (A σ) i✝ j✝ * (↑z * (c j✝ * (starRingEnd ℂ) (c j✝))) = ↑z * ((starRingEnd ℂ) (c i✝) * c i✝ * (fr hV) (A σ) i✝ j✝ * c j✝) * (starRingEnd ℂ) (c j✝) -/ ring
  obtain ⟨a, b, d⟩ := det_coef (M := blockDiagonal (MM C A B)) fun z l => (h z (by simpa)).trans (by
    --> z : ℕ;  l : 0 < z  ⊢ ∏ σ, (1 + ↑z • MM C A B σ).det = (1 + ↑z • blockDiagonal (MM C A B)).det
    rw [← blockDiagonal_one, ← blockDiagonal_smul, ← blockDiagonal_add, det_blockDiagonal]; /-> ⊢ ∏ σ, (1 + ↑z • MM C A B σ).det = ∏ k, ((1 + ↑z • MM C A B) k).det -/ rfl)
  --> a : ∑ S with 0 = deg S, k S = 1;  b : ∑ S with 1 = deg S, k S = (blockDiagonal (MM C A B)).trace
  --> d : ∑ S with 2 = deg S, k S = ((blockDiagonal (MM C A B)).trace ^ 2 - (blockDiagonal (MM C A B) * blockDiagonal (MM C A B)).trace) / 2
  rw [← blockDiagonal_mul] at d; simp only [trace_blockDiagonal] at b d
  --> b : ∑ S with 1 = deg S, k S = ∑ i, (MM C A B i).trace
  --> d : ∑ S with 2 = deg S, k S = ((∑ i, (MM C A B i).trace) ^ 2 - ∑ i, (MM C A B i * MM C A B i).trace) / 2
  replace b := b.trans (c := kc1 (MM C A B)) (by simp [kc1])
  --> b : ∑ S with 1 = deg S, k S = kc1 (MM C A B)
  replace d := d.trans (c := kc2 (MM C A B)) (by simp [kc2, kc1])
  --> d : ∑ S with 2 = deg S, k S = kc2 (MM C A B)
  specialize h 1 one_pos; simp at h
  --> h : ∑ x, k x = (1 + MM C A B 0).det * (1 + MM C A B 1).det
  refine ⟨a, b, ?_⟩
  --> ⊢ ∑ S with 2 < deg S, k S = kc3 (MM C A B)
  rw [kc3, ← h, ← a, ← b, ← d]; simp only [sum_filter, ← sum_add_distrib, ← sum_sub_distrib]; sumc; clear_value k; clear * -; /-> x✝ : Finset (Al T)  ⊢ (if 2 < deg x✝ then k x✝ else 0) = k x✝ - (((if 0 = deg x✝ then k x✝ else 0) + if 1 = deg x✝ then k x✝ else 0) + if 2 = deg x✝ then k x✝ else 0) -/ grind
lemma Ker.psd (A B) : let R A B := kc3 (MM C A B); 0 ≤ R A A ∧ R A B ^ 2 ≤ R A A * R B B := by
  simp only [← (K.kern hV hC c0 _ _).2.2, kap, Complex.mul_conj, Complex.ofReal_re]
  --> ⊢ 0 ≤ ∑ S with 2 < deg S, (∏ a ∈ S, ‖c a.2.1‖ ^ 2) * Complex.normSq (L (⇑(fr hV) ∘ A) S) ∧ (∑ S with 2 < deg S, (∏ a ∈ S, ‖c a.2.1‖ ^ 2) * (L (⇑(fr hV) ∘ A) S * (starRingEnd ℂ) (L (⇑(fr hV) ∘ B) S)).re) ^ 2 ≤ (∑ S with 2 < deg S, (∏ a ∈ S, ‖c a.2.1‖ ^ 2) * Complex.normSq (L (⇑(fr hV) ∘ A) S)) * ∑ S with 2 < deg S, (∏ a ∈ S, ‖c a.2.1‖ ^ 2) * Complex.normSq (L (⇑(fr hV) ∘ B) S)
  have p (S : Finset (Al T)) (z : ℂ) : 0 ≤ (∏ a ∈ S, ‖c a.2.1‖ ^ 2) * z.normSq := mul_nonneg (by positivity) z.normSq_nonneg
  refine ⟨sum_nonneg fun _ _ => p .., sum_sq_le_sum_mul_sum_of_sq_le_mul _ (fun S _ => p S (L _ S)) (fun S _ => p S (L _ S)) fun S _ => ?_⟩
  --> S : Finset (Al T);  x✝ : S ∈ {S | 2 < deg S}
  --> ⊢ ((∏ a ∈ S, ‖c a.2.1‖ ^ 2) * …) ^ 2 ≤ … * ((∏ a ∈ S, ‖c a.2.1‖ ^ 2) * Complex.normSq (L (⇑(fr hV) ∘ B) S))
  grw [mul_pow, sq (Complex.re _), Complex.re_sq_le_normSq, map_mul, Complex.normSq_conj]; /-> ⊢ (∏ a ∈ S, ‖c a.2.1‖ ^ 2) ^ 2 * (Complex.normSq (L (⇑(fr hV) ∘ A) S) * Complex.normSq (L (⇑(fr hV) ∘ B) S)) ≤ … -/ linarith
lemma Ker.norm {Ω : Type} [Fintype Ω] {ν : Ω → ℝ} {A : Ω → Fin 2 → Mat T} (n0 : ∑ s, ν s = 0) (n1 : ∀ σ, ∑ s, ν s • A s σ = 0) :
    (∀ S, ∑ s, ν s * L (fr hV ∘ A s) S ≠ 0 → 2 ≤ deg S ∧ #S = 2 * deg S) ∧ NP (L ∘ (fr hV ∘ A ·)) ν (if 2 < deg · then 1 else 0) (‖c ·‖ ^ 2) = ∑ t, ν t * ∑ s, ν s * kc3 (MM C (A s) (A t)) := by
  let q (S : Finset (Al T)) := (∏ a ∈ S, ‖c a.2.1‖ ^ 2) * ‖∑ s, ν s * L (fr hV ∘ A s) S‖ ^ 2
  have b (U) : ∑ t, ν t * ∑ s, ν s * ∑ S ∈ U, kap hV L c (A s) (A t) S = ∑ S ∈ U, q S := by
    simp only [mul_sum]; rw [sum_comm_cycle]; sumc S
    --> S : Finset (Al T);  x✝ : S ∈ U  ⊢ ∑ x, ∑ y, ν x * (ν y * kap hV L c (A y) (A x) S) = q S
    simp only [q, kap]; rw [← Complex.normSq_eq_norm_sq, ← Complex.ofReal_re (Complex.normSq _), ← Complex.mul_conj, map_sum, mul_sum]
    --> ⊢ ∑ x, ∑ y, ν x * (ν y * ((∏ a ∈ S, ‖c a.2.1‖ ^ 2) * (L (⇑(fr hV) ∘ A y) S * (starRingEnd ℂ) (L (⇑(fr hV) ∘ A x) S)).re)) = (∏ a ∈ S, ‖c a.2.1‖ ^ 2) * (∑ i, (∑ s, ↑(ν s) * L (⇑(fr hV) ∘ A s) S) * (starRingEnd ℂ) (↑(ν i) * L (⇑(fr hV) ∘ A i) S)).re
    simp only [sum_mul, Complex.re_sum, mul_sum]; sumc; sumc; simp; /-> x✝³ : Ω;  x✝² : x✝³ ∈ univ;  x✝¹ : Ω;  x✝ : x✝¹ ∈ univ  ⊢ ν x✝³ * (ν x✝¹ * ((∏ a ∈ S, ‖c a.2.1‖ ^ 2) * ((L (⇑(fr hV) ∘ A x✝¹) S).re * (L (⇑(fr hV) ∘ A x✝³) S).re + (L (⇑(fr hV) ∘ A x✝¹) S).im * (L (⇑(fr hV) ∘ A x✝³) S).im))) = (∏ a ∈ S, ‖c a.2.1‖ ^ 2) * (ν x✝¹ * (L (⇑(fr hV) ∘ A x✝¹) S).re * (ν x✝³ * (L (⇑(fr hV) ∘ A x✝³) S).re) + ν x✝¹ * (L (⇑(fr hV) ∘ A x✝¹) S).im * (ν x✝³ * (L (⇑(fr hV) ∘ A x✝³) S).im)) -/ ring
  have z (S) (l : deg S < 2) : q S = 0 := by
    have := b {R | deg S = deg R}
    --> this : ∑ t, ν t * ∑ s, ν s * ∑ S with deg S = deg S, kap hV L c (A s) (A t) S = ∑ S with deg S = deg S, q S
    refine (sum_eq_zero_iff_of_nonneg (f := q) (s := {R | deg S = deg R}) fun _ _ => by positivity).1 ?_ S (by simp)
    --> ⊢ ∑ i with deg S = deg i, q i = 0
    have t (σ B) : ∑ s, ν s * (MM C (A s) B σ).trace = 0 := by simpa [mul_sum, sum_mul, MM] using congr((C * $(n1 σ) * C * (C * B σ * C)ᵀ).trace)
    interval_cases deg S <;> simp only [(K.kern hV hC c0 _ _).1, (K.kern hV hC c0 _ _).2.1] at this <;>
      simpa [n0, kc1, mul_add, sum_add_distrib, t] using this.symm
  refine ⟨fun S n => ?_, ?_⟩
  --> S : Finset (Al T);  n : ∑ s, ↑(ν s) * L (⇑(fr hV) ∘ A s) S ≠ 0  ⊢ 2 ≤ deg S ∧ #S = 2 * deg S
  · obtain ⟨s, -, a⟩ := exists_ne_zero_of_sum_ne_zero n
    --> s : Ω;  a : ↑(ν s) * L (⇑(fr hV) ∘ A s) S ≠ 0
    have := K.chg (right_ne_zero_of_mul a); have := deg_eq S; have := mt (z S) (by simp [q, n, prod_eq_zero_iff, c0]); /-> this✝¹ : (cls S).1 = 0 ∧ (cls S).2.1 = 0;  this✝ : (cls S).1 + (cls S).2.1 + ↑(#S) = 2 * ↑(deg S);  this : ¬deg S < 2 -/ omega
  --> ⊢ (NP (L ∘ fun x => ⇑(fr hV) ∘ A x) ν (fun x => if 2 < deg x then 1 else 0) fun x => ‖c x‖ ^ 2) = ∑ t, ν t * ∑ s, ν s * kc3 (MM C (A s) (A t))
  simp only [← (K.kern hV hC c0 _ _).2.2, b]; /-> ⊢ … = ∑ S with 2 < deg S, q S -/ simp [NP, sum_filter, q]
end
def LC (θ x y z : ℝ) := ∀ a b, x * Real.exp ((1 - θ) * a + θ * b) ≤ (1 - θ) * (y * Real.exp a) + θ * (z * Real.exp b)
lemma LC.exp {θ} (h : θ ∈ Set.Icc 0 1) (u v) : LC θ (Real.exp ((1 - θ) * u + θ * v)) (Real.exp u) (Real.exp v) := fun a b => by
  --> ⊢ Real.exp ((1 - θ) * u + θ * v) * Real.exp ((1 - θ) * a + θ * b) ≤ (1 - θ) * (Real.exp u * Real.exp a) + θ * (Real.exp v * Real.exp b)
  simp only [← Real.exp_add]
  --> ⊢ Real.exp ((1 - θ) * u + θ * v + ((1 - θ) * a + θ * b)) ≤ (1 - θ) * Real.exp (u + a) + θ * Real.exp (v + b)
  exact le_of_eq_of_le (by simp; ring) (convexOn_exp.2 (x := u + a) (y := v + b) trivial trivial (sub_nonneg.2 h.2) h.1 (by simp))
lemma NP_int {T Ω : Type} [Fintype T] [DecidableEq T] [Fintype Ω] {L : Ω → _ → ℂ} {ν : Ω → ℝ} {θ ϖ s F G} (k : ℕ) {a b l : T → ℝ} (h : θ ∈ Set.Icc 0 1) (s0 : s ≤ 0) (v0 : ∀ S, 0 ≤ ϖ S)
    (n : ∀ S, ϖ S ≠ 0 → ∑ s : Ω, (ν s : ℝ) * L s S ≠ (0 : ℂ) → k ≤ #S) (p : NP L ν ϖ (Real.exp <| a ·) ≤ Real.exp F) (q : NP L ν ϖ (Real.exp <| b ·) ≤ Real.exp G)
    (r : ∀ t, l t ≤ (1 - θ) * a t + θ * b t + s) : NP L ν ϖ (Real.exp <| l ·) ≤ Real.exp ((1 - θ) * F + θ * G + k * s) := by
  rw [← div_le_one (Real.exp_pos _)] at p q ⊢
  --> p : (NP L ν ϖ fun x => Real.exp (a x)) / Real.exp F ≤ 1
  --> q : (NP L ν ϖ fun x => Real.exp (b x)) / Real.exp G ≤ 1
  --> ⊢ (NP L ν ϖ fun x => Real.exp (l x)) / Real.exp ((1 - θ) * F + θ * G + ↑k * s) ≤ 1
  refine le_trans ?_ ((add_le_add (mul_le_mul_of_nonneg_left p (sub_nonneg.2 h.2)) (mul_le_mul_of_nonneg_left q h.1)).trans_eq (by ring))
  --> ⊢ … ≤ (1 - θ) * ((NP L ν ϖ fun x => Real.exp (a x)) / Real.exp F) + θ * ((NP L ν ϖ fun x => Real.exp (b x)) / Real.exp G)
  simp only [NP, mul_sum, sum_div, ← sum_add_distrib, ← Real.exp_sum]; sumle S
  --> S : Finset (Al T);  x✝ : S ∈ univ
  --> ⊢ ϖ S * (Real.exp (∑ x ∈ S, l x.2.1) * ‖∑ s, ↑(ν s) * L s S‖ ^ 2) / … ≤ (1 - θ) * (ϖ S * (Real.exp (∑ x ∈ S, a x.2.1) * ‖∑ s, ↑(ν s) * L s S‖ ^ 2) / Real.exp F) + θ * (ϖ S * (Real.exp (∑ x ∈ S, b x.2.1) * ‖∑ s, ↑(ν s) * L s S‖ ^ 2) / Real.exp G)
  specialize n S; generalize Finset.sum (M := ℂ) _ _ = z at n ⊢
  --> z : ℂ;  n : ϖ S ≠ 0 → z ≠ 0 → k ≤ #S
  --> ⊢ ϖ S * (Real.exp (∑ x ∈ S, l x.2.1) * ‖z‖ ^ 2) / … ≤ (1 - θ) * (ϖ S * (Real.exp (∑ x ∈ S, a x.2.1) * ‖z‖ ^ 2) / Real.exp F) + θ * (ϖ S * (Real.exp (∑ x ∈ S, b x.2.1) * ‖z‖ ^ 2) / Real.exp G)
  by_cases! e : ϖ S = 0 ∨ z = 0; /-> e : ϖ S = 0 ∨ z = 0 -/ rcases e with e | e <;> simp [e]
  --> e : ϖ S ≠ 0 ∧ z ≠ 0
  have t : ∑ i ∈ S, l i.2.1 ≤ (1 - θ) * ∑ i ∈ S, a i.2.1 + θ * ∑ i ∈ S, b i.2.1 + k * s := by
    grw [r]; simp [sum_add_distrib, mul_sum]; /-> ⊢ ↑(#S) * s ≤ ↑k * s -/ exact mul_le_mul_of_nonpos_right (mod_cast n e.1 e.2) s0
  have c := LC.exp h (∑ i ∈ S, a i.2.1) (∑ i ∈ S, b i.2.1) (-F) (-G)
  --> c : Real.exp ((1 - θ) * ∑ i ∈ S, a i.2.1 + θ * ∑ i ∈ S, b i.2.1) * Real.exp ((1 - θ) * -F + θ * -G) ≤ (1 - θ) * (Real.exp (∑ i ∈ S, a i.2.1) * Real.exp (-F)) + θ * (Real.exp (∑ i ∈ S, b i.2.1) * Real.exp (-G))
  grw [← sub_le_iff_le_add.2 t] at c; simp only [mul_neg, Real.exp_neg, Real.exp_add, Real.exp_sub] at c ⊢
  --> c : Real.exp (∑ i ∈ S, l i.2.1) / Real.exp (↑k * s) * ((Real.exp ((1 - θ) * F))⁻¹ * (Real.exp (θ * G))⁻¹) ≤ (1 - θ) * (Real.exp (∑ i ∈ S, a i.2.1) * (Real.exp F)⁻¹) + θ * (Real.exp (∑ i ∈ S, b i.2.1) * (Real.exp G)⁻¹)
  --> ⊢ … / (Real.exp ((1 - θ) * F) * Real.exp (θ * G) * Real.exp (↑k * s)) ≤ …
  have := v0 S; /-> this : 0 ≤ ϖ S -/ linear_combination ϖ S * ‖z‖ ^ 2 * c
def lo2 : Fin 2 ↪ Tm := ⟨![0, 15], by decide⟩

def nuu (p : Pr Om) (s : Option Om) : ℝ := s.elim (-1) p.μ
def Ao (A : Om → Mat Tm) (s : Option Om) : Fin 2 → Mat Tm := s.elim 0 fun s σ => A (fl σ s)
def eg (w : ℕ) := if w % 15 = 0 then 2 else 1
theorem sum_sets {X : Type} [Fintype X] [DecidableEq X] (p : Pr Om) (A : Om → Mat Tm) {W : X → X → ℕ → ℝ} (w0 : ∀ x, W x x = 0) (ws : ∀ x y, W x y = W y x) {G : Finset X → X → ℝ}
    (h : ∀ S x, ∀ ε > 0, ∃ d : Tm → ℝ, 0 < d 0 ∧ d 15 = d 0 ∧ (∀ w : Tm, ∑ y ∈ S, ‖sy (W x y) w‖ ^ eg w ≤ d w ^ eg w) ∧
      ∃ ϖ : _ → ℝ, ((∀ S, 0 ≤ ϖ S) ∧ Ads lo2 fun S a => (cls S).2.1 = 0 → 1 ≤ a * ϖ S) ∧ ∀ L, Ker L → √(NP (L ∘ (fr FF1 ∘ Ao A ·)) (nuu p) ϖ d) ≤ G S x + ε) :
    p.E (fun s => (1 - blockDiagonal (fun y : X × Fin 2 => A (fl y.2 (s y.1))) * of fun i j : Tm × X × Fin 2 => if i.2.2 = j.2.2 then nc (W i.2.1 j.2.1) i.1 j.1 else 0).det) ≤ ∑ S, ∏ x ∈ S, G S x := by
  let D (S : Finset X) (s : X → Option Om) := (1 + of fun i j : X × Tm × Fin 2 => blockDiagonal (fr FF1 ∘ Ao A (s i.1)) i.2 j.2 * if i.1 ∈ S ∧ j.1 ∈ S then -sy (W i.1 j.1) j.2.1 else 0).det
  let δ (s : Option Om) : ℝ := s.elim 1 0
  calc _ = (∑ s : X → Option Om, (∏ x, (nuu p (s x) + δ (s x)) : ℝ) * D univ s).re := by
        simp only [Complex.re_sum, Complex.re_ofReal_mul]
        --> ⊢ … = ∑ x, (∏ x_1, (nuu p (x x_1) + δ (x x_1))) * (D univ x).re
        refine Fintype.sum_of_injective _ (Option.some_injective _).comp_left _ _ (fun s n => mul_eq_zero_of_left ?_ _) fun s => congr_arg₂ _ (by simp [nuu, δ]) ?_
        --> s : X → Option Om;  n : s ∉ Set.range fun x => some ∘ x  ⊢ ∏ x, (nuu p (s x) + δ (s x)) = 0
        · contrapose! n; refine ⟨fun x => (s x).getD 0, funext fun x => ?_⟩
          --> n : ∏ x, (nuu p (s x) + δ (s x)) ≠ 0;  x : X  ⊢ (fun x => some ∘ x) (fun x => (s x).getD 0) x = s x
          have := prod_ne_zero_iff.1 n x (mem_univ _); /-> this : nuu p (s x) + δ (s x) ≠ 0 -/ cases e : s x <;> simp [e, nuu, δ] at this ⊢
        --> s : X → Om  ⊢ (fun s => …) s = (D univ (some ∘ s)).re
        have u : (FF ⊗ₖ (1 : Matrix (X × Fin 2) (X × Fin 2) ℂ))ᴴ * FF ⊗ₖ (1 : Matrix (X × Fin 2) (X × Fin 2) ℂ) = 1 := by simp [conjTranspose_kronecker, ← mul_kronecker_mul, FF1]
        have e (M i j) : fr u M i j = fr FF1 (of fun a b => M (a, i.2) (b, j.2)) i.1 j.1 := by
          simp [fr_eq, conjTranspose_kronecker, mul_apply, one_apply, Fintype.sum_prod_type (α₁ := Tm)]
        have f (c) [Decidable c] (M : Mat Tm) (i j) : fr FF1 (of fun a b => if c then M a b else 0) i j = if c then fr FF1 M i j else 0 := by
          split_ifs; rfl; /-> h✝ : ¬c  ⊢ (fr FF1) (of fun a b => 0) i j = 0 -/ exact congr($(map_zero (fr FF1)) i j)
        refine congr_arg Complex.re ((fr_det u _).symm.trans ((det_submatrix_equiv_self ⟨fun i : X × Tm × Fin 2 => (i.2.1, i.1, i.2.2), fun i => (i.2.1, i.1, i.2.2), fun _ => rfl, fun _ => rfl⟩ _).symm.trans (congr_arg det ?_)))
        --> ⊢ ((fr u) …).submatrix ⇑{ toFun := fun i => (i.2.1, i.1, i.2.2), invFun := fun i => (i.2.1, i.1, i.2.2), left_inv := ⋯, right_inv := ⋯ } ⇑{ toFun := fun i => (i.2.1, i.1, i.2.2), invFun := fun i => (i.2.1, i.1, i.2.2), left_inv := ⋯, right_inv := ⋯ } = 1 + of fun i j => blockDiagonal (⇑(fr FF1) ∘ Ao A ((some ∘ s) i.1)) i.2 j.2 * if i.1 ∈ univ ∧ j.1 ∈ univ then -sy (W i.1 j.1) ↑j.2.1 else 0
        rw [sub_eq_add_neg, map_add, map_one, submatrix_add]; refine congr_arg₂ (fun a b : Matrix (X × Tm × Fin 2) (X × Tm × Fin 2) ℂ => a + b) (submatrix_one_equiv _) ?_; ext i j
        --> i j : X × Tm × Fin 2  ⊢ ((fr u) (-(… * …))).submatrix (⇑…) (⇑…) i j = of (fun i j => …) i j
        simp [mul_apply, e, blockDiagonal_apply, f, fr_nc]
        --> ⊢ (∑ x, if x.2.2 = j.2.2 then if (i.1, i.2.2) = x.2 then (fr FF1) (A (fl i.2.2 (s i.1))) i.2.1 x.1 * diagonal (fun w => sy (W x.2.1 j.1) ↑w) x.1 j.2.1 else 0 else 0) = if i.2.2 = j.2.2 then (fr FF1) (Ao A (some (s i.1)) i.2.2) i.2.1 j.2.1 * sy (W i.1 j.1) ↑j.2.1 else 0
        rw [Fintype.sum_eq_single (j.2.1, i.1, i.2.2)]; swap; simp only [diagonal_apply]; clear * -; /-> ⊢ ∀ (x : Tm × X × Fin 2), x ≠ (j.2.1, i.1, i.2.2) → (if x.2.2 = j.2.2 then if (i.1, i.2.2) = x.2 then … * if x.1 = j.2.1 then sy (W x.2.1 j.1) ↑x.1 else 0 else 0 else 0) = 0 -/ grind
        --> ⊢ (if (j.2.1, i.1, i.2.2).2.2 = j.2.2 then if (i.1, i.2.2) = (j.2.1, i.1, i.2.2).2 then (fr FF1) (A (fl i.2.2 (s i.1))) i.2.1 (j.2.1, i.1, i.2.2).1 * diagonal (fun w => sy (W (j.2.1, i.1, i.2.2).2.1 j.1) ↑w) (j.2.1, i.1, i.2.2).1 j.2.1 else 0 else 0) = …
        simp [Ao]
    _ ≤ _ := ?_
  --> ⊢ (∑ s, ↑(∏ x, (nuu p (s x) + δ (s x))) * D univ s).re ≤ ∑ S, ∏ x ∈ S, G S x
  simp only [Fintype.prod_add, Complex.ofReal_sum, sum_mul]; rw [sum_comm, Complex.re_sum]; sumle S
  --> S : Finset X;  x✝ : S ∈ univ
  --> ⊢ (∑ x, ↑((∏ a ∈ S, nuu p (x a)) * ∏ a ∈ Sᶜ, δ (x a)) * D univ x).re ≤ ∏ x ∈ S, G S x
  refine ge_of_tendsto (x := nhdsWithin 0 (Set.Ioi 0)) (f := fun ε => ∏ x, ((if x ∈ S then G S x else 1) + ε)) (tendsto_nhdsWithin_of_tendsto_nhds (Continuous.tendsto' (by fun_prop) _ _ (by simp)))
    (eventually_nhdsWithin_of_forall fun ε (e : 0 < ε) => ?_)
  --> ε : ℝ;  e : 0 < ε
  --> ⊢ (∑ x, ↑((∏ a ∈ S, nuu p (x a)) * ∏ a ∈ Sᶜ, δ (x a)) * D univ x).re ≤ ∏ x, ((if x ∈ S then G S x else 1) + ε)
  choose d d0 d1 d2 ϖ v d3 using (h S · ε e)
  --> d : X → Tm → ℝ;  d0 : ∀ (x : X), 0 < d x 0;  d1 : ∀ (x : X), d x 15 = d x 0
  --> d2 : ∀ (x : X) (w : Tm), ∑ y ∈ S, ‖sy (W x y) ↑w‖ ^ eg ↑w ≤ d x w ^ eg ↑w;  ϖ : X → Finset (Al Tm) → ℝ
  --> v : ∀ (x : X), (∀ (S : Finset (Al Tm)), 0 ≤ ϖ x S) ∧ Ads lo2 fun S a => (cls S).2.1 = 0 → 1 ≤ a * ϖ x S
  --> d3 : ∀ (x : X) (L : (Fin 2 → Matrix Tm Tm ℂ) → Finset (Al Tm) → ℂ), Ker L → √(NP (L ∘ fun x => ⇑(fr FF1) ∘ Ao A x) (nuu p) (ϖ x) (d x)) ≤ G S x + ε
  let α := ![1 / (1 + ε), ε / (1 + ε)]
  have a0 (i) : 0 < α i := by fin_cases i <;> simp [α] <;> positivity
  have v' : Ads lo2 fun S a => (cls S).2.1 = 0 → 1 ≤ a * (α (pty lo2 0 S))⁻¹ := fun _ => ⟨fun c => if c.1 = 0 then α c.2 else 0, fun _ => ite_nonneg (a0 _).le le_rfl,
    by simp [Fintype.sum_prod_type_right, α]; field_simp; rfl, fun S _ _ => by simp [(a0 _).ne']⟩
  have m : ∀ w, if w ∈ univ.map lo2 then eg w = 2 ∧ (w = 0 ∨ w = 15) else eg w = 1 := by decide
  obtain ⟨L, K, l⟩ := wedge_finner lo2 (W := fun w x y => if x ∈ S ∧ y ∈ S then -sy (W x y) w else 0) (by simp [w0, sy]) (by simp [ws, and_comm]) d0 (fun w n x => by
    --> w : Tm;  n : w ∈ Finset.map lo2 univ;  x : X
    --> ⊢ ∑ y, ‖if x ∈ S ∧ y ∈ S then -sy (W x y) ↑w else 0‖ ^ 2 ≤ d x 0 ^ 2
    specialize m w; rw [if_pos n] at m
    --> m : eg ↑w = 2 ∧ (w = 0 ∨ w = 15)
    by_cases c : x ∈ S; swap; /-> c : x ∉ S -/ simp [c, sq_nonneg]
    --> c : x ∈ S
    rcases m.2 with e | e <;> simpa [c, apply_ite norm, e, eg, d1] using d2 x w) (d := d) (fun x w => by
    --> x : X;  w : Tm
    --> ⊢ (if w ∈ Finset.map lo2 univ then d x 0 else ∑ y, ‖if x ∈ S ∧ y ∈ S then -sy (W x y) ↑w else 0‖) ≤ d x w
    specialize m w; split_ifs at m ⊢; /-> h✝ : w ∈ Finset.map lo2 univ;  m : eg ↑w = 2 ∧ (w = 0 ∨ w = 15)  ⊢ d x 0 ≤ d x w -/ rcases m.2 with rfl | rfl <;> simp [d1]
    --> h✝ : w ∉ Finset.map lo2 univ;  m : eg ↑w = 1
    --> ⊢ ∑ y, ‖if x ∈ S ∧ y ∈ S then -sy (W x y) ↑w else 0‖ ≤ d x w
    specialize d2 x w; simp [m] at d2
    --> d2 : ∑ x_1 ∈ S, ‖sy (W x x_1) ↑w‖ ≤ d x w
    by_cases c : x ∈ S <;> simp [c, apply_ite norm, d2]; exact le_trans (by positivity) d2) (fr FF1 ∘ Ao A ·) (fun x s => if x ∈ S then nuu p s else δ s)
    (ϖ := fun x R => if x ∈ S then ϖ x R else (α (pty lo2 0 R))⁻¹) (fun x _ => ite_nonneg ((v x).1 _) (inv_pos.2 (a0 _)).le) fun x => by split_ifs; /-> x : X;  h✝ : x ∈ S  ⊢ Ads lo2 fun S a => (cls S).2.1 = 0 → 1 ≤ a * ϖ x S -/ exacts [(v x).2, v']
  --> L : (Fin 2 → Matrix Tm Tm ℂ) → Finset (Al Tm) → ℂ;  K : Ker L
  --> l : ‖∑ s, ↑(∏ x, if x ∈ S then nuu p (s x) else δ (s x)) * (1 + of fun i j => blockDiagonal (⇑(fr FF1) ∘ Ao A (s i.1)) i.2 j.2 * if i.1 ∈ S ∧ j.1 ∈ S then -sy (W i.1 j.1) ↑j.2.1 else 0).det‖ ≤ ∏ x, √(NP (L ∘ fun x => ⇑(fr FF1) ∘ Ao A x) (fun s => if x ∈ S then nuu p s else δ s) (fun R => if x ∈ S then ϖ x R else (α (pty lo2 0 R))⁻¹) (d x))
  refine (Complex.re_le_norm _).trans (le_of_eq_of_le (congr_arg norm ?_) (l.trans ?_))
  --> ⊢ ∑ x, … = ∑ s, ↑(∏ x, if x ∈ S then nuu p (s x) else δ (s x)) * (1 + of fun i j => blockDiagonal (⇑(fr FF1) ∘ Ao A (s i.1)) i.2 j.2 * if i.1 ∈ S ∧ j.1 ∈ S then -sy (W i.1 j.1) ↑j.2.1 else 0).det
  · sumc s; rw [prod_ite, filter_univ_mem, ← compl_filter, filter_univ_mem]
    --> s : X → Option Om;  x✝ : s ∈ univ
    --> ⊢ ↑((∏ a ∈ S, nuu p (s a)) * ∏ a ∈ Sᶜ, δ (s a)) * D univ s = ↑((∏ x ∈ S, nuu p (s x)) * ∏ x ∈ Sᶜ, δ (s x)) * …
    refine mul_eq_mul_left_iff.2 (or_iff_not_imp_right.2 fun n => ?_)
    --> n : ¬↑((∏ a ∈ S, nuu p (s a)) * ∏ a ∈ Sᶜ, δ (s a)) = 0  ⊢ D univ s = …
    have z (x) (m : x ∉ S) : fr FF1 ∘ Ao A (s x) = 0 := by
      have := prod_ne_zero_iff.1 (right_ne_zero_of_mul (Complex.ofReal_ne_zero.1 n)) x (by simpa); /-> this : δ (s x) ≠ 0 -/ cases e : s x <;> simp [e, δ, Ao] at this ⊢
    refine .trans ?_ ((det_one_add_mul_comm (diagonal fun i : X × Tm × Fin 2 => if i.1 ∈ S then 1 else 0) (of fun i j => blockDiagonal (fr FF1 ∘ Ao A (s i.1)) i.2 j.2 * -sy (W i.1 j.1) j.2.1)).trans ?_) <;>
      refine congr_arg (fun M => det (1 + M)) ?_ <;> ext i j <;> by_cases c : i.1 ∈ S <;> simp [c, z, neg_ite]
  --> ⊢ ∏ x, √(NP (L ∘ fun x => ⇑(fr FF1) ∘ Ao A x) (fun s => if x ∈ S then nuu p s else δ s) (fun R => if x ∈ S then ϖ x R else (α (pty lo2 0 R))⁻¹) (d x)) ≤ …
  refine prod_le_prod (fun _ _ => by positivity) fun x _ => ?_
  --> x : X;  x✝ : x ∈ univ  ⊢ … ≤ (if x ∈ S then G S x else 1) + ε
  split_ifs; /-> h✝ : x ∈ S  ⊢ √(NP (L ∘ fun x => ⇑(fr FF1) ∘ Ao A x) (fun s => nuu p s) (fun R => ϖ x R) (d x)) ≤ G S x + ε -/ exact d3 x L K
  --> h✝ : x ∉ S
  --> ⊢ √(NP (L ∘ fun x => ⇑(fr FF1) ∘ Ao A x) (fun s => δ s) (fun R => (α (pty lo2 0 R))⁻¹) (d x)) ≤ 1 + ε
  have k (z : ℝ) (n : z ≠ 0) : ∑ S, z ^ #S * ‖L 0 S‖ ^ 2 = 1 := by have := K 0 0 (fun _ => z) fun _ => n; simp [Complex.mul_conj'] at this; /-> this : ∑ x, ↑z ^ #x * ↑‖L 0 x‖ ^ 2 = 1 -/ exact_mod_cast this
  have z (S) (n : S ≠ ∅) : L 0 S = 0 := by
    have := (sum_eq_sum_iff_of_le fun S _ => by gcongr; simp).1 ((k 1 (by simp)).trans (k 2 (by simp)).symm) S (mem_univ _)
    --> this : 1 ^ #S * ‖L 0 S‖ ^ 2 = 2 ^ #S * ‖L 0 S‖ ^ 2
    simpa [eq_comm (a := (1 : ℝ)), pow_eq_one_iff_of_nonneg, n] using mul_eq_mul_right_iff.1 this
  specialize k 1 (by simp); rw [Fintype.sum_eq_single ∅ (by simp +contextual [z])] at k
  --> k : 1 ^ #∅ * ‖L 0 ∅‖ ^ 2 = 1
  rw [NP, Fintype.sum_eq_single ∅ (by simp +contextual [z, δ, Ao])]
  --> ⊢ √((α (pty lo2 0 ∅))⁻¹ * ((∏ a ∈ ∅, d x a.2.1) * ‖∑ s, ↑(δ s) * (L ∘ fun x => ⇑(fr FF1) ∘ Ao A x) s ∅‖ ^ 2)) ≤ 1 + ε
  rw [one_pow, one_mul] at k; /-> k : ‖L 0 ∅‖ ^ 2 = 1 -/ simp [δ, Ao, k, pty, α, e.le]

-- Left out here: 17 repetitive declarations (Law, Mean, const, …, law_fin).
open Numerics hiding nc ds mu d0 zz hs fl eg rk
lemma eg_eq : Numerics.eg = eg := rfl
lemma B2_eq (h : Facts) (i) (s : Om) : nc (kk (7 + i)) * mx (A s) * nc (kk (7 + i)) = mx (B2 i s) := by
  obtain ⟨t, l, p, -, r, -, e⟩ := orbit h s
  --> t : Om;  l : Tm;  p : s0 ↑s = ↑t;  r : rep 1 ↑s = ↑l
  --> e : ∀ (σ : Fin 2), mx (A ↑(fl σ s)) = (cjg l) (mx (A ↑(fl σ t)))
  have : nc (kk (7 + i)) * mx (A (s0 s)) * nc (kk (7 + i)) = mx (B4 i (rep 0 s)) := (congr_arg (· * _) (mx_mul (Numerics.nc _) _)).trans (mx_mul _ (Numerics.nc _))
  rw [show mx (A s) = cjg l (mx (A t)) from e 0, ← cjg_nc l, ← map_mul, ← map_mul, ← p, this]
  --> ⊢ (cjg l) (mx (B4 i (rep 0 ↑s))) = mx (B2 i ↑s)
  ext; rw [cjg_eq, nd1_cj]; simp only [mx_app, B2, ri, sz, r]; /-> ⊢ (B4 i (rep 0 ↑s) ↑(i✝ + l) ↑(j✝ + l) * if (↑i✝ + ↑l) / 16 = (↑j✝ + ↑l) / 16 then 1 else -1) = B4 i (rep 0 ↑s) ((↑i✝ + ↑l) % 16) ((↑j✝ + ↑l) % 16) * if (↑i✝ + ↑l) / 16 = (↑j✝ + ↑l) / 16 then 1 else -1 -/ rfl
def MB (i : ℕ) (s t : Om) := MM (nc (kk (7 + i))) (Ao (mx <| A ·) s) (Ao (mx <| A ·) t)
lemma MB_eq (h : Facts) (i s t σ) : MB i s t σ = mx fun a b => ∑ l ∈ range 16, B2 i (fl σ s) a l * B2 i (fl σ t) b l := by
  simp only [MB, MM, Ao, Option.elim, B2_eq h]; /-> ⊢ mx (B2 i ↑(fl σ s)) * (mx (B2 i ↑(fl σ t)))ᵀ = … -/ exact mx_mul _ fun a b => B2 i _ b a
def RK (i : ℕ) (s t : Om) := kc3 (MB i s t)
lemma rk_eq (H : Facts) {i} {s t : Om} (h : Numerics.rk i s t ≠ 0) : Numerics.rk i s t = RK i s t := by
  revert h; delta Numerics.rk; extract_lets M N d u v; intro h
  --> M N : ℕ → ℕ → ℕ → ℝ;  d u : ℕ → ℝ;  v : ℝ
  --> h : (if ∏ e ∈ range 2, d e = 0 then 0 else d 0 * d 1 - (1 + (u 0 + u 1) + v)) ≠ 0
  --> ⊢ (if ∏ e ∈ range 2, d e = 0 then 0 else d 0 * d 1 - (1 + (u 0 + u 1) + v)) = RK i s t
  have z := (ite_ne_left_iff.1 h).1
  --> z : ¬∏ e ∈ range 2, d e = 0
  have p (e) (l : e < 2) : d e = (mx (N e)).det :=
    (det_lu (g := Numerics.rk.g N e) (prod_ne_zero_iff.1 z e (mem_range.2 l)) fun _ _ => by rw [Numerics.rk.g]).symm
  have e (σ) : MB i s t σ = mx (M σ) := by rw [MB_eq H, fl_eq, fl_eq]
  rw [if_neg z]; rw [p 0 (by simp), p 1 (by simp), RK, funext e]; clear p z h d e; clear_value M
  --> ⊢ det (mx (N 0)) * det (mx (N 1)) - (1 + (u 0 + u 1) + v) = kc3 fun x => mx (M ↑x)
  have : mx (N 0) = 1 + mx (M 0) ∧ mx (N 1) = 1 + mx (M 1) := by simp [← Matrix.ext_iff, N, dl_eq]
  simp [this, v, u, kc1, kc2, kc3, trace, mul_apply, sum_range]
lemma dP_eq (h : Facts) (s : Om) : dP s = dP (s0 s) := by
  obtain ⟨t, l, p, -, -, e, -⟩ := orbit h s
  --> t : Om;  l : Tm;  p : s0 ↑s = ↑t;  e : DS s = (cjg l) (DS t)
  rw [p, ← detP h, ← detP h, ← cjg_det l ((DD h).P 0 t)]; /-> ⊢ det ((DD h).P 0 s) = det ((cjg l) ((DD h).P 0 t)) -/ simp only [Dual.P, map_add, map_mul, cjg_nc, e]
lemma C0_eq (h : Facts) (σ : Fin 2) (a b c d : Tm) : C0 σ a b c d = ∑ s : Om, wt s * (A s a b * A (fl σ s) c d) := by
  have u {n m k N} (e : n * 16 = m) (z : m + k = N) {f g : ℕ → ℕ} (p : ∀ i < N, f i < N ∧ g (f i) = i) (F : ℕ → ℝ) : ∑ s : Fin N, F s = ∑ l : Tm, ∑ r : Fin n, F (f (l + 16 * r)) + ∑ i ∈ range k, F (f (m + i)) := by
    clear h; trans ∑ i : Fin N, F (f i)
    --> ⊢ ∑ s, F ↑s = ∑ i, F (f ↑i)
    · exact ((Finite.injective_iff_bijective (f := fun i : Fin N => ⟨_, (p i i.2).1⟩)).1 fun i j q => Fin.ext ((p i i.2).2.symm.trans (congr(g ($q).1).trans (p j j.2).2))).sum_comp _ |>.symm
    --> ⊢ ∑ i, F (f ↑i) = ∑ l, ∑ r, F (f (↑l + 16 * ↑r)) + ∑ i ∈ range k, F (f (m + i))
    rw [← sum_range fun i => F (f i), ← z, sum_range_add, sum_range, ← e, ← finProdFinEquiv.sum_comp, Fintype.sum_prod_type_right]; /-> ⊢ ∑ y, ∑ x, F (f ↑(finProdFinEquiv (x, y))) + ∑ x ∈ range k, F (f (n * 16 + x)) = ∑ l, ∑ r, F (f (↑l + 16 * ↑r)) + ∑ i ∈ range k, F (f (n * 16 + i)) -/ rfl
  simp only [fl_eq, ← Cs.eq_1]; refine .trans ?_ (u (n := 4080) (m := 65280) (k := 256) (by norm_num) (by norm_num) h.iv.1 _).symm
  --> ⊢ C0 ↑σ ↑a ↑b ↑c ↑d = ∑ l, ∑ r, Cs (↑σ) (↑a) (↑b) (↑c) (↑d) (iv 0 (↑l + 16 * ↑r)) + ∑ i ∈ range 256, Cs (↑σ) (↑a) (↑b) (↑c) (↑d) (iv 0 (65280 + i))
  rw [C0, sum_range, add_left_inj]; sumc l; rw [Ch, sum_range, sum_mul]; sumc r
  --> l : Tm;  x✝¹ : l ∈ univ;  r : Fin 4080;  x✝ : r ∈ univ
  --> ⊢ wA ((↑a + ↑l) % 16) ((↑b + ↑l) % 16) ↑r * At (↑σ) ((↑c + ↑l) % 16) ((↑d + ↑l) % 16) ↑r * (sj ↑l ↑a ↑b * sj ↑l ↑c ↑d) = …
  obtain ⟨p, q, x, y⟩ := h.iv.2 r r.2 l l.2
  --> p : s0 (iv 0 (↑l + 16 * ↑r)) = iv 2 ↑r;  q : rep 1 (iv 0 (↑l + 16 * ↑r)) = ↑l
  --> x : s0 (iv 2 ↑r) = iv 2 ↑r
  --> y : s0 (Numerics.fl 1 (iv 0 (↑l + 16 * ↑r))) = s0 (Numerics.fl 1 (iv 2 ↑r))
  have z := (h.iv.1 (l + 16 * r) (by omega)).1
  --> z : iv 0 (↑l + 16 * ↑r) < 65536
  generalize Numerics.iv 0 _ = s at p q y z ⊢
  --> s : ℕ;  p : s0 s = iv 2 ↑r;  q : rep 1 s = ↑l
  --> y : s0 (Numerics.fl 1 s) = s0 (Numerics.fl 1 (iv 2 ↑r));  z : s < 65536
  --> ⊢ … = Cs (↑σ) (↑a) (↑b) (↑c) (↑d) s
  lift s to Om using z
  --> s : Fin (2 ^ 16);  p : s0 ↑s = iv 2 ↑r;  q : rep 1 ↑s = ↑l
  --> y : s0 (Numerics.fl 1 ↑s) = s0 (Numerics.fl 1 (iv 2 ↑r))  ⊢ … = Cs ↑σ ↑a ↑b ↑c ↑d ↑s
  obtain ⟨t, k, m, -, n, -, e⟩ := orbit h s
  --> t : Om;  k : Tm;  m : s0 ↑s = ↑t;  n : rep 1 ↑s = ↑k
  --> e : ∀ (σ : Fin 2), mx (A ↑(fl σ s)) = (cjg k) (mx (A ↑(fl σ t)))
  obtain rfl : k = l := Fin.ext (n.symm.trans q)
  --> ⊢ wA ((↑a + ↑k) % 16) ((↑b + ↑k) % 16) ↑r * At (↑σ) ((↑c + ↑k) % 16) ((↑d + ↑k) % 16) ↑r * (sj ↑k ↑a ↑b * sj ↑k ↑c ↑d) = Cs ↑σ ↑a ↑b ↑c ↑d ↑s
  rw [wA, At]; rw [p.symm.trans m] at x y ⊢
  --> y : s0 (Numerics.fl 1 ↑s) = s0 (Numerics.fl 1 ↑t);  x : s0 ↑t = ↑t
  --> ⊢ wt ↑t * A (↑t) ((↑a + ↑k) % 16) ((↑b + ↑k) % 16) * A (Numerics.fl ↑σ ↑t) ((↑c + ↑k) % 16) ((↑d + ↑k) % 16) * (sj ↑k ↑a ↑b * sj ↑k ↑c ↑d) = Cs ↑σ ↑a ↑b ↑c ↑d ↑s
  have f (s : Om) : Numerics.fl 1 s = s.rev := rfl
  have w : wt s = wt t := by rw [f, f] at y; /-> y : s0 ↑s.rev = s0 ↑(Fin.rev t) -/ rw [wt, wt, f, f, dP_eq h s, dP_eq h s.rev, dP_eq h t.rev, m, y]
  have g (σ : Fin 2) (a b : Tm) := congr($(e σ) a b); simp only [cjg_eq, nd1_cj, mx_app, fl_eq, Fin.val_add] at g
  --> g : ∀ (σ : Fin 2) (a b : Tm), A (Numerics.fl ↑σ ↑s) ↑a ↑b = A (Numerics.fl ↑σ ↑t) ((↑a + ↑k) % 16) ((↑b + ↑k) % 16) * if (↑a + ↑k) / 16 = (↑b + ↑k) / 16 then 1 else -1
  have v := g 0; simp only [show ∀ s, Numerics.fl (0 : Fin 2) s = s from fun _ => rfl] at v
  --> v : ∀ (a b : Tm), A ↑s ↑a ↑b = A (↑t) ((↑a + ↑k) % 16) ((↑b + ↑k) % 16) * if (↑a + ↑k) / 16 = (↑b + ↑k) / 16 then 1 else -1
  rw [Cs, w, g, v, sj, sj]; /-> ⊢ … * ((if (↑a + ↑k) / 16 = (↑b + ↑k) / 16 then 1 else -1) * if (↑c + ↑k) / 16 = (↑d + ↑k) / 16 then 1 else -1) = wt ↑t * ((A (↑t) ((↑a + ↑k) % 16) ((↑b + ↑k) % 16) * if (↑a + ↑k) / 16 = (↑b + ↑k) / 16 then 1 else -1) * (A (Numerics.fl ↑σ ↑t) ((↑c + ↑k) % 16) ((↑d + ↑k) % 16) * if (↑c + ↑k) / 16 = (↑d + ↑k) / 16 then 1 else -1)) -/ ring
def cF (k o : ℕ) (a b c d : Tm) : ℂ := ⟨FT k o 0 a b c d, FT k o 1 a b c d⟩
lemma cF_succ (k o a b c d) : cF (k + 1) o a b c d = ∑ j, (if k % 2 = 1 then FF j d else conj (FF j d)) * cF k o j a b c := by
  have e (j) : FF j d = Complex.exp ((j * (Real.pi * (2 * d + 1) / 16) : ℝ) * Complex.I) / 4 := by simp [FF, zz, ← Complex.exp_nat_mul, mul_assoc]
  apply Complex.ext <;> simp only [cF, Complex.re_sum, Complex.im_sum] <;> rw [FT, if_neg (by simp), sum_range, sum_div] <;> sumc j <;>
    rw [e, co, si] <;> generalize (j : ℝ) * _ = x <;> split_ifs <;> first | omega | (simp [map_ofNat]; ring)
lemma cF4 (h : Facts) (σ τ : Fin 2) (a b c d) : ∑ s : Om, wt s * (fr FF1 (mx (A (fl σ s))) a b * fr FF1 (mx (A (fl τ s))) c d) = cF 4 (σ + τ).1 a b c d := by
  have z (a b c d : Tm) : cF 0 (σ + τ).1 a b c d = (∑ s : Om, wt s * (A (fl σ s) a b * A (fl τ s) c d) : ℝ) := by
    rw [cF, FT, FT.eq_1 0]; refine congr_arg Complex.ofReal ((C0_eq h ..).trans ?_)
    --> ⊢ ∑ s, wt ↑s * (A ↑s ↑a ↑b * A ↑(fl (σ + τ) s) ↑c ↑d) = ∑ s, wt ↑s * (A ↑(fl σ s) ↑a ↑b * A ↑(fl τ s) ↑c ↑d)
    rw [← sum_fl σ]; sumc; /-> x✝¹ : Om;  x✝ : x✝¹ ∈ univ  ⊢ wt ↑x✝¹ * (A ↑(fl σ x✝¹) ↑a ↑b * A ↑(fl (σ + τ) (fl σ x✝¹)) ↑c ↑d) = wt ↑x✝¹ * (A ↑(fl σ x✝¹) ↑a ↑b * A ↑(fl τ x✝¹) ↑c ↑d) -/ fin_cases σ <;> fin_cases τ <;> simp [fl, -Fin.val_rev]
  have e (M a b) : fr FF1 M a b = ∑ j, ∑ i, conj (FF i a) * M i j * FF j b := by simp [fr_eq, mul_apply, sum_mul]
  simp only [cF_succ, z, e, Complex.ofReal_sum, mul_sum]; simp only [sum_mul, mul_sum, sum_comm (γ := Om)]
  iterate 5 sumc
  --> x✝⁸ : x✝⁹ ∈ univ;  x✝⁶ : x✝⁷ ∈ univ;  x✝⁴ : x✝⁵ ∈ univ;  x✝² : x✝³ ∈ univ;  x✝¹ : Om;  x✝ : x✝¹ ∈ univ
  --> ⊢ (long)
  simp; /-> ⊢ ↑(wt ↑x✝¹) * ((starRingEnd ℂ) (FF x✝³ a) * ↑(A ↑(fl σ x✝¹) ↑x✝³ ↑x✝⁵) * FF x✝⁵ b * ((starRingEnd ℂ) (FF x✝⁷ c) * ↑(A ↑(fl τ x✝¹) ↑x✝⁷ ↑x✝⁹) * FF x✝⁹ d)) = FF x✝⁹ d * ((starRingEnd ℂ) (FF x✝⁷ c) * (FF x✝⁵ b * ((starRingEnd ℂ) (FF x✝³ a) * (↑(wt ↑x✝¹) * (↑(A ↑(fl σ x✝¹) ↑x✝³ ↑x✝⁵) * ↑(A ↑(fl τ x✝¹) ↑x✝⁷ ↑x✝⁹)))))) -/ ring
def tw (a : Al Tm) := tv a.1.toNat a.2.1 a.2.2
def vp (i : ℕ) (S : Finset (Al Tm)) := if 2 = deg S then om i (∑ a ∈ S, tw a) else 1 / fp i 2
lemma vp_ok (h : Facts) {i} (l : i < NF) : (∀ S, 0 ≤ vp i S) ∧ Ads lo2 fun S a => (cls S).2.1 = 0 → 1 ≤ a * vp i S := by
  obtain ⟨p, q⟩ := h.ad i l
  --> p : 0 < fp i 2
  --> q : ∀ h < 40000, ∑ j ∈ range 3, ∑ b ∈ range 2, |al i h j b| ≤ 1 ∧ ∀ l < 16, (h + (l % 2 + l / 2 % 2 + 3 * (l / 4 % 2 + l / 8))) % 4 ≠ 0 ∨ fp i 2 ≤ aa i h l
  let u (a : Al Tm) := if a.2 ∉ Lo lo2 then 4 * hv a.1.toNat a.2.1 a.2.2 + a.2.2.1 * (3 - 2 * a.1.toNat) else 0
  have D : ∀ a : Al Tm, (a.2 ∈ Lo lo2 ↔ a.2.1.1 % 15 = 0) ∧ ∑ i, (if a = dn lo2 i then 2 ^ i.1 else 0) = (if a.2.1.1 % 15 = 0 then a.2.2.1 * 2 ^ (2 * (1 - a.1.toNat) + a.2.1 / 15) else 0) ∧
      4 ∣ (cl a.1 a.2.2).2.1 - (∑ i, (if a = dn lo2 i then i.1 / 2 * 2 + 1 else 0) + if a.2.1.1 % 15 = 0 then 0 else a.2.2.1 * (3 - 2 * a.1.toNat) : ℕ) := by decide +kernel
  have e (a) : tw a = ∑ i, (if a = dn lo2 i then 2 ^ i.1 else 0) + 16 * u a ∧ 4 ∣ (cl a.1 a.2.2).2.1 - (∑ i, (if a = dn lo2 i then i.1 / 2 * 2 + 1 else 0) + u a : ℕ) := by
    have := (D a).2; simp only [tw, tv, u, (D a).1]; split_ifs at this ⊢ <;> omega
  refine ⟨fun _ => by unfold vp om; positivity, fun H => ?_⟩
  --> H : Finset (Al Tm)
  --> ⊢ ∃ α, (∀ (c : Fin 3 × Fin 2), 0 ≤ α c) ∧ ∑ c, α c ≤ 1 ∧ ∀ (S : Finset (Al Tm)), (∀ (a : Al Tm), a.2 ∉ Lo lo2 → (a ∈ S ↔ a ∈ H)) → (fun S a => (cls S).2.1 = 0 → 1 ≤ a * vp i S) S (∑ j, α (j, pty lo2 j S))
  specialize q ((∑ a ∈ H, u a) % 40000) (by omega)
  --> q : ∑ j ∈ range 3, ∑ b ∈ range 2, |al i ((∑ a ∈ H, u a) % 40000) j b| ≤ 1 ∧ ∀ l < 16, ((∑ a ∈ H, u a) % 40000 + …) % 4 ≠ 0 ∨ fp i 2 ≤ aa i ((∑ a ∈ H, u a) % 40000) l
  refine ⟨_, fun _ => abs_nonneg _, (Fintype.sum_prod_type' fun (j : Fin 3) (b : Fin 2) => |al i _ j b|).trans_le q.1, fun S m c => ?_⟩
  --> S : Finset (Al Tm);  m : ∀ (a : Al Tm), a.2 ∉ Lo lo2 → (a ∈ S ↔ a ∈ H);  c : (cls S).2.1 = 0
  --> ⊢ 1 ≤ (∑ j, |al i ((∑ a ∈ H, u a) % 40000) ↑(j, pty lo2 j S).1 ↑(j, pty lo2 j S).2|) * vp i S
  have : ∑ a ∈ S, u a = ∑ a ∈ H, u a := by simp only [u, ← sum_filter]; congr 1; ext a; /-> a : Al Tm  ⊢ a ∈ {a ∈ S | a.2 ∉ Lo lo2} ↔ a ∈ {a ∈ H | a.2 ∉ Lo lo2} -/ simpa using m a
  have d := dvd_sum (s := S) fun a _ => (e a).2
  --> d : 4 ∣ ∑ i ∈ S, ((cl i.1 i.2.2).2.1 - ↑((∑ i_1, if i = dn lo2 i_1 then ↑i_1 / 2 * 2 + 1 else 0) + u i))
  simp only [cls, Prod.snd_sum, Prod.fst_sum] at c
  --> c : ∑ c ∈ S, (cl c.1 c.2.2).2.1 = 0
  rw [sum_sub_distrib, c, ← Nat.cast_sum, sum_add_distrib, this, sum_comm] at d
  --> d : 4 ∣ 0 - ↑((∑ y, ∑ x ∈ S, if x = dn lo2 y then ↑y / 2 * 2 + 1 else 0) + ∑ a ∈ H, u a)
  rw [vp, sum_congr rfl fun a _ => (e a).1, sum_add_distrib, ← mul_sum, this, sum_comm]; simp only [sum_ite_eq'] at d ⊢
  --> d : 4 ∣ 0 - ↑((∑ x, if dn lo2 x ∈ S then ↑x / 2 * 2 + 1 else 0) + ∑ a ∈ H, u a)
  --> ⊢ 1 ≤ (∑ x, |al i ((∑ a ∈ H, u a) % 40000) ↑x ↑(pty lo2 x S)|) * if 2 = deg S then om i ((∑ x, if dn lo2 x ∈ S then 2 ^ ↑x else 0) + 16 * ∑ a ∈ H, u a) else 1 / fp i 2
  generalize ∑ a ∈ H, u a = n at q d ⊢
  --> n : ℕ
  --> q : ∑ j ∈ range 3, ∑ b ∈ range 2, |al i (n % 40000) j b| ≤ 1 ∧ ∀ l < 16, (n % 40000 + …) % 4 ≠ 0 ∨ fp i 2 ≤ aa i (n % 40000) l
  --> d : 4 ∣ 0 - ↑((∑ x, if dn lo2 x ∈ S then ↑x / 2 * 2 + 1 else 0) + n)
  --> ⊢ 1 ≤ (∑ x, |al i (n % 40000) ↑x ↑(pty lo2 x S)|) * if 2 = deg S then om i (… + 16 * n) else 1 / fp i 2
  have k (b : Fin 4 → Bool) : let l := ∑ i, if b i then 2 ^ i.1 else 0; l < 16 ∧ (l % 2 + l / 2 % 2 + 3 * (l / 4 % 2 + l / 8)) % 4 = (∑ i, if b i then i.1 / 2 * 2 + 1 else 0) % 4 ∧
      ∀ j : Fin 3, (l + l / 2 ^ (j.1 + 1)) % 2 = (if b 0 ↔ b j.succ then 0 else 1 : Fin 2) := by revert b; /-> ⊢ ∀ (b : Fin 4 → Bool), … -/ decide +kernel
  specialize k (dn lo2 · ∈ S); simp only [decide_eq_true_eq, ← pty.eq_1] at k
  generalize ∑ i, (if dn lo2 i ∈ S then 2 ^ i.1 else 0) = l at k
  --> l : ℕ
  --> k : l < 16 ∧ … = (∑ x, if dn lo2 x ∈ S then ↑x / 2 * 2 + 1 else 0) % 4 ∧ ∀ (j : Fin 3), (l + l / 2 ^ (↑j + 1)) % 2 = ↑(pty lo2 j S)
  --> ⊢ 1 ≤ (∑ x, |al i (n % 40000) ↑x ↑(pty lo2 x S)|) * if 2 = deg S then om i (l + 16 * n) else 1 / fp i 2
  clear * - p q d k
  have r := (q.2 l k.1).resolve_left (by omega)
  --> r : fp i 2 ≤ aa i (n % 40000) l
  rw [show ∑ j : Fin 3, |al i (n % 40000) j (pty lo2 j S)| = aa i (n % 40000) l by simp only [aa, sum_range, k],
    om, show (l + 16 * n) / 16 = n by omega, show (l + 16 * n) % 16 = l by omega, max_eq_right r]
  --> ⊢ 1 ≤ aa i (n % 40000) l * if 2 = deg S then 1 / aa i (n % 40000) l else 1 / fp i 2
  split_ifs; simp [(p.trans_le r).ne']; /-> h✝ : ¬2 = deg S  ⊢ 1 ≤ aa i (n % 40000) l * (1 / fp i 2) -/ rwa [mul_one_div, one_le_div p]
variable (h : Facts) {L : (Fin 2 → Matrix Tm Tm ℂ) → Finset (Al Tm) → ℂ} (K : Ker L)
def NQ (L : (Fin 2 → Matrix Tm Tm ℂ) → Finset (Al Tm) → ℂ) := NP (L ∘ (fr FF1 ∘ Ao (mx <| A ·) ·)) (nuu (PR h))
include h
lemma sy0 {i} (l : i < NI + 1) (w : Tm) : sy (kk (7 + i)) w ≠ 0 := norm_pos_iff.1 (sa_eq .. ▸ h.sa i l w w.2)
lemma nuu0 : ∑ s, nuu (PR h) s = 0 ∧ ∀ σ, ∑ s, nuu (PR h) s • Ao (mx <| A ·) s σ = 0 :=
  ⟨by simp [nuu, Pr.one, -Nat.reducePow], fun σ => by ext; /-> i✝ j✝ : Tm  ⊢ (∑ s, nuu (PR h) s • Ao (fun x => mx (A ↑x)) s σ) i✝ j✝ = 0 i✝ j✝ -/ simp [nuu, Ao, Matrix.sum_apply, PR, meanA h, -Nat.reducePow]⟩
include K
def RA (i s) (t : Om) := (RK i s t + RK i s t.rev) / 2
omit h K in lemma f1 (s : Om) : fl 1 s = s.rev := rfl
lemma RK_le {i} (l : i < NI + 1) : ∑ t : Om, wt t * ∑ s : Om, wt s * RK i s t ≤ impz i 0 ^ 2 * gp i 4 := by
  obtain ⟨q0, z, y0, l0, l1, -⟩ := h.pt i l
  --> q0 : ∀ s < NS, 0 < qd i s;  z : 0 < impz i 0;  y0 : 0 ≤ gp i 4;  l0 : 0 < gp i 5;  l1 : gp i 5 ≤ 1
  replace q0 (s : Om) := q0 s s.2
  --> q0 : ∀ (s : Om), 0 < qd i ↑s
  have S : Smp 16 (impw i 0) (impc i 0) (impb i 0) := ⟨fun _ => abs_nonneg _, fun _ => by rw [impc], fun _ _ _ => by rw [impb]⟩
  have b (s t : Om) : 0 ≤ 1 + gp i 5 * gp i 4 + -gp i 5 * (RA i s t / (qd i s * qd i t)) := by
    have p (t) : 0 ≤ RK i s s ∧ RK i s t ^ 2 ≤ RK i s s * RK i t t := K.psd FF1 (fr_nc _) (sy0 h l) _ _
    have e (s : Om) : qd i s = √(RK i s s) := by
      obtain ⟨t, l, p, -, -, -, e⟩ := orbit h s
      --> l : Tm;  p : s0 ↑s = ↑t;  e : ∀ (σ : Fin 2), mx (A ↑(fl σ s)) = (cjg l) (mx (A ↑(fl σ t)))
      have := q0 s; rw [qd, qe, ← s0, p] at this ⊢
      --> this : 0 < √(Numerics.rk i ↑t ↑t)  ⊢ √(Numerics.rk i ↑t ↑t) = √(RK i s s)
      have m (σ) : MB i s s σ = cjg l (MB i t t σ) := by simp only [MB, MM, Ao, Option.elim, e, map_mul, cjg_tr, cjg_nc]
      have d (M) := cjg_det l (1 + M); simp only [map_add, map_one] at d
      --> d : ∀ (M : Mat Tm), det (1 + (cjg l) M) = det (1 + M)
      simp only [rk_eq h (Real.sqrt_pos.1 this).ne', RK, kc3, kc2, kc1, m, d, ← map_mul, cjg_trace]
    have z (t) := Real.le_sqrt_of_sq_le (p t).2
    --> z : ∀ (t : Om), RK i s t ≤ √(RK i s s * RK i t t)
    have x := z t; have y := z t.rev
    --> x : RK i s t ≤ √(RK i s s * RK i t t)
    --> y : RK i s (Fin.rev t) ≤ √(RK i s s * RK i (Fin.rev t) (Fin.rev t))
    rw [show RK i t.rev t.rev = RK i t t by simp [RK, kc3, kc2, kc1, MB, MM, Ao, f1, show ∀ s, fl 0 s = s from fun _ => rfl, -Fin.val_rev]; ring] at y
    --> y : RK i s (Fin.rev t) ≤ √(RK i s s * RK i t t)
    rw [Real.sqrt_mul (p t).1, ← e, ← e] at x y
    --> x : RK i s t ≤ qd i ↑s * qd i ↑t;  y : RK i s (Fin.rev t) ≤ qd i ↑s * qd i ↑t
    nlinarith [(div_le_one (mul_pos (q0 s) (q0 t))).2 (show RA i s t ≤ _ by rw [RA]; /-> ⊢ (RK i s t + RK i s (Fin.rev t)) / 2 ≤ qd i ↑s * qd i ↑t -/ linarith)]
  have := (((S.law z).bind fun t => (S.law z).bind fun s => .const (RA i s t / (qd i s * qd i t))).aff _ _).bet (n := npar 2) (fun _ => b _ _) h.mc fun d p => by
    --> d : Chance.Draw;  p : Passes d
    --> ⊢ 1000000000 ≤ ∏ i_1 ∈ range (npar 2), (1 + gp i 5 * gp i 4 + -gp i 5 * (RA i (S.f (Chance.part (Chance.part (Chance.part d i_1) 1) 0)) (S.f (Chance.part (Chance.part d i_1) 0)) / (qd i ↑(S.f (Chance.part (Chance.part (Chance.part d i_1) 1) 0)) * qd i ↑(S.f (Chance.part (Chance.part d i_1) 0)))))
    have c (s t : Om) : 0 ≤ tr1 i s t ∧ tr1 i s t ≤ 1 + gp i 5 * gp i 4 + -gp i 5 * (RA i s t / (qd i s * qd i t)) := by
      simp only [tr1]; split_ifs with e; /-> e : Numerics.rk i ↑s ↑t = 0 ∨ Numerics.rk i (↑s) (Numerics.fl 1 ↑t) = 0  ⊢ 0 ≤ 0 ∧ 0 ≤ 1 + gp i 5 * gp i 4 + -gp i 5 * (RA i s t / (qd i ↑s * qd i ↑t)) -/ exact ⟨le_rfl, b s t⟩
      --> e : ¬(Numerics.rk i ↑s ↑t = 0 ∨ Numerics.rk i (↑s) (Numerics.fl 1 ↑t) = 0)
      --> ⊢ 0 ≤ 1 + gp i 5 * (gp i 4 - (Numerics.rk i ↑s ↑t + Numerics.rk i (↑s) (Numerics.fl 1 ↑t)) / 2 / (qd i ↑s * qd i ↑t)) ∧ 1 + gp i 5 * (gp i 4 - (Numerics.rk i ↑s ↑t + Numerics.rk i (↑s) (Numerics.fl 1 ↑t)) / 2 / (qd i ↑s * qd i ↑t)) ≤ …
      rw [rk_eq h (not_or.1 e).1, show Numerics.fl 1 t = t.rev from rfl, rk_eq h (t := t.rev) (not_or.1 e).2, ← RA]; /-> ⊢ 0 ≤ 1 + gp i 5 * (gp i 4 - RA i s t / (qd i ↑s * qd i ↑t)) ∧ 1 + gp i 5 * (gp i 4 - RA i s t / (qd i ↑s * qd i ↑t)) ≤ … -/ constructor <;> linarith [b s t]
    exact (p.1.1 i l).trans (prod_le_prod (fun _ _ => (c (S.f _) (S.f _)).1) fun _ _ => (c (S.f _) (S.f _)).2)
  --> this : 1 ≤ 1 + gp i 5 * gp i 4 + -gp i 5 * ∑ a, impw i 0 ↑a / impc i 0 (2 ^ 16) * ∑ a_1, impw i 0 ↑a_1 / impc i 0 (2 ^ 16) * (RA i a_1 a / (qd i ↑a_1 * qd i ↑a))
  rw [← div_le_iff₀' (by positivity)]
  --> ⊢ (∑ t, wt ↑t * ∑ s, wt ↑s * RK i s t) / impz i 0 ^ 2 ≤ gp i 4
  rw [add_assoc, le_add_iff_nonneg_right, neg_mul, ← sub_eq_add_neg, sub_nonneg] at this
  --> this : gp i 5 * … ≤ gp i 5 * gp i 4
  refine le_of_eq_of_le ?_ (le_of_mul_le_mul_left this l0)
  --> ⊢ … = ∑ a, impw i 0 ↑a / impc i 0 (2 ^ 16) * ∑ a_1, impw i 0 ↑a_1 / impc i 0 (2 ^ 16) * (RA i a_1 a / (qd i ↑a_1 * qd i ↑a))
  have e : ∑ t : Om, wt t * ∑ s : Om, wt s * RK i s t = ∑ t : Om, wt t * ∑ s : Om, wt s * RA i s t := by
    have := Fintype.sum_bijective _ Fin.rev_bijective (fun t : Om => wt t * ∑ s : Om, wt s * RK i s t.rev) (fun t : Om => wt t * ∑ s : Om, wt s * RK i s t) fun s => congr_arg (· * _) (by have f (s : Om) : Numerics.fl 1 s = s.rev := rfl; /-> s : Fin (2 ^ 16)  ⊢ wt ↑s = wt ↑s.rev -/ rw [wt, wt, f, f, s.rev_rev, mul_comm])
    --> this : ∑ x, wt ↑x * ∑ s, wt ↑s * RK i s x.rev = ∑ x, wt ↑x * ∑ s, wt ↑s * RK i s x
    simp only [RA, mul_div, ← sum_div, mul_add, sum_add_distrib, this, add_self_div_two]
  rw [e]
  --> ⊢ (∑ t, wt ↑t * ∑ s, wt ↑s * RA i s t) / impz i 0 ^ 2 = …
  have e (s : Om) : impw i 0 s = wt s * qd i s := abs_of_nonneg (mul_nonneg ((PR h).nn s) (q0 s).le)
  simp only [mul_sum, sum_div, e, impz]; sumc t; sumc s; have := q0 s; have := q0 t; /-> t : Om;  x✝¹ : t ∈ univ;  s : Om;  x✝ : s ∈ univ;  this✝ : 0 < qd i ↑s;  this : 0 < qd i ↑t  ⊢ wt ↑t * (wt ↑s * RA i s t) / impc i 0 (2 ^ 16) ^ 2 = wt ↑t * qd i ↑t / impc i 0 (2 ^ 16) * (wt ↑s * qd i ↑s / impc i 0 (2 ^ 16) * (RA i s t / (qd i ↑s * qd i ↑t))) -/ field_simp
lemma point {i} (l : i < NI + 1) : NQ h L (if 2 < deg · then 1 else 0) (fun w => Real.exp (lc i w)) ≤ Real.exp (gp i 0) := by
  have e := (K.norm FF1 (fr_nc _) (sy0 h l) (nuu0 h).1 (nuu0 h).2).2
  --> e : (NP (L ∘ fun x => ⇑(fr FF1) ∘ Ao (fun x => mx (A ↑x)) x) (nuu (PR h)) (fun x => if 2 < deg x then 1 else 0) fun x => ‖sy (kk (7 + i)) ↑x‖ ^ 2) = ∑ t, nuu (PR h) t * ∑ s, nuu (PR h) s * kc3 (MM (nc (kk (7 + i))) (Ao (fun x => mx (A ↑x)) s) (Ao (fun x => mx (A ↑x)) t))
  have z (C : Mat Tm) (B) : MM C (Ao (mx <| A ·) none) B = 0 ∧ MM C B (Ao (mx <| A ·) none) = 0 := by simp [funext_iff, MM, Ao]
  have y : kc3 (T := Tm) 0 = 0 := by simp [kc1, kc2, kc3]
  simp only [Fintype.sum_option, z, y, mul_zero, sum_const_zero, zero_add, ← MB.eq_1, ← RK.eq_1, show ∀ s, nuu (PR h) (some s) = wt s from fun _ => rfl, sa_eq] at e
  --> e : (NP … (nuu (PR h)) … fun x => sa (7 + i) ↑x ^ 2) = ∑ x, wt ↑x * ∑ x_1, wt ↑x_1 * RK i x_1 x
  simp only [lc, fun w : Tm => Real.exp_log (pow_pos (h.sa i l w w.2) 2)]
  --> ⊢ (NQ h L (fun x => if 2 < deg x then 1 else 0) fun w => sa (7 + i) ↑w ^ 2) ≤ Real.exp (gp i 0)
  exact e.trans_le ((RK_le h K l).trans (h.pt i l).2.2.2.2.2)
lemma degs (S) : ∑ s, nuu (PR h) s * L (fr FF1 ∘ Ao (mx <| A ·) s) S ≠ 0 → 2 ≤ deg S ∧ #S = 2 * deg S := (K.norm FF1 (fr_nc _) (sy0 h NI.succ_pos) (nuu0 h).1 (nuu0 h).2).1 S
lemma fine {i j} (e) (l : i < NF) (m : j < NR ∧ e < 2 ∨ j = NR ∧ i + e = 0) : NQ h L (vp i) (fun w => Real.exp (ld i j e w)) ≤ Real.exp (2 * (fp (i + e) 0 + fp (i + e) 1)) := by
  obtain ⟨a, b, c, d, f⟩ := (h.fine i l j (by omega) e (by omega)).resolve_left (by omega)
  --> a : ic i j e < NI;  b : 0 ≤ ip i j e 0 ∧ ip i j e 0 ≤ 1;  c : ip i j e 1 ≤ 0
  --> d : ∀ w < 16, ld i j e w ≤ (1 - ip i j e 0) * lc (ic i j e) w + ip i j e 0 * lc (ic i j e + 1) w + ip i j e 1
  --> f : ∑ a ∈ range 16, ed i j e a * ∑ b ∈ range 16, ed i j e b * ∑ c ∈ range 16, ed i j e c * ∑ d ∈ range 16, ed i j e d * N2 i a b c d + Real.exp ((1 - ip i j e 0) * gp (ic i j e) 0 + ip i j e 0 * gp (ic i j e + 1) 0 + 6 * ip i j e 1) / fp i 2 ≤ Real.exp (2 * (fp (i + e) 0 + fp (i + e) 1))
  have r := NP_int 6 (ϖ := (if 2 < deg · then 1 else 0)) (l := fun w : Tm => ld i j e w) b c (fun _ => ite_nonneg zero_le_one le_rfl) (fun S p q => by have := degs h K S q; have := (ite_ne_right_iff.1 p).1; /-> S : Finset (Al Tm);  p : (if 2 < deg S then 1 else 0) ≠ 0;  q : ∑ s, ↑(nuu (PR h) s) * (L ∘ fun x => ⇑(fr FF1) ∘ Ao (fun x => mx (A ↑x)) x) s S ≠ 0;  this✝ : 2 ≤ deg S ∧ #S = 2 * deg S;  this : 2 < deg S  ⊢ 6 ≤ #S -/ omega)
    (point h K a.step) (point h K (Nat.succ_lt_succ a)) fun w => d w w.2
  --> r : (NP (L ∘ fun x => ⇑(fr FF1) ∘ Ao (fun x => mx (A ↑x)) x) (nuu (PR h)) (fun x => if 2 < deg x then 1 else 0) fun x => Real.exp (ld i j e ↑x)) ≤ Real.exp ((1 - ip i j e 0) * gp (ic i j e) 0 + ip i j e 0 * gp (ic i j e).succ 0 + ↑6 * ip i j e 1)
  refine le_trans ?_ ((add_le_add (α := ℝ) ((K.two (nuu (PR h)) (fr FF1 ∘ Ao (mx <| A ·) ·) tw (om i) fun w => (ld i j e w).exp_ne_zero).trans ?_).le (div_le_div_of_nonneg_right r (h.ad i l).1.le)).trans f) <;> clear f r
  --> ⊢ … ≤ (NP (L ∘ fun x => ⇑(fr FF1) ∘ Ao (fun x => mx (A ↑x)) x) (nuu (PR h)) (fun S => if 2 = deg S then om i (∑ a ∈ S, tw a) else 0) fun w => Real.exp (ld i j e ↑w)) + (NP (L ∘ fun x => ⇑(fr FF1) ∘ Ao (fun x => mx (A ↑x)) x) (nuu (PR h)) (fun x => if 2 < deg x then 1 else 0) fun x => Real.exp (ld i j e ↑x)) / fp i 2
  · simp only [NQ, NP, sum_div, ← sum_add_distrib, Function.comp_apply]; sumle S
    --> S : Finset (Al Tm);  x✝ : S ∈ univ  ⊢ (long)
    have := degs h K S; generalize Finset.sum (M := ℂ) _ _ = z at this
    --> z : ℂ;  this : z ≠ 0 → 2 ≤ deg S ∧ #S = 2 * deg S
    --> ⊢ vp i S * ((∏ x ∈ S, Real.exp (ld i j e ↑x.2.1)) * ‖z‖ ^ 2) ≤ (if 2 = deg S then om i (∑ a ∈ S, tw a) else 0) * ((∏ x ∈ S, Real.exp (ld i j e ↑x.2.1)) * ‖z‖ ^ 2) + (if 2 < deg S then 1 else 0) * ((∏ x ∈ S, Real.exp (ld i j e ↑x.2.1)) * ‖z‖ ^ 2) / fp i 2
    by_cases e : z = 0; simp [e]
    --> m : j < NR ∧ e✝ < 2 ∨ j = NR ∧ i + e✝ = 0;  a : ic i j e✝ < NI;  b : 0 ≤ ip i j e✝ 0 ∧ ip i j e✝ 0 ≤ 1
    --> c : ip i j e✝ 1 ≤ 0
    --> d : ∀ w < 16, ld i j e✝ w ≤ (1 - ip i j e✝ 0) * lc (ic i j e✝) w + ip i j e✝ 0 * lc (ic i j e✝ + 1) w + ip i j e✝ 1
    --> e : ¬z = 0
    --> ⊢ vp i S * ((∏ x ∈ S, Real.exp (ld i j e✝ ↑x.2.1)) * ‖z‖ ^ 2) ≤ … * ((∏ x ∈ S, Real.exp (ld i j e✝ ↑x.2.1)) * ‖z‖ ^ 2) + (if 2 < deg S then 1 else 0) * ((∏ x ∈ S, Real.exp (ld i j e✝ ↑x.2.1)) * ‖z‖ ^ 2) / fp i 2
    specialize this e; rw [vp]; /-> this : 2 ≤ deg S ∧ #S = 2 * deg S  ⊢ (if 2 = deg S then om i (∑ a ∈ S, tw a) else 1 / fp i 2) * … ≤ … -/ split_ifs <;> first | omega | (apply le_of_eq; ring)
  have this (σ τ a b c d) : ∑ s, nuu (PR h) s * ((fr FF1 ∘ Ao (mx <| A ·) s) σ a b * (fr FF1 ∘ Ao (mx <| A ·) s) τ c d) = cF 4 (σ + τ).1 a b c d := by
    rw [Fintype.sum_option, ← cF4 h]; /-> ⊢ ↑(nuu (PR h) none) * ((⇑(fr FF1) ∘ Ao (fun x => mx (A ↑x)) none) σ a b * (⇑(fr FF1) ∘ Ao (fun x => mx (A ↑x)) none) τ c d) + ∑ i, ↑(nuu (PR h) (some i)) * ((⇑(fr FF1) ∘ Ao (fun x => mx (A ↑x)) (some i)) σ a b * (⇑(fr FF1) ∘ Ao (fun x => mx (A ↑x)) (some i)) τ c d) = ∑ s, ↑(wt ↑s) * ((fr FF1) (mx (A ↑(fl σ s))) a b * (fr FF1) (mx (A ↑(fl τ s))) c d) -/ exact add_eq_right.2 (by simp [Ao])
  simp only [this, N2, sum_range]
  iterate 4 (sumc; refine congr_arg₂ _ rfl ?_)
  --> x✝⁷ : Tm;  x✝⁶ : x✝⁷ ∈ univ;  x✝⁵ : Tm;  x✝⁴ : x✝⁵ ∈ univ;  x✝³ : Tm;  x✝² : x✝³ ∈ univ;  x✝¹ : Tm
  --> x✝ : x✝¹ ∈ univ
  --> ⊢ ∑ x, ∑ x_1, V4 (fun σ τ a b c e => cF 4 (↑(σ + τ)) a b c e) x x_1 x✝⁷ x✝⁵ x✝³ x✝¹ * om i (tw (false, x✝⁷, x) + tw (true, x✝⁵, x) + tw (false, x✝³, x_1) + tw (true, x✝¹, x_1)) = ∑ i_1, ∑ i_2, V2 ((↑i_1 + ↑i_2) % 2) ↑x✝⁷ ↑x✝⁵ ↑x✝³ ↑x✝¹ * om i (tv 0 ↑x✝⁷ ↑i_1 + tv 1 ↑x✝⁵ ↑i_1 + tv 0 ↑x✝³ ↑i_2 + tv 1 ↑x✝¹ ↑i_2)
  sumc σ; sumc τ; refine congr_arg₂ _ ?_ rfl
  --> x✝⁸ : x✝⁹ ∈ univ;  σ : Fin 2;  x✝¹ : σ ∈ univ;  τ : Fin 2;  x✝ : τ ∈ univ
  --> ⊢ V4 (fun σ τ a b c e => cF 4 (↑(σ + τ)) a b c e) σ τ x✝⁹ x✝⁷ x✝⁵ x✝³ = V2 ((↑σ + ↑τ) % 2) ↑x✝⁹ ↑x✝⁷ ↑x✝⁵ ↑x✝³
  fin_cases σ <;> fin_cases τ <;> simp [V4, V2, cF, dl, sum_range_succ] <;> ring
omit K
omit h in lemma ex_cell {f : ℕ → ℝ} {x n} (a : f 0 ≤ x) (b : x ≤ f n) (c : 0 < n) : ∃ i < n, f i ≤ x ∧ x ≤ f (i + 1) := by
  induction c with
  | refl => exact ⟨0, by simp, a, b⟩
  | @step n _ ih => exact (le_total x (f n)).elim (fun l => (ih l).imp fun _ => .imp_left .step) (⟨n, by simp, ·, b⟩)
theorem local_le {t : ℝ} {y} (t0 : 0 < t) (t1 : t ≤ pP) (l : y < NC + 1) {u : Tm → ℝ} (u0 : ∀ w, u w ≤ el w * t) (u1 : (fp 0 0).exp < t → ∀ i w, u w ≤ sl 0 i w * t + sl 1 i w * u 0 + cg i w) (u2 : 0 ≤ u 0) (u3 : u 0 ≤ t) :
    ∃ d : Tm → ℝ, 0 < d 0 ∧ d 15 = d 0 ∧ (∀ w, u w ≤ d w ^ eg w) ∧ ∃ i < NF, ∀ L, Ker L → √(NQ h L (vp i) d) ≤ t * Real.exp (line 0 y + line 1 y * t) := by
  obtain ⟨b0, a0, li⟩ := h.lin y l; obtain ⟨w0, f0, n0, r0, r1, -⟩ := h.wts
  --> b0 : 0 ≤ line 1 y;  a0 : fp 0 1 ≤ line 0 y
  --> li : ∀ i < NF, ∀ j < 2, fp (i + j) 1 ≤ line 0 y + line 1 y * (Real.exp (tt y i) * (fp (i + j) 0 - tt y i + 1))
  --> w0 : Real.log pP ≤ fp NF 0;  f0 : 0 < NF;  n0 : 0 < NR;  r0 : rr 0 ≤ 0;  r1 : 1 ≤ rr NR
  replace t1 := (Real.log_le_log t0 t1).trans w0
  --> t1 : Real.log t ≤ fp NF 0
  obtain ⟨x, rfl⟩ : ∃ x, Real.exp x = t := ⟨_, Real.exp_log t0⟩
  --> ⊢ ∃ d, 0 < d 0 ∧ d 15 = d 0 ∧ (∀ (w : Tm), u w ≤ d w ^ eg ↑w) ∧ ∃ i < NF, ∀ (L : …), Ker L → √(NQ h L (vp i) d) ≤ Real.exp x * Real.exp (line 0 y + line 1 y * Real.exp x)
  rw [Real.log_exp] at t1; simp only [← Real.exp_add, Real.sqrt_le_left (Real.exp_nonneg _), ← Real.exp_nat_mul]
  --> t1 : x ≤ fp NF 0
  --> ⊢ ∃ d, 0 < d 0 ∧ d 15 = d 0 ∧ (∀ (w : Tm), u w ≤ d w ^ eg ↑w) ∧ ∃ i < NF, ∀ (L : …), Ker L → NQ h L (vp i) d ≤ Real.exp (↑2 * (x + (line 0 y + line 1 y * Real.exp x)))
  have g (i j e w) : lu i j e w ≤ eg w * ld i j e w := by
    rw [ld, eg_eq, mul_div_cancel₀ _ (by unfold eg; positivity)]; /-> ⊢ lu i j e w ≤ max (lu i j e w) (lu i j e (15 - w)) -/ apply le_max_left
  have s (i j e) : ld i j e 15 = ld i j e 0 := congr_arg₂ (fun a b : ℝ => a / b) (max_comm ..) rfl
  rcases le_or_gt x (fp 0 0) with c | c
  --> c : x ≤ fp 0 0
  · refine ⟨fun w => Real.exp (ld 0 NR 0 w + (x - fp 0 0) / 2), by positivity, by simp [s], fun w => ?_, 0, f0, fun L K => ?_⟩
    --> w : Tm  ⊢ u w ≤ (fun w => Real.exp (ld 0 NR 0 ↑w + (x - fp 0 0) / 2)) w ^ eg ↑w
    · grw [u0, el, ← Real.exp_nat_mul, ← Real.exp_add, mul_add, ← g, eg]; simp [lu]; /-> ⊢ la ↑w + x ≤ la ↑w + fp 0 0 + if ↑w % 15 = 0 then 2 * ((x - fp 0 0) / 2) else (x - fp 0 0) / 2 -/ split_ifs <;> linarith
    --> L : (Fin 2 → Matrix Tm Tm ℂ) → Finset (Al Tm) → ℂ;  K : Ker L
    --> ⊢ (NQ h L (vp 0) fun w => Real.exp (ld 0 NR 0 ↑w + (x - fp 0 0) / 2)) ≤ …
    have := fine h K (j := NR) 0 f0 (by simp)
    --> this : (NQ h L (vp 0) fun w => Real.exp (ld 0 NR 0 ↑w)) ≤ Real.exp (2 * (fp (0 + 0) 0 + fp (0 + 0) 1))
    refine (NP_int (θ := 0) (s := (x - fp 0 0) / 2) 4 (by simp) (by linarith) (vp_ok h f0).1 (fun S _ q => by have := degs h K S q; omega) this this (by simp)).trans ?_
    --> ⊢ Real.exp ((1 - 0) * (2 * (fp (0 + 0) 0 + fp (0 + 0) 1)) + 0 * (2 * (fp (0 + 0) 0 + fp (0 + 0) 1)) + ↑4 * ((x - fp 0 0) / 2)) ≤ …
    simp; /-> ⊢ 2 * (fp 0 0 + fp 0 1) + 4 * ((x - fp 0 0) / 2) ≤ 2 * (x + (line 0 y + line 1 y * Real.exp x)) -/ linarith [mul_nonneg b0 t0.le]
  --> c : fp 0 0 < x
  obtain ⟨i, m, a⟩ := ex_cell (f := (fp · 0)) c.le t1 f0
  --> i : ℕ;  m : i < NF;  a : fp i 0 ≤ x ∧ x ≤ fp (i + 1) 0
  obtain ⟨j, n, b⟩ := ex_cell (f := (rr · * x.exp)) ((mul_nonpos_of_nonpos_of_nonneg r0 t0.le).trans u2) (u3.trans (le_mul_of_one_le_left t0.le r1)) n0
  --> j : ℕ;  n : j < NR;  b : rr j * Real.exp x ≤ u 0 ∧ u 0 ≤ rr (j + 1) * Real.exp x
  obtain ⟨θ, T, e⟩ := (segment_eq_image ℝ _ _).le (Icc_subset_segment a)
  --> θ : ℝ;  T : θ ∈ Set.Icc 0 1;  e : (fun θ => (1 - θ) • fp i 0 + θ • fp (i + 1) 0) θ = x
  dsimp at e; have := T.1; have := sub_nonneg.2 T.2
  --> e : (1 - θ) * fp i 0 + θ * fp (i + 1) 0 = x;  this✝ : 0 ≤ θ;  this : 0 ≤ 1 - θ
  refine ⟨fun w => Real.exp ((1 - θ) * ld i j 0 w + θ * ld i j 1 w), by positivity, by simp [s], fun w => ?_, i, m, fun L K =>
    (NP_int 0 T le_rfl (vp_ok h m).1 (by simp) (fine h K 0 m (.inl ⟨n, by simp⟩)) (fine h K 1 m (.inl ⟨n, by simp⟩)) (by simp)).trans ?_⟩
  --> w : Tm  ⊢ u w ≤ (fun w => Real.exp ((1 - θ) * ld i j 0 ↑w + θ * ld i j 1 ↑w)) w ^ eg ↑w
  · grw [u1 (by simpa) (ch i j w), ← Real.exp_nat_mul, mul_add, mul_left_comm, mul_left_comm _ θ, ← g, ← g]; simp only [lu, if_pos n]; generalize ch i j w = k
    --> k : ℕ
    --> ⊢ sl 0 k ↑w * Real.exp x + sl 1 k ↑w * u 0 + cg k ↑w ≤ Real.exp ((1 - θ) * Real.log (cc k j ↑w * Real.exp (fp (i + 0) 0) + cg k ↑w) + θ * Real.log (cc k j ↑w * Real.exp (fp (i + 1) 0) + cg k ↑w))
    have c0 : 0 ≤ cg k w := by clear * -; unfold cg Numerics.mu; /-> ⊢ 0 ≤ ∑ a ∈ range 70, (if a = 0 then 1 else 2) * ∑ b ∈ range 70, (if b = 0 then 1 else 2) * ∑ c ∈ range 70, (if c = 0 then 1 else 2) * if 70 ≤ a + b + c then 0 else max 0 (Wa (↑w) a b c ^ Numerics.eg ↑w - (sl 0 k ↑w * pp a b c + sl 1 k ↑w * Wa 0 a b c ^ 2)) -/ positivity
    have c1 : 0 < cc k j w := lt_max_of_lt_left (by norm_num)
    trans cc k j w * x.exp + cg k w
    --> ⊢ sl 0 k ↑w * Real.exp x + sl 1 k ↑w * u 0 + cg k ↑w ≤ cc k j ↑w * Real.exp x + cg k ↑w
    · grw [cc, ← le_max_right 1e-9]; rcases le_total (sl 1 k w) 0 with z | z
      --> z : sl 1 k ↑w ≤ 0
      --> ⊢ … ≤ (sl 0 k ↑w + max (sl 1 k ↑w * rr j) (sl 1 k ↑w * rr (j + 1))) * Real.exp x + cg k ↑w
      grw [← le_max_left]; linarith [mul_le_mul_of_nonpos_left b.1 z]; grw [← le_max_right, b.2]; /-> z : 0 ≤ sl 1 k ↑w  ⊢ sl 0 k ↑w * Real.exp x + sl 1 k ↑w * (rr (j + 1) * Real.exp x) + cg k ↑w ≤ (sl 0 k ↑w + sl 1 k ↑w * rr (j + 1)) * Real.exp x + cg k ↑w -/ linarith
    --> ⊢ cc k j ↑w * Real.exp x + cg k ↑w ≤ …
    have o (a b) : a ≤ Real.exp b ↔ a * Real.exp (-b) ≤ 1 := by rw [Real.exp_neg, mul_inv_le_iff₀ b.exp_pos, one_mul]
    have p (e) := (o _ _).1 (Real.le_exp_log (cc k j w * (fp (i + e) 0).exp + cg k w))
    --> p : ∀ (e : ℕ), (cc k j ↑w * Real.exp (fp (i + e) 0) + cg k ↑w) * Real.exp (-Real.log (cc k j ↑w * Real.exp (fp (i + e) 0) + cg k ↑w)) ≤ 1
    grw [o, neg_add, ← mul_neg, ← mul_neg θ, add_mul, mul_assoc, ← e, LC.exp T _ _ _ _]
    --> ⊢ cc k j ↑w * ((1 - θ) * (Real.exp (fp i 0) * Real.exp (-…)) + θ * (Real.exp (fp (i + 1) 0) * Real.exp (-…))) + cg k ↑w * Real.exp ((1 - θ) * -Real.log (cc k j ↑w * Real.exp (fp (i + 0) 0) + cg k ↑w) + θ * -Real.log (cc k j ↑w * Real.exp (fp (i + 1) 0) + cg k ↑w)) ≤ 1
    have q (a b) := LC.exp T 0 0 a b
    --> q : ∀ (a b : ℝ), Real.exp ((1 - θ) * 0 + θ * 0) * Real.exp ((1 - θ) * a + θ * b) ≤ (1 - θ) * (Real.exp 0 * Real.exp a) + θ * (Real.exp 0 * Real.exp b)
    simp only [mul_zero, add_zero, Real.exp_zero, one_mul] at q
    --> q : ∀ (a b : ℝ), Real.exp ((1 - θ) * a + θ * b) ≤ (1 - θ) * Real.exp a + θ * Real.exp b
    grw [q]; have p0 := p 0; rw [add_zero] at p0 ⊢; /-> p0 : (cc k j ↑w * Real.exp (fp i 0) + cg k ↑w) * Real.exp (-Real.log (cc k j ↑w * Real.exp (fp i 0) + cg k ↑w)) ≤ 1  ⊢ cc k j ↑w * ((1 - θ) * (Real.exp (fp i 0) * Real.exp (-Real.log (cc k j ↑w * Real.exp (fp i 0) + cg k ↑w))) + …) + cg k ↑w * ((1 - θ) * Real.exp (-Real.log (cc k j ↑w * Real.exp (fp i 0) + cg k ↑w)) + θ * Real.exp (-…)) ≤ 1 -/ linear_combination (1 - θ) * p0 + θ * p 1
  --> L : (Fin 2 → Matrix Tm Tm ℂ) → Finset (Al Tm) → ℂ;  K : Ker L
  --> ⊢ Real.exp ((1 - θ) * (2 * (fp (i + 0) 0 + fp (i + 0) 1)) + θ * (2 * (fp (i + 1) 0 + fp (i + 1) 1)) + ↑0 * 0) ≤ …
  have p : Real.exp (tt y i) * (x - tt y i + 1) ≤ Real.exp x := by grw [Real.add_one_le_exp, ← Real.exp_add]; /-> ⊢ Real.exp (tt y i + (x - tt y i)) ≤ Real.exp x -/ simp
  grw [Real.exp_le_exp, ← p, ← e]
  --> ⊢ … + ↑0 * 0 ≤ ↑2 * ((1 - θ) * fp i 0 + θ * fp (i + 1) 0 + (line 0 y + line 1 y * (Real.exp (tt y i) * ((1 - θ) * fp i 0 + θ * fp (i + 1) 0 - tt y i + 1))))
  have p := li i m 0 (by simp); rw [add_zero] at p ⊢; /-> p : fp i 1 ≤ line 0 y + line 1 y * (Real.exp (tt y i) * (fp i 0 - tt y i + 1))  ⊢ (1 - θ) * (2 * (fp i 0 + fp i 1)) + … + ↑0 * 0 ≤ … -/ linear_combination 2 * (1 - θ) * p + 2 * θ * li i m 1 (by simp)
end Hub

end
end

section -- A.Forest
set_option maxHeartbeats 400000
set_option autoImplicit false
noncomputable section
namespace Hub
open Matrix Finset
open scoped Matrix.Norms.L2Operator Kronecker ComplexConjugate
variable {ι : Type} [Fintype ι] [DecidableEq ι]
lemma sum_sub2 (V : Finset ι) (f : Finset ι → Finset ι → ℝ) : ∑ S ∈ V.powerset, ∑ B ∈ S.powerset, f B S = ∑ B ∈ V.powerset, ∑ R ∈ (V \ B).powerset, f B (B ∪ R) := by
  rw [sum_comm' (s' := (Icc · V)) (t' := V.powerset) (by simp; /-> ⊢ ∀ (x y : Finset ι), x ⊆ V ∧ y ⊆ x ↔ (y ⊆ x ∧ x ⊆ V) ∧ y ⊆ V -/ grind)]
  --> ⊢ ∑ y ∈ V.powerset, ∑ x ∈ Icc y V, f y x = ∑ B ∈ V.powerset, ∑ R ∈ (V \ B).powerset, f B (B ∪ R)
  refine sum_congr rfl fun B m => sum_nbij' (· \ B) (B ∪ ·) ?_ ?_ ?_ ?_ ?_ <;> simp +contextual [union_eq_right.2] at m ⊢ <;> grind
lemma sum_sub1 (V : Finset ι) (f : ι → Finset ι → ℝ) : ∑ S ∈ V.powerset, ∑ i ∈ S, f i S = ∑ i ∈ V, ∑ R ∈ (V.erase i).powerset, f i (insert i R) := by
  rw [sum_comm' (s' := fun i => {S ∈ V.powerset | i ∈ S}) (t' := V) (by simp; /-> ⊢ ∀ (x : Finset ι) (y : ι), x ⊆ V → y ∈ x → y ∈ V -/ grind)]
  --> ⊢ ∑ y ∈ V, ∑ x ∈ V.powerset with y ∈ x, f y x = ∑ i ∈ V, ∑ R ∈ (V.erase i).powerset, f i (insert i R)
  refine sum_congr rfl fun i m => sum_nbij' (·.erase i) (insert i) ?_ ?_ ?_ ?_ ?_ <;> simp +contextual <;> grind
lemma sum_swap1 (E : Finset ι) (f : ι → Finset ι → ℝ) : ∑ i ∈ Eᶜ, ∑ R ∈ (Eᶜ.erase i).powerset, f i R = ∑ R ∈ Eᶜ.powerset, ∑ i ∈ (E ∪ R)ᶜ, f i R :=
  sum_comm' (by simp [subset_erase]; /-> ⊢ ∀ (x : ι) (y : Finset ι), x ∉ E ∧ y ⊆ Eᶜ ∧ x ∉ y ↔ (x ∉ E ∧ x ∉ y) ∧ y ⊆ Eᶜ -/ tauto)
lemma gronw {V : Finset ι} {a : Finset ι → ℝ} {σ : ℝ} (k : ℕ) (h : ∀ t ∈ Set.Ioo 0 1, ∑ B ∈ V.powerset, #B * (t ^ #B * a B) ≤ σ * t ^ (k + 1) * ∑ B ∈ V.powerset, t ^ #B * a B) :
    ∑ B ∈ V.powerset, a B ≤ Real.exp (σ / (k + 1)) * a ∅ := by
  have d (t : ℝ) := (HasDerivAt.fun_sum (u := V.powerset) fun B _ => (hasDerivAt_pow #B t).mul_const (a B)).fun_mul ((hasDerivAt_pow (k + 1) t).mul_const (-(σ / (k + 1)))).exp
  --> d : ∀ (t : ℝ), HasDerivAt (fun i => (∑ i_1 ∈ V.powerset, i ^ #i_1 * a i_1) * Real.exp (i ^ (k + 1) * -(σ / (↑k + 1)))) ((∑ i ∈ V.powerset, ↑(#i) * t ^ (#i - 1) * a i) * Real.exp (t ^ (k + 1) * -(σ / (↑k + 1))) + (∑ i ∈ V.powerset, t ^ #i * a i) * (Real.exp (t ^ (k + 1) * -(σ / (↑k + 1))) * (↑(k + 1) * t ^ (k + 1 - 1) * -(σ / (↑k + 1))))) t
  obtain ⟨t, m, e⟩ := exists_hasDerivAt_eq_slope _ _ one_pos (fun t _ => (d t).continuousAt.continuousWithinAt) fun t _ => d t
  --> t : ℝ;  m : t ∈ Set.Ioo 0 1
  --> e : (∑ i ∈ V.powerset, ↑(#i) * t ^ (#i - 1) * a i) * Real.exp (t ^ (k + 1) * -(σ / (↑k + 1))) + (∑ i ∈ V.powerset, t ^ #i * a i) * (Real.exp (t ^ (k + 1) * -(σ / (↑k + 1))) * (↑(k + 1) * t ^ (k + 1 - 1) * -(σ / (↑k + 1)))) = ((∑ i ∈ V.powerset, 1 ^ #i * a i) * Real.exp (1 ^ (k + 1) * -(σ / (↑k + 1))) - (∑ i ∈ V.powerset, 0 ^ #i * a i) * Real.exp (0 ^ (k + 1) * -(σ / (↑k + 1)))) / (1 - 0)
  have p (n : ℕ) (a) : n * (t ^ n * a) = t * (n * t ^ (n - 1) * a) := by cases n <;> simp; /-> ⊢ (↑n✝ + 1) * (t ^ (n✝ + 1) * a) = t * ((↑n✝ + 1) * t ^ n✝ * a) -/ ring
  have l := h t m
  --> l : ∑ B ∈ V.powerset, ↑(#B) * (t ^ #B * a B) ≤ σ * t ^ (k + 1) * ∑ B ∈ V.powerset, t ^ #B * a B
  simp only [p, ← mul_sum] at l; rw [pow_succ', mul_left_comm, mul_assoc] at l
  --> l : t * ∑ i ∈ V.powerset, ↑(#i) * t ^ (#i - 1) * a i ≤ t * (σ * t ^ k * ∑ B ∈ V.powerset, t ^ #B * a B)
  have := e.ge.trans (b := _) (c := 0) (by grw [le_of_mul_le_mul_left l m.1]; push_cast; field_simp; /-> ⊢ (σ * t ^ k * ∑ x ∈ V.powerset, t ^ #x * a x) * Real.exp (-(σ * t ^ (k + 1) / (↑k + 1))) * (1 + -1) ≤ 0 -/ simp)
  --> this : ((∑ i ∈ V.powerset, 1 ^ #i * a i) * Real.exp (1 ^ (k + 1) * -(σ / (↑k + 1))) - (∑ i ∈ V.powerset, 0 ^ #i * a i) * Real.exp (0 ^ (k + 1) * -(σ / (↑k + 1)))) / (1 - 0) ≤ 0
  simpa [zero_pow_eq, Real.exp_neg, mul_inv_le_iff₀' (Real.exp_pos _)] using this
def Ins (ψ : Finset ι → ℝ) (s : ι → ℝ) (σ : ℝ) (E : Finset ι) := ∑ i ∈ Eᶜ, s i * ψ (insert i E) ≤ σ * ψ E
lemma ins_exp {ψ s σ} {E : Finset ι} (s0 : ∀ i, 0 ≤ s i) (h : ∀ R, Ins ψ s σ (E ∪ R)) : ∑ B ∈ Eᶜ.powerset, (∏ i ∈ B, s i) * ψ (E ∪ B) ≤ Real.exp σ * ψ E := by
  refine (gronw (σ := σ) 0 fun t ⟨t0, _⟩ => ?_).trans_eq (by simp)
  --> t : ℝ;  x✝ : t ∈ Set.Ioo 0 1;  t0 : 0 < t;  right✝ : t < 1
  --> ⊢ ∑ B ∈ Eᶜ.powerset, ↑(#B) * (t ^ #B * ((∏ i ∈ B, s i) * ψ (E ∪ B))) ≤ σ * t ^ (0 + 1) * ∑ B ∈ Eᶜ.powerset, t ^ #B * ((∏ i ∈ B, s i) * ψ (E ∪ B))
  simp only [← nsmul_eq_mul, ← sum_const]; rw [sum_sub1, sum_swap1, mul_sum]; sumle R
  --> R : Finset ι;  x✝ : R ∈ Eᶜ.powerset
  --> ⊢ ∑ i ∈ (E ∪ R)ᶜ, t ^ #(insert i R) * ((∏ i ∈ insert i R, s i) * ψ (E ∪ insert i R)) ≤ σ * t ^ (0 + 1) * (t ^ #R * ((∏ i ∈ R, s i) * ψ (E ∪ R)))
  convert mul_le_mul_of_nonneg_left (h R) (mul_nonneg (pow_pos t0 (#R + 1)).le (prod_nonneg (s := R) fun i _ => s0 i)) using 1; swap; /-> ⊢ σ * t ^ (0 + 1) * (t ^ #R * ((∏ i ∈ R, s i) * ψ (E ∪ R))) = (t ^ (#R + 1) * ∏ i ∈ R, s i) * (σ * ψ (E ∪ R)) -/ ring
  --> ⊢ … = (t ^ (#R + 1) * ∏ i ∈ R, s i) * ∑ i ∈ (E ∪ R)ᶜ, s i * ψ (insert i (E ∪ R))
  rw [mul_sum]; refine sum_congr rfl fun i m => ?_; simp at m; simp [m]; /-> i : ι;  m : i ∉ E ∧ i ∉ R  ⊢ t ^ (#R + 1) * ((s i * ∏ i ∈ R, s i) * ψ (insert i (E ∪ R))) = (t ^ (#R + 1) * ∏ i ∈ R, s i) * (s i * ψ (insert i (E ∪ R))) -/ ring
section
variable (m : ι → ι → ℝ) (φ : Finset ι → ℝ)
def ZZ (s : ι → ℝ) (E : Finset ι) := ∑ S ∈ Eᶜ.powerset, (∏ i ∈ S, (s i + ∑ j ∈ S, m i j)) * φ (E ∪ S)
def ZW (s : ι → ℝ) (E : Finset ι) (c : ℝ) (f : ι → ℝ) := ∑ S ∈ Eᶜ.powerset, (c + ∑ j ∈ S, f j) * ((∏ i ∈ S, (s i + ∑ j ∈ S, m i j)) * φ (E ∪ S))
lemma ZW_eq (s E c f) : ZW m φ s E c f = c * ZZ m φ s E + ∑ j ∈ Eᶜ, f j * ZW m φ (fun i => m i j + s i) (insert j E) (m j j + s j) (m j) := by
  rw [ZW]; simp only [add_mul c, sum_add_distrib, ← mul_sum]; congr 1; simp only [sum_mul, sum_sub1]; sumc j
  --> j : ι;  x✝ : j ∈ Eᶜ
  --> ⊢ ∑ R ∈ (Eᶜ.erase j).powerset, f j * ((∏ i ∈ insert j R, (s i + ∑ j ∈ insert j R, m i j)) * φ (E ∪ insert j R)) = …
  rw [ZW, mul_sum, compl_insert]; refine sum_congr rfl fun S n => ?_
  --> S : Finset ι;  n : S ∈ (Eᶜ.erase j).powerset
  --> ⊢ f j * ((∏ i ∈ insert j S, (s i + ∑ j ∈ insert j S, m i j)) * φ (E ∪ insert j S)) = f j * ((m j j + s j + ∑ j_1 ∈ S, m j j_1) * ((∏ i ∈ S, (m i j + s i + ∑ j ∈ S, m i j)) * φ (insert j E ∪ S)))
  simp [subset_erase] at n; /-> n : S ⊆ Eᶜ ∧ j ∉ S -/ simp [n, add_assoc, add_left_comm, mul_assoc]
lemma ZZ_eq (s E) : ZZ m φ s E = ∑ B ∈ Eᶜ.powerset, (∏ i ∈ B, s i) * ZZ m φ (∑ j ∈ B, m · j) (E ∪ B) := by
  rw [ZZ]; simp only [prod_add, sum_mul, sum_sub2]; sumc B
  --> B : Finset ι;  x✝ : B ∈ Eᶜ.powerset
  --> ⊢ ∑ R ∈ (Eᶜ \ B).powerset, ((∏ i ∈ B, s i) * ∏ i ∈ (B ∪ R) \ B, ∑ j ∈ B ∪ R, m i j) * φ (E ∪ (B ∪ R)) = …
  rw [ZZ, mul_sum]; refine sum_congr (by simp [sdiff_eq]) fun S n => ?_
  --> S : Finset ι;  n : S ∈ (E ∪ B)ᶜ.powerset
  --> ⊢ ((∏ i ∈ B, s i) * ∏ i ∈ (B ∪ S) \ B, ∑ j ∈ B ∪ S, m i j) * φ (E ∪ (B ∪ S)) = (∏ i ∈ B, s i) * ((∏ i ∈ S, (∑ j ∈ B, m i j + ∑ j ∈ S, m i j)) * φ (E ∪ B ∪ S))
  rw [union_sdiff_cancel_left ((subset_compl_iff_disjoint_left.1 (mem_powerset.1 n)).mono_left subset_union_right), mul_assoc, union_assoc]; congr! 3
  --> x✝ : ι;  a✝ : x✝ ∈ S  ⊢ ∑ j ∈ B ∪ S, m x✝ j = ∑ j ∈ B, m x✝ j + ∑ j ∈ S, m x✝ j
  exact sum_union ((subset_compl_iff_disjoint_left.1 (mem_powerset.1 n)).mono_left subset_union_right)
variable {m φ}
lemma forest {ψ Θ : Finset ι → ℝ} (m0 : ∀ i j, 0 ≤ m i j) (H : ∀ E B R, B ⊆ Eᶜ → Ins ψ (∑ j ∈ B, m · j) (Θ (E ∪ B) - Θ E) (E ∪ B ∪ R))
    (z : ∀ E, ZZ m φ (fun _ => 0) E ≤ Real.exp (-Θ E) * ψ E) {s σ E} (s0 : ∀ i, 0 ≤ s i) (h : ∀ R, Ins ψ s σ (E ∪ R)) : ZZ m φ s E ≤ Real.exp (σ - Θ E) * ψ E := by
  induction E using WellFoundedGT.induction generalizing s σ with | _ E ih =>
  --> ih : ∀ (y : Finset ι), E ⊂ y → ∀ {s : ι → ℝ} {σ : ℝ}, (∀ (i : ι), 0 ≤ s i) → (∀ (R : Finset ι), Ins ψ s σ (y ∪ R)) → ZZ m φ s y ≤ Real.exp (σ - Θ y) * ψ y
  grw [sub_eq_neg_add, Real.exp_add, mul_assoc, ← ins_exp s0 h, ZZ_eq, mul_sum]
  --> ⊢ ∑ B ∈ Eᶜ.powerset, (∏ i ∈ B, s i) * ZZ m φ (fun x => ∑ j ∈ B, m x j) (E ∪ B) ≤ ∑ i ∈ Eᶜ.powerset, Real.exp (-Θ E) * ((∏ i ∈ i, s i) * ψ (E ∪ i))
  refine sum_le_sum fun B n => ?_
  --> B : Finset ι;  n : B ∈ Eᶜ.powerset
  --> ⊢ (∏ i ∈ B, s i) * ZZ m φ (fun x => ∑ j ∈ B, m x j) (E ∪ B) ≤ Real.exp (-Θ E) * ((∏ i ∈ B, s i) * ψ (E ∪ B))
  rw [mul_left_comm]; refine mul_le_mul_of_nonneg_left ?_ (prod_nonneg fun _ _ => s0 _)
  --> ⊢ ZZ m φ (fun x => ∑ j ∈ B, m x j) (E ∪ B) ≤ Real.exp (-Θ E) * ψ (E ∪ B)
  rw [mem_powerset] at n
  --> n : B ⊆ Eᶜ
  rcases B.eq_empty_or_nonempty with rfl | ⟨i, e⟩; /-> n : ∅ ⊆ Eᶜ  ⊢ ZZ m φ (fun x => ∑ j ∈ ∅, m x j) (E ∪ ∅) ≤ Real.exp (-Θ E) * ψ (E ∪ ∅) -/ simpa using z E
  --> i : ι;  e : i ∈ B
  simpa using ih (E ∪ B) (left_lt_sup.2 fun l => mem_compl.1 (n e) (l e)) (fun _ => sum_nonneg fun _ _ => m0 ..) (H E B · n)
end
lemma tri_solve {α : Type} [Fintype α] [Preorder α] (b : α → ℝ) (k : α → α → ℝ) (h : ∀ a c, k a c ≠ 0 → c < a) : ∃ f : α → ℝ, ∀ a, f a + ∑ c, k a c * f c = b a := by
  refine ⟨WellFoundedLT.fix fun a f => b a - ∑ c, if z : k a c = 0 then 0 else k a c * f c (h a c z), fun a => ?_⟩
  --> a : α
  --> ⊢ WellFoundedLT.fix (fun a f => b a - ∑ c, if z : k a c = 0 then 0 else k a c * f c ⋯) a + ∑ c, k a c * WellFoundedLT.fix (fun a f => b a - ∑ c, if z : k a c = 0 then 0 else k a c * f c ⋯) c = b a
  rw [WellFoundedLT.fix_eq, sub_add, sub_eq_self, sub_eq_zero]; sumc; /-> x✝ : x✝¹ ∈ univ  ⊢ (if z : k a x✝¹ = 0 then 0 else k a x✝¹ * (fun y x => WellFoundedLT.fix … y) x✝¹ ⋯) = k a x✝¹ * WellFoundedLT.fix … x✝¹ -/ simp +contextual
def Dj (Γ : Finset (Finset ι)) := ∀ C ∈ Γ, ∀ D ∈ Γ, C ≠ D → Disjoint C D
instance : DecidablePred (Dj (ι := ι)) := Classical.decPred _
lemma Dj_ins {C} {Γ : Finset (Finset ι)} (h : C ∉ Γ) : Dj (insert C Γ) ↔ Dj Γ ∧ Disjoint C (Γ.biUnion id) := by
  simp only [Dj, disjoint_biUnion_right]; /-> ⊢ (∀ C_1 ∈ insert C Γ, ∀ D ∈ insert C Γ, C_1 ≠ D → Disjoint C_1 D) ↔ (∀ C ∈ Γ, ∀ D ∈ Γ, C ≠ D → Disjoint C D) ∧ ∀ i ∈ Γ, Disjoint C (id i) -/ grind [disjoint_comm]
def Pt (u : Finset ι → ℝ) (S : Finset ι) := ∑ Γ, if Γ.biUnion id = S then if Dj Γ then ∏ C ∈ Γ, u C else 0 else 0
lemma Pt_rec (u) {x} {S : Finset ι} (h : x ∈ S) : Pt u S = ∑ C, if x ∈ C ∧ C ⊆ S then u C * Pt u (S \ C) else 0 := by
  trans ∑ Γ ∈ univ.powerset, ∑ C ∈ Γ, if x ∈ C ∧ Γ.biUnion id = S ∧ Dj Γ then ∏ C ∈ Γ, u C else 0
  --> ⊢ Pt u S = ∑ Γ ∈ univ.powerset, ∑ C ∈ Γ, if x ∈ C ∧ Γ.biUnion id = S ∧ Dj Γ then ∏ C ∈ Γ, u C else 0
  · rw [powerset_univ]; sumc Γ; rw [← ite_and]; split_ifs with a <;> simp only [a, and_false, and_true, if_false, sum_const_zero]
    --> Γ : Finset (Finset ι);  x✝ : Γ ∈ univ;  a : Γ.biUnion id = S ∧ Dj Γ
    --> ⊢ ∏ C ∈ Γ, u C = ∑ x_1 ∈ Γ, if x ∈ x_1 then ∏ C ∈ Γ, u C else 0
    obtain ⟨C, m, n⟩ := mem_biUnion.1 (a.1 ▸ h)
    --> C : Finset ι;  m : C ∈ Γ;  n : x ∈ id C
    rw [sum_eq_single_of_mem C m fun D d e => if_neg (disjoint_right.1 (a.2 D d C m e) n), if_pos (by exact n)]
  --> ⊢ (∑ Γ ∈ univ.powerset, ∑ C ∈ Γ, if x ∈ C ∧ Γ.biUnion id = S ∧ Dj Γ then ∏ C ∈ Γ, u C else 0) = …
  rw [sum_sub1]; sumc C
  --> C : Finset ι;  x✝ : C ∈ univ
  --> ⊢ (∑ R ∈ (univ.erase C).powerset, if x ∈ C ∧ (insert C R).biUnion id = S ∧ Dj (insert C R) then ∏ C ∈ insert C R, u C else 0) = …
  rw [← Fintype.sum_ite_mem, Pt, mul_sum, ite_sum_zero]; sumc Γ
  --> Γ : Finset (Finset ι);  x✝ : Γ ∈ univ
  --> ⊢ (if Γ ∈ (univ.erase C).powerset then if x ∈ C ∧ (insert C Γ).biUnion id = S ∧ Dj (insert C Γ) then ∏ C ∈ insert C Γ, u C else 0 else 0) = if x ∈ C ∧ C ⊆ S then u C * if Γ.biUnion id = S \ C then if Dj Γ then ∏ C ∈ Γ, u C else 0 else 0 else 0
  by_cases m : C ∈ Γ
  --> m : C ∈ Γ
  · have := @subset_biUnion_of_mem _ _ _ _ id _ m x; simp [subset_erase, m]; /-> this : x ∈ id C → x ∈ Γ.biUnion id  ⊢ x ∈ C → C ⊆ S → Γ.biUnion id = S \ C → Dj Γ → u C = 0 ∨ ∏ C ∈ Γ, u C = 0 -/ grind
  --> m : C ∉ Γ
  simp [subset_erase, m, Dj_ins, ← ite_and]; refine if_congr ?_ rfl rfl
  --> ⊢ x ∈ C ∧ C ∪ Γ.biUnion id = S ∧ Dj Γ ∧ Disjoint C (Γ.biUnion id) ↔ (x ∈ C ∧ C ⊆ S) ∧ Γ.biUnion id = S \ C ∧ Dj Γ
  generalize Γ.biUnion id = U; constructor
  --> U : Finset ι  ⊢ x ∈ C ∧ C ∪ U = S ∧ Dj Γ ∧ Disjoint C U → (x ∈ C ∧ C ⊆ S) ∧ U = S \ C ∧ Dj Γ
  · rintro ⟨a, rfl, b, c⟩; /-> a : x ∈ C;  h : x ∈ C ∪ U;  b : Dj Γ;  c : Disjoint C U  ⊢ (x ∈ C ∧ C ⊆ C ∪ U) ∧ U = (C ∪ U) \ C ∧ Dj Γ -/ simp [a, b, union_sdiff_cancel_left c]
  --> U : Finset ι  ⊢ (x ∈ C ∧ C ⊆ S) ∧ U = S \ C ∧ Dj Γ → x ∈ C ∧ C ∪ U = S ∧ Dj Γ ∧ Disjoint C U
  · rintro ⟨a, rfl, b⟩; /-> a : x ∈ C ∧ C ⊆ S;  b : Dj Γ  ⊢ x ∈ C ∧ C ∪ S \ C = S ∧ Dj Γ ∧ Disjoint C (S \ C) -/ simp [a, b, disjoint_sdiff]
lemma ex_u {w : Finset ι → ℝ} (h : w ∅ = 1) : ∃ u, u ∅ = 0 ∧ Pt u = w := by
  obtain ⟨u, e⟩ := tri_solve (fun S => if S = ∅ then 0 else w S) (fun S C => if h : S.Nonempty then if h.choose ∈ C ∧ C ⊂ S then w (S \ C) else 0 else 0) (by simp +contextual)
  --> u : Finset ι → ℝ
  --> e : ∀ (a : Finset ι), u a + ∑ c, (if h : a.Nonempty then if Exists.choose h ∈ c ∧ c ⊂ a then w (a \ c) else 0 else 0) * u c = if a = ∅ then 0 else w a
  have z : u ∅ = 0 := by simpa using e ∅
  refine ⟨u, z, funext fun S => ?_⟩
  --> S : Finset ι  ⊢ Pt u S = w S
  induction S using WellFoundedLT.induction with | _ S ih =>
  --> ih : ∀ y ⊂ S, Pt u y = w y
  rcases S.eq_empty_or_nonempty with rfl | n
  --> ih : ∀ y ⊂ ∅, Pt u y = w y  ⊢ Pt u ∅ = w ∅
  · rw [Pt, Fintype.sum_eq_single ∅]; /-> ⊢ (if ∅.biUnion id = ∅ then if Dj ∅ then ∏ C ∈ ∅, u C else 0 else 0) = w ∅ -/ simp [Dj, h]
    --> ⊢ ∀ (x : Finset (Finset ι)), x ≠ ∅ → (if x.biUnion id = ∅ then if Dj x then ∏ C ∈ x, u C else 0 else 0) = 0
    intro Γ n; obtain ⟨C, m⟩ := nonempty_iff_ne_empty.2 n
    --> Γ : Finset (Finset ι);  n : Γ ≠ ∅;  C : Finset ι;  m : C ∈ Γ
    --> ⊢ (if Γ.biUnion id = ∅ then if Dj Γ then ∏ C ∈ Γ, u C else 0 else 0) = 0
    refine ite_eq_right_iff.2 fun a => ite_eq_right_iff.2 fun _ => prod_eq_zero m ?_
    --> a : Γ.biUnion id = ∅;  x✝ : Dj Γ  ⊢ u C = 0
    rwa [show C = ∅ from subset_empty.1 (a ▸ subset_biUnion_of_mem id m)]
  --> n : S.Nonempty
  specialize e S; simp only [if_neg n.ne_empty, dif_pos n] at e
  --> e : u S + ∑ x, (if Exists.choose n ∈ x ∧ x ⊂ S then w (S \ x) else 0) * u x = w S
  have m := n.choose_spec; generalize n.choose = x at *
  --> x : ι;  e : u S + ∑ x_1, (if x ∈ x_1 ∧ x_1 ⊂ S then w (S \ x_1) else 0) * u x_1 = w S;  m : x ∈ S
  rw [Pt_rec u m, ← e, ← Fintype.sum_ite_eq' S u, ← sum_add_distrib]; sumc C
  --> C : Finset ι;  x✝ : C ∈ univ
  --> ⊢ (if x ∈ C ∧ C ⊆ S then u C * Pt u (S \ C) else 0) = (if C = S then u C else 0) + (if x ∈ C ∧ C ⊂ S then w (S \ C) else 0) * u C
  by_cases c : x ∈ C ∧ C ⊆ S; swap; clear e ih; /-> c : ¬(x ∈ C ∧ C ⊆ S) -/ grind
  --> c : x ∈ C ∧ C ⊆ S
  rw [ih _ (sdiff_ssubset c.2 ⟨x, c.1⟩)]; /-> ⊢ (if x ∈ C ∧ C ⊆ S then u C * w (S \ C) else 0) = … -/ by_cases d : C = S <;> simp [c, d, m, h, ssubset_iff_subset_ne, mul_comm]
structure Kn (ι : Type) [Fintype ι] where
  m : ι → ι → ℝ
  (P s c : ℝ)
  m0 : ∀ x y, 0 ≤ m x y
  ms : ∀ x y, m x y = m y x
  md : ∀ x, m x x = 0
  hP : ∀ x, ∑ y, m x y ≤ P
  hs : ∀ x, ∑ y, m x y ^ 2 ≤ s
  hc : ∀ x z, x ≠ z → ∑ y, m x y * m y z ≤ c
  nn : 0 ≤ P ∧ 0 ≤ c ∧ c ≤ s
namespace Kn
variable (K : Kn ι)
def mm (C D : Finset ι) := ∑ x ∈ C, ∑ y ∈ D, K.m x y
lemma mm0 (C D) : 0 ≤ K.mm C D := sum_nonneg fun _ _ => sum_nonneg fun _ _ => K.m0 ..
lemma mms (C D) : K.mm C D = K.mm D C := by rw [mm, sum_comm]; /-> ⊢ ∑ y ∈ D, ∑ x ∈ C, K.m x y = K.mm D C -/ simp [mm, K.ms]
lemma mm_mono (C) {D E} (h : D ⊆ E) : K.mm C D ≤ K.mm C E := sum_le_sum fun _ _ => sum_le_sum_of_subset_of_nonneg h fun _ _ _ => K.m0 ..
lemma mmP (C D) : K.mm C D ≤ #C * K.P := by grw [K.mm_mono C D.subset_univ, mm, K.hP]; /-> ⊢ ∑ x ∈ C, K.P ≤ ↑(#C) * K.P -/ simp
lemma mm_un (C) {D E} (h : Disjoint D E) : K.mm C (D ∪ E) = K.mm C D + K.mm C E := by simp [mm, sum_union h, sum_add_distrib]
def LL (κ : ℝ) := κ ^ 2 * (K.s - K.c + K.c / (1 - κ * K.P)) / (1 - κ * K.P)
def zz (κ : ℝ) (C : Finset ι) (q : ℝ) := Real.exp (-(κ * (#C * K.P - K.mm C C / 2 - q))) * κ ^ #C
def YY (φ) (E B : Finset ι) := ZZ K.m φ (∑ j ∈ B, K.m · j) E
def RR (φ) (E : Finset ι) (x) := ZW K.m φ (∑ j ∈ E, K.m · j) E (∑ j ∈ E, K.m x j) (K.m x)
lemma ex_phi {u} (hu : Pt u = fun S => ∏ x ∈ S, ∑ y ∈ S, K.m x y) (g : Finset ι → ℝ) : ∃ φ, ∀ C, ZZ K.m φ (fun _ => 0) C = g C := by
    obtain ⟨φ, e⟩ := tri_solve (α := (Finset ι)ᵒᵈ) g
      (fun C E : Finset ι => ∑ S ∈ Cᶜ.powerset.erase ∅, if C ∪ S = E then Pt u S else 0) fun (C E : Finset ι) z => by
        --> C E : Finset ι;  z : (∑ S ∈ Cᶜ.powerset.erase ∅, if C ∪ S = E then Pt u S else 0) ≠ 0  ⊢ E < C
        obtain ⟨S, m, z⟩ := exists_ne_zero_of_sum_ne_zero z
        --> S : Finset ι;  m : S ∈ Cᶜ.powerset.erase ∅;  z : (if C ∪ S = E then Pt u S else 0) ≠ 0
        change C ⊂ E; simp [subset_iff] at m z; clear * - m z; /-> m : ¬S = ∅ ∧ ∀ ⦃x : ι⦄, x ∈ S → x ∉ C;  z : C ∪ S = E ∧ ¬Pt u S = 0 -/ grind
    --> φ : (Finset ι)ᵒᵈ → ℝ
    --> e : ∀ (a : (Finset ι)ᵒᵈ), φ a + ∑ c, (∑ S ∈ aᶜ.powerset.erase ∅, if a ∪ S = c then Pt u S else 0) * φ c = g a
    refine ⟨φ, fun C => .trans ?_ (e C)⟩
    --> C : Finset ι
    --> ⊢ ZZ K.m φ (fun x => 0) C = φ C + ∑ c, (∑ S ∈ Cᶜ.powerset.erase ∅, if C ∪ S = c then Pt u S else 0) * φ c
    unfold ZZ; rw [← add_sum_erase _ _ (empty_mem_powerset _)]; congr 1; /-> ⊢ (∏ i ∈ ∅, ((fun x => 0) i + ∑ j ∈ ∅, K.m i j)) * φ (C ∪ ∅) = φ C -/ simp
    --> ⊢ ∑ x ∈ Cᶜ.powerset.erase ∅, (∏ i ∈ x, ((fun x => 0) i + ∑ j ∈ x, K.m i j)) * φ (C ∪ x) = …
    change _ = ∑ E : Finset ι, _; simp only [sum_mul]; rw [sum_comm]; sumc; /-> x✝ : x✝¹ ∈ Cᶜ.powerset.erase ∅  ⊢ (∏ x ∈ x✝¹, (0 + ∑ j ∈ x✝¹, K.m x j)) * φ (C ∪ x✝¹) = ∑ x, (if C ∪ x✝¹ = x then Pt u x✝¹ else 0) * φ x -/ simp [hu]
lemma sum_RR {u φ} {g : _ → ℝ} (hu : Pt u = fun S => ∏ x ∈ S, ∑ y ∈ S, K.m x y) (e : ∀ C, ZZ K.m φ (fun _ => 0) C = SignType.sign (u C) * g C) (x) :
    ∑ C, (if x ∈ C then |u C| * g C else 0) = K.RR φ {x} x := by
  rw [RR]
  --> ⊢ … = ZW K.m φ (fun x_1 => ∑ j ∈ {x}, K.m x_1 j) {x} (∑ j ∈ {x}, K.m x j) (K.m x)
  trans ∑ S ∈ univ.powerset, ∑ C ∈ S.powerset, if x ∈ C then u C * Pt u (S \ C) * φ S else 0
  --> ⊢ … = ∑ S ∈ univ.powerset, ∑ C ∈ S.powerset, if x ∈ C then u C * Pt u (S \ C) * φ S else 0
  · rw [sum_sub2, powerset_univ]; sumc C
    --> C : Finset ι;  x✝ : C ∈ univ
    --> ⊢ (if x ∈ C then |u C| * g C else 0) = ∑ R ∈ (univ \ C).powerset, if x ∈ C then u C * Pt u ((C ∪ R) \ C) * φ (C ∪ R) else 0
    trans if x ∈ C then u C * ZZ K.m φ (fun _ => 0) C else 0; rw [e, ← self_mul_sign]; clear * -; /-> ⊢ (if x ∈ C then u C * ↑(SignType.sign (u C)) * g C else 0) = if x ∈ C then u C * (↑(SignType.sign (u C)) * g C) else 0 -/ grind
    --> ⊢ (if x ∈ C then u C * ZZ K.m φ (fun x => 0) C else 0) = …
    rw [ZZ, mul_sum, ite_sum_zero]; refine sum_congr rfl fun S m => ?_
    --> S : Finset ι;  m : S ∈ (univ \ C).powerset
    --> ⊢ (if x ∈ C then u C * ((∏ i ∈ S, (0 + ∑ j ∈ S, K.m i j)) * φ (C ∪ S)) else 0) = if x ∈ C then u C * Pt u ((C ∪ S) \ C) * φ (C ∪ S) else 0
    simp [union_sdiff_cancel_left (subset_compl_iff_disjoint_left.1 (mem_powerset.1 m)), hu, mul_assoc]
  --> ⊢ (∑ S ∈ univ.powerset, ∑ C ∈ S.powerset, if x ∈ C then u C * Pt u (S \ C) * φ S else 0) = …
  trans ∑ S ∈ univ.powerset, ∑ y ∈ S, if x = y then Pt u S * φ S else 0
  --> ⊢ … = ∑ S ∈ univ.powerset, ∑ y ∈ S, if x = y then Pt u S * φ S else 0
  · sumc S; rw [sum_ite_eq]; split_ifs with m
    --> S : Finset ι;  x✝ : S ∈ univ.powerset;  m : x ∈ S
    --> ⊢ (∑ C ∈ S.powerset, if x ∈ C then u C * Pt u (S \ C) * φ S else 0) = Pt u S * φ S
    · rw [Pt_rec u m, sum_mul, ← Fintype.sum_ite_mem]; sumc; clear * -; /-> ⊢ (if x✝ ∈ S.powerset then if x ∈ x✝ then u x✝ * Pt u (S \ x✝) * φ S else 0 else 0) = (if x ∈ x✝ ∧ x✝ ⊆ S then u x✝ * Pt u (S \ x✝) else 0) * φ S -/ grind
    --> S : Finset ι;  x✝ : S ∈ univ.powerset;  m : x ∉ S
    --> ⊢ (∑ C ∈ S.powerset, if x ∈ C then u C * Pt u (S \ C) * φ S else 0) = 0
    · exact sum_eq_zero fun C n => if_neg fun a => m (mem_powerset.1 n a)
  --> ⊢ (∑ S ∈ univ.powerset, ∑ y ∈ S, if x = y then Pt u S * φ S else 0) = …
  rw [sum_sub1]; simp [ZW, compl_singleton]; refine sum_congr rfl fun S m => ?_
  --> S : Finset ι;  m : S ∈ (univ.erase x).powerset
  --> ⊢ Pt u (insert x S) * φ (insert x S) = (K.m x x + ∑ j ∈ S, K.m x j) * ((∏ x_1 ∈ S, (K.m x_1 x + ∑ j ∈ S, K.m x_1 j)) * φ (insert x S))
  simp [subset_erase] at m; /-> m : x ∉ S -/ simp [hu, m, mul_assoc]
lemma one_point {u κ} (hu : Pt u = fun S => ∏ x ∈ S, ∑ y ∈ S, K.m x y) (k0 : 0 < κ) (k1 : 0 < 1 - κ * K.P) (D x) :
    ∑ C, (if x ∈ C ∧ Disjoint C D then |u C| * K.zz κ C (K.mm C D) else 0) ≤ K.LL κ := by
  obtain ⟨φ, e⟩ := K.ex_phi hu fun C => SignType.sign (u C) * if Disjoint C D then K.zz κ C (K.mm C D) else 0
  --> φ : Finset ι → ℝ
  --> e : ∀ (C : Finset ι), ZZ K.m φ (fun x => 0) C = ↑(SignType.sign (u C)) * if Disjoint C D then K.zz κ C (K.mm C D) else 0
  have H (E B R) (l : B ⊆ Eᶜ) : Ins (fun C => if Disjoint C D then κ ^ #C else 0) (∑ j ∈ B, K.m · j)
      (κ * (#(E ∪ B) * K.P - K.mm (E ∪ B) (E ∪ B) / 2 - K.mm (E ∪ B) D) - κ * (#E * K.P - K.mm E E / 2 - K.mm E D)) (E ∪ B ∪ R) := by
    have s : E ∪ B ⊆ E ∪ B ∪ R := subset_union_left
    generalize E ∪ B ∪ R = F at s
    --> F : Finset ι;  s : E ∪ B ⊆ F  ⊢ Ins … (fun x => ∑ j ∈ B, K.m x j) … F
    by_cases d : Disjoint F D; swap; /-> d : ¬Disjoint F D -/ simp [Ins, d]
    --> d : Disjoint F D
    rw [subset_compl_iff_disjoint_left] at l
    --> l : Disjoint E B
    refine le_of_eq_of_le (b := κ * K.mm (F ∪ D)ᶜ B * κ ^ #F) ?_ ?_
    --> ⊢ ∑ i ∈ Fᶜ, (fun x => ∑ j ∈ B, K.m x j) i * … (insert i F) = κ * K.mm (F ∪ D)ᶜ B * κ ^ #F
    · rw [mm, compl_union, ← sum_ite_mem, mul_sum, sum_mul]; refine sum_congr rfl fun i m => ?_
      --> i : ι;  m : i ∈ Fᶜ  ⊢ … = (κ * if i ∈ Dᶜ then ∑ y ∈ B, K.m i y else 0) * κ ^ #F
      simp [mem_compl.1 m, d]; /-> ⊢ (if i ∈ D then 0 else (∑ j ∈ B, K.m i j) * κ ^ (#F + 1)) = if i ∈ D then 0 else (κ * ∑ j ∈ B, K.m i j) * κ ^ #F -/ ring_nf
    --> ⊢ κ * K.mm (F ∪ D)ᶜ B * κ ^ #F ≤ … * (fun C => if Disjoint C D then κ ^ #C else 0) F
    beta_reduce; rw [if_pos d, ← mul_sub]; gcongr
    --> ⊢ K.mm (F ∪ D)ᶜ B ≤ … - K.mm (E ∪ B) D - …
    have := K.mmP B (F ∪ D ∪ (F ∪ D)ᶜ); rw [K.mm_un _ disjoint_compl_right, K.mm_un _ d] at this
    --> this : K.mm B F + K.mm B D + K.mm B (F ∪ D)ᶜ ≤ ↑(#B) * K.P
    have t := K.mm_mono B s
    --> t : K.mm B (E ∪ B) ≤ K.mm B F
    simp only [K.mm_un _ l, K.mms (E ∪ B), card_union_of_disjoint l, Nat.cast_add] at t ⊢
    --> t : K.mm B E + K.mm B B ≤ K.mm B F
    --> ⊢ K.mm (F ∪ D)ᶜ B ≤ (↑(#E) + ↑(#B)) * K.P - (K.mm E E + K.mm E B + (K.mm B E + K.mm B B)) / 2 - (K.mm D E + K.mm D B) - …
    linarith [K.mms B E, K.mms B D, K.mms E D, K.mms B (F ∪ D)ᶜ, K.mm0 B B]
  have Y (E) : ZZ K.m φ (∑ j ∈ E, K.m · j) E ≤ κ ^ #E := by
    refine (forest (Θ := fun E => κ * (#E * K.P - K.mm E E / 2 - K.mm E D)) K.m0 H (fun C => ?_) (fun _ => sum_nonneg fun _ _ => K.m0 ..) (empty_union E ▸ (H ∅ E · (by simp)))).trans ?_
    --> C : Finset ι
    --> ⊢ ZZ K.m φ (fun x => 0) C ≤ Real.exp (-(κ * (↑(#C) * K.P - K.mm C C / 2 - K.mm C D))) * if Disjoint C D then κ ^ #C else 0
    · rw [e]; split_ifs; swap; /-> h✝ : ¬Disjoint C D  ⊢ ↑(SignType.sign (u C)) * 0 ≤ Real.exp (-(κ * (↑(#C) * K.P - K.mm C C / 2 - K.mm C D))) * 0 -/ simp
      --> h✝ : Disjoint C D  ⊢ ↑(SignType.sign (u C)) * K.zz κ C (K.mm C D) ≤ … * κ ^ #C
      exact mul_le_of_le_one_left (by unfold zz; positivity) (by cases SignType.sign (u C) <;> simp)
    --> ⊢ (Real.exp (κ * (↑(#E) * K.P - K.mm E E / 2 - K.mm E D) - κ * (↑(#∅) * K.P - K.mm ∅ ∅ / 2 - K.mm ∅ D) - κ * (↑(#E) * K.P - K.mm E E / 2 - K.mm E D)) * if Disjoint E D then κ ^ #E else 0) ≤ κ ^ #E
    simp [mm.eq_1 K ∅]; split_ifs; rfl; /-> h✝ : ¬Disjoint E D  ⊢ 0 ≤ κ ^ #E -/ positivity
  obtain ⟨P0, c0, cs⟩ := K.nn; rw [← sub_nonneg] at cs
  --> P0 : 0 ≤ K.P;  c0 : 0 ≤ K.c;  cs : 0 ≤ K.s - K.c
  let g := κ * K.c / (1 - κ * K.P); let γ := κ * (K.s - K.c + K.P * g) / (1 - κ * K.P)
  have R (E) : ∀ x ∈ E, ZW K.m φ (∑ j ∈ E, K.m · j) E (∑ j ∈ E, K.m x j) (K.m x) ≤ (∑ j ∈ E, K.m x j + (g * #E + γ)) * κ ^ #E := by
    induction E using WellFoundedGT.induction with | _ E ih =>
    --> ih : ∀ (y : Finset ι), E ⊂ y → ∀ x ∈ y, ZW K.m φ (fun x => ∑ j ∈ y, K.m x j) y (∑ j ∈ y, K.m x j) (K.m x) ≤ (∑ j ∈ y, K.m x j + (g * ↑(#y) + γ)) * κ ^ #y
    intro x m
    --> m : x ∈ E
    grw [ZW_eq, Y, sum_le_sum (s := Eᶜ) (g := fun y => K.m x y * ((∑ j ∈ E, K.m y j + (g * (#E + 1) + γ)) * κ ^ (#E + 1))) fun y n =>
      mul_le_mul_of_nonneg_left (by rw [mem_compl] at n; simpa [n, K.md] using ih _ (ssubset_insert n) y) (K.m0 ..), sum_le_univ_sum_of_nonneg (s := Eᶜ)]
    rotate_left; intro y; have := K.m0 x y; have := sum_nonneg (s := E) fun j _ => K.m0 y j; /-> y : ι;  this✝ : 0 ≤ K.m x y;  this : 0 ≤ ∑ i ∈ E, K.m y i  ⊢ 0 ≤ K.m x y * ((∑ j ∈ E, K.m y j + (g * (↑(#E) + 1) + γ)) * κ ^ (#E + 1)) -/ positivity
    --> ⊢ 0 ≤ ∑ j ∈ E, K.m x j
    exact sum_nonneg fun _ _ => K.m0 ..
    --> ⊢ (∑ j ∈ E, K.m x j) * κ ^ #E + ∑ x_1, K.m x x_1 * ((∑ j ∈ E, K.m x_1 j + (g * (↑(#E) + 1) + γ)) * κ ^ (#E + 1)) ≤ …
    have : ∑ y, K.m x y * ∑ j ∈ E, K.m y j ≤ ∑ j ∈ E, (K.c + if x = j then K.s - K.c else 0) := by
      simp only [mul_sum]; rw [sum_comm]; sumle j; split_ifs with e
      --> j : ι;  x✝ : j ∈ E;  e : x = j  ⊢ ∑ x_1, K.m x x_1 * K.m x_1 j ≤ K.c + (K.s - K.c)
      exacts [by simpa [e, sq, K.ms] using K.hs x, by simpa using K.hc x j e]
    simp only [← mul_assoc, ← sum_mul, mul_add (K.m ..), sum_add_distrib]
    --> ⊢ (∑ j ∈ E, K.m x j) * κ ^ #E + (∑ x_1, K.m x x_1 * ∑ j ∈ E, K.m x_1 j + ((∑ j, K.m x j) * g * (↑(#E) + 1) + (∑ j, K.m x j) * γ)) * κ ^ (#E + 1) ≤ …
    grw [this, K.hP]; simp [sum_add_distrib, m, g, γ]; apply le_of_eq; rw [mul_comm κ] at k1; field_simp; /-> k1 : 0 < 1 - K.P * κ  ⊢ (∑ j ∈ E, K.m x j) * κ ^ #E * (1 - K.P * κ) ^ 2 + ((↑(#E) * K.c + (K.s - K.c)) * (1 - K.P * κ) ^ 2 + K.P * κ * (K.c * (1 - K.P * κ) * (↑(#E) + 1) + ((K.s - K.c) * (1 - K.P * κ) + K.c * K.P * κ))) * κ ^ (#E + 1) = κ ^ #E * ((∑ j ∈ E, K.m x j) * (1 - K.P * κ) ^ 2 + κ * (↑(#E) * K.c * (1 - K.P * κ) + ((K.s - K.c) * (1 - K.P * κ) + K.c * K.P * κ))) -/ ring
  refine le_of_eq_of_le ?_ ((R {x} x (by simp)).trans_eq (by simp [K.md, g, γ, LL]; field_simp; /-> ⊢ K.c * (1 - κ * K.P) + ((1 - κ * K.P) * (K.s - K.c) + κ * K.c * K.P) = (1 - κ * K.P) * (K.s - K.c) + K.c -/ ring))
  --> ⊢ … = ZW K.m φ (fun x_1 => ∑ j ∈ {x}, K.m x_1 j) {x} (∑ j ∈ {x}, K.m x j) (K.m x)
  refine .trans ?_ (K.sum_RR hu e x); /-> ⊢ … = ∑ C, if x ∈ C then |u C| * if Disjoint C D then K.zz κ C (K.mm C D) else 0 else 0 -/ simp [ite_and]
end Kn
end Hub

end
end

section -- A.Branch
set_option maxHeartbeats 400000
set_option autoImplicit false
noncomputable section
namespace Hub
open Matrix Finset
open scoped Matrix.Norms.L2Operator Kronecker ComplexConjugate
def Gd (f : Chance.Draw → ℝ) (y B : ℝ) := (∀ d, f d ≤ 1) ∧ ∃ m ≥ 0, Mean f m ∧ y ≤ B * m
lemma Gd.const {c y B} (a : 0 ≤ c) (b : c ≤ 1) (l : y ≤ B * c) : Gd (fun _ => c) y B := ⟨fun _ => b, c, a, .const c, l⟩
lemma Gd.mono {f y B z C} (h : Gd f y B) (a : z ≤ y) (b : B ≤ C) : Gd f z C := h.imp_right <| .imp fun _ ⟨p, q, r⟩ => ⟨p, q, by grw [a, r, b]⟩
lemma Gd.smul {f y B c} (h : Gd f y B) (a : 0 ≤ c) : Gd f (c * y) (c * B) := h.imp_right <| .imp fun _ ⟨p, q, r⟩ => ⟨p, q, by grw [r, mul_assoc]⟩
lemma Gd.mul {f y B r} (h : Gd f y B) (a : 0 ≤ r ∧ r ≤ 1) : Gd (r * f ·) (r * y) B :=
  let ⟨h, _, p, q, l⟩ := h; ⟨fun d => by nlinarith [h d], _, mul_nonneg a.1 p, by simpa using q.aff 0 r, by nlinarith⟩
lemma Smp.gd {K w c b} (S : Smp K w c b) (B) (z : 0 < c (2 ^ K)) {F : ℕ → _} {y : ℕ → ℝ} (h : ∀ i, Gd (F i) (y i) (w i * B)) :
    Gd (fun d => F (S.f (Chance.part d 0)) (Chance.part d 1)) (∑ i : Fin (2 ^ K), y i) (B * c (2 ^ K)) := by
  choose a m p q l using h
  --> a : ∀ (i : ℕ) (d : Chance.Draw), F i d ≤ 1;  m : ℕ → ℝ;  p : ∀ (i : ℕ), m i ≥ 0
  --> q : ∀ (i : ℕ), Mean (F i) (m i);  l : ∀ (i : ℕ), y i ≤ w i * B * m i
  refine ⟨fun _ => a .., _, sum_nonneg fun _ _ => mul_nonneg (div_nonneg (S.w0 _) z.le) (p _), (S.law z).bind (q ·), ?_⟩
  --> ⊢ ∑ i, y ↑i ≤ B * c (2 ^ K) * ∑ i, w ↑i / c (2 ^ K) * m ↑i
  rw [mul_sum]; sumle i; grw [l]; field_simp; /-> i : Fin (2 ^ K);  x✝ : i ∈ univ  ⊢ w ↑i * B * m ↑i ≤ w ↑i * B * m ↑i -/ rfl
namespace Kn
variable {ι : Type} [Fintype ι] [DecidableEq ι] (K : Kn ι) (φ : Finset ι → ℝ)
def Y3 (E A B : Finset ι) (k : ℕ) := ∑ R ∈ Eᶜ.powerset, (∏ i ∈ R, ∑ j ∈ A, K.m i j) * K.YY φ (E ∪ R) (B ∪ R) / (k + #R).choose k
lemma Y3_eq (E A B k) : K.Y3 φ E A B k = K.YY φ E B + (∑ j ∈ A, ∑ y ∈ Eᶜ, K.m y j * K.Y3 φ (insert y E) A (insert y B) (k + 1)) / (k + 1) := by
  trans K.YY φ E B + ∑ R ∈ Eᶜ.powerset, ∑ _ ∈ R, (∏ i ∈ R, ∑ j ∈ A, K.m i j) * K.YY φ (E ∪ R) (B ∪ R) / ((k + #R).choose (k + 1) * (k + 1) : ℕ)
  --> ⊢ K.Y3 φ E A B k = K.YY φ E B + ∑ R ∈ Eᶜ.powerset, ∑ x ∈ R, (∏ i ∈ R, ∑ j ∈ A, K.m i j) * K.YY φ (E ∪ R) (B ∪ R) / ↑((k + #R).choose (k + 1) * (k + 1))
  · simp only [Y3, ← add_sum_erase _ _ (empty_mem_powerset _), Nat.choose_succ_right_eq, sum_empty, zero_add]; congr 1; /-> ⊢ (∏ i ∈ ∅, ∑ j ∈ A, K.m i j) * K.YY φ (E ∪ ∅) (B ∪ ∅) / ↑((k + #∅).choose k) = K.YY φ E B -/ simp
    --> ⊢ ∑ R ∈ Eᶜ.powerset.erase ∅, … / ↑((k + #R).choose k) = ∑ x ∈ Eᶜ.powerset.erase ∅, ∑ x_1 ∈ x, (∏ i ∈ x, ∑ j ∈ A, K.m i j) * K.YY φ (E ∪ x) (B ∪ x) / ↑((k + #x).choose k * (k + #x - k))
    refine sum_congr rfl fun R m => ?_; have := mt card_eq_zero.1 (mem_erase.1 m).1; simp; /-> R : Finset ι;  m : R ∈ Eᶜ.powerset.erase ∅;  this : ¬#R = 0  ⊢ … = ↑(#R) * ((∏ i ∈ R, ∑ j ∈ A, K.m i j) * K.YY φ (E ∪ R) (B ∪ R) / (↑((k + #R).choose k) * ↑(#R))) -/ field_simp
  --> ⊢ K.YY φ E B + ∑ R ∈ Eᶜ.powerset, ∑ x ∈ R, (∏ i ∈ R, ∑ j ∈ A, K.m i j) * K.YY φ (E ∪ R) (B ∪ R) / ↑((k + #R).choose (k + 1) * (k + 1)) = …
  rw [sum_sub1, sum_comm (s := A), sum_div]; congr 1; sumc y
  --> y : ι;  x✝ : y ∈ Eᶜ
  --> ⊢ ∑ R ∈ (Eᶜ.erase y).powerset, (∏ i ∈ insert y R, ∑ j ∈ A, K.m i j) * K.YY φ (E ∪ insert y R) (B ∪ insert y R) / ↑((k + #(insert y R)).choose (k + 1) * (k + 1)) = (∑ x ∈ A, K.m y x * …) / (↑k + 1)
  rw [← sum_mul, Y3, mul_sum, sum_div, compl_insert]; refine sum_congr rfl fun R m => ?_
  --> R : Finset ι;  m : R ∈ (Eᶜ.erase y).powerset
  --> ⊢ … = (∑ i ∈ A, K.m y i) * ((∏ i ∈ R, ∑ j ∈ A, K.m i j) * K.YY φ (insert y E ∪ R) (insert y B ∪ R) / ↑((k + 1 + #R).choose (k + 1))) / (↑k + 1)
  simp [subset_erase] at m; simp [m, div_div, mul_assoc, add_assoc, add_comm 1]; /-> m : R ⊆ Eᶜ ∧ y ∉ R  ⊢ (∑ j ∈ A, K.m y j) * ((∏ i ∈ R, ∑ j ∈ A, K.m i j) * K.YY φ (insert y (E ∪ R)) (insert y (B ∪ R))) / (↑((k + (#R + 1)).choose (k + 1)) * (↑k + 1)) = (∑ j ∈ A, K.m y j) * ((∏ i ∈ R, ∑ j ∈ A, K.m i j) * K.YY φ (insert y (E ∪ R)) (insert y (B ∪ R)) / ↑((k + (#R + 1)).choose (k + 1))) / (↑k + 1) -/ field_simp
lemma YY_eq (E B) : K.YY φ E B = K.Y3 φ E B ∅ 0 := by rw [YY, ZZ_eq]; /-> ⊢ ∑ B_1 ∈ Eᶜ.powerset, (∏ i ∈ B_1, ∑ j ∈ B, K.m i j) * ZZ K.m φ (fun x => ∑ j ∈ B_1, K.m x j) (E ∪ B_1) = K.Y3 φ E B ∅ 0 -/ simp [Y3, YY]
lemma RR_eq (E x) : K.RR φ E x = (∑ j ∈ E, K.m x j) * K.YY φ E E + ∑ y ∈ Eᶜ, K.m y x * K.RR φ (insert y E) y := by
  rw [RR, ZW_eq]; congr 1; refine sum_congr rfl fun y m => ?_; /-> y : ι;  m : y ∈ Eᶜ  ⊢ K.m x y * ZW K.m φ (fun i => K.m i y + ∑ j ∈ E, K.m i j) (insert y E) (K.m y y + ∑ j ∈ E, K.m y j) (K.m y) = K.m y x * K.RR φ (insert y E) y -/ simp [RR, mem_compl.1 m, K.ms x]
def im (P : ℕ → ι) (a b) := (Ico a b).image P
def up {α : Type} (P : ℕ → α) (n y i) := if n = i then y else P i
def val (P : ℕ → ι) (n a b : ℕ) := if b = 0 then K.RR φ (im P 0 n) (P (n - 1)) else K.Y3 φ (im P 0 n) (im P a b) (im P b n) (n - b)
def nxt (P n a b) (x : ι) := ∑ y ∈ (im P 0 n)ᶜ, K.m y x * K.val φ (up P n y) (n + 1) a b
lemma val0 {P n} (h : ∀ E, im P 0 n ⊆ E → K.YY φ E ∅ = 0) (a b) : K.val φ P n a b = 0 := by
  suffices ∀ E, im P 0 n ⊆ E → (∀ x, K.RR φ E x = 0) ∧ ∀ A B k, K.Y3 φ E A B k = 0 by simp [val, this]
  intro E l; induction E using WellFoundedGT.induction with | _ E ih =>
  --> E : Finset ι
  --> ih : ∀ (y : Finset ι), E ⊂ y → im P 0 n ⊆ y → (∀ (x : ι), K.RR φ y x = 0) ∧ ∀ (A B : Finset ι) (k : ℕ), K.Y3 φ y A B k = 0
  --> l : im P 0 n ⊆ E
  have i (y) (m : y ∈ Eᶜ) := ih _ (ssubset_insert (mem_compl.1 m)) (l.trans (subset_insert ..))
  --> i : ∀ y ∈ Eᶜ, (∀ (x : ι), K.RR φ (insert y E) x = 0) ∧ ∀ (A B : Finset ι) (k : ℕ), K.Y3 φ (insert y E) A B k = 0
  clear ih
  have z (B) : K.YY φ E B = 0 := by rw [YY_eq, Y3_eq, h E l]; /-> ⊢ 0 + (∑ j ∈ B, ∑ y ∈ Eᶜ, K.m y j * K.Y3 φ (insert y E) B (insert y ∅) (0 + 1)) / (↑0 + 1) = 0 -/ simp +contextual [i, -mem_compl]
  constructor <;> intros <;> [rw [RR_eq]; rw [Y3_eq]] <;> simp +contextual [i, z, -mem_compl]
lemma sum_im {P : ℕ → ι} {n b} (h : Set.InjOn P (.Iio n)) (l : b ≤ n) (a) (f : ι → ℝ) : ∑ j ∈ im P a b, f j = ∑ j ∈ Ico a b, f (P j) :=
  sum_image (h.mono fun _ m => (mem_Ico.1 m).2.trans_le l)
lemma val_eq {P n b} (h : Set.InjOn P (.Iio n)) (l : b < n) (a) : K.val φ P n a b =
    (if b = 0 then ∑ j ∈ im P 0 n, K.m (P (n - 1)) j else 1) * (K.YY φ (im P 0 n) ∅ + ∑ j ∈ Ico b n, K.nxt φ P n b n (P j)) +
    if b = 0 then K.nxt φ P n a b (P (n - 1)) else (∑ j ∈ Ico a b, K.nxt φ P n a b (P j)) / ((n - b : ℕ) + 1) := by
  have p {b} (l : b ≤ n) (a y) : im (up P n y) a b = im P a b := image_congr fun _ m => if_neg ((mem_Ico.1 m).2.trans_le l).ne'
  have q {b} (l : b ≤ n) (y) : im (up P n y) b (n + 1) = insert y (im P b n) := by
    rw [im, ← insert_Ico_right_eq_Ico_add_one l, image_insert, ← im, p le_rfl, up, if_pos rfl]
  have r : im P n n = ∅ := by simp [im]
  rw [val]; /-> ⊢ (if b = 0 then K.RR φ (im P 0 n) (P (n - 1)) else K.Y3 φ (im P 0 n) (im P a b) (im P b n) (n - b)) = … -/ split_ifs with z <;> [rw [RR_eq]; rw [Y3_eq]] <;> rw [YY_eq, Y3_eq] <;> simp [nxt, val, z, p, q, r, l.le, l.ne_zero, sum_im h, up, Nat.sub_add_comm l.le]
end Kn
end Hub

end
end

section -- A.Gas
set_option maxHeartbeats 400000
set_option autoImplicit false
noncomputable section
namespace Hub
open Matrix Finset
open scoped Matrix.Norms.L2Operator Kronecker ComplexConjugate
namespace Kn
variable {ι : Type} [Fintype ι] [DecidableEq ι] (K : Kn ι) {v : Finset ι → ℝ} {θ η : ℝ} {φ : Finset (Finset ι) → ℝ}
def mo (C D : Finset ι) := if C = D then 0 else K.mm C D
lemma mo0 (C D) : 0 ≤ K.mo C D := ite_nonneg le_rfl (K.mm0 ..)
lemma mo1 (C D) : K.mo C D ≤ K.mm C D := by unfold mo; /-> ⊢ (if C = D then 0 else K.mm C D) ≤ K.mm C D -/ split_ifs <;> simp [mm0]
lemma sum_mo {Γ C} (h : Dj Γ) (m : C ∈ Γ) : ∑ D ∈ Γ, K.mo C D = K.mm C (Γ.biUnion id) - K.mm C C := by
  rw [mms, mm, sum_biUnion (t := id) h, ← sum_ite_eq_of_mem Γ C (K.mm C) m, ← sum_sub_distrib]; sumc D
  --> D : Finset ι;  x✝ : D ∈ Γ  ⊢ K.mo C D = ∑ i ∈ id D, ∑ y ∈ C, K.m i y - if C = D then K.mm C D else 0
  change _ = K.mm D C - _; rw [mo, K.mms D]; /-> ⊢ (if C = D then 0 else K.mm C D) = K.mm C D - if C = D then K.mm C D else 0 -/ split_ifs <;> simp
structure H2 (v : Finset ι → ℝ) (θ η : ℝ) (φ : Finset (Finset ι) → ℝ) : Prop where
  v0 : ∀ C, 0 ≤ v C
  v2 : ∀ C, v C ≤ #C * v C / 2
  η0 : 0 ≤ η
  hθ : K.P * η / 2 ≤ θ
  φ0 : ∀ Γ, 0 ≤ φ Γ
  dj : ∀ Γ, φ Γ ≠ 0 → Dj Γ
  ins : ∀ x Γ, Ins φ (fun C => if x ∈ C then #C * v C * Real.exp (θ * #C) else 0) η Γ
def ps (v : Finset ι → ℝ) (θ : ℝ) (φ : Finset (Finset ι) → ℝ) (Γ : Finset (Finset ι)) := Real.exp (∑ C ∈ Γ, θ * #C) * ZZ (fun C D => v C * K.mo C D) φ (fun _ => 0) Γ
namespace H2
variable {K} (h : K.H2 v θ η φ)
include h
lemma M0 (C D) : 0 ≤ v C * K.mo C D := mul_nonneg (h.v0 _) (K.mo0 ..)
lemma ps0 (Γ) : 0 ≤ K.ps v θ φ Γ := mul_nonneg (by positivity) (sum_nonneg fun _ _ => mul_nonneg (prod_nonneg fun _ _ => by simp [sum_nonneg, h.M0]) (h.φ0 _))
lemma use {g : _ → ℝ} {Γ a} (f : ι → ℝ) (f0 : ∀ x, 0 ≤ f x) (k : η * ∑ x, f x ≤ a) (l : ∀ C ∉ Γ, g C ≤ (∑ x ∈ C, f x) * (#C * v C) * K.ps v θ φ (insert C Γ)) :
    ∑ C ∈ Γᶜ, g C ≤ a * K.ps v θ φ Γ := by
  refine (sum_le_sum fun C m => l C (mem_compl.1 m)).trans (le_trans ?_ (mul_le_mul_of_nonneg_right k (h.ps0 _)))
  --> ⊢ ∑ i ∈ Γᶜ, (∑ x ∈ i, f x) * (↑(#i) * v i) * K.ps v θ φ (insert i Γ) ≤ (η * ∑ x, f x) * K.ps v θ φ Γ
  conv_lhs => enter [2, C]; rw [← Fintype.sum_ite_mem, sum_mul, sum_mul]
  --> ⊢ ∑ C ∈ Γᶜ, ∑ i, (if i ∈ C then f i else 0) * (↑(#C) * v C) * K.ps v θ φ (insert C Γ) ≤ (η * ∑ x, f x) * K.ps v θ φ Γ
  rw [sum_comm, mul_sum, sum_mul]; sumle x
  --> x : ι;  x✝ : x ∈ univ
  --> ⊢ ∑ x_1 ∈ Γᶜ, (if x ∈ x_1 then f x else 0) * (↑(#x_1) * v x_1) * K.ps v θ φ (insert x_1 Γ) ≤ η * f x * K.ps v θ φ Γ
  simp only [ps, ZZ, mul_sum, compl_insert, sum_swap1, zero_add]; sumle R
  --> R : Finset (Finset ι);  x✝ : R ∈ Γᶜ.powerset
  --> ⊢ ∑ i ∈ (Γ ∪ R)ᶜ, (if x ∈ i then f x else 0) * (↑(#i) * v i) * (Real.exp (∑ C ∈ insert i Γ, θ * ↑(#C)) * ((∏ x ∈ R, ∑ x_1 ∈ R, v x * K.mo x x_1) * φ (insert i Γ ∪ R))) ≤ η * f x * (Real.exp (∑ C ∈ Γ, θ * ↑(#C)) * ((∏ x ∈ R, ∑ x_1 ∈ R, v x * K.mo x x_1) * φ (Γ ∪ R)))
  convert mul_le_mul_of_nonneg_left (h.ins x (Γ ∪ R)) (mul_nonneg (mul_nonneg (f0 x) (Real.exp_nonneg (∑ C ∈ Γ, θ * #C))) (prod_nonneg (s := R) fun i _ => sum_nonneg (s := R) fun j _ => h.M0 i j)) using 1
  swap; /-> ⊢ … = (f x * Real.exp (∑ C ∈ Γ, θ * ↑(#C)) * ∏ i ∈ R, ∑ i_1 ∈ R, v i * K.mo i i_1) * (η * φ (Γ ∪ R)) -/ ring
  --> ⊢ … = (f x * Real.exp (∑ C ∈ Γ, θ * ↑(#C)) * ∏ i ∈ R, ∑ i_1 ∈ R, v i * K.mo i i_1) * ∑ i ∈ (Γ ∪ R)ᶜ, (fun C => if x ∈ C then ↑(#C) * v C * Real.exp (θ * ↑(#C)) else 0) i * φ (insert i (Γ ∪ R))
  rw [mul_sum]; refine sum_congr rfl fun i m => ?_; simp at m; simp [m, Real.exp_add]; /-> i : Finset ι;  m : i ∉ Γ ∧ i ∉ R  ⊢ (if x ∈ i then f x * (↑(#i) * v i) * (Real.exp (θ * ↑(#i)) * Real.exp (∑ C ∈ Γ, θ * ↑(#C)) * (… * φ (insert i (Γ ∪ R)))) else 0) = if x ∈ i then (f x * Real.exp (∑ C ∈ Γ, θ * ↑(#C)) * ∏ x ∈ R, ∑ x_1 ∈ R, v x * K.mo x x_1) * (↑(#i) * v i * Real.exp (θ * ↑(#i)) * φ (insert i (Γ ∪ R))) else 0 -/ ring_nf
lemma Y {B E} (l : E ⊆ Bᶜ) : Real.exp (∑ C ∈ B, θ * #C) * ZZ (fun C D => v C * K.mo C D) φ (fun C => ∑ D ∈ E, v C * K.mo C D) (B ∪ E) ≤ K.ps v θ φ (B ∪ E) := by
  have H (E B R) (l : B ⊆ Eᶜ) : Ins (K.ps v θ φ) (fun C => ∑ D ∈ B, v C * K.mo C D) (∑ C ∈ E ∪ B, θ * #C - ∑ C ∈ E, θ * #C) (E ∪ B ∪ R) := by
    rw [sum_union (subset_compl_iff_disjoint_left.1 l), add_sub_cancel_left]; simp only [Ins, sum_mul]; rw [sum_comm]; sumle D
    --> D : Finset ι;  x✝ : D ∈ B
    --> ⊢ ∑ x ∈ (E ∪ B ∪ R)ᶜ, v x * K.mo x D * K.ps v θ φ (insert x (E ∪ B ∪ R)) ≤ θ * ↑(#D) * K.ps v θ φ (E ∪ B ∪ R)
    refine h.use (fun x => (∑ y ∈ D, K.m x y) / 2) (by simp [div_nonneg, sum_nonneg, K.m0]) ?_ fun C _ => mul_le_mul_of_nonneg_right ?_ (h.ps0 _)
    --> ⊢ η * ∑ x, (∑ y ∈ D, K.m x y) / 2 ≤ θ * ↑(#D)
    · have := h.η0; grw [← sum_div, ← mm, mms, mmP, ← h.hθ]; /-> this : 0 ≤ η  ⊢ η * (↑(#D) * K.P / 2) ≤ K.P * η / 2 * ↑(#D) -/ linarith
    --> C : Finset ι;  x✝ : C ∉ E ∪ B ∪ R
    --> ⊢ v C * K.mo C D ≤ (∑ x ∈ C, (∑ y ∈ D, K.m x y) / 2) * (↑(#C) * v C)
    · rw [← sum_div, ← mm]; /-> ⊢ v C * K.mo C D ≤ K.mm C D / 2 * (↑(#C) * v C) -/ nlinarith [h.v0 C, h.v2 C, K.mo1 C D, K.mm0 C D]
  grw [forest (Θ := (∑ C ∈ ·, θ * #C)) h.M0 H (by simp [ps, Real.exp_neg]) (fun _ => sum_nonneg fun _ _ => h.M0 ..) (H B E · l)]; /-> ⊢ Real.exp (∑ C ∈ B, θ * ↑(#C)) * (Real.exp (∑ C ∈ B ∪ E, θ * ↑(#C) - ∑ C ∈ B, θ * ↑(#C) - ∑ C ∈ B ∪ E, θ * ↑(#C)) * K.ps v θ φ (B ∪ E)) ≤ K.ps v θ φ (B ∪ E) -/ simp [Real.exp_neg]
lemma W (B) : ZW (fun C D => v C * K.mo C D) φ (fun _ => 0) B 0 1 ≤ Fintype.card ι * ((K.s + K.P ^ 2 * θ) * η ^ 2) * ZZ (fun C D => v C * K.mo C D) φ (fun _ => 0) B := by
  obtain ⟨P0, c0, cs⟩ := K.nn; have s0 := c0.trans cs; have η0 := h.η0; have θ0 : 0 ≤ θ := le_trans (by positivity) h.hθ
  --> P0 : 0 ≤ K.P;  c0 : 0 ≤ K.c;  cs : K.c ≤ K.s;  s0 : 0 ≤ K.s;  η0 : 0 ≤ η
  let R (E C) := Real.exp (∑ C ∈ B, θ * #C) * ZW (fun C D => v C * K.mo C D) φ (fun C => ∑ D ∈ E, v C * K.mo C D) (B ∪ E) (∑ D ∈ E, v C * K.mo C D) (v C * K.mo C ·)
  have i {E D} (l : E ⊆ Bᶜ) (m : D ∉ B ∪ E) : insert D E ⊆ Bᶜ := by simp at m; /-> m : D ∉ B ∧ D ∉ E -/ simp [insert_subset_iff, l, m]
  have r {E} (l : E ⊆ Bᶜ) (C) : R E C ≤ (∑ D ∈ E, v C * K.mo C D) * K.ps v θ φ (B ∪ E) + ∑ D ∈ (B ∪ E)ᶜ, v C * K.mo C D * R (insert D E) D := by
    simp only [R]; grw [ZW_eq, mul_add, mul_left_comm, h.Y l, mul_sum]; swap; /-> ⊢ 0 ≤ ∑ D ∈ E, v C * K.mo C D -/ simp [sum_nonneg, h.M0]
    gcongr _ + ∑ _ ∈ _, ?_ with D m; simp at m; /-> D : Finset ι;  m : D ∉ B ∧ D ∉ E  ⊢ (long) -/ simp [m, mul_left_comm (Real.exp _)]
  have r3 {E} (l : E ⊆ Bᶜ) {C} (m : C ∈ E) : R E C ≤ v C * (#C * K.P) * K.ps v θ φ (B ∪ E) := by
    have := h.v0 C
    --> this : 0 ≤ v C
    grw [← h.Y l, mul_left_comm _ (Real.exp _)]; simp only [R]; gcongr; rw [ZZ, mul_sum]; refine sum_le_sum fun S n => ?_
    --> S : Finset (Finset ι);  n : S ∈ (B ∪ E)ᶜ.powerset
    --> ⊢ (∑ D ∈ E, v C * K.mo C D + ∑ j ∈ S, (fun x => v C * K.mo C x) j) * ((∏ i ∈ S, ((fun C => ∑ D ∈ E, v C * K.mo C D) i + ∑ j ∈ S, (fun C D => v C * K.mo C D) i j)) * φ (B ∪ E ∪ S)) ≤ v C * (↑(#C) * K.P) * ((∏ i ∈ S, (∑ D ∈ E, v i * K.mo i D + ∑ j ∈ S, v i * K.mo i j)) * φ (B ∪ E ∪ S))
    by_cases z : φ (B ∪ E ∪ S) = 0; /-> z : φ (B ∪ E ∪ S) = 0 -/ simp only [z, mul_zero, le_refl]
    --> z : ¬φ (B ∪ E ∪ S) = 0
    refine mul_le_mul_of_nonneg_right ?_ (mul_nonneg (prod_nonneg fun _ _ => add_nonneg (sum_nonneg fun _ _ => h.M0 ..) (sum_nonneg fun _ _ => h.M0 ..)) (h.φ0 _))
    --> ⊢ ∑ D ∈ E, v C * K.mo C D + ∑ j ∈ S, (fun x => v C * K.mo C x) j ≤ v C * (↑(#C) * K.P)
    rw [union_assoc] at z
    --> z : ¬φ (B ∪ (E ∪ S)) = 0
    grw [← sum_union ((subset_compl_iff_disjoint_left.1 (mem_powerset.1 n)).mono_left subset_union_right), ← mul_sum,
      K.sum_mo (fun _ a _ b => h.dj _ z _ (mem_union_right _ a) _ (mem_union_right _ b)) (by simp [m]), ← K.mm0 C C, mmP, sub_zero]
  have r1 {C} (m : C ∉ B) : R {C} C ≤ #C * (η * (K.s + K.P ^ 2 * θ)) * (#C * v C) * K.ps v θ φ (B ∪ {C}) := by
    have l : {C} ⊆ Bᶜ := by simpa
    have vC := h.v0 C
    --> vC : 0 ≤ v C
    grw [r l, sum_singleton, mo, if_pos rfl, mul_zero, zero_mul, zero_add]
    --> ⊢ ∑ D ∈ (B ∪ {C})ᶜ, v C * K.mo C D * R {D, C} D ≤ …
    refine h.use (fun y => #C * v C * ∑ x ∈ C, (K.m x y ^ 2 + K.P * θ * K.m x y)) (fun y => mul_nonneg (by positivity) (sum_nonneg fun x _ => by have := K.m0 x y; positivity)) ?_ fun D n => ?_
    --> ⊢ η * ∑ x, ↑(#C) * v C * ∑ x_1 ∈ C, (K.m x_1 x ^ 2 + K.P * θ * K.m x_1 x) ≤ …
    · rw [← mul_sum, sum_comm]; simp only [sum_add_distrib, ← mul_sum]; grw [K.hs, K.hP]; simp; /-> ⊢ η * (↑(#C) * v C * (↑(#C) * K.s + K.P * θ * (↑(#C) * K.P))) ≤ … -/ linarith
    --> D : Finset ι;  n : D ∉ B ∪ {C}
    --> ⊢ v C * K.mo C D * R {D, C} D ≤ (∑ x ∈ D, ↑(#C) * v C * ∑ x_1 ∈ C, (K.m x_1 x ^ 2 + K.P * θ * K.m x_1 x)) * (↑(#D) * v D) * K.ps v θ φ (insert D (B ∪ {C}))
    have vD := h.v0 D; have p := h.ps0 (insert D (B ∪ {C})); have := K.mo0 C D; have := K.mm0 C D
    --> vD : 0 ≤ v D;  p : 0 ≤ K.ps v θ φ (insert D (B ∪ {C}));  this✝ : 0 ≤ K.mo C D;  this : 0 ≤ K.mm C D
    grw [r (i l n), h.use (a := v D * K.P * η * (#D * K.P)) (fun x => v D * K.P * ∑ y ∈ D, K.m x y) (fun _ => mul_nonneg (by positivity) (by simp [sum_nonneg, K.m0]))
      (by grw [← mul_sum, ← mm, mms, mmP]; linarith) fun F o => by
        --> F : Finset ι;  o : F ∉ B ∪ {D, C}
        --> ⊢ v D * K.mo D F * R {F, D, C} F ≤ (∑ x ∈ F, v D * K.P * ∑ y ∈ D, K.m x y) * (↑(#F) * v F) * K.ps v θ φ (insert F (B ∪ {D, C}))
        have := h.v0 F; have := h.ps0 (insert F (B ∪ {D, C})); have := K.mo0 D F
        --> this✝¹ : 0 ≤ v F;  this✝ : 0 ≤ K.ps v θ φ (insert F (B ∪ {D, C}));  this : 0 ≤ K.mo D F
        grw [r3 (i (i l n) o) (by simp), union_insert, mo1, ← mul_sum, ← mm, mms]; /-> ⊢ v D * K.mm F D * (v F * (↑(#F) * K.P) * K.ps v θ φ (insert F (B ∪ {D, C}))) ≤ v D * K.P * K.mm F D * (↑(#F) * v F) * K.ps v θ φ (insert F (B ∪ {D, C})) -/ linarith,
      sum_insert_zero (by simp [mo]), sum_singleton, K.mo1 D, K.mms D, union_insert, K.mo1, ← add_mul, ← mul_assoc]
    swap; apply h.ps0; refine mul_le_mul_of_nonneg_right ?_ (h.ps0 _)
    --> ⊢ v C * K.mm C D * (v D * K.mm C D + v D * K.P * η * (↑(#D) * K.P)) ≤ …
    rw [← mul_sum, sum_comm]; simp only [sum_add_distrib, ← mul_sum]; rw [← mm]
    --> ⊢ … ≤ ↑(#C) * v C * (∑ x ∈ C, ∑ x_1 ∈ D, K.m x x_1 ^ 2 + K.P * θ * K.mm C D) * (↑(#D) * v D)
    have cs := sq_sum_le_card_mul_sum_sq (s := C ×ˢ D) (f := fun p => K.m p.1 p.2)
    --> cs : (∑ i ∈ C ×ˢ D, K.m i.1 i.2) ^ 2 ≤ ↑(#(C ×ˢ D)) * ∑ i ∈ C ×ˢ D, K.m i.1 i.2 ^ 2
    simp only [sum_product, card_product, Nat.cast_mul] at cs; rw [← mm] at cs
    --> cs : K.mm C D ^ 2 ≤ ↑(#C) * ↑(#D) * ∑ x ∈ C, ∑ x_1 ∈ D, K.m x x_1 ^ 2
    linear_combination v C * v D * cs + K.mm C D * v D * K.P * #D * (K.P * η * h.v2 C + #C * v C * h.hθ)
  refine le_of_mul_le_mul_left ?_ (Real.exp_pos (∑ C ∈ B, θ * #C))
  --> ⊢ Real.exp (∑ C ∈ B, θ * ↑(#C)) * … ≤ Real.exp (∑ C ∈ B, θ * ↑(#C)) * (… * …)
  rw [mul_left_comm, ZW_eq, zero_mul, zero_add, mul_sum]
  --> ⊢ ∑ i ∈ Bᶜ, Real.exp (∑ C ∈ B, θ * ↑(#C)) * (1 i * ZW (fun C D => v C * K.mo C D) φ (fun i_1 => v i_1 * K.mo i_1 i + 0) (insert i B) (v i * K.mo i i + 0) fun D => v i * K.mo i D) ≤ … * (Real.exp (∑ C ∈ B, θ * ↑(#C)) * …)
  exact h.use (fun _ => η * (K.s + K.P ^ 2 * θ)) (fun _ => by positivity) (by simp; linarith) fun C m => by simpa [R] using r1 m
lemma Z (B) : ZZ (fun C D => v C * K.mo C D) φ (fun C => ∑ D ∈ B, v C * K.mo C D) B ≤ Real.exp (∑ C ∈ B, θ * #C) * (Real.exp (Fintype.card ι * ((K.s + K.P ^ 2 * θ) * η ^ 2) / 2) * φ B) := by
  refine le_trans (b := K.ps v θ φ B) (by simpa using h.Y (B := ∅) (E := B)) (mul_le_mul_of_nonneg_left
    ((gronw (σ := Fintype.card ι * ((K.s + K.P ^ 2 * θ) * η ^ 2)) 1 fun t ⟨t0, t1⟩ => ?_).trans_eq (by norm_num)) (Real.exp_nonneg _))
  --> t : ℝ;  x✝ : t ∈ Set.Ioo 0 1;  t0 : 0 < t;  t1 : t < 1
  --> ⊢ ∑ B_1 ∈ Bᶜ.powerset, ↑(#B_1) * (t ^ #B_1 * ((∏ i ∈ B_1, ((fun x => 0) i + ∑ j ∈ B_1, (fun C D => v C * K.mo C D) i j)) * φ (B ∪ B_1))) ≤ … * t ^ (1 + 1) * ∑ B_1 ∈ Bᶜ.powerset, t ^ #B_1 * ((∏ i ∈ B_1, ((fun x => 0) i + ∑ j ∈ B_1, (fun C D => v C * K.mo C D) i j)) * φ (B ∪ B_1))
  have := h.η0; have := K.nn.1
  --> this✝ : 0 ≤ η;  this : 0 ≤ K.P
  have k : K.H2 (t * v ·) θ (t * η) φ := ⟨fun _ => mul_nonneg t0.le (h.v0 _), fun C => by linear_combination t * h.v2 C, by positivity, by grw [t1, one_mul, h.hθ], h.φ0, h.dj, fun x Γ => by
    --> x : ι;  Γ : Finset (Finset ι)
    --> ⊢ Ins φ (fun C => if x ∈ C then ↑(#C) * (t * v C) * Real.exp (θ * ↑(#C)) else 0) (t * η) Γ
    refine le_of_eq_of_le ?_ ((mul_le_mul_of_nonneg_left (h.ins x Γ) t0.le).trans_eq (by ring)); rw [mul_sum]; sumc; simp; /-> x✝¹ : Finset ι;  x✝ : x✝¹ ∈ Γᶜ  ⊢ (if x ∈ x✝¹ then ↑(#x✝¹) * (t * v x✝¹) * Real.exp (θ * ↑(#x✝¹)) * φ (insert x✝¹ Γ) else 0) = if x ∈ x✝¹ then t * (↑(#x✝¹) * v x✝¹ * Real.exp (θ * ↑(#x✝¹)) * φ (insert x✝¹ Γ)) else 0 -/ ring_nf⟩
  convert k.W B using 1 <;> simp [ZW, ZZ, ← mul_sum, prod_mul_distrib, mul_assoc]; left; left; /-> ⊢ η ^ 2 * (t ^ 2 * ∑ x ∈ Bᶜ.powerset, t ^ #x * ((∏ x ∈ x, v x) * ((∏ x_1 ∈ x, ∑ i ∈ x, K.mo x_1 i) * φ (B ∪ x)))) = (t * η) ^ 2 * ∑ x ∈ Bᶜ.powerset, t ^ #x * ((∏ x ∈ x, v x) * ((∏ x_1 ∈ x, ∑ i ∈ x, K.mo x_1 i) * φ (B ∪ x))) -/ ring
end H2
lemma ze (κ C q) : K.zz κ C q = K.zz κ C 0 * Real.exp (κ * q) := by rw [zz, zz, mul_right_comm, ← Real.exp_add]; /-> ⊢ Real.exp (-(κ * (↑(#C) * K.P - K.mm C C / 2 - q))) * κ ^ #C = Real.exp (-(κ * (↑(#C) * K.P - K.mm C C / 2 - 0)) + κ * q) * κ ^ #C -/ ring_nf
theorem gas {F : ℝ → ℝ} {κ l : ℕ → ℝ} {J c γ} {G : _ → ℝ} (G0 : ∀ C, 0 ≤ G C) (hG : ∀ φ, (∀ C, |K.YY φ C ∅| ≤ G C) → ∀ x, K.RR φ {x} x ≤ γ) (c0 : 0 ≤ c) (hk : ∀ j < J + 1, 0 < κ j ∧ 0 < 1 - κ j * K.P ∧ 0 ≤ l j) (hθ : K.P * (c * K.LL (κ 0)) / 2 ≤ θ)
    (hF : ∀ C S, 2 ≤ #C → C ⊆ S → Real.exp (∑ x ∈ C, F (∑ y ∈ S, K.m x y)) * Real.exp (θ * #C) ≤
      #C * (G C + ∑ j ∈ range (J + 1), l j * K.zz (κ j) C 0) + c / #C * (K.mm C S - K.mm C C) * K.zz (κ 0) C ((K.mm C S - K.mm C C) / 2)) :
    ∑ S, (∏ x ∈ S, ∑ y ∈ S, K.m x y) * Real.exp (∑ x ∈ S, F (∑ y ∈ S, K.m x y)) ≤
    Real.exp (Fintype.card ι * (γ + ∑ j ∈ range (J + 1), l j * K.LL (κ j) + (K.s + K.P ^ 2 * θ) * (c * K.LL (κ 0)) ^ 2 / 2)) := by
  obtain ⟨u, u0, hu⟩ := ex_u (w := fun S => ∏ x ∈ S, ∑ y ∈ S, K.m x y) rfl
  --> u : Finset ι → ℝ;  u0 : u ∅ = 0;  hu : Pt u = fun S => ∏ x ∈ S, ∑ y ∈ S, K.m x y
  have u2 (C) : 2 ≤ #C ∨ u C = 0 := by
    obtain h | h | h : #C = 0 ∨ #C = 1 ∨ 2 ≤ #C := by omega
    · simp [card_eq_zero.1 h, u0]
    swap; exact .inl h
    obtain ⟨x, rfl⟩ := card_eq_one.1 h
    --> x : ι;  h : #{x} = 1  ⊢ 2 ≤ #{x} ∨ u {x} = 0
    have := Pt_rec u (mem_singleton_self x)
    --> this : Pt u {x} = ∑ C, if x ∈ C ∧ C ⊆ {x} then u C * Pt u ({x} \ C) else 0
    simp only [← singleton_subset_iff, ← subset_antisymm_iff] at this; /-> this : Pt u {x} = ∑ x_1, if {x} = x_1 then u x_1 * Pt u ({x} \ x_1) else 0 -/ simpa [hu, K.md] using this.symm
  have z0 {j} (m : j < J + 1) (C q) : 0 ≤ K.zz (κ j) C q := by have := (hk j m).1; unfold zz; /-> this : 0 < κ j  ⊢ 0 ≤ Real.exp (-(κ j * (↑(#C) * K.P - K.mm C C / 2 - q))) * κ j ^ #C -/ positivity
  have O {j} (m : j < J + 1) := K.one_point hu (hk j m).1 (hk j m).2.1
  --> O : ∀ {j : ℕ}, j < J + 1 → ∀ (D : Finset ι) (x : ι), (∑ C, if x ∈ C ∧ Disjoint C D then |u C| * K.zz (κ j) C (K.mm C D) else 0) ≤ K.LL (κ j)
  obtain ⟨v, hv⟩ : ∃ v : _ → ℝ, ∀ C, v C = |u C| * (c / #C) * K.zz (κ 0) C 0 / Real.exp (θ * #C) := ⟨_, fun _ => rfl⟩
  --> v : Finset ι → ℝ
  --> hv : ∀ (C : Finset ι), v C = |u C| * (c / ↑(#C)) * K.zz (κ 0) C 0 / Real.exp (θ * ↑(#C))
  let o (C) := |u C| * (#C * (G C + ∑ j ∈ range (J + 1), l j * K.zz (κ j) C 0))
  obtain ⟨φ, hφ⟩ : ∃ φ : _ → ℝ, ∀ Γ, φ Γ = if Dj Γ then Real.exp (∑ C ∈ Γ, κ 0 * ((∑ D ∈ Γ, K.mo C D) / 2)) else 0 := ⟨_, fun _ => rfl⟩
  --> φ : Finset (Finset ι) → ℝ
  --> hφ : ∀ (Γ : Finset (Finset ι)), φ Γ = if Dj Γ then Real.exp (∑ C ∈ Γ, κ 0 * ((∑ D ∈ Γ, K.mo C D) / 2)) else 0
  have v0 (C) : 0 ≤ v C := by have := z0 J.succ_pos C 0; rw [hv]; /-> this : 0 ≤ K.zz (κ 0) C 0  ⊢ 0 ≤ |u C| * (c / ↑(#C)) * K.zz (κ 0) C 0 / Real.exp (θ * ↑(#C)) -/ positivity
  have o0 (C) : 0 ≤ o C := mul_nonneg (by simp) (mul_nonneg (by simp) (add_nonneg (G0 C) <| sum_nonneg fun j m => mul_nonneg (hk j (mem_range.1 m)).2.2 (z0 (mem_range.1 m) ..)))
  have H : K.H2 v θ (c * K.LL (κ 0)) φ := by
    refine ⟨v0, fun C => ?_, ?_, hθ, fun _ => by rw [hφ]; exact ite_nonneg (Real.exp_nonneg _) le_rfl, fun _ n => (ite_ne_right_iff.1 (hφ _ ▸ n)).1, fun x Γ => ?_⟩
    --> C : Finset ι  ⊢ v C ≤ ↑(#C) * v C / 2
    · rcases u2 C with h | h; nlinarith [v0 C, Nat.ofNat_le_cast (α := ℝ) |>.2 h]; /-> h : u C = 0 -/ simp [hv, h]
    --> ⊢ 0 ≤ c * K.LL (κ 0)
    · obtain ⟨_, _, cs⟩ := K.nn; rw [← sub_nonneg] at cs; have := (hk 0 J.succ_pos).2.1; unfold LL; /-> left✝¹ : 0 ≤ K.P;  left✝ : 0 ≤ K.c;  cs : 0 ≤ K.s - K.c;  this : 0 < 1 - κ 0 * K.P  ⊢ 0 ≤ c * (κ 0 ^ 2 * (K.s - K.c + K.c / (1 - κ 0 * K.P)) / (1 - κ 0 * K.P)) -/ positivity
    --> x : ι;  Γ : Finset (Finset ι)
    --> ⊢ Ins φ (fun C => if x ∈ C then ↑(#C) * v C * Real.exp (θ * ↑(#C)) else 0) (c * K.LL (κ 0)) Γ
    have : 0 ≤ φ Γ := hφ Γ ▸ ite_nonneg (Real.exp_nonneg _) le_rfl
    grw [Ins, ← O J.succ_pos (Γ.biUnion id) x, mul_sum, sum_mul, ← Fintype.sum_ite_mem]; sumle C
    --> C : Finset ι;  x✝ : C ∈ univ
    --> ⊢ (if C ∈ Γᶜ then (if x ∈ C then ↑(#C) * v C * Real.exp (θ * ↑(#C)) else 0) * φ (insert C Γ) else 0) ≤ (c * if x ∈ C ∧ Disjoint C (Γ.biUnion id) then |u C| * K.zz (κ 0) C (K.mm C (Γ.biUnion id)) else 0) * φ Γ
    have := z0 J.succ_pos C (K.mm C (Γ.biUnion id))
    --> this : 0 ≤ K.zz (κ 0) C (K.mm C (Γ.biUnion id))
    by_cases m : C ∈ Γ; rw [if_neg (by simpa)]; /-> m : C ∈ Γ  ⊢ 0 ≤ (c * if x ∈ C ∧ Disjoint C (Γ.biUnion id) then |u C| * K.zz (κ 0) C (K.mm C (Γ.biUnion id)) else 0) * φ Γ -/ positivity
    --> m : C ∉ Γ
    rw [if_pos (by simpa)]
    --> ⊢ (if x ∈ C then ↑(#C) * v C * Real.exp (θ * ↑(#C)) else 0) * φ (insert C Γ) ≤ (c * if x ∈ C ∧ Disjoint C (Γ.biUnion id) then |u C| * K.zz (κ 0) C (K.mm C (Γ.biUnion id)) else 0) * φ Γ
    by_cases n : x ∈ C; swap; /-> n : x ∉ C -/ simp only [n, false_and, if_false, zero_mul, mul_zero, le_refl]
    --> n : x ∈ C
    by_cases d : Dj (insert C Γ); swap; rw [hφ, if_neg d, mul_zero]; /-> d : ¬Dj (insert C Γ)  ⊢ 0 ≤ (c * if x ∈ C ∧ Disjoint C (Γ.biUnion id) then |u C| * K.zz (κ 0) C (K.mm C (Γ.biUnion id)) else 0) * φ Γ -/ positivity
    --> d : Dj (insert C Γ)
    have e := (Dj_ins m).1 d; have q := K.sum_mo d (mem_insert_self ..)
    --> e : Dj Γ ∧ Disjoint C (Γ.biUnion id)
    --> q : ∑ D ∈ insert C Γ, K.mo C D = K.mm C ((insert C Γ).biUnion id) - K.mm C C
    have s (D) : K.mo D C = K.mo C D := by simp [mo, K.mms D, eq_comm]
    have z : K.mo C C = 0 := if_pos rfl
    simp [m, z, K.mm_un _ e.2] at q
    --> q : ∑ D ∈ Γ, K.mo C D = K.mm C (Γ.biUnion id)
    rw [ze]; simp only [hφ, hv, d, e, n, if_true, and_self, sum_insert m, ← mul_sum, ← sum_div, sum_add_distrib, s, z, q]
    --> ⊢ ↑(#C) * (|u C| * (c / ↑(#C)) * K.zz (κ 0) C 0 / Real.exp (θ * ↑(#C))) * Real.exp (θ * ↑(#C)) * Real.exp (κ 0 * ((0 + K.mm C (Γ.biUnion id)) / 2) + κ 0 * ((K.mm C (Γ.biUnion id) + ∑ x ∈ Γ, ∑ D ∈ Γ, K.mo x D) / 2)) ≤ c * (|u C| * (K.zz (κ 0) C 0 * Real.exp (κ 0 * K.mm C (Γ.biUnion id)))) * Real.exp (κ 0 * ((∑ x ∈ Γ, ∑ D ∈ Γ, K.mo x D) / 2))
    have := card_ne_zero_of_mem n
    --> this : #C ≠ 0
    field_simp; simp only [mul_assoc, ← Real.exp_add]; ring_nf; /-> ⊢ |u C| * c * K.zz (κ 0) C 0 * Real.exp (κ 0 * K.mm C (Γ.biUnion id) + (κ 0 * ∑ x ∈ Γ, ∑ D ∈ Γ, K.mo x D) * (1 / 2)) ≤ |u C| * c * K.zz (κ 0) C 0 * Real.exp (κ 0 * K.mm C (Γ.biUnion id) + (κ 0 * ∑ x ∈ Γ, ∑ D ∈ Γ, K.mo x D) * (1 / 2)) -/ rfl
  calc _ = ∑ Γ, if Dj Γ then ∏ C ∈ Γ, u C * Real.exp (∑ x ∈ C, F (∑ y ∈ Γ.biUnion id, K.m x y)) else 0 := by
        simp only [← congr_fun hu, Pt, sum_mul]; rw [sum_comm]; sumc Γ
        --> Γ : Finset (Finset ι);  x✝ : Γ ∈ univ
        --> ⊢ ∑ x, (if Γ.biUnion id = x then if Dj Γ then ∏ C ∈ Γ, u C else 0 else 0) * Real.exp (∑ x_1 ∈ x, F (∑ y ∈ x, K.m x_1 y)) = …
        by_cases d : Dj Γ <;> simp [d]; rw [sum_biUnion (t := id) d, Real.exp_sum, prod_mul_distrib]; /-> d : Dj Γ  ⊢ (∏ C ∈ Γ, u C) * ∏ x ∈ Γ, Real.exp (∑ i ∈ id x, F (∑ y ∈ Γ.biUnion id, K.m i y)) = (∏ x ∈ Γ, u x) * ∏ x ∈ Γ, Real.exp (∑ x ∈ x, F (∑ y ∈ Γ.biUnion id, K.m x y)) -/ rfl
    _ ≤ ∑ Γ ∈ univ.powerset, if Dj Γ then ∏ C ∈ Γ, (o C / Real.exp (θ * #C) + Real.exp (κ 0 * ((∑ D ∈ Γ, K.mo C D) / 2)) * ∑ D ∈ Γ, v C * K.mo C D) else 0 := by
      rw [powerset_univ]; sumle Γ; split_ifs with d; swap; /-> Γ : Finset (Finset ι);  x✝ : Γ ∈ univ;  d : ¬Dj Γ  ⊢ 0 ≤ 0 -/ rfl
      --> Γ : Finset (Finset ι);  x✝ : Γ ∈ univ;  d : Dj Γ
      --> ⊢ ∏ C ∈ Γ, u C * Real.exp (∑ x ∈ C, F (∑ y ∈ Γ.biUnion id, K.m x y)) ≤ ∏ C ∈ Γ, (o C / Real.exp (θ * ↑(#C)) + Real.exp (κ 0 * ((∑ D ∈ Γ, K.mo C D) / 2)) * ∑ D ∈ Γ, v C * K.mo C D)
      refine (le_abs_self _).trans ((abs_prod ..).trans_le ?_)
      --> ⊢ ∏ x ∈ Γ, |u x * Real.exp (∑ x ∈ x, F (∑ y ∈ Γ.biUnion id, K.m x y))| ≤ …
      refine prod_le_prod (fun C _ => abs_nonneg _) fun C m => ?_
      --> C : Finset ι;  m : C ∈ Γ
      --> ⊢ |u C * Real.exp (∑ x ∈ C, F (∑ y ∈ Γ.biUnion id, K.m x y))| ≤ o C / Real.exp (θ * ↑(#C)) + …
      rcases u2 C with h | h; swap; simp [o, hv, h]
      --> h : 2 ≤ #C
      have := hF C _ h (subset_biUnion_of_mem id m)
      --> this : Real.exp (∑ x ∈ C, F (∑ y ∈ Γ.biUnion id, K.m x y)) * Real.exp (θ * ↑(#C)) ≤ ↑(#C) * (G C + ∑ j ∈ range (J + 1), l j * K.zz (κ j) C 0) + c / ↑(#C) * (K.mm C (Γ.biUnion id) - K.mm C C) * K.zz (κ 0) C ((K.mm C (Γ.biUnion id) - K.mm C C) / 2)
      rw [← le_div_iff₀ (by positivity), ← K.sum_mo d m, ze] at this
      --> this : … ≤ (… + (c / ↑(#C) * ∑ D ∈ Γ, K.mo C D) * (K.zz (κ 0) C 0 * Real.exp (κ 0 * ((∑ D ∈ Γ, K.mo C D) / 2)))) / Real.exp (θ * ↑(#C))
      grw [abs_mul, Real.abs_exp, this, ← mul_sum]; simp only [o, hv]; apply le_of_eq; /-> ⊢ |u C| * ((↑(#C) * (G C + ∑ j ∈ range (J + 1), l j * K.zz (κ j) C 0) + (c / ↑(#C) * ∑ D ∈ Γ, K.mo C D) * (K.zz (κ 0) C 0 * …)) / Real.exp (θ * ↑(#C))) = |u C| * (↑(#C) * (G C + ∑ j ∈ range (J + 1), l j * K.zz (κ j) C 0)) / Real.exp (θ * ↑(#C)) + Real.exp (κ 0 * ((∑ D ∈ Γ, K.mo C D) / 2)) * (|u C| * (c / ↑(#C)) * K.zz (κ 0) C 0 / Real.exp (θ * ↑(#C)) * ∑ D ∈ Γ, K.mo C D) -/ ring
    _ ≤ ∑ B ∈ univ.powerset, (∏ C ∈ B, o C / Real.exp (θ * #C)) / Real.exp (∑ C ∈ B, κ 0 * ((∑ D ∈ B, K.mo C D) / 2)) * ZZ (fun C D => v C * K.mo C D) φ (fun C => ∑ D ∈ B, v C * K.mo C D) B := by
      simp only [prod_add, ite_sum_zero, sum_sub2]; sumle B
      --> B : Finset (Finset ι);  x✝ : B ∈ univ.powerset
      --> ⊢ (∑ R ∈ (univ \ B).powerset, if Dj (B ∪ R) then (∏ i ∈ B, o i / Real.exp (θ * ↑(#i))) * ∏ i ∈ (B ∪ R) \ B, Real.exp (κ 0 * ((∑ D ∈ B ∪ R, K.mo i D) / 2)) * ∑ D ∈ B ∪ R, v i * K.mo i D else 0) ≤ (∏ i ∈ B, o i / Real.exp (θ * ↑(#i))) / … * …
      rw [ZZ, mul_sum]; refine sum_le_sum fun R m => ?_
      --> R : Finset (Finset ι);  m : R ∈ (univ \ B).powerset
      --> ⊢ (if Dj (B ∪ R) then … else 0) ≤ … * ((∏ i ∈ R, (∑ D ∈ B, v i * K.mo i D + ∑ j ∈ R, v i * K.mo i j)) * φ (B ∪ R))
      have d := subset_compl_iff_disjoint_left.1 (mem_powerset.1 m)
      --> d : Disjoint B R
      simp only [hφ]; split_ifs; swap; /-> h✝ : ¬Dj (B ∪ R)  ⊢ 0 ≤ … * ((∏ i ∈ R, (∑ D ∈ B, v i * K.mo i D + ∑ D ∈ R, v i * K.mo i D)) * 0) -/ simp
      --> h✝ : Dj (B ∪ R)
      --> ⊢ … ≤ … * ((∏ i ∈ R, (∑ D ∈ B, v i * K.mo i D + ∑ D ∈ R, v i * K.mo i D)) * Real.exp (∑ C ∈ B ∪ R, κ 0 * ((∑ D ∈ B ∪ R, K.mo C D) / 2)))
      simp only [← sum_union d]
      --> ⊢ … ≤ … * ((∏ x ∈ R, ∑ D ∈ B ∪ R, v x * K.mo x D) * …)
      rw [union_sdiff_cancel_left d, prod_mul_distrib, ← Real.exp_sum, sum_union d, Real.exp_add]
      --> ⊢ … * (Real.exp (∑ x ∈ R, κ 0 * ((∑ D ∈ B ∪ R, K.mo x D) / 2)) * ∏ x ∈ R, ∑ D ∈ B ∪ R, v x * K.mo x D) ≤ … * (… * (Real.exp (∑ x ∈ B, κ 0 * ((∑ D ∈ B ∪ R, K.mo x D) / 2)) * Real.exp (∑ x ∈ R, κ 0 * ((∑ D ∈ B ∪ R, K.mo x D) / 2))))
      have k {a p x y r : ℝ} (a0 : 0 ≤ a) (p0 : 0 ≤ p) (l : x ≤ y) : a * (r.exp * p) ≤ a / x.exp * (p * (y.exp * r.exp)) := by
        clear * - a0 p0 l; grw [← l]; apply le_of_eq; /-> ⊢ a * (Real.exp r * p) = a / Real.exp x * (p * (Real.exp x * Real.exp r)) -/ field_simp
      exact k (prod_nonneg fun C _ => div_nonneg (o0 C) (Real.exp_nonneg _)) (prod_nonneg fun C _ => sum_nonneg fun D _ => H.M0 C D) (sum_le_sum fun C _ =>
        mul_le_mul_of_nonneg_left (div_le_div_of_nonneg_right (sum_le_sum_of_subset_of_nonneg subset_union_left fun _ _ _ => K.mo0 ..) zero_le_two) (hk 0 J.succ_pos).1.le)
    _ ≤ ∑ B ∈ univ.powerset, (∏ C ∈ B, o C) * Real.exp (Fintype.card ι * ((K.s + K.P ^ 2 * θ) * (c * K.LL (κ 0)) ^ 2) / 2) := by
      sumle B; have := prod_nonneg (s := B) fun C _ => o0 C
      --> B : Finset (Finset ι);  x✝ : B ∈ univ.powerset;  this : 0 ≤ ∏ i ∈ B, o i
      --> ⊢ (∏ C ∈ B, o C / Real.exp (θ * ↑(#C))) / Real.exp (∑ C ∈ B, κ 0 * ((∑ D ∈ B, K.mo C D) / 2)) * ZZ (fun C D => v C * K.mo C D) φ (fun C => ∑ D ∈ B, v C * K.mo C D) B ≤ (∏ C ∈ B, o C) * Real.exp (↑(Fintype.card ι) * ((K.s + K.P ^ 2 * θ) * (c * K.LL (κ 0)) ^ 2) / 2)
      rw [prod_div_distrib, ← Real.exp_sum]; generalize ∏ C ∈ B, o C = a at this ⊢
      --> a : ℝ;  this : 0 ≤ a  ⊢ a / Real.exp (∑ x ∈ B, θ * ↑(#x)) / … * … ≤ a * …
      grw [H.Z]; rw [hφ]; clear * - this; split_ifs; swap; simp; /-> h✝ : ¬Dj B  ⊢ 0 ≤ a * Real.exp (↑(Fintype.card ι) * ((K.s + K.P ^ 2 * θ) * (c * K.LL (κ 0)) ^ 2) / 2) -/ positivity
      --> h✝ : Dj B
      --> ⊢ … * (Real.exp (∑ x ∈ B, θ * ↑(#x)) * (… * Real.exp (∑ C ∈ B, κ 0 * ((∑ D ∈ B, K.mo C D) / 2)))) ≤ a * Real.exp (↑(Fintype.card ι) * ((K.s + K.P ^ 2 * θ) * (c * K.LL (κ 0)) ^ 2) / 2)
      apply le_of_eq; /-> ⊢ a / Real.exp (∑ x ∈ B, θ * ↑(#x)) / Real.exp (∑ C ∈ B, κ 0 * ((∑ D ∈ B, K.mo C D) / 2)) * (Real.exp (∑ x ∈ B, θ * ↑(#x)) * (Real.exp (↑(Fintype.card ι) * ((K.s + K.P ^ 2 * θ) * (c * K.LL (κ 0)) ^ 2) / 2) * Real.exp (∑ C ∈ B, κ 0 * ((∑ D ∈ B, K.mo C D) / 2)))) = a * Real.exp (↑(Fintype.card ι) * ((K.s + K.P ^ 2 * θ) * (c * K.LL (κ 0)) ^ 2) / 2) -/ field_simp
    _ ≤ _ := by
      grw [← sum_mul, ← prod_one_add, Real.prod_one_add_le_exp_sum _ o0, ← Real.exp_add, mul_add, mul_div_assoc]; gcongr Real.exp (?_ + _)
      --> ⊢ ∑ i, o i ≤ ↑(Fintype.card ι) * (γ + ∑ j ∈ range (J + 1), l j * K.LL (κ j))
      trans ∑ x, (∑ C, (if x ∈ C then |u C| * G C else 0) + ∑ j ∈ range (J + 1), l j * ∑ C, if x ∈ C then |u C| * K.zz (κ j) C 0 else 0)
      --> ⊢ ∑ i, o i ≤ ∑ x, ((∑ C, if x ∈ C then |u C| * G C else 0) + ∑ j ∈ range (J + 1), l j * ∑ C, if x ∈ C then |u C| * K.zz (κ j) C 0 else 0)
      · simp only [mul_sum, sum_comm (s := range _), ← sum_add_distrib]; rw [sum_comm]; sumle C; /-> C : Finset ι;  x✝ : C ∈ univ  ⊢ o C ≤ ∑ x, ((if x ∈ C then |u C| * G C else 0) + ∑ x_1 ∈ range (J + 1), l x_1 * if x ∈ C then |u C| * K.zz (κ x_1) C 0 else 0) -/ simp [o, mul_add, sum_add_distrib, mul_sum, mul_left_comm]
      --> ⊢ ∑ x, ((∑ C, if x ∈ C then |u C| * G C else 0) + ∑ j ∈ range (J + 1), l j * ∑ C, if x ∈ C then |u C| * K.zz (κ j) C 0 else 0) ≤ …
      rw [← nsmul_eq_mul]; refine sum_le_card_nsmul _ _ _ fun x _ => add_le_add ?_ (sum_le_sum fun j m => mul_le_mul_of_nonneg_left ?_ (hk j (mem_range.1 m)).2.2)
      --> x : ι;  x✝ : x ∈ univ  ⊢ (∑ C, if x ∈ C then |u C| * G C else 0) ≤ γ
      · obtain ⟨φ, e⟩ := K.ex_phi hu fun C => SignType.sign (u C) * G C
        --> hφ : ∀ (Γ : Finset (Finset ι)), φ✝ Γ = if Dj Γ then Real.exp (∑ C ∈ Γ, κ 0 * ((∑ D ∈ Γ, K.mo C D) / 2)) else 0
        --> H : K.H2 v θ (c * K.LL (κ 0)) φ✝;  φ : Finset ι → ℝ
        --> e : ∀ (C : Finset ι), ZZ K.m φ (fun x => 0) C = ↑(SignType.sign (u C)) * G C
        refine (K.sum_RR hu e x).trans_le (hG _ (fun C => (congr_arg abs (e C)).trans_le ?_) x)
        --> C : Finset ι  ⊢ |↑(SignType.sign (u C)) * G C| ≤ G C
        cases SignType.sign (u C) <;> simp [abs_of_nonneg, G0]
      --> x : ι;  x✝ : x ∈ univ;  j : ℕ;  m : j ∈ range (J + 1)
      --> ⊢ (∑ C, if x ∈ C then |u C| * K.zz (κ j) C 0 else 0) ≤ K.LL (κ j)
      simpa [mm] using O (mem_range.1 m) ∅ x
end Kn
end Hub

end
end

section -- A.Loom
set_option maxHeartbeats 400000
set_option autoImplicit false
noncomputable section
namespace Hub
open Matrix Finset
open scoped Matrix.Norms.L2Operator Kronecker ComplexConjugate
open Problem (Site)
variable {L : ℕ} [NeZero L]
lemma loomis (C : Finset (Site L)) (h : #C < L) {k : ℕ} (l : k ^ 3 < 27 * #C ^ 2) : ∑ x ∈ C, ∑ y ∈ C, adj L x y ≤ 2 * (3 * #C - k - 1) := by
  let π (i) (x : Site L) := Function.update x i 0
  have a (i) : #{x ∈ C | x + Pi.single i 1 ∈ C} + #(C.image (π i)) ≤ #C := by
    rw [← card_filter_add_card_filter_not (s := C) (· + Pi.single i 1 ∈ C)]
    --> ⊢ … ≤ #({x ∈ C | x + Pi.single i 1 ∈ C}) + #({a ∈ C | a + Pi.single i 1 ∉ C})
    refine Nat.add_le_add_left (card_le_card_of_surjOn (π i) fun y m => ?_) _
    --> y : Fin 3 → ZMod L;  m : y ∈ ↑(image (π i) C)  ⊢ y ∈ π i '' ↑({a ∈ C | a + Pi.single i 1 ∉ C})
    obtain ⟨x, m, rfl⟩ := mem_image.1 m
    --> x : Site L;  m✝ : x ∈ C;  m : π i x ∈ ↑(image (π i) C)
    --> ⊢ π i x ∈ π i '' ↑({a ∈ C | a + Pi.single i 1 ∉ C})
    contrapose! h
    --> h : π i x ∉ π i '' ↑({a ∈ C | a + Pi.single i 1 ∉ C})  ⊢ L ≤ #C
    have e (n : ℕ) : x + Pi.single i (n : ZMod L) ∈ C := by
      induction n with
      --> ⊢ x + Pi.single i ↑0 ∈ C
      | zero => simpa
      --> ih : x + Pi.single i ↑n ∈ C  ⊢ x + Pi.single i ↑(n + 1) ∈ C
      | succ n ih => by_contra c; /-> c : x + Pi.single i ↑(n + 1) ∉ C  ⊢ False -/ exact h ⟨_, mem_filter.2 ⟨ih, by simpa [Pi.single_add, add_assoc] using c⟩, by ext j; /-> j : Fin 3  ⊢ π i (x + Pi.single i ↑n) j = π i x j -/ by_cases c : j = i <;> simp [π, c]⟩
    exact (ZMod.card L).ge.trans (card_le_card_of_injOn (t := C) (fun n : ZMod L => x + Pi.single i n) (fun n _ => by simpa using e n.val) (by simp [Set.InjOn]))
  have b : #C ^ 2 ≤ #(C.image (π 0)) * (#(C.image (π 1)) * #(C.image (π 2))) := by
    grw [card_eq_sum_card_image (π 0) C, sq_sum_le_card_mul_sum_sq]; apply Nat.mul_le_mul_left
    --> ⊢ ∑ i ∈ image (π 0) C, #({a ∈ C | π 0 a = i}) ^ 2 ≤ #(image (π 1) C) * #(image (π 2) C)
    simp only [sq, ← card_product, ← card_sigma]
    --> ⊢ #((image (π 0) C).sigma fun a => {a_1 ∈ C | π 0 a_1 = a} ×ˢ {a_1 ∈ C | π 0 a_1 = a}) ≤ #(image (π 1) C ×ˢ image (π 2) C)
    refine card_le_card_of_injOn (fun p => (π 1 p.2.1, π 2 p.2.2)) (fun _ => by clear a; aesop) fun ⟨_, x, y⟩ m ⟨_, z, w⟩ n e => ?_
    --> x✝¹ x✝ : (_ : Fin 3 → ZMod L) × Site L × Site L;  fst✝¹ : Fin 3 → ZMod L;  x y : Site L
    --> m : ⟨fst✝¹, (x, y)⟩ ∈ ↑((image (π 0) C).sigma fun a => {a_1 ∈ C | π 0 a_1 = a} ×ˢ {a_1 ∈ C | π 0 a_1 = a})
    --> fst✝ : Fin 3 → ZMod L;  z w : Site L
    --> n : ⟨fst✝, (z, w)⟩ ∈ ↑((image (π 0) C).sigma fun a => {a_1 ∈ C | π 0 a_1 = a} ×ˢ {a_1 ∈ C | π 0 a_1 = a})
    --> e : (fun p => (π 1 p.snd.1, π 2 p.snd.2)) ⟨fst✝¹, (x, y)⟩ = (fun p => (π 1 p.snd.1, π 2 p.snd.2)) ⟨fst✝, (z, w)⟩
    --> ⊢ ⟨fst✝¹, (x, y)⟩ = ⟨fst✝, (z, w)⟩
    replace m := (mem_sigma.1 m).2; replace n := (mem_sigma.1 n).2
    --> m : ⟨fst✝¹, (x, y)⟩.snd ∈ {a ∈ C | π 0 a = ⟨fst✝¹, (x, y)⟩.fst} ×ˢ {a ∈ C | π 0 a = ⟨fst✝¹, (x, y)⟩.fst}
    --> n : ⟨fst✝, (z, w)⟩.snd ∈ {a ∈ C | π 0 a = ⟨fst✝, (z, w)⟩.fst} ×ˢ {a ∈ C | π 0 a = ⟨fst✝, (z, w)⟩.fst}
    simp [π, funext_iff, Fin.forall_fin_succ] at m n e ⊢; clear * - m n e; /-> m : (x ∈ C ∧ 0 = fst✝¹ 0 ∧ x 1 = fst✝¹ 1 ∧ x 2 = fst✝¹ 2) ∧ y ∈ C ∧ 0 = fst✝¹ 0 ∧ y 1 = fst✝¹ 1 ∧ y 2 = fst✝¹ 2;  n : (z ∈ C ∧ 0 = fst✝ 0 ∧ z 1 = fst✝ 1 ∧ z 2 = fst✝ 2) ∧ w ∈ C ∧ 0 = fst✝ 0 ∧ w 1 = fst✝ 1 ∧ w 2 = fst✝ 2;  e : (x 0 = z 0 ∧ x 2 = z 2) ∧ y 0 = w 0 ∧ y 1 = w 1  ⊢ (fst✝¹ 0 = fst✝ 0 ∧ fst✝¹ 1 = fst✝ 1 ∧ fst✝¹ 2 = fst✝ 2) ∧ (x 0 = z 0 ∧ x 1 = z 1 ∧ x 2 = z 2) ∧ y 0 = w 0 ∧ y 1 = w 1 ∧ y 2 = w 2 -/ grind
  have c (x y z : ℕ) : 27 * (x * (y * z)) ≤ (x + y + z) ^ 3 := by
    have p (x y z : ℕ) : (0 : ℤ) ≤ (7 * x + y + z) * (y - z) ^ 2 := by positivity
    zify; /-> ⊢ 27 * (↑x * (↑y * ↑z)) ≤ (↑x + ↑y + ↑z) ^ 3 -/ linarith [p x y z, p y z x, p z x y]
  have := lt_of_pow_lt_pow_left' 3 (l.trans_le ((Nat.mul_le_mul_left _ b).trans (c ..)))
  --> this : k < #(image (π 0) C) + #(image (π 1) C) + #(image (π 2) C)
  have : ∑ i, #{x ∈ C | x + Pi.single i 1 ∈ C} + k + 1 ≤ 3 * #C := by rw [Fin.sum_univ_three]; /-> ⊢ #({x ∈ C | x + Pi.single 0 1 ∈ C}) + #({x ∈ C | x + Pi.single 1 1 ∈ C}) + #({x ∈ C | x + Pi.single 2 1 ∈ C}) + k + 1 ≤ 3 * #C -/ linarith [a 0, a 1, a 2]
  simp only [adj, of_apply]; rw [sum_comm_cycle]; simp only [sum_add_distrib]
  --> ⊢ ((∑ x, ∑ x_1 ∈ C, ∑ x_2 ∈ C, if x_1 = x_2 + Pi.single x 1 then 1 else 0) + ∑ x, ∑ x_1 ∈ C, ∑ x_2 ∈ C, if x_2 = x_1 + Pi.single x 1 then 1 else 0) ≤ 2 * (3 * ↑(#C) - ↑k - 1)
  conv_lhs => enter [1, 2, i]; rw [sum_comm]
  --> ⊢ ((∑ i, ∑ y ∈ C, ∑ x ∈ C, if x = y + Pi.single i 1 then 1 else 0) + …) ≤ 2 * (3 * ↑(#C) - ↑k - 1)
  simp; rify at this; /-> this : ∑ x, ↑(#({x_1 ∈ C | x_1 + Pi.single x 1 ∈ C})) + ↑k + 1 ≤ 3 * ↑(#C)  ⊢ ∑ x, ↑(#({x_1 ∈ C | x_1 + Pi.single x 1 ∈ C})) + ∑ x, ↑(#({x_1 ∈ C | x_1 + Pi.single x 1 ∈ C})) ≤ 2 * (3 * ↑(#C) - ↑k - 1) -/ linarith
lemma adj_ge {x y : Site L} (h : ab ((y - x) 0) + ab ((y - x) 1) + ab ((y - x) 2) = 1) : 1 ≤ adj L x y := by
  obtain ⟨i, a, b⟩ : ∃ i, ab ((y - x) i) = 1 ∧ ∀ j ≠ i, ab ((y - x) j) = 0 := by
    generalize y - x = z at *; simp [Fin.exists_fin_succ, Fin.forall_fin_succ, -ab_eq0]; /-> z : Site L;  h : ab (z 0) + ab (z 1) + ab (z 2) = 1  ⊢ ab (z 0) = 1 ∧ ab (z 1) = 0 ∧ ab (z 2) = 0 ∨ ab (z 1) = 1 ∧ ab (z 0) = 0 ∧ ab (z 2) = 0 ∨ ab (z 2) = 1 ∧ ab (z 0) = 0 ∧ ab (z 1) = 0 -/ omega
  refine le_trans ?_ (single_le_sum (f := fun i => (if x = y + Pi.single i 1 then 1 else 0) + if y = x + Pi.single i 1 then (1 : ℝ) else 0) (fun _ _ => by positivity) (mem_univ i))
  --> ⊢ 1 ≤ (if x = y + Pi.single i 1 then 1 else 0) + if y = x + Pi.single i 1 then 1 else 0
  have e : y - x = Pi.single i ((y - x) i) := by ext j; by_cases c : j = i; simp [c]; /-> j : Fin 3;  c : ¬j = i  ⊢ (y - x) j = Pi.single i ((y - x) i) j -/ simpa [c] using b j c
  obtain ⟨_, rfl, -, c | c⟩ := ab_ex ((y - x) i) <;> rw [c, a] at e <;> simp [Pi.single_neg] at e <;> clear * - e <;> grind
end Hub

end
end

section -- U.Gas
set_option maxHeartbeats 400000
set_option autoImplicit false
noncomputable section
namespace Hub
open Matrix Finset
open scoped Matrix.Norms.L2Operator Kronecker ComplexConjugate
open Numerics hiding nc ds mu d0 zz hs fl rk
open Problem (Site)
variable (h : Facts) {L : ℕ} [NeZero L] (hL : 300 ≤ L)
lemma bxp : Bx 70 pp := fun _ _ _ l => if_pos (.inl l)
lemma pp0 (a b c) : 0 ≤ pp a b c := ite_nonneg le_rfl (abs_nonneg _)
lemma Wa0 {a b c} (l : 70 ≤ a + b + c) (w) : Wa w a b c ^ Numerics.eg w = 0 := by simp [Wa, bxW _ _ _ _ l, Numerics.eg]
include hL in
lemma sum_le3 {f : Tb} (f0 : ∀ a b c, 0 ≤ f a b c) (b : Bx 70 f) (S : Finset (Site L)) (x) : ∑ y ∈ S, ev f (y - x) ≤ S3 70 f :=
  (sum_le_univ_sum_of_nonneg fun _ => f0 ..).trans (((Equiv.subRight x).sum_comp (ev f)).trans (sum_ev hL (by simp) b)).le
include h
lemma pp1 (a b c) : pp a b c ≤ (if a + b + c = 1 then 1 else 0.187) ∧ ∀ w < 1, Wa w a b c ^ Numerics.eg w ≤ pp a b c := by
  by_cases l : 70 ≤ a + b + c; swap; /-> l : ¬70 ≤ a + b + c -/ exact h.pp a (by omega) b (by omega) c (by omega)
  --> l : 70 ≤ a + b + c
  simp [bxp _ _ _ l, Wa0 l]; /-> ⊢ 0 ≤ if a + b + c = 1 then 1 else 0.187 -/ positivity
def KK : Kn (Site L) := by
  have a (x) := (sum_le3 hL pp0 bxp univ x).trans h.ps.1
  --> a : ∀ (x : Site L), ∑ y, ev pp (y - x) ≤ pP
  refine ⟨fun x y => ev pp (y - x), pP, ps2, pc2, fun _ _ => pp0 .., fun _ _ => ev_sub .., by simp [ev_zero, pp], a, fun x =>
    (sum_le3 hL (f := (pp · · · ^ 2)) (fun _ _ _ => sq_nonneg _) (fun _ _ _ l => by simp [bxp _ _ _ l]) univ x).trans h.ps.2.1, fun x z n => ?_, h.ps.2.2.1.le, h.ps.2.2.2⟩
  --> x z : Site L;  n : x ≠ z  ⊢ ∑ y, ev pp (y - x) * ev pp (z - y) ≤ pc2
  have := cvs_le hL (r := 4) (m := pP - pc2) (by simp) (by simp) pp0 (fun a b c => (pp1 h a b c).1.trans (by split_ifs <;> norm_num)) bxp
    (fun a p b q c r l => (h.pc a p b q c r).resolve_left l.not_gt) (sub_ne_zero.2 n.symm)
  --> this : ∑ x_1, ev pp x_1 * ev pp (x_1 - (z - x)) ≤ ∑ x, ev pp x - (pP - pc2)
  specialize a 0; simp only [sub_zero] at a
  --> a : ∑ x, ev pp x ≤ pP
  refine le_of_eq_of_le ?_ (this.trans (by linarith))
  --> ⊢ ∑ y, ev pp (y - x) * ev pp (z - y) = ∑ x_1, ev pp x_1 * ev pp (x_1 - (z - x))
  exact Fintype.sum_equiv (.subRight x) _ _ fun y => by simp [ev_sub _ z]
section
include hL
lemma sum_step (z : Site L) : ∑ j : Fin (2 ^ 22) with (fun a : Fin 3 => (crd j.1 a - (69 : ℕ) : ZMod L)) = z, stepw 0 0 j = ev pp z := …  -- left out, as it's much like another proof
end
macro "ap% " f:term:max x:term:max : term => `($f ($x 0) ($x 1) ($x 2) ($x 3) ($x 4) ($x 5) ($x 6) ($x 7) ($x 8) ($x 9) ($x 10) ($x 11) ($x 12) ($x 13) ($x 14) ($x 15) ($x 16) ($x 17) ($x 18) ($x 19))
def emb (o : Site L) (x : ℕ) : Site L := o + fun a : Fin 3 => (cz x a : ZMod L)
def Nx (n x : ℕ) := ∀ a : Fin 3, cz x a ≤ 2000 + 69 * n ∧ 2000 ≤ cz x a + 69 * n
omit h in lemma gm0 (n) : 0 ≤ gm n := ite_nonneg (abs_nonneg _) le_rfl
omit h in lemma Gf0 (n) {t} (h : 0 ≤ t) : 0 ≤ Gf n t := by unfold Gf; /-> ⊢ 0 ≤ min 1 (min (min (min (min (min (min (min (|gq 1 n| + |gq 2 n| * t) (|gq 3 n| + |gq 4 n| * t)) (|gq 5 n| + |gq 6 n| * t)) (|gq 7 n| + |gq 8 n| * t)) (|gq 9 n| + |gq 10 n| * t)) (|gq 11 n| + |gq 12 n| * t)) (|gq 13 n| + |gq 14 n| * t)) (|gq 15 n| + |gq 16 n| * t) ^ n) -/ positivity
open Kn Chance in
lemma es_ok (l9 : 9000 ≤ L) {φ} (hφ : ∀ C, |(KK h hL).YY φ C ∅| ≤ gm #C * Gf #C ((KK h hL).mm C C)) (o) (f n q) (X : ℕ → ℕ) (e : f + n = N0 + 1) (q0 : q < 1024) (q1 : q % 32 < n)
    (I : Set.InjOn (emb o ∘ X) (.Iio n)) (N : ∀ i, Nx n (X i)) : Gd (ap% (es f n q) X) ((KK h hL).val φ (emb o ∘ X) n (q / 32) (q % 32)) |bq n q| := by
  obtain ⟨n0, -, z, -, Z⟩ := h.tz
  --> n0 : N0 ≤ 20;  z : 0 < stepz 0 0
  --> Z : ∀ q < 1024, ∀ n < 21, N0 < n ∨ n ≤ q % 32 ∨ 0 < actz n q ∧ actz n q ≤ |bq n q|
  have D (x y a) : ab ((emb o y - emb o x) a) = dz x y a := by rw [emb, emb, add_sub_add_left_eq_sub, Pi.sub_apply, dz, cz, cz, ab_sub, ds, Numerics.ds] <;> omega
  have M (x y) : pq x y = (KK h hL).m (emb o x) (emb o y) := by simp only [KK, ev, D]; /-> ⊢ pq x y = pp (dz x y ↑0) (dz x y ↑1) (dz x y ↑2) -/ rfl
  have m : (KK h hL).P = pP ∧ ∀ x y, (KK h hL).m y x = ev pp (y - x) := ⟨rfl, ev_sub pp⟩
  replace D (x y) : ∑ a ∈ range 3, dz x y a = 0 ↔ emb o y = emb o x := by simp only [sum_range, ← D]; /-> ⊢ ∑ x_1, ab ((emb o y - emb o x) x_1) = 0 ↔ emb o y = emb o x -/ simp [funext_iff, sub_eq_zero]
  have P0 := h.ps.2.2.1
  --> P0 : 0 < pP
  have S1 : Smp 22 (stepw 0 0) (stepc 0 0) (stepb 0 0) := ⟨fun _ => abs_nonneg _, fun _ => by rw [stepc], fun _ _ _ => by rw [stepb]⟩
  have S2 (n q) : Smp 6 (actw n q) (actc n q) (actb n q) := ⟨fun _ => abs_nonneg _, fun _ => by rw [actc], fun _ _ _ => by rw [actb]⟩
  have s (X : ℕ → ℕ) (i) : ap% (sel i) X = X (if i < 20 then i else 0) := by
    clear * -; split_ifs with l; /-> l : i < 20  ⊢ sel i (X 0) (X 1) (X 2) (X 3) (X 4) (X 5) (X 6) (X 7) (X 8) (X 9) (X 10) (X 11) (X 12) (X 13) (X 14) (X 15) (X 16) (X 17) (X 18) (X 19) = X i -/ interval_cases i <;> rfl
    --> l : ¬i < 20
    --> ⊢ sel i (X 0) (X 1) (X 2) (X 3) (X 4) (X 5) (X 6) (X 7) (X 8) (X 9) (X 10) (X 11) (X 12) (X 13) (X 14) (X 15) (X 16) (X 17) (X 18) (X 19) = X 0
    simp (disch := omega) only [sel, if_neg]
  generalize KK h hL = K at *
  --> K : Kn (Site L);  hφ : ∀ (C : Finset (Site L)), |K.YY φ C ∅| ≤ gm #C * Gf (#C) (K.mm C C)
  --> M : ∀ (x y : ℕ), pq x y = K.m (emb o x) (emb o y)
  --> m : K.P = pP ∧ ∀ (x y : Site L), K.m y x = ev pp (y - x)
  --> ⊢ Gd … (K.val φ (emb o ∘ X) n (q / 32) (q % 32)) |bq n q|
  induction f generalizing n q X with
    (have c : #(im (emb o ∘ X) 0 n) = n := by simpa using sum_im I le_rfl 0 1
     change Gd (fun d => (ap% (es _ n q) X) d) _ _; conv => enter [1, d]; rw [es])
  | zero =>
    --> e : 0 + n = N0 + 1;  c : #(im (emb o ∘ X) 0 n) = n  ⊢ (long)
    refine Gd.const (c := 0) le_rfl zero_le_one (by rw [K.val0 φ fun E l => by have := card_le_card l; simpa [gm, show ¬ #E ≤ N0 by omega] using hφ E, mul_zero])
  | succ f ih =>
  --> ih : ∀ (n q : ℕ) (X : ℕ → ℕ), f + n = N0 + 1 → q < 1024 → q % 32 < n → Set.InjOn (emb o ∘ X) (Set.Iio n) → (∀ (i : ℕ), Nx n (X i)) → Gd (es f n q (X 0) (X 1) (X 2) (X 3) (X 4) (X 5) (X 6) (X 7) (X 8) (X 9) (X 10) (X 11) (X 12) (X 13) (X 14) (X 15) (X 16) (X 17) (X 18) (X 19)) (K.val φ (emb o ∘ X) n (q / 32) (q % 32)) |bq n q|
  --> e : f + 1 + n = N0 + 1;  c : #(im (emb o ∘ X) 0 n) = n  ⊢ (long)
  replace Z := ((Z q q0 n (by omega)).resolve_left (by omega)).resolve_left q1.not_ge
  --> Z : 0 < actz n q ∧ actz n q ≤ |bq n q|  ⊢ (long)
  have s1 {i} (l : i ∈ range n) : ap% (sel i) X = X i := by rw [s, if_pos]; rw [mem_range] at l; /-> l : i < n  ⊢ i < 20 -/ omega
  simp only [← up.eq_1 X n]; simp +contextual only [show ∀ d, act n q d = (S2 n q).f d from fun _ => rfl, s1, s1 (i := n - 1) (mem_range.2 (by omega)), Nat.add_one_ne_zero, if_false, Nat.add_sub_cancel]
  let F (i x d) : ℝ := let y := mv x (step 0 0 (part d 0)); if ∏ j ∈ range n, min 1 (∑ a ∈ range 3, dz y (X j) a) = 0 then 0 else (ap% (es f (n + 1) (nq n q i)) (up X n y)) (part d 1)
  have A (i x) (a : Nx n x) : Gd (F i x) (K.nxt φ (emb o ∘ X) n (nq n q i / 32) (nq n q i % 32) (emb o x)) (|bq (n + 1) (nq n q i)| * stepz 0 0) := by
    have v (k) (b : Fin 3) : cz (mv x k) b + 69 = cz x b + crd k b := by
      have this (b) : crd k b < 139 := Nat.mod_lt _ (by simp)
      have p := this 0; have q := this 1; have r := this 2; rw [cz, mv]; simp [Nx, Fin.forall_fin_succ, sum_range_succ] at a ⊢; clear * - p q r a e n0; /-> p : crd k 0 < 139;  q : crd k 1 < 139;  r : crd k 2 < 139;  a : (cz x 0 ≤ 2000 + 69 * n ∧ 2000 ≤ cz x 0 + 69 * n) ∧ (cz x 1 ≤ 2000 + 69 * n ∧ 2000 ≤ cz x 1 + 69 * n) ∧ cz x 2 ≤ 2000 + 69 * n ∧ 2000 ≤ cz x 2 + 69 * n  ⊢ (cz x 0 + crd k 0 - 69 + (cz x 1 + crd k 1 - 69) * 4096 + (cz x 2 + crd k 2 - 69) * 16777216) / 4096 ^ ↑b % 4096 + 69 = cz x ↑b + crd k ↑b -/ fin_cases b <;> simp <;> omega
    let V (y) := if y ∈ im (emb o ∘ X) 0 n then 0 else K.val φ (up (emb o ∘ X) n y) (n + 1) (nq n q i / 32) (nq n q i % 32)
    refine (S1.gd _ z (F := fun k d => if ∏ j ∈ range n, min 1 (∑ a ∈ range 3, dz (mv x k) (X j) a) = 0 then 0 else (ap% (es f (n + 1) (nq n q i)) (up X n (mv x k))) d)
      (y := fun k => stepw 0 0 k * V (emb o (mv x k))) fun k => .smul ?_ (S1.w0 k)).mono ?_ le_rfl
    --> k : ℕ  ⊢ (long)
    · have : ∏ j ∈ range n, min 1 (∑ a ∈ range 3, dz (mv x k) (X j) a) = 0 ↔ emb o (mv x k) ∈ im (emb o ∘ X) 0 n := by simp [prod_eq_zero_iff, im, ← D]
      simp only [this, V]; split_ifs with l; /-> l : emb o (mv x k) ∈ im (emb o ∘ X) 0 n  ⊢ Gd (fun d => 0) 0 |bq (n + 1) (nq n q i)| -/ exact .const le_rfl zero_le_one (by simp)
      --> l : emb o (mv x k) ∉ im (emb o ∘ X) 0 n  ⊢ (long)
      rw [show up (emb o ∘ X) n (emb o (mv x k)) = emb o ∘ up X n (mv x k) from funext fun _ => (apply_ite ..).symm]
      refine ih _ _ _ (by omega) (by unfold nq; split_ifs <;> omega) (by unfold nq; split_ifs <;> omega) ?_ fun j b => ?_
      --> ⊢ Set.InjOn (emb o ∘ up X n (mv x k)) (Set.Iio (n + 1))
      · simp [im, Set.InjOn, up] at l I ⊢; clear * - l I; /-> l : ∀ x_1 < n, ¬emb o (X x_1) = emb o (mv x k);  I : ∀ ⦃x₁ : ℕ⦄, x₁ < n → ∀ ⦃x₂ : ℕ⦄, x₂ < n → emb o (X x₁) = emb o (X x₂) → x₁ = x₂  ⊢ ∀ ⦃x₁ : ℕ⦄, x₁ ≤ n → ∀ ⦃x₂ : ℕ⦄, x₂ ≤ n → emb o (if n = x₁ then mv x k else X x₁) = emb o (if n = x₂ then mv x k else X x₂) → x₁ = x₂ -/ grind
      --> j : ℕ;  b : Fin 3
      --> ⊢ cz (up X n (mv x k) j) ↑b ≤ 2000 + 69 * (n + 1) ∧ 2000 ≤ cz (up X n (mv x k) j) ↑b + 69 * (n + 1)
      have := N j b; have := a b; have := v k b; unfold up crd at *; /-> v : ∀ (k : ℕ) (b : Fin 3), cz (mv x k) ↑b + 69 = cz x ↑b + k / 139 ^ ↑b % 139;  this✝¹ : cz (X j) ↑b ≤ 2000 + 69 * n ∧ 2000 ≤ cz (X j) ↑b + 69 * n;  this✝ : cz x ↑b ≤ 2000 + 69 * n ∧ 2000 ≤ cz x ↑b + 69 * n;  this : cz (mv x k) ↑b + 69 = cz x ↑b + k / 139 ^ ↑b % 139  ⊢ cz (if n = j then mv x k else X j) ↑b ≤ 2000 + 69 * (n + 1) ∧ 2000 ≤ cz (if n = j then mv x k else X j) ↑b + 69 * (n + 1) -/ split_ifs <;> omega
    --> ⊢ K.nxt φ (emb o ∘ X) n (nq n q i / 32) (nq n q i % 32) (emb o x) ≤ ∑ i, stepw 0 0 ↑i * V (emb o (mv x ↑i))
    have u (k) : emb o (mv x k) = emb o x + fun a : Fin 3 => (crd k a - (69 : ℕ) : ZMod L) := by
      ext b; have := congr_arg (Nat.cast (R := ZMod L)) (v k b); simp [emb] at this ⊢; /-> b : Fin 3;  this : ↑(cz (mv x k) ↑b) + 69 = ↑(cz x ↑b) + ↑(crd k ↑b)  ⊢ o b + ↑(cz (mv x k) ↑b) = o b + ↑(cz x ↑b) + (↑(crd k ↑b) - 69) -/ linear_combination this
    rw [← sum_fiberwise univ fun k : Fin _ => emb o (mv x k), nxt, ← Fintype.sum_ite_mem _ᶜ]; sumle y
    --> y : Site L;  x✝ : y ∈ univ
    --> ⊢ (if y ∈ (im (emb o ∘ X) 0 n)ᶜ then K.m y (emb o x) * K.val φ (up (emb o ∘ X) n y) (n + 1) (nq n q i / 32) (nq n q i % 32) else 0) ≤ ∑ i with emb o (mv x ↑i) = y, stepw 0 0 ↑i * V (emb o (mv x ↑i))
    rw [sum_congr rfl fun k m => by rw [(mem_filter.1 m).2], ← sum_mul]; simp only [u, ← eq_sub_iff_add_eq', sum_step h hL]; /-> ⊢ … ≤ ev pp (y - emb o x) * V y -/ simp [V, m]
  clear ih
  let r (i) : ℝ := if q % 32 = 0 ∧ (i < 32 ∨ i = 63) then (∑ j ∈ range n, pq (X (n - 1)) (X j)) / pP else 1
  have t (x) : ∑ j ∈ range n, pq x (X j) = ∑ j ∈ im (emb o ∘ X) 0 n, K.m (emb o x) j := by simp [sum_im I, M]
  have r0 (i) : 0 ≤ r i ∧ r i ≤ 1 := by
    simp only [r, t]; split_ifs; swap; /-> h✝ : ¬(q % 32 = 0 ∧ (i < 32 ∨ i = 63))  ⊢ 0 ≤ 1 ∧ 1 ≤ 1 -/ simp
    --> h✝ : q % 32 = 0 ∧ (i < 32 ∨ i = 63)
    --> ⊢ 0 ≤ (∑ j ∈ im (emb o ∘ X) 0 n, K.m (emb o (X (n - 1))) j) / pP ∧ (∑ j ∈ im (emb o ∘ X) 0 n, K.m (emb o (X (n - 1))) j) / pP ≤ 1
    exact ⟨div_nonneg (sum_nonneg fun _ _ => K.m0 ..) P0.le, (div_le_one P0).2 ((sum_le_univ_sum_of_nonneg (K.m0 _)).trans (m.1 ▸ K.hP _))⟩
  refine ((S2 n q).gd 1 Z.1 (F := fun i d => r i * if i = 63 then Gf n (∑ j ∈ range n, ∑ k ∈ range n, pq (X j) (X k)) else F i (ap% (sel (i % 32)) X) d)
    (y := fun i => r i * if i = 63 then c3 q * K.YY φ (im (emb o ∘ X) 0 n) ∅ else c4 n q i * K.nxt φ (emb o ∘ X) n (nq n q i / 32) (nq n q i % 32) (emb o (ap% (sel (i % 32)) X)))
    fun i => .mul (.mono ?_ le_rfl ((le_abs_self _).trans (mul_one _).ge)) (r0 i)).mono ?_ ((one_mul _).trans_le Z.2)
  --> i : ℕ  ⊢ (long)
  · split_ifs; swap; /-> h✝ : ¬i = 63  ⊢ (long) -/ exact (A _ _ (by rw [s]; apply N)).smul (c := c4 n q i) (by clear * - P0; unfold c4 c3 c2 c1 dl; /-> ⊢ 0 ≤ if i < 32 then (if q % 32 = 0 then pP else 1) * if q % 32 ≤ i ∧ i < n then 1 else 0 else if q % 32 = 0 then if i - 32 = n - 1 then 1 else 0 else (if q / 32 ≤ i - 32 ∧ i - 32 < q % 32 then 1 else 0) / (↑(n - q % 32) + 1) -/ positivity)
    --> h✝ : i = 63
    --> ⊢ Gd (fun d => Gf n (∑ j ∈ range n, ∑ k ∈ range n, pq (X j) (X k))) (c3 q * K.YY φ (im (emb o ∘ X) 0 n) ∅) (c3 q * gm n)
    rw [show ∑ j ∈ range n, ∑ k ∈ range n, pq (X j) (X k) = K.mm (im (emb o ∘ X) 0 n) (im (emb o ∘ X) 0 n) by simp [mm, sum_im I, M]]
    --> ⊢ Gd (fun d => Gf n (K.mm (im (emb o ∘ X) 0 n) (im (emb o ∘ X) 0 n))) … (c3 q * gm n)
    exact .smul (.const (Gf0 _ (K.mm0 ..)) (min_le_left ..) ((le_of_abs_le (hφ _)).trans_eq (by rw [c]))) (ite_nonneg P0.le zero_le_one)
  --> ⊢ K.val φ (emb o ∘ X) n (q / 32) (q % 32) ≤ ∑ i, r ↑i * if ↑i = 63 then c3 q * K.YY φ (im (emb o ∘ X) 0 n) ∅ else c4 n q ↑i * K.nxt φ (emb o ∘ X) n (nq n q ↑i / 32) (nq n q ↑i % 32) (emb o (sel (↑i % 32) (X 0) (X 1) (X 2) (X 3) (X 4) (X 5) (X 6) (X 7) (X 8) (X 9) (X 10) (X 11) (X 12) (X 13) (X 14) (X 15) (X 16) (X 17) (X 18) (X 19)))
  have w (a b) (l : b ≤ n) (k) (p : 20 ≤ k) (g : Site L → ℝ) : ∑ j ∈ range k, (if a ≤ j ∧ j < b then 1 else 0) * g (emb o (ap% (sel (j % 32)) X)) = ∑ j ∈ Ico a b, g (emb o (X j)) := by
    simp only [boole_mul, ← sum_filter]; refine sum_congr (by ext; simp; omega) fun j m => ?_
    --> j : ℕ;  m : j ∈ Ico a b  ⊢ … = g (emb o (X j))
    rw [mem_Ico] at m; /-> m : a ≤ j ∧ j < b -/ rw [Nat.mod_eq_of_lt (by omega), s1 (mem_range.2 (by omega))]
  have a {i} (l : i ∈ range 32) : i < 32 ∧ i ≠ 63 := by rw [mem_range] at l; /-> l : i < 32 -/ omega
  have b {i} (l : i ∈ range 31) : ¬ 32 + i < 32 ∧ 32 + i ≠ 63 := by rw [mem_range] at l; /-> l : i < 31 -/ omega
  have d : (32 * (q % 32) + n) / 32 = q % 32 ∧ (32 * (q % 32) + n) % 32 = n := by omega
  have g (j) : dl j (n - 1) = if n - 1 ≤ j ∧ j < n then 1 else 0 := if_congr (by omega) rfl rfl
  have k (f : ℕ → ℝ) : ∑ i : Fin (2 ^ 6), f i = ∑ i ∈ range 32, f i + ∑ i ∈ range 31, f (32 + i) + f 63 := by rw [← sum_range_add, ← sum_range_succ, ← sum_range]; /-> ⊢ ∑ i ∈ range (2 ^ 6), f i = ∑ x ∈ range (32 + 31 + 1), f x -/ rfl
  rw [k fun i => r i * if i = 63 then c3 q * K.YY φ (im (emb o ∘ X) 0 n) ∅ else c4 n q i * K.nxt φ (emb o ∘ X) n (nq n q i / 32) (nq n q i % 32) (emb o (ap% (sel (i % 32)) X)), K.val_eq φ I q1]
  rcases Classical.propComplete (q % 32 = 0) with z | z <;> simp +contextual only [r, a, b, c4, c1, c2, c3, nq, d, g, z, true_and, false_and, if_true, if_false, true_or, or_true, or_self, ite_self, Nat.add_sub_cancel_left, Nat.add_mod_left] <;>
    simp only [mul_assoc, div_mul_eq_mul_div, ← sum_div, ← mul_sum] <;> rw [w, w] <;> try omega
  --> z : (q % 32 = 0) = True  ⊢ (long)
  · rw [Nat.Ico_pred_singleton q1.pos, t]; simp; field_simp; linarith
  --> z : (q % 32 = 0) = False  ⊢ (long)
  · simp; linarith
lemma gh0 : 0 < gh := div_pos h.ps.2.2.1 (Nat.cast_pos.2 h.ks.2.1)
lemma gas1 {n k y : ℕ} (n2 : 2 ≤ n) (a : k < NC + 1) (b : y < NC + 1) (c : n < NB → n * (k * gh) ≤ tb n) :
    lf y ^ n ≤ n * (gt n k + ∑ j ∈ range (NJ + 1), ks 1 j * lz j k ^ n) + par 5 * ((y - (k + 1) : ℕ) * gh) * lz 0 y ^ n := by
  obtain ⟨_, -, _, -, K⟩ := h.ks; have := gh0 h
  --> left✝¹ : 0 ≤ par 5;  left✝ : 2 ≤ NB;  K : ∀ j < NJ + 1, 0 < ks 0 j ∧ 0 < 1 - ks 0 j * pP ∧ 0 ≤ ks 1 j
  --> this : 0 < gh
  obtain ⟨m, r, rfl, e⟩ : ∃ m r, n = m + r ∧ m = min n NB := ⟨_, n - NB, by omega, rfl⟩
  --> ⊢ lf y ^ (m + r) ≤ ↑(m + r) * (gt (m + r) k + ∑ j ∈ range (NJ + 1), ks 1 j * lz j k ^ (m + r)) + par 5 * (↑(y - (k + 1)) * gh) * lz 0 y ^ (m + r)
  have g := ((h.gas k a m (by omega)).resolve_left (by omega)).resolve_left (fun p => by obtain rfl : r = 0 := (by omega); exact p.2.not_ge (c p.1)) y b
  --> g : pf m y ≤ ↑m * (gt m k + ∑ j ∈ range (NJ + 1), ks 1 j * cap m j k y) + par 5 * (↑(y - (k + 1)) * gh) * cap m 0 y y
  have f0 : 0 < lf y := Real.exp_pos _
  have z0 {j} (l) (k) : 0 < lz j k := mul_pos (Real.exp_pos _) (K j l).1
  have s {j} (l : j < NJ + 1) (k) : cap m j k y * lf y ^ r ≤ lz j k ^ (m + r) := by
    have := z0 l k
    --> this : 0 < lz j k
    rw [cap, pz, pow_add]; split_ifs with q; swap; rw [zero_mul]; /-> q : ¬(m < NB ∨ lf y ≤ lz j k)  ⊢ 0 ≤ lz j k ^ m * lz j k ^ r -/ positivity
    --> q : m < NB ∨ lf y ≤ lz j k  ⊢ lz j k ^ m * lf y ^ r ≤ lz j k ^ m * lz j k ^ r
    rcases q with q | q; simp [show r = 0 by omega]; /-> q : lf y ≤ lz j k -/ grw [q]
  rw [pf] at g; grw [pow_add (lf y), g, add_mul, mul_assoc, add_mul, sum_mul, mul_assoc _ (cap ..), s NJ.succ_pos]
  --> g : lf y ^ m ≤ …
  --> ⊢ ↑m * (gt m k * lf y ^ r + ∑ i ∈ range (NJ + 1), ks 1 i * cap m i k y * lf y ^ r) + … ≤ ↑(m + r) * (gt (m + r) k + ∑ j ∈ range (NJ + 1), ks 1 j * lz j k ^ (m + r)) + par 5 * (↑(y - (k + 1)) * gh) * lz 0 y ^ (m + r)
  have t : gt m k * lf y ^ r = gt (m + r) k := by
    have := h.tz.2.1; by_cases z : r = 0; simp [z]; rw [gt, gt, gm, gm, if_neg (by omega), if_neg (by omega)]; /-> this : N0 < NB;  z : ¬r = 0  ⊢ 0 * Gf m (↑m * (↑k * gh)) * lf y ^ r = 0 * Gf (m + r) (↑(m + r) * (↑k * gh)) -/ simp
  refine add_le_add_left (mul_le_mul_of_nonneg (by simp) (add_le_add t.le <| sum_le_sum fun j l => ?_) (by simp) (add_nonneg (mul_nonneg (gm0 _) (Gf0 _ (by positivity))) <| sum_nonneg fun j l => ?_)) _ <;> rw [mem_range] at l <;> have := (K j l).2.2
  --> j : ℕ;  l : j < NJ + 1;  this : 0 ≤ ks 1 j
  --> ⊢ ks 1 j * cap m j k y * lf y ^ r ≤ ks 1 j * lz j k ^ (m + r)
  · grw [mul_assoc, s l]
  --> j : ℕ;  l : j < NJ + 1;  this : 0 ≤ ks 1 j  ⊢ 0 ≤ ks 1 j * lz j k ^ (m + r)
  · have := z0 l k; /-> this : 0 < lz j k -/ positivity
lemma tb_le (C : Finset (Site L)) (n2 : 2 ≤ #C) (l : #C < NB) : (KK h hL).mm C C ≤ tb #C := by
  have := h.ks.2.2.2.1; have := h.lw _ l; have := Nat.pow_le_pow_left n2 2
  --> this✝¹ : NB ≤ 300;  this✝ : lw #C ^ 3 ≤ 27 * #C ^ 2 - 1;  this : 2 ^ 2 ≤ #C ^ 2
  let f : Tb := fun a b c => max 0 (min (pp a b c) 0.187 - |lv #C|)
  have s := sum_le3 hL (f := f) (fun _ _ _ => le_max_left ..) (fun _ _ _ l => by simp [f, bxp _ _ _ l]) C
  --> s : ∀ (x : Site L), ∑ y ∈ C, ev f (y - x) ≤ S3 70 f
  change _ ≤ _ + _ * (_ + S3 70 f)
  --> ⊢ (KK h hL).mm C C ≤ 0.813 * (2 * (3 * ↑(#C) - ↑(lw #C) - 1)) + ↑(#C) * (|lv #C| * (↑(#C) - 1) + S3 70 f)
  grw [← loomis C (k := lw #C) (by omega) (by omega), ← nsmul_eq_mul, ← sum_const, mul_sum, ← sum_add_distrib]; refine sum_le_sum fun x m => ?_
  --> x : Site L;  m : x ∈ C
  --> ⊢ ∑ y ∈ C, (KK h hL).m x y ≤ 0.813 * ∑ y ∈ C, adj L x y + (|lv #C| * (↑(#C) - 1) + S3 70 f)
  grw [← s x, show (#C - 1 : ℝ) = ∑ y ∈ C, (1 - if x = y then 1 else 0) by simp [m]]; simp only [mul_sum, ← sum_add_distrib]; sumle y
  --> y : Site L;  x✝ : y ∈ C
  --> ⊢ (KK h hL).m x y ≤ 0.813 * adj L x y + (|lv #C| * (1 - if x = y then 1 else 0) + ev f (y - x))
  have : 0 ≤ adj L x y := by rw [adj, of_apply]; /-> ⊢ 0 ≤ ∑ i, ((if x = y + Pi.single i 1 then 1 else 0) + if y = x + Pi.single i 1 then 1 else 0) -/ positivity
  have a := adj_ge (x := x) (y := y); have b := (pp1 h (ab ((y - x) 0)) (ab ((y - x) 1)) (ab ((y - x) 2))).1
  --> a : ab ((y - x) 0) + ab ((y - x) 1) + ab ((y - x) 2) = 1 → 1 ≤ adj L x y
  --> b : pp (ab ((y - x) 0)) (ab ((y - x) 1)) (ab ((y - x) 2)) ≤ if ab ((y - x) 0) + ab ((y - x) 1) + ab ((y - x) 2) = 1 then 1 else 0.187
  split_ifs with e; subst e; rw [Kn.md]; simp only [ev, f, sub_self]; /-> this : 0 ≤ adj L x x;  a : ab ((x - x) 0) + ab ((x - x) 1) + ab ((x - x) 2) = 1 → 1 ≤ adj L x x;  b : pp (ab ((x - x) 0)) (ab ((x - x) 1)) (ab ((x - x) 2)) ≤ if ab ((x - x) 0) + ab ((x - x) 1) + ab ((x - x) 2) = 1 then 1 else 0.187  ⊢ 0 ≤ 0.813 * adj L x x + (|lv #C| * 0 + max 0 (min (pp (ab (0 0)) (ab (0 1)) (ab (0 2))) 0.187 - |lv #C|)) -/ positivity
  --> e : ¬x = y  ⊢ (KK h hL).m x y ≤ 0.813 * adj L x y + (|lv #C| * (1 - 0) + ev f (y - x))
  simp only [KK, ev, f]; grw [← le_max_right, min_def]
  --> ⊢ pp (ab ((y - x) 0)) (ab ((y - x) 1)) (ab ((y - x) 2)) ≤ 0.813 * adj L x y + (|lv #C| * (1 - 0) + ((if pp (ab ((y - x) 0)) (ab ((y - x) 1)) (ab ((y - x) 2)) ≤ 0.187 then pp (ab ((y - x) 0)) (ab ((y - x) 1)) (ab ((y - x) 2)) else 0.187) - |lv #C|))
  split_ifs at b ⊢ with c <;> first | linarith | linarith [a ‹_›]
lemma cellx {n : ℕ} {t : ℝ} (n0 : 0 < n) (a : 0 ≤ t) (b : t ≤ n * pP) : ∃ k < NC + 1, n * (k * gh) ≤ t ∧ t ≤ n * ((k + 1) * gh) := by
  have := gh0 h; have := h.ks.2.1
  --> this✝ : 0 < gh;  this : 0 < NC
  have c := Nat.floor_le (a := t / (n * gh)) (by positivity); have d := Nat.lt_floor_add_one (t / (n * gh))
  --> c : ↑⌊t / (↑n * gh)⌋₊ ≤ t / (↑n * gh);  d : t / (↑n * gh) < ↑⌊t / (↑n * gh)⌋₊ + 1
  rw [le_div_iff₀ (by positivity)] at c; rw [div_lt_iff₀ (by positivity)] at d
  --> c : ↑⌊t / (↑n * gh)⌋₊ * (↑n * gh) ≤ t;  d : t < (↑⌊t / (↑n * gh)⌋₊ + 1) * (↑n * gh)
  refine ⟨⌊t / (n * gh)⌋₊, Nat.lt_succ_of_le (Nat.floor_le_of_le ((div_le_iff₀ (by positivity)).2 (b.trans_eq ?_))), by linarith, by linarith⟩
  --> ⊢ ↑n * pP = ↑NC * (↑n * gh)
  rw [gh]; /-> ⊢ ↑n * pP = ↑NC * (↑n * (pP / ↑NC)) -/ field_simp
def PG := |bq 1 0| * par 6 + ∑ j ∈ range (NJ + 1), ks 1 j * LL (ks 0 j) + (ps2 + pP ^ 2 * th) * (par 5 * LL (ks 0 0)) ^ 2 / 2
theorem gas2 (l9 : 9000 ≤ L) {F : ℝ → ℝ} (f : ∀ y < NC + 1, ∀ t, F t ≤ line 0 y + line 1 y * t) :
    ∑ S, (∏ x ∈ S, ∑ y ∈ S, (KK h hL).m x y) * Real.exp (∑ x ∈ S, F (∑ y ∈ S, (KK h hL).m x y)) ≤ Real.exp (Fintype.card (Site L) * PG) := by
  obtain ⟨c0, -, -, -, q⟩ := h.ks
  --> c0 : 0 ≤ par 5;  q : ∀ j < NJ + 1, 0 < ks 0 j ∧ 0 < 1 - ks 0 j * pP ∧ 0 ≤ ks 1 j
  refine (KK h hL).gas (θ := th) (fun C => mul_nonneg (gm0 #C) (Gf0 #C ((KK h hL).mm0 C C))) (fun φ p x => ?_) c0 q le_rfl fun C S n2 l => ?_
  --> φ : Finset (Site L) → ℝ
  --> p : ∀ (C : Finset (Site L)), |(KK h hL).YY φ C ∅| ≤ gm #C * Gf (#C) ((KK h hL).mm C C);  x : Site L
  --> ⊢ (KK h hL).RR φ {x} x ≤ |bq 1 0| * par 6
  · obtain ⟨a, m, -, b, c⟩ := es_ok h hL l9 p (x - emb 0 33562626000) N0 1 0 (fun _ => 33562626000) rfl (by simp) (by simp) (by simp [Set.InjOn]) fun _ a => by fin_cases a <;> norm_num [cz]
    --> a : ∀ (d : Chance.Draw), es N0 1 0 33562626000 33562626000 33562626000 33562626000 33562626000 33562626000 33562626000 33562626000 33562626000 33562626000 33562626000 33562626000 33562626000 33562626000 33562626000 33562626000 33562626000 33562626000 33562626000 33562626000 d ≤ 1
    --> m : ℝ
    --> b : Mean (es N0 1 0 33562626000 33562626000 33562626000 33562626000 33562626000 33562626000 33562626000 33562626000 33562626000 33562626000 33562626000 33562626000 33562626000 33562626000 33562626000 33562626000 33562626000 33562626000 33562626000 33562626000) m
    --> c : (KK h hL).val φ (emb (x - emb 0 33562626000) ∘ fun x => 33562626000) 1 (0 / 32) (0 % 32) ≤ |bq 1 0| * m
    have := (b.aff (1 + 0.04 * par 6) (-0.04)).bet (n := npar 9) (fun d => by linarith [a d, h.tz.2.2.2.1]) h.mc fun d p => p.1.2.trans_eq (prod_congr rfl fun _ _ => by ring)
    --> this : 1 ≤ 1 + 4e-2 * par 6 + -4e-2 * m
    grw [show m ≤ par 6 by linarith] at c; /-> c : (KK h hL).val φ (emb (x - emb 0 33562626000) ∘ fun x => 33562626000) 1 (0 / 32) (0 % 32) ≤ |bq 1 0| * par 6 -/ simpa [Kn.val, Kn.im, emb] using c
  --> C S : Finset (Site L);  n2 : 2 ≤ #C;  l : C ⊆ S
  --> ⊢ Real.exp (∑ x ∈ C, F (∑ y ∈ S, (KK h hL).m x y)) * Real.exp (th * ↑(#C)) ≤ ↑(#C) * (gm #C * Gf (#C) ((KK h hL).mm C C) + ∑ j ∈ range (NJ + 1), ks 1 j * (KK h hL).zz (ks 0 j) C 0) + par 5 / ↑(#C) * ((KK h hL).mm C S - (KK h hL).mm C C) * (KK h hL).zz (ks 0 0) C (((KK h hL).mm C S - (KK h hL).mm C C) / 2)
  have t := tb_le h hL C n2; have P : (KK h hL).P = pP := rfl; have n0 : 0 < #C := by omega
  --> t : #C < NB → (KK h hL).mm C C ≤ tb #C
  generalize KK h hL = K at *
  --> K : Kn (Site L);  t : #C < NB → K.mm C C ≤ tb #C;  P : K.P = pP
  --> ⊢ Real.exp (∑ x ∈ C, F (∑ y ∈ S, K.m x y)) * Real.exp (th * ↑(#C)) ≤ ↑(#C) * (gm #C * Gf (#C) (K.mm C C) + ∑ j ∈ range (NJ + 1), ks 1 j * K.zz (ks 0 j) C 0) + par 5 / ↑(#C) * (K.mm C S - K.mm C C) * K.zz (ks 0 0) C ((K.mm C S - K.mm C C) / 2)
  obtain ⟨k, k0, k1, k2⟩ := cellx h n0 (K.mm0 C C) (P ▸ K.mmP ..)
  --> k : ℕ;  k0 : k < NC + 1;  k1 : ↑(#C) * (↑k * gh) ≤ K.mm C C;  k2 : K.mm C C ≤ ↑(#C) * ((↑k + 1) * gh)
  obtain ⟨y, y0, y1, y2⟩ := cellx h n0 (K.mm0 C S) (P ▸ K.mmP ..)
  --> y : ℕ;  y0 : y < NC + 1;  y1 : ↑(#C) * (↑y * gh) ≤ K.mm C S;  y2 : K.mm C S ≤ ↑(#C) * ((↑y + 1) * gh)
  have z {j k : ℕ} {x} (l : j < NJ + 1) (a : #C * (k * gh) ≤ K.mm C C + 2 * x) : lz j k ^ #C ≤ K.zz (ks 0 j) C x := by
    have := (q j l).1; rw [lz, mul_pow, ← Real.exp_nat_mul, Kn.zz, P]; gcongr Real.exp ?_ * _; /-> this : 0 < ks 0 j  ⊢ ↑(#C) * -(ks 0 j * (pP - ↑k * gh / 2)) ≤ -(ks 0 j * (↑(#C) * pP - K.mm C C / 2 - x)) -/ linear_combination ks 0 j * a / 2
  refine le_trans ?_ ((gas1 h n2 k0 y0 (k1.trans <| t ·)).trans (add_le_add ?_ ?_))
  --> ⊢ Real.exp (∑ x ∈ C, F (∑ y ∈ S, K.m x y)) * Real.exp (th * ↑(#C)) ≤ lf y ^ #C
  · have := (h.lin y y0).1
    --> this : 0 ≤ line 1 y
    grw [lf, ← Real.exp_add, ← Real.exp_nat_mul, Real.exp_le_exp, f y y0, sum_add_distrib, ← mul_sum, ← Kn.mm, y2]; simp; /-> ⊢ ↑(#C) * line 0 y + line 1 y * (↑(#C) * ((↑y + 1) * gh)) + th * ↑(#C) ≤ ↑(#C) * (line 0 y + line 1 y * ((↑y + 1) * gh) + th) -/ linarith
  --> ⊢ ↑(#C) * (gt (#C) k + ∑ j ∈ range (NJ + 1), ks 1 j * lz j k ^ #C) ≤ …
  · gcongr _ * (?_ + ∑ _ ∈ _, ?_) with j m
    --> ⊢ gt (#C) k ≤ gm #C * Gf (#C) (K.mm C C)
    · have := gm0 #C; have := gh0 h; unfold gt Gf; /-> this✝ : 0 ≤ gm #C;  this : 0 < gh  ⊢ (long) -/ gcongr
    --> j : ℕ;  m : j ∈ range (NJ + 1)  ⊢ ks 1 j * lz j k ^ #C ≤ ks 1 j * K.zz (ks 0 j) C 0
    rw [mem_range] at m; /-> m : j < NJ + 1 -/ exact mul_le_mul_of_nonneg_left (z m (by linarith)) (q j m).2.2
  --> ⊢ par 5 * (↑(y - (k + 1)) * gh) * lz 0 y ^ #C ≤ …
  have p := sub_nonneg.2 (K.mm_mono C l); have := (q 0 NJ.succ_pos).1
  --> p : 0 ≤ K.mm C S - K.mm C C;  this : 0 < ks 0 0
  refine mul_le_mul ?_ (z NJ.succ_pos (by linarith)) (by unfold lz; positivity) (by positivity)
  --> ⊢ par 5 * (↑(y - (k + 1)) * gh) ≤ par 5 / ↑(#C) * (K.mm C S - K.mm C C)
  rw [div_mul_eq_mul_div, mul_div_assoc]; gcongr _ * ?_; rw [le_div_iff₀ (by positivity)]
  --> ⊢ ↑(y - (k + 1)) * gh * ↑(#C) ≤ K.mm C S - K.mm C C
  rcases le_total y (k + 1) with c | c; /-> c : y ≤ k + 1 -/ simpa [c] using p
  --> c : k + 1 ≤ y
  push_cast [c]; /-> ⊢ (↑y - (↑k + 1)) * gh * ↑(#C) ≤ K.mm C S - K.mm C C -/ linarith
end Hub

end
end

section -- U.Main
set_option maxHeartbeats 400000
set_option autoImplicit false
noncomputable section
namespace Hub
open Matrix Finset
open scoped Matrix.Norms.L2Operator Kronecker ComplexConjugate
open Numerics hiding nc ds mu d0 zz hs fl eg rk
open Problem (Site)
variable (h : Facts) {L : ℕ} [NeZero L] (hL : 9000 ≤ L)
include hL in
theorem up_Zd : Zd (L := L) h 0 ≤ Real.exp (Fintype.card (Site L) * PG) := by
  have l9 := hL; replace hL : 300 ≤ L := by omega
  --> l9 : 9000 ≤ L
  choose Y y using fun t => Finite.exists_min fun y : Fin (NC + 1) => line 0 y + line 1 y * t
  --> Y : ℝ → Fin (NC + 1)
  --> y : ∀ (t : ℝ) (x : Fin (NC + 1)), line 0 ↑(Y t) + line 1 ↑(Y t) * t ≤ line 0 ↑x + line 1 ↑x * t
  grw [← gas2 h hL l9 fun i l t => y t ⟨i, l⟩]; simp only [Real.exp_sum, ← prod_mul_distrib]; clear y
  --> ⊢ Zd h 0 ≤ ∑ x, ∏ x_1 ∈ x, (∑ y ∈ x, (KK h hL).m x_1 y) * Real.exp (line 0 ↑(Y (∑ y ∈ x, (KK h hL).m x_1 y)) + line 1 ↑(Y (∑ y ∈ x, (KK h hL).m x_1 y)) * ∑ y ∈ x, (KK h hL).m x_1 y)
  refine le_of_eq_of_le (congr_arg (PR h).E (funext fun s => congr_arg (fun M => (1 - AL s * M).det) ?_))
    (sum_sets (PR h) (mx <| A ·) (W := fun (x y : Site L) l => ev (W l) (y - x)) (fun _ => by ext; simp [ev_zero, W]) (fun x y => by simp only [ev_sub _ x]) fun S x ε e => ?_)
  --> s : Site L → Om
  --> ⊢ WW 0 = of fun i j => if i.2.2 = j.2.2 then nc (fun l => ev (W l) (j.2.1 - i.2.1)) i.1 j.1 else 0
  · ext ⟨i, x⟩ ⟨j, y⟩; /-> i : Tm;  x : Site L × Fin 2;  j : Tm;  y : Site L × Fin 2  ⊢ WW 0 (i, x) (j, y) = of (fun i j => …) (i, x) (j, y) -/ simp [WW_app, rot]
  --> S : Finset (Site L);  x : Site L;  ε : ℝ;  e : ε > 0  ⊢ (long)
  have t0 := sum_nonneg (s := S) fun y _ => (KK h hL).m0 x y
  --> t0 : 0 ≤ ∑ i ∈ S, (KK h hL).m x i  ⊢ (long)
  have t1 := (sum_le_univ_sum_of_nonneg (s := S) ((KK h hL).m0 x)).trans (Kn.hP ..)
  --> t1 : ∑ x_1 ∈ S, (KK h hL).m x x_1 ≤ (KK h hL).P  ⊢ (long)
  let u (w : Tm) := ∑ y ∈ S, ev (Wa w · · · ^ Numerics.eg w) (y - x)
  have u0 (w : Tm) : u w ≤ el w * ∑ y ∈ S, (KK h hL).m x y := by
    rw [mul_sum]; sumle y; simp only [KK, ev]; generalize ab ((y - x) 0) = a, ab ((y - x) 1) = b, ab ((y - x) 2) = c
    --> y : Site L;  x✝ : y ∈ S;  a b c : ℕ  ⊢ Wa (↑w) a b c ^ Numerics.eg ↑w ≤ el ↑w * pp a b c
    by_cases l : 70 ≤ a + b + c; /-> l : 70 ≤ a + b + c -/ simp [bxp _ _ _ l, Wa0 l]
    --> l : ¬70 ≤ a + b + c
    exact h.wts.2.2.2.2.2 w w.2 a (by omega) b (by omega) c (by omega)
  have u1 (i) (w : Tm) : u w ≤ sl 0 i w * ∑ y ∈ S, (KK h hL).m x y + sl 1 i w * u 0 + cg i w := by
    have : _ ≤ cg i w := sum_le3 hL (f := fun a b c => if 70 ≤ a + b + c then 0 else max 0 (Wa w a b c ^ Numerics.eg w - (sl 0 i w * pp a b c + sl 1 i w * Wa 0 a b c ^ 2)))
      (fun _ _ _ => ite_nonneg le_rfl (le_max_left ..)) (fun _ _ _ l => if_pos l) S x
    --> this : ∑ y ∈ S, ev (fun a b c => if 70 ≤ a + b + c then 0 else max 0 (Wa (↑w) a b c ^ Numerics.eg ↑w - (sl 0 i ↑w * pp a b c + sl 1 i ↑w * Wa 0 a b c ^ 2))) (y - x) ≤ cg i ↑w
    grw [← this]; simp only [u, mul_sum, ← sum_add_distrib]; sumle y; simp only [KK, ev]
    --> y : Site L;  x✝ : y ∈ S  ⊢ (long)
    split_ifs with l; simp [bxp _ _ _ l, Wa0 l, -Pi.sub_apply]; /-> l : ¬70 ≤ ab ((y - x) 0) + ab ((y - x) 1) + ab ((y - x) 2)  ⊢ (long) -/ exact sub_le_iff_le_add'.1 (le_max_right ..)
  have u2 : 0 ≤ u 0 := sum_nonneg fun _ _ => sq_nonneg _
  have u3 : u 0 ≤ ∑ y ∈ S, (KK h hL).m x y := sum_le_sum fun _ _ => (pp1 h ..).2 0 one_pos
  rw [show (KK h hL).P = pP from rfl] at t1; simp only [ev, Wa_eq]; change ∃ d : Tm → ℝ, _ ∧ _ ∧ (∀ w, u w ≤ _) ∧ _; clear_value u
  --> t1 : ∑ x_1 ∈ S, (KK h hL).m x x_1 ≤ pP  ⊢ (long)
  generalize ∑ y ∈ S, (KK h hL).m x y = t at *; generalize Y t = y
  --> t : ℝ;  t0 : 0 ≤ t;  t1 : t ≤ pP;  u0 : ∀ (w : Tm), u w ≤ el ↑w * t
  --> u1 : ∀ (i : ℕ) (w : Tm), u w ≤ sl 0 i ↑w * t + sl 1 i ↑w * u 0 + cg i ↑w;  u3 : u 0 ≤ t
  --> y : Fin (NC + 1)
  --> ⊢ ∃ d, 0 < d 0 ∧ d 15 = d 0 ∧ (∀ (w : Tm), u w ≤ d w ^ eg ↑w) ∧ ∃ ϖ, ((∀ (S : Finset (Al Tm)), 0 ≤ ϖ S) ∧ Ads lo2 fun S a => (cls S).2.1 = 0 → 1 ≤ a * ϖ S) ∧ ∀ (L : (Fin 2 → Matrix Tm Tm ℂ) → Finset (Al Tm) → ℂ), Ker L → √(NP (L ∘ fun x => ⇑(fr FF1) ∘ Ao (fun x => mx (A ↑x)) x) (nuu (PR h)) ϖ d) ≤ t * Real.exp (line 0 ↑y + line 1 ↑y * t) + ε
  obtain rfl | l := t0.eq_or_lt; swap
  --> l : 0 < t
  · exact (local_le h l t1 y.2 u0 (fun _ => u1) u2 u3).imp fun _ ⟨p, q, r, i, l, k⟩ => ⟨p, q, r, _, vp_ok h l, fun L K => (k L K).trans (le_add_of_nonneg_right e.le)⟩
  --> t0 : 0 ≤ 0;  t1 : 0 ≤ pP;  u0 : ∀ (w : Tm), u w ≤ el ↑w * 0
  --> u1 : ∀ (i : ℕ) (w : Tm), u w ≤ sl 0 i ↑w * 0 + sl 1 i ↑w * u 0 + cg i ↑w;  u3 : u 0 ≤ 0
  --> ⊢ ∃ d, 0 < d 0 ∧ d 15 = d 0 ∧ (∀ (w : Tm), u w ≤ d w ^ eg ↑w) ∧ ∃ ϖ, … ∧ ∀ (L : …), Ker L → … ≤ 0 * Real.exp (line 0 ↑y + line 1 ↑y * 0) + ε
  obtain ⟨s, a, b, c⟩ := ((eventually_le_nhds h.ps.2.2.1).and ((eventually_le_nhds (fp 0 0).exp_pos).and (((by fun_prop : Continuous fun u => u * Real.exp (line 0 y + line 1 y * u)).tendsto' 0 0 (by simp)).eventually_lt_const e))).exists_gt
  --> s : ℝ;  a : 0 < s;  b : s ≤ pP
  --> c : s ≤ Real.exp (fp 0 0) ∧ s * Real.exp (line 0 ↑y + line 1 ↑y * s) < ε
  exact (local_le h a b y.2 (fun w => (u0 w).trans (mul_le_mul_of_nonneg_left a.le (Real.exp_nonneg _))) (absurd c.1 ·.not_ge) u2 (u3.trans a.le)).imp
    fun _ ⟨p, q, r, i, l, k⟩ => ⟨p, q, r, _, vp_ok h l, fun L K => (k L K).trans (by linarith)⟩
include h in
theorem upper {b : ℝ} (b0 : 0 ≤ b) (l : p0 + 2 * te + 1.28e-6 + PG ≤ b) : Upper b := by
  suffices _ by
    --> this : ?m.34
    rw [Upper, value, Filter.limsup_eq]; /-> ⊢ sInf {a | ∀ᶠ (n : ℕ) in Filter.atTop, Real.log (Problem.partition (n + 1)) / (↑n + 1) ^ 3 ≤ a} ≤ b -/ exact (em _).elim (csInf_le · this) (Real.sInf_of_not_bddBelow · |>.trans_le b0)
  --> ⊢ b ∈ {a | ∀ᶠ (n : ℕ) in Filter.atTop, Real.log (Problem.partition (n + 1)) / (↑n + 1) ^ 3 ≤ a}
  refine Filter.eventually_atTop.2 ⟨8999, fun n c => div_le_of_le_mul₀ (by positivity) b0 ?_⟩
  --> n : ℕ;  c : 8999 ≤ n  ⊢ Real.log (Problem.partition (n + 1)) ≤ b * (↑n + 1) ^ 3
  have k := (Zq_le 0 adj_symm).trans (common h (L := n + 1) (by omega) 0).1
  --> k : Zq (adj (n + 1)) ≤ Real.exp (↑(Fintype.card (Site (n + 1))) * (p0 + 2 * te + 128e-8)) * Zd h 0
  grw [up_Zd h (by omega), ← Real.exp_add, ← mul_add, l] at k
  --> k : Zq (adj (n + 1)) ≤ Real.exp (↑(Fintype.card (Site (n + 1))) * b)
  have z : 0 ≤ Zq (adj (n + 1)) := by
    have s : (dG (adj (n + 1) ⊗ₖ 1) + diagonal vv).IsSymm := .add (dG_symm adj_symm) (isSymm_diagonal _)
    rw [Zq]; generalize dG (adj (n + 1) ⊗ₖ 1) + diagonal vv = H at s ⊢
    --> H : Op (Site (n + 1) × Fin 2) ℝ;  s : IsSymm H  ⊢ 0 ≤ trace (NormedSpace.exp H)
    rw [show H = (2⁻¹ : ℝ) • H + (2⁻¹ : ℝ) • H by module, Matrix.exp_add_of_commute _ _ rfl]
    --> ⊢ 0 ≤ (NormedSpace.exp (2⁻¹ • H) * NormedSpace.exp (2⁻¹ • H)).trace
    exact sum_nonneg fun i _ => sum_nonneg fun j _ => by beta_reduce; rw [(s.smul _).exp.apply]; /-> i : Finset (Site (n + 1) × Fin 2);  x✝¹ : i ∈ univ;  j : Finset (Site (n + 1) × Fin 2);  x✝ : j ∈ univ  ⊢ 0 ≤ NormedSpace.exp (2⁻¹ • H) j i * NormedSpace.exp (2⁻¹ • H) j i -/ apply mul_self_nonneg
  rw [partition_eq]; rcases z.eq_or_lt' with z | z; rw [z, Real.log_zero]; /-> z : Zq (adj (n + 1)) = 0  ⊢ 0 ≤ b * (↑n + 1) ^ 3 -/ positivity
  --> z : 0 < Zq (adj (n + 1))  ⊢ Real.log (Zq (adj (n + 1))) ≤ b * (↑n + 1) ^ 3
  grw [k]; /-> ⊢ Real.log (Real.exp (↑(Fintype.card (Site (n + 1))) * b)) ≤ b * (↑n + 1) ^ 3 -/ simp [mul_comm]
end Hub
theorem main : Facts → Upper (2.11415934) := fun h => Hub.upper h (by norm_num) h.fin

end
end
```
